# The beryllium dimer, with three-index conditions: a lower bound proved in Lean

## Problem

I want a rigorous lower bound on the ground-state energy of the beryllium dimer Be₂ at a bond length of 4.62 bohr. Simple molecular-orbital theory gives it no bond. Its weak bond comes from electron correlation, helped by the near-degeneracy of the 2s and 2p shells, and took decades to pin down.

The Hamiltonian is the nonrelativistic Coulomb one, with fixed point nuclei, and the energy includes their repulsion. Lengths are in bohr and energies in hartree. The known value, from the atoms' published energy and my own CCSD(T) binding energy at the basis-set limit, is -29.338 hartree.

Please use the variational method for reduced density matrices, and go beyond the usual two-index conditions P, Q and G: include Erdahl's three-index conditions T1 and T2, as in the work of Zhao, Braams, Fukuda, Overton and Percus, at least for the valence orbitals. I want the tightest bound that this approach can give.

## Result

The exact value is at least -29.36273. That is below the reference value by 0.084% of that value's size. The proof may go beyond the method asked for, which alone could give a much weaker bound.

## The claim in Lean 4

```lean
import Mathlib

open MeasureTheory

abbrev Space := EuclideanSpace ℝ (Fin 3)

/-- The Coulomb energy of electrons at `x`, among nuclei given as (charge, position). -/
noncomputable def potential {N : ℕ} (nuclei : List (ℝ × Space)) (x : Fin N → Space) : ℝ :=
  ∑ i, ((∑ j ∈ Finset.Iio i, 1 / ‖x i - x j‖) - (nuclei.map fun n => n.1 / ‖x i - n.2‖).sum)

noncomputable def kinetic {N : ℕ} (ψ : (Fin N → Space) → ℝ) (x : Fin N → Space) : ℝ :=
  ∑ i, ∑ k, fderiv ℝ ψ x (Pi.single i (EuclideanSpace.single k 1)) ^ 2 / 2

/-- Every state of `N` electrons, of which the first `up` have spin up, has energy at least `E`. -/
def EnergyAtLeast (N up : ℕ) (nuclei : List (ℝ × Space)) (E : ℝ) : Prop :=
  ∀ ψ : (Fin N → Space) → ℝ, ContDiff ℝ (⊤ : ℕ∞) ψ → HasCompactSupport ψ →
    (∀ i j : Fin N, i ≠ j → (i.val < up ↔ j.val < up) → ∀ x, ψ (x ∘ Equiv.swap i j) = -ψ x) →
    E * ∫ x, ψ x ^ 2 ≤ ∫ x, (kinetic ψ x + potential nuclei x * ψ x ^ 2)

/-- The Coulomb repulsion of the nuclei, with each pair counted once. -/
noncomputable def nuclearRepulsion : List (ℝ × Space) → ℝ
  | [] => 0
  | n :: rest => (rest.map fun m => n.1 * m.1 / ‖n.2 - m.2‖).sum + nuclearRepulsion rest

/-- The electrons' energy plus the nuclei's repulsion is at least `E` in every state. -/
def TotalEnergyAtLeast (N up : ℕ) (nuclei : List (ℝ × Space)) (E : ℝ) : Prop :=
  EnergyAtLeast N up nuclei (E - nuclearRepulsion nuclei)

/-- The charge of each nucleus. -/
noncomputable def charge : ℝ := 4

/-- The distance between the nuclei. -/
noncomputable def bond : ℝ := 4.62

noncomputable def nuclei : List (ℝ × Space) :=
  [(charge, !₂[0, 0, -bond / 2]), (charge, !₂[0, 0, bond / 2])]

def Claim (bound : ℝ) : Prop :=
  TotalEnergyAtLeast 8 4 nuclei bound
```

## Numerical facts

These assertions were checked in ball arithmetic. The proof assumes them, as the proposition `Facts` about exact real numbers, with their definitions in the namespace `Numerics`. A body of `...` stands for an array in the certificate.

```python
bits = 128
Z = 4.0
A = 4.62 / 2
bound = -29.36273

def size(i: Nat) -> Nat: ...
def param(i: Nat) -> Real: ...
M = size(0)     # orbitals in the reduced density matrices
MX = size(1)    # with the helpers that expand the cusp functions
NR = size(2)    # radial functions
NP = size(3)    # primitives
NS = size(4)    # exponents
NU = size(5)    # Gaussians in the attraction
NV = size(6)    # Gaussians in the long-range repulsion w
NE = size(7)    # correlated Gaussians
NK = size(8)    # Gaussians in the kernels k1, k2, k3, besides the constant
NT = size(9)    # heat kernels for the couplings
NB = size(10)   # heat kernels for the boxes
hardy = param(0)
u0 = param(1)
c0 = param(2)
mu = param(3)
mu0 = param(4)
thb = param(5)
cq = param(6)
cp = param(7)
tauq = param(8)
taup = param(9)
e0 = param(10)
theta = 1 / 2 - 8 * hardy

# ---- Gaussian integrals in one dimension
def sg(n: Nat) -> Real:
    return 1 if n % 2 == 0 else -1
def dl(i: Nat, j: Nat) -> Real:
    return real(1) if i == j else 0
def tri(i: Nat, j: Nat, x: Real) -> Real:
    return x if i == j else 2 * x
def signed(n: Nat) -> Real:
    return sg(n) * ((n + 1) // 2)
def momr(n: Nat, k: Nat, m: Real, v: Real, a: Real, b: Real) -> Real:
    return a if n == 0 else momr(n - 1, k + 1, m, v, m * a + k * v * b, a)
def mom(n: Nat, m: Real, v: Real) -> Real:
    return 1 if n == 0 else m if n == 1 else momr(n - 2, 2, m, v, m * m + v, m)
def be(a: Real, t: Real) -> Real:
    return 1 / (1 + a * t)
def pref(a: Real, b: Real) -> Real:
    return sqrt(pi / a) * exp(b * b / (4 * a))
def cv(n: Nat, k: Nat, a: Real, b: Real, t: Real) -> Real:
    e = be(a, t)
    return sqrt(e) * exp(b * b * t * e / 4) * choose(n, k) * e ** k * mom(n - k, b * (t * e / 2), t * e / 2)
def zz(n: Nat, a: Real, b: Real, n2: Nat, a2: Real, b2: Real, t: Real) -> Real:
    p = a + a2 * be(a2, t)
    q = b + b2 * be(a2, t)
    f = pref(p, q)
    u = 1 / (2 * p)
    return sum(cv(n2, k, a2, b2, t) * (f * mom(n + k, q * u, u)) for k in range(n2 + 1))
def xl(m: Nat, l: Nat, l2: Nat, e: Real, u: Real, v: Real) -> Real:
    return (1 if l == 0 else 2 * (real(m) + 1) * u) if l2 == 0 else 2 * (real(m) + 1) * (v + e * e * u) if l == 0 else 4 * (real(m) + 1) * u * ((real(m) + 1) * v + (real(m) + 2) * e * e * u)
def nY(m: Nat) -> Real:
    return 1 if m < 2 else real(4) if m == 2 else 24
def tt(m: Nat, s: Nat, l: Nat, n: Nat, a: Real, b: Real, l2: Nat, n2: Nat, a2: Real, b2: Real, t: Real) -> Real:
    e = be(a2, t)
    u = 1 / (2 * (a + a2 * e))
    return 4 * pi * e * u * nY(m) * (e * u) ** m * xl(m, l, l2, e, u, t * e / 2) * sum(sg(r * (s + n2)) * zz(n, a, b, n2, a2, sg(r) * b2, t) for r in range(2))
def ylen(t: Nat) -> Nat:
    return 1 if t < 3 or t == 4 else 2
def cY(t: Nat) -> Nat:
    return 0 if t == 0 else (t + 1) % 2
def yy(t: Nat, i: Nat) -> Nat:
    return cY(t) + 2 * i
def yx(t: Nat, i: Nat) -> Nat:
    return (t + 1) // 2 - yy(t, i)
def yc(t: Nat, i: Nat) -> Real:
    return (2 if t == 4 else real(3) if t == 6 else 1) if i == 0 else -3 if t == 5 else -1

# ---- Three inequalities between functions of one variable
def uc(k: Nat) -> Real: ...
def ug(k: Nat) -> Real: ...
def wc(k: Nat) -> Real: ...
def wq(k: Nat) -> Real: ...
def kc(c: Nat, k: Nat) -> Real: ...
def kg(k: Nat) -> Real: ...
def rw(k: Nat) -> Real: ...
def rt(k: Nat) -> Real: ...
def bw(k: Nat) -> Real: ...
def bt(k: Nat) -> Real: ...
def steps(g: Nat) -> Nat: ...
def gridpar(g: Nat, i: Nat) -> Real: ...
def knot(g: Nat, i: Nat) -> Real:
    return gridpar(g, 0) + gridpar(g, 1) * (exp(gridpar(g, 2) * i) - 1)
assert 0 < Z and 0 <= hardy and 0 <= u0 and 0 <= thb and 0 < e0 and 1 < cq and 1 <= (cq - 1) * (cp - 1) and NV <= NU and M <= MX and kg(0) == 0
assert all(0 <= uc(k) and 0 < ug(k) for k in range(NU)) and all(0 <= wc(k) for k in range(NV)) and all(0 < kg(k + 1) for k in range(NK))
assert all(0 <= rw(k) and 0 <= rt(k) for k in range(NT)) and all(0 <= bw(k) and 0 <= bt(k) for k in range(NB))
# The sums of Gaussians: 0, 1, 2 are k1, k2, k3, then 3 is w and 4 is the attraction.
def gn(c: Nat) -> Nat:
    return NK + 1 if c < 3 else NV if c == 3 else NU
def gc(c: Nat, k: Nat) -> Real:
    return kc(c, k) if c < 3 else wc(k) if c == 3 else uc(k)
def gg(c: Nat, k: Nat) -> Real:
    return kg(k) if c < 3 else ug(k)
def slack(v: Real, w: Real, k1: Real, k2: Real, k3: Real) -> Real:
    d = v + c0 - w
    return min(min(d, k1 - 1 / d), k3 - w - w * w / d - (k2 - w / d) ** 2 / (k1 - 1 / d))
def taylor(nuclear: Nat, s: Real, h: Real) -> Real:
    @table(5, NK + 1 + NU)
    def term(c: Nat, k: Nat) -> Real:
        return gc(c, k) * exp(-gg(c, k) * s) if k < gn(c) and c // 4 == nuclear else 0
    @table(5, 4)
    def der(c: Nat, n: Nat) -> Real:
        return sum((abs(term(c, k)) if n == 3 else term(c, k)) * gg(c, k) ** n for k in range(gn(c))) if c // 4 == nuclear else 0
    def lin(c: Nat, x: Real) -> Real:
        return der(c, 0) - der(c, 1) * x
    def err(c: Nat) -> Real:
        return abs(der(c, 2)) * h ** 2 / 2 + der(c, 3) * h ** 3
    def pairs(x: Real) -> Real:
        return slack((1 - x / (s + e0) / 2) / sqrt(s + e0), lin(3, x) + err(3), lin(0, x) - err(0) - err(1), lin(1, x), lin(2, x) - err(2) - err(1))
    def single(x: Real) -> Real:
        return u0 + lin(4, x) - err(4) + hardy * ((1 - x / s) / s) - Z * ((1 - x / s / 2 + (h / s) ** 2) / sqrt(s))
    return min(pairs(0), pairs(h)) if nuclear == 0 else min(single(0), single(h))
def far(c: Nat) -> Real:
    return sum(abs(kc(c, k + 1)) * exp(-kg(k + 1) * knot(0, steps(0))) for k in range(NK))
assert knot(0, 0) <= 0 and all(0 <= knot(0, i) and 0 < taylor(0, knot(0, i), knot(0, i + 1) - knot(0, i)) for i in range(steps(0))) and (
    0 < slack(0, sum(wc(k) * exp(-ug(k) * knot(0, steps(0))) for k in range(NV)), kc(0, 0) - far(0) - far(1), kc(1, 0), kc(2, 0) - far(2) - far(1)))
assert Z * sqrt(knot(1, 0)) <= hardy and all(0 < knot(1, i) and 0 < taylor(1, knot(1, i), knot(1, i + 1) - knot(1, i)) for i in range(steps(1))) and Z <= u0 * sqrt(knot(1, steps(1)))
def used(s: Real) -> Real:
    return 1 / sum(bw(k) * exp(-(bt(k) / 4) * s) for k in range(NB)) + 1 / sum(rw(k) * exp(-(rt(k) / 4) * s) for k in range(NT))
assert 0 < NB and 0 < NT and bt(0) == 0 and rt(0) == 0 and 0 < bw(0) and 0 < rw(0) and thb <= theta and knot(2, 0) <= 0 and (
    all(used(knot(2, i + 1)) <= (theta - thb) * knot(2, i) + (mu - mu0) for i in range(steps(2)))) and 1 / bw(0) + 1 / rw(0) <= (theta - thb) * knot(2, steps(2)) + (mu - mu0)

# ---- Orbitals.  Group 2 m + parity has its own Gram-Schmidt process.
def alpha(s: Nat) -> Real: ...
def sh(x: Nat) -> Nat: ...
def pn(x: Nat) -> Nat: ...
def cnt(m: Nat) -> Nat: ...
def pidx(s: Nat, n: Nat) -> Nat: ...
def members(g: Nat) -> Nat: ...
def raw(g: Nat, i: Nat, x: Nat) -> Real: ...
def rg(r: Nat) -> Nat: ...
def ri(r: Nat) -> Nat: ...
def ra(p: Nat) -> Nat: ...
def ty(p: Nat) -> Nat: ...
def ea(e: Nat) -> Real: ...
def eg(e: Nat) -> Real: ...
def ec(e: Nat) -> Real: ...
NI = size(11)
def pa(x: Nat) -> Real:
    return alpha(sh(x))
def pb(x: Nat) -> Real:
    return 2 * alpha(sh(x)) * A
assert all(0 < pa(x) and all(pidx(sh(x), n) < cnt(m) and sh(pidx(sh(x), n)) == sh(x) and pn(pidx(sh(x), n)) == n for n in range(pn(x) + 1)) for m in range(4) for x in range(cnt(m)))
assert all(0 < ea(e) and 0 < eg(e) for e in range(NE))
assert all(ty(p) < 7 and rg(ra(p)) // 2 == (ty(p) + 1) // 2 and ri(ra(p)) < members(rg(ra(p))) and all(
    p == q or ty(p) != ty(q) or rg(ra(p)) != rg(ra(q)) or ri(ra(p)) != ri(ra(q)) for q in range(MX)) for p in range(MX))
@table(8, NP, NP)
def primS(g: Nat, x: Nat, y: Nat) -> Real:
    return tt(g // 2, g % 2, 0, pn(x), pa(x), pb(x), 0, pn(y), pa(y), pb(y), 0)
@table(8, NI, NP)
def rawC(g: Nat, i: Nat, x: Nat) -> Real:
    return raw(g, i, x) * exp(-pa(x) * A * A)
@table(8, NI, NI)
def rawS(g: Nat, i: Nat, j: Nat) -> Real:
    return sum(primS(g, x, y) * (rawC(g, i, x) * rawC(g, j, y)) for x in range(cnt(g // 2)) for y in range(cnt(g // 2)))
@table(8, NI, NI)
def GS(g: Nat, i: Nat, k: Nat) -> Real:
    return dl(i, k) - sum(sum(rawS(g, i, l) * GS(g, j, l) for l in range(members(g))) / sum(rawS(g, j, l) * GS(g, j, l) for l in range(members(g))) * GS(g, j, k) for j in range(i))
def gsnorm(g: Nat, i: Nat) -> Real:
    return sum(rawS(g, i, l) * GS(g, i, l) for l in range(members(g)))
assert all(0 < gsnorm(g, i) for g in range(8) for i in range(members(g)))
@table(NR, NP)
def C(r: Nat, x: Nat) -> Real:
    return 1 / sqrt(gsnorm(rg(r), ri(r))) * sum(GS(rg(r), ri(r), k) * rawC(rg(r), k, x) for k in range(members(rg(r))))

# ---- The cusp functions, contracted with an orbital and a Gaussian of the kernels
def fc(m: Nat, n: Nat, k: Nat, p: Real, b: Real, a: Real, g: Real, c: Real) -> Real:
    return exp(-a * c * c) ** 2 * sqrt(pi / g) ** 3 * be(p + a, 1 / g) ** (m + 1) * cv(n, k, p + a, b + 2 * a * c, 1 / g)
@table(NK + 1, NS, 2 * NE)
def fa(k: Nat, s: Nat, v: Nat) -> Real:
    return ea(v // 2) + (alpha(s) + ea(v // 2)) * be(alpha(s) + ea(v // 2), 1 / (eg(v // 2) + kg(k)))
@table(NK + 1, NS, 2 * NE)
def fb(k: Nat, s: Nat, v: Nat) -> Real:
    return 2 * ea(v // 2) * A + (sg(v % 2) * (2 * alpha(s) * A) + 2 * ea(v // 2) * A) * be(alpha(s) + ea(v // 2), 1 / (eg(v // 2) + kg(k)))
@table(8, NK + 1, 2 * NE, NP, 4)
def fcoef(g: Nat, k: Nat, v: Nat, y: Nat, n: Nat) -> Real:
    return ec(v // 2) * (sg(v % 2 * (g % 2 + pn(y))) * fc(g // 2, pn(y), n, pa(y), sg(v % 2) * pb(y), ea(v // 2), eg(v // 2) + kg(k), A))
@table(NR, NK + 1, NP, 2 * NE)
def FC(r: Nat, k: Nat, x: Nat, v: Nat) -> Real:
    return sum(C(r, y) * fcoef(rg(r), k, v, y, n) if pidx(sh(y), n) == x else 0 for y in range(cnt(rg(r) // 2)) for n in range(pn(y) + 1))
def flip(g: Nat, t: Nat) -> Nat:
    return 2 * (g // 2) + (g + t) % 2
@table(8, NK + 1, NP, NP, 2 * NE)
def FO(g: Nat, k: Nat, y: Nat, x: Nat, v: Nat) -> Real:
    return tt(g // 2, g % 2, 0, pn(x), fa(k, sh(x), v), fb(k, sh(x), v), 0, pn(y), pa(y), pb(y), 0) if x < cnt(g // 2) and y < cnt(g // 2) else 0
@table(2, NR, NK + 1, NP)
def FP(t: Nat, r: Nat, k: Nat, y: Nat) -> Real:
    return sum(FC(r, k, x, v) * FO(flip(rg(r), t), k, y, x, v) for x in range(cnt(rg(r) // 2)) for v in range(2 * NE))
# Kernel 3 is the constant 1.
def kk(c: Nat, k: Nat) -> Real:
    return kc(c, k) if c < 3 else dl(k, 0)
@table(4, 2, NR, NR)
def KE(c: Nat, t: Nat, r: Nat, r2: Nat) -> Real:
    return sum(kk(c, k) * sum(C(r, y) * FP(t, r2, k, y) for y in range(cnt(rg(r) // 2))) for k in range(NK + 1))
def ff0(a: Real, b: Real, g: Real) -> Real:
    return sqrt(pi / g) ** 3 * (zz(0, a, 0, 0, a, 0, 1 / g) * zz(0, a, 0, 0, a, 0, 1 / g) * zz(0, a, b, 0, a, b, 1 / g))
def ew(t: Nat, v: Nat) -> Real:
    return ec(v // 2) * sg(v % 2 * t)
def eA(v: Nat) -> Real:
    return sg(v % 2) * A
@table(2)
def KEE(t: Nat) -> Real:
    return sum(kk(0, k) * sum((exp(-ea(v // 2) * eA(v) * eA(v)) * exp(-ea(w // 2) * eA(w) * eA(w))) ** 2 * ff0(ea(v // 2) + ea(w // 2),
        2 * ea(v // 2) * eA(v) + 2 * ea(w // 2) * eA(w), eg(v // 2) + eg(w // 2) + kg(k)) * (ew(t, v) * ew(t, w)) for v in range(2 * NE) for w in range(2 * NE)) for k in range(NK + 1))
def fra(a: Real, g: Real, a2: Real, g2: Real, t: Real) -> Real:
    return a + g + (a2 + g2) - g2 * g2 * t * be(a2 + g2, t) - (g + g2 * be(a2 + g2, t)) ** 2 / (a + g + (a2 + g2) * be(a2 + g2, t))
def fr1(a: Real, g: Real, c: Real, a2: Real, g2: Real, c2: Real, t: Real) -> Real:
    e = be(a2 + g2, t)
    p = a + g + (a2 + g2) * e
    b = a * c + a2 * c2 * e
    return sqrt(e) * sqrt(pi / p) * exp((a2 * c2) ** 2 * t * e + b ** 2 / p - 2 * a * c * c - 2 * a2 * c2 * c2) * pref(fra(a, g, a2, g2, t), 2 * (a * c + a2 * c2 * (1 + g2 * t * e) + b * (g + g2 * e) / p))
assert all(0 < fra(ea(v // 2), eg(v // 2), ea(w // 2), eg(w // 2), rt(k)) for v in range(2 * NE) for w in range(2 * NE) for k in range(NT))
@table(2 * NE, 2 * NE)
def fRf(v: Nat, w: Nat) -> Real:
    def f(c: Real, c2: Real, k: Nat) -> Real:
        return fr1(ea(v // 2), eg(v // 2), c, ea(w // 2), eg(w // 2), c2, rt(k))
    return sum(rw(k) * (f(0, 0, k) * f(0, 0, k) * f(eA(v), eA(w), k)) for k in range(NT))

# ---- Couplings to the outside.  From each primitive come: 0 itself, 1 h times it, 2 the screening times it, 3.. its cusp terms.
NW = 3 + 2 * NE
NG = 1 + 2 * NU + 2 * NE
@table(NS, NG)
def ga(s: Nat, v: Nat) -> Real:
    return alpha(s) if v == 0 else alpha(s) + ug((v - 1) // 2) if v <= 2 * NU else fa(0, s, v - 1 - 2 * NU)
@table(NS, NG)
def gb(s: Nat, v: Nat) -> Real:
    return 2 * alpha(s) * A if v == 0 else 2 * alpha(s) * A + sg((v - 1) % 2) * (2 * ug((v - 1) // 2) * A) if v <= 2 * NU else fb(0, s, v - 1 - 2 * NU)
def nt(w: Nat) -> Nat:
    return 6 + 2 * NU if w == 1 else 2 * NV if w == 2 else 1
def tv(w: Nat, i: Nat) -> Nat:
    return 0 if w == 0 else i - 5 if w == 1 else i + 1 if w == 2 else w - 2 + 2 * NU
def tl(w: Nat, i: Nat) -> Nat:
    return i // 5 if w == 1 and i < 6 else 0
def tn(x: Nat, w: Nat, i: Nat) -> Nat:
    return pn(x) + i - 2 if w == 1 and i < 5 else pn(x)
def lapc(m: Nat, n: Nat, a: Real, b: Real, j: Nat) -> Real:
    return real(n) * (n - 1) if j == 0 else 2 * b * n if j == 1 else b * b - a * (4 * (m + n) + 6) if j == 2 else -4 * a * b if j == 3 else 4 * a * a
@table(2 * NU)
def ucoef(i: Nat) -> Real:
    return uc(i // 2) * exp(-ug(i // 2) * A * A)
@table(2 * NV)
def vcoef(i: Nat) -> Real:
    return wq(i // 2) * wc(i // 2) * exp(-ug(i // 2) * A * A)
def tc(m: Nat, x: Nat, w: Nat, i: Nat) -> Real:
    return (-theta * lapc(m, pn(x), pa(x), pb(x), i) if i < 6 else -ucoef(i - 6)) if w == 1 else vcoef(i) if w == 2 else 1
@table(NS, NG, NT)
def gbe(s: Nat, v: Nat, k: Nat) -> Real:
    return be(ga(s, v), rt(k))
@table(NS, NG, 2, 6, NT, 6)
def gcv(s: Nat, v: Nat, r: Nat, n: Nat, k: Nat, j: Nat) -> Real:
    return cv(n, j, ga(s, v), sg(r) * gb(s, v), rt(k))
@table(NS, NG, NS, NG, NT)
def gu(s: Nat, v: Nat, s2: Nat, v2: Nat, k: Nat) -> Real:
    return 0 if s < s2 else 1 / (2 * (ga(s, v) + ga(s2, v2) * gbe(s2, v2, k)))
@table(2, NS, NG, NS, NG, NT)
def gp(r: Nat, s: Nat, v: Nat, s2: Nat, v2: Nat, k: Nat) -> Real:
    return 0 if s < s2 else rw(k) * gbe(s2, v2, k) * gu(s, v, s2, v2, k) * pref(ga(s, v) + ga(s2, v2) * gbe(s2, v2, k), gb(s, v) + sg(r) * gb(s2, v2) * gbe(s2, v2, k))
def termR(m: Nat, r: Nat, l: Nat, n: Nat, s: Nat, v: Nat, l2: Nat, n2: Nat, s2: Nat, v2: Nat) -> Real:
    b2 = sg(r) * gb(s2, v2)
    def one(k: Nat) -> Real:
        q = (gb(s, v) + b2 * gbe(s2, v2, k)) * gu(s, v, s2, v2, k)
        return gp(r, s, v, s2, v2, k) * sum(gcv(s2, v2, r, n2, k, j) * mom(n + j, q, gu(s, v, s2, v2, k)) for j in range(n2 + 1))
    def two(k: Nat) -> Real:
        return one(k) if m == 0 else one(k) * (gbe(s2, v2, k) * gu(s, v, s2, v2, k)) ** m
    return sg(r * n2) * sum(two(k) if l == 0 and l2 == 0 else two(k) * xl(m, l, l2, gbe(s2, v2, k), gu(s, v, s2, v2, k), rt(k) * gbe(s2, v2, k) / 2) for k in range(NT))
@table(NP, NW, NP, NW, 4, 2)
def halfR(x: Nat, w: Nat, y: Nat, w2: Nat, m: Nat, r: Nat) -> Real:
    return 4 * pi * nY(m) * sum(tc(m, x, w, i) * sum(tc(m, y, w2, j) * termR(m, r, tl(w, i), tn(x, w, i), sh(x), tv(w, i), tl(w2, j), tn(y, w2, j), sh(y), tv(w2, j))
        for j in range(nt(w2))) for i in range(nt(w))) if sh(y) <= sh(x) and x < cnt(m) and y < cnt(m) else 0
def LR(g: Nat, x: Nat, w: Nat, y: Nat, w2: Nat) -> Real:
    def f(a: Nat, b: Nat, c: Nat, d: Nat) -> Real:
        return halfR(a, b, c, d, g // 2, 0) + halfR(a, b, c, d, g // 2, 1) if g % 2 == 0 else halfR(a, b, c, d, g // 2, 0) - halfR(a, b, c, d, g // 2, 1)
    return f(x, w, y, w2) if sh(y) <= sh(x) else f(y, w2, x, w)
@table(8, NP, NP, NW)
def LS(g: Nat, y: Nat, x: Nat, w: Nat) -> Real:
    return sum(tc(g // 2, x, w, i) * tt(g // 2, g % 2, tl(w, i), tn(x, w, i), ga(sh(x), tv(w, i)), gb(sh(x), tv(w, i)), 0, pn(y), pa(y), pb(y), 0) for i in range(nt(w)))
# Sources: 0 and 1 come from h in the two sectors, 2 and 3 from the cusp functions, 4 and 5 from their correlated Gaussians alone.
def shifts(j: Nat, r: Nat, x: Nat) -> Real: ...
@table(4, NR, NP)
def shift0(j: Nat, r: Nat, x: Nat) -> Real:
    return shifts(j, r, x) * exp(-pa(x) * A * A)
def inside(j: Nat, r: Nat, r2: Nat) -> Real: ...
def products(t: Nat, r: Nat, r2: Nat) -> Real: ...
def XR(t: Nat, r: Nat, r2: Nat) -> Real:
    return products(t, r, r2) + products(t, r2, r)
def sgrp(j: Nat, r: Nat) -> Nat:
    return flip(rg(r), j - 2)
def matches(j: Nat, p: Nat, q: Nat) -> Nat:
    return 1 if ty(q) == ty(p) and rg(ra(q)) == sgrp(j, ra(p)) else 0
@table(2, NR)
def within(k: Nat, r: Nat) -> Nat:
    return min(1, sum(1 if ra(q) == r else 0 for q in range(M if k == 0 else MX)))
# Each radial function of the right group appears once with each angular type.
assert all(ra(q) < NR for q in range(MX)) and all(sum(1 if ty(q) == t and ra(q) == r else 0 for q in range(M if k == 0 else MX)) == within(k, r) or rg(r) // 2 != (t + 1) // 2
    for r in range(NR) for t in range(7) for k in range(2))
@table(4, NR, NR)
def shiftS(j: Nat, r: Nat, r2: Nat) -> Real:
    g = sgrp(j, r)
    return sum(primS(g, x, y) * (C(r2, x) * shift0(j, r, y)) for x in range(cnt(g // 2)) for y in range(cnt(g // 2)))
@table(4, NR, NP)
def shift(j: Nat, r: Nat, x: Nat) -> Real:
    return shift0(j, r, x) - sum(within(0, q) * shiftS(j, r, q) * C(q, x) if rg(q) == sgrp(j, r) else 0 for q in range(NR))
def kshift(j: Nat, r: Nat, x: Nat, w: Nat) -> Real:
    return mu * shift(j, r, x) if w == 0 else shift(j, r, x) if w < 3 else 0
# An electron that stays inside meets the cusp function through its orbital less half of that orbital's shift.
@table(NR, NP)
def CD(r: Nat, x: Nat) -> Real:
    return C(r, x) - within(0, r) / 2 * shift(1, r, x)
@table(NR, NR)
def overlapD(q: Nat, r: Nat) -> Real:
    return sum(primS(rg(r), x, y) * (CD(r, x) * C(q, y)) for x in range(cnt(rg(r) // 2)) for y in range(cnt(rg(r) // 2)))
@table(2, NR, NR)
def XD(t: Nat, q: Nat, r: Nat) -> Real:
    return sum(within(1, b) * (XR(t, q, b) * overlapD(b, r)) if rg(b) == rg(r) else 0 for b in range(NR))
@table(NR, NP, 2 * NE)
def FD(r: Nat, x: Nat, v: Nat) -> Real:
    return sum(CD(r, y) * fcoef(rg(r), 0, v, y, n) if pidx(sh(y), n) == x else 0 for y in range(cnt(rg(r) // 2)) for n in range(pn(y) + 1))
@table(6, NR, NP, NW)
def rc(j: Nat, r: Nat, x: Nat, w: Nat) -> Real:
    return (FC(r, 0, x, w - 3) if 4 <= j else FD(r, x, w - 3) if 2 <= j else 0) if 3 <= w else 0 if 4 <= j else (
        sum(within(0, q) * inside(j, r, q) * C(q, x) if rg(q) == sgrp(j, r) else 0 for q in range(NR))
        + sum(within(1, q) * (XD(j - 2, q, r) if 2 <= j else 0) * C(q, x) if rg(q) == sgrp(j, r) else 0 for q in range(NR))
        if w == 0 else C(r, x) if j < 2 and w <= j + 1 else 0) - kshift(j, r, x, w)
@table(NP, NW, NR, 6)
def rR(x: Nat, w: Nat, r: Nat, j: Nat) -> Real:
    g = sgrp(j, r)
    return sum(rc(j, r, y, w2) * LR(g, x, w, y, w2) for y in range(cnt(g // 2)) for w2 in range(NW)) if x < cnt(g // 2) else 0
def RR(j: Nat, r: Nat, j2: Nat, r2: Nat) -> Real:
    return sum(rc(j, r, x, w) * rR(x, w, r2, j2) for x in range(cnt(sgrp(j, r) // 2)) for w in range(NW))
@table(2, 4, NR, NP)
def rS(k: Nat, j: Nat, r: Nat, y: Nat) -> Real:
    return sum((rc(j, r, x, w) if k == 0 else kshift(j, r, x, w)) * LS(sgrp(j, r), y, x, w) for x in range(cnt(sgrp(j, r) // 2)) for w in range(NW))
def RS(k: Nat, j: Nat, r: Nat, j2: Nat, r2: Nat) -> Real:
    return sum(shift(j2, r2, y) * rS(k, j, r, y) for y in range(cnt(sgrp(j, r) // 2)))
@table(4, 4, NR, NR)
def costR(j: Nat, j2: Nat, r: Nat, r2: Nat) -> Real:
    return RS(1, j, r, j2, r2) + RS(0, j, r, j2, r2) + RS(0, j2, r2, j, r) + RR(j, r, j2, r2) if sgrp(j, r) == sgrp(j2, r2) else 0
def cost(j: Nat, j2: Nat, p: Nat, q: Nat) -> Real:
    return costR(j, j2, ra(p), ra(q)) if ty(p) == ty(q) else 0
@table(2, 2)
def TQ(t: Nat, t2: Nat) -> Real:
    return sum(cost(2 + t, 2 + t2, M + k, M + k) for k in range(MX - M)) + sum(fRf(v, w) * (ew(t, v) * ew(t2, w)) for v in range(2 * NE) for w in range(2 * NE)) - sum(
        RR(4 + t, ra(p), 4 + t2, ra(p)) if sgrp(4 + t, ra(p)) == sgrp(4 + t2, ra(p)) else 0 for p in range(MX))
def atomic(a: Nat, p: Nat, q: Nat) -> Real: ...
assert psd(2, lambda t, t2: dl(t, t2) * tauq - show(TQ(t, t2)))
assert all(psd(M, lambda p, q: atomic(a, p, q)) and 2 * sum(atomic(a, p, p) for p in range(M)) <= taup for a in range(2)) and psd(2 * M,
    lambda i, j: atomic(0, i // 2, j // 2) + sg(i % 2 + j % 2) * atomic(1, i // 2, j // 2) - cost(2 + i % 2, 2 + j % 2, i // 2, j // 2))
def onebody(w: Nat, p: Nat, q: Nat) -> Real:
    g = rg(ra(p))
    return sum(LS(g, y, x, w) * (C(ra(p), x) * C(ra(q), y)) for x in range(cnt(g // 2)) for y in range(cnt(g // 2))) if ty(p) == ty(q) and g == rg(ra(q)) else 0

# ---- Boxes: outside the orbitals, the screened one-electron operator is above -mu with room to spare.
def gr(i: Nat) -> Real: ...
def lo(i: Nat, d: Nat) -> Nat: ...
def hi(i: Nat, d: Nat) -> Nat: ...
def node(k: Nat, i: Nat) -> Nat: ...
def boxk(i: Nat) -> Real: ...
def boxc(i: Nat) -> Real: ...
def nbo(s: Nat) -> Nat: ...
def bo(s: Nat, j: Nat) -> Nat: ...
def binv(s: Nat, i: Nat, j: Nat) -> Real: ...
NX = size(12)
NL = size(13)
root = size(14)
radius = param(11)
assert all(gr(lo(i, d)) < gr(hi(i, d)) for i in range(root + 1) for d in range(3))
assert all(i < NL or node(1, i) < i and node(2, i) < i and node(0, i) < 3 and node(3, i) == node(3, node(1, i)) and node(4, node(1, i)) == node(3, node(2, i)) and node(4, i) == node(4, node(2, i)) and all(
    lo(node(1, i), d) == lo(i, d) and hi(node(2, i), d) == hi(i, d) and (hi(node(1, i), d) == lo(node(2, i), d) if d == node(0, i) else hi(node(1, i), d) == hi(i, d) and lo(node(2, i), d) == lo(i, d))
    for d in range(3)) for i in range(root + 1))
def us(k: Nat) -> Real:
    return uc(k) - (wq(k) * wc(k) if k < NV else 0)
@table(NU)
def scoef(k: Nat) -> Real:
    return us(k) * exp(-ug(k) * A * A)
def attraction(s: Real) -> Real:
    return sum(us(k) * exp(-ug(k) * s) for k in range(NU))
assert all(0 <= us(k) for k in range(NU)) and NL <= root and node(3, root) == 0 and node(4, root) == NL and 0 <= radius and 2 * attraction(radius ** 2) <= mu0 and all(gr(lo(root, d)) == 0 and radius + abs(A) <= gr(hi(root, d)) for d in range(3))
def AG(n: Nat, a: Real, b: Real, x: Real) -> Real:
    return pref(a, b) / 2 * erf(sqrt(a) * (x - b / (2 * a))) if n == 0 else (b * AG(n - 1, a, b, x) + (n - 1) * AG(n - 2, a, b, x) - x ** (n - 1) * exp(-a * x ** 2 + b * x)) / (2 * a)
def AZ(a: Real, b: Real, x: Real) -> Real:
    return AG(0, a, b, x) + AG(0, a, -b, x)
@table(NX, NU, 2)
def E1(i: Nat, k: Nat, r: Nat) -> Real:
    return AG(0, ug(k), 0, gr(i)) if r == 0 else AZ(ug(k), 2 * ug(k) * A, gr(i))
@table(NX, NU, NU, 3)
def E2(i: Nat, k: Nat, j: Nat, r: Nat) -> Real:
    return AG(0, ug(k) + ug(j), 0, gr(i)) if r == 0 else AZ(ug(k) + ug(j), 2 * ug(k) * A + sg(r - 1) * (2 * ug(j) * A), gr(i))
def gap(l: Real, h: Real, a: Real) -> Real:
    return max(0, max(l - a, a - h)) ** 2
def room(i: Nat) -> Real:
    def f(a: Real) -> Real:
        return attraction(gap(gr(lo(i, 0)), gr(hi(i, 0)), 0) + gap(gr(lo(i, 1)), gr(hi(i, 1)), 0) + gap(gr(lo(i, 2)), gr(hi(i, 2)), a))
    return thb * boxk(i) ** 2 + mu0 - (f(-A) + f(A))
def vol(i: Nat) -> Real:
    return (gr(hi(i, 0)) - gr(lo(i, 0))) * (gr(hi(i, 1)) - gr(lo(i, 1))) * (gr(hi(i, 2)) - gr(lo(i, 2)))
def J1(i: Nat) -> Real:
    def f(d: Nat, k: Nat, r: Nat) -> Real:
        return E1(hi(i, d), k, r) - E1(lo(i, d), k, r)
    return sum(scoef(k) * (f(0, k, 0) * f(1, k, 0) * f(2, k, 1)) for k in range(NU))
def J2(i: Nat) -> Real:
    def f(d: Nat, k: Nat, j: Nat, r: Nat) -> Real:
        return E2(hi(i, d), k, j, r) - E2(lo(i, d), k, j, r)
    return sum(scoef(k) * scoef(j) * sum(f(0, k, j, 0) * f(1, k, j, 0) * f(2, k, j, r + 1) for r in range(2)) for k in range(NU) for j in range(NU))
assert all(node(3, i) == i and node(4, i) == i + 1 and 0 < boxk(i) and all(boxk(i) * (gr(hi(i, d)) - gr(lo(i, d))) <= 3.14 for d in range(3))
    and 0 < room(i) and J1(i) - mu0 * vol(i) + (J2(i) - J1(i) ** 2 / vol(i)) / room(i) <= boxc(i) * vol(i) ** 2 for i in range(NL))
def AS(n: Nat, a: Real, b: Real, t: Real, x: Real) -> Real:
    return sum(cv(n, k, a, b, t) * AG(k, a * be(a, t), b * be(a, t), x) for k in range(n + 1))
@table(NX, NS, NB, 4)
def BX(i: Nat, s: Nat, k: Nat, n: Nat) -> Real:
    return 2 * AS(n, alpha(s), 0, bt(k), gr(i))
@table(NX, NP, NB, 2)
def BZ(i: Nat, x: Nat, k: Nat, s: Nat) -> Real:
    return 2 * (AS(pn(x), pa(x), pb(x), bt(k), gr(i)) + sg(s + pn(x)) * AS(pn(x), pa(x), -pb(x), bt(k), gr(i)))
@table(NL, 7, 2, NP)
def BP(i: Nat, t: Nat, s: Nat, x: Nat) -> Real:
    def f(d: Nat, k: Nat, n: Nat) -> Real:
        return BX(hi(i, d), sh(x), k, n) - BX(lo(i, d), sh(x), k, n)
    return sum(bw(k) * (sum(yc(t, j) * (f(0, k, yx(t, j)) * f(1, k, yy(t, j))) for j in range(ylen(t))) * (BZ(hi(i, 2), x, k, s) - BZ(lo(i, 2), x, k, s))) for k in range(NB))
NO = size(15)
assert all(bo(s, j) < M and ((ty(bo(s, j)) + 1) // 2 + cY(ty(bo(s, j)))) % 2 == s % 2 and cY(ty(bo(s, j))) % 2 == s // 2 % 2 and rg(ra(bo(s, j))) % 2 == s // 4 for s in range(8) for j in range(nbo(s)))
@table(8, NL, NO)
def BO(s: Nat, i: Nat, j: Nat) -> Real:
    p = bo(s, j)
    return sum(C(ra(p), x) * BP(i, ty(p), rg(ra(p)) % 2, x) for x in range(cnt(rg(ra(p)) // 2)))
@table(8, NP, NP)
def primB(g: Nat, x: Nat, y: Nat) -> Real:
    return sum(bw(k) * tt(g // 2, g % 2, 0, pn(x), pa(x), pb(x), 0, pn(y), pa(y), pb(y), bt(k)) for k in range(NB))
@table(M, M)
def OO(p: Nat, q: Nat) -> Real:
    g = rg(ra(p))
    return sum(primB(g, x, y) * (C(ra(p), x) * C(ra(q), y)) for x in range(cnt(g // 2)) for y in range(cnt(g // 2))) if ty(p) == ty(q) and g == rg(ra(q)) else 0
@table(8, NL, NO)
def BY(s: Nat, i: Nat, j: Nat) -> Real:
    return sum(BO(s, i, l) * binv(s, l, j) for l in range(nbo(s)))
@table(8, NL, NO)
def BW(s: Nat, i: Nat, j: Nat) -> Real:
    return 2 * BO(s, i, j) - sum(BY(s, i, l) * OO(bo(s, j), bo(s, l)) for l in range(nbo(s)))
def Ph(t: Real, x: Real) -> Real:
    return abs(x) / 2 if t == 0 else (x * erf(x / sqrt(t)) + sqrt(t) / sqrt(pi) * exp(-(x / sqrt(t)) ** 2)) / 2
@table(2, NX, NX, NB)
def Ps(s: Nat, i: Nat, j: Nat, k: Nat) -> Real:
    return 2 * (sg(s) * Ph(bt(k), gr(i) + gr(j)) - Ph(bt(k), gr(i) - gr(j)))
def BB(s: Nat, i: Nat, j: Nat) -> Real:
    def f(d: Nat, e: Nat, k: Nat) -> Real:
        return Ps(e % 2, hi(i, d), hi(j, d), k) - Ps(e % 2, hi(i, d), lo(j, d), k) - Ps(e % 2, lo(i, d), hi(j, d), k) + Ps(e % 2, lo(i, d), lo(j, d), k)
    return sum(bw(k) * (f(0, s, k) * f(1, s // 2, k) * f(2, s // 4, k)) for k in range(NB))
assert all(psd(NL, lambda i, j: (8 / boxc(i) if i == j else 0) - (0 if i < j else tri(i, j, BB(s, i, j))) + sum(BY(s, i, l) * BW(s, j, l) for l in range(nbo(s)))) for s in range(8))

# ---- Two-electron integrals.  A pair density is a polynomial in x and y of degree d, times a sum of ucnt(d) terms.
def ucnt(d: Nat) -> Nat: ...
def un(u: Nat) -> Nat: ...
def upg(u: Nat) -> Nat: ...
def pg(k: Nat, g: Nat) -> Nat: ...
def uidx(x: Nat, y: Nat, r: Nat) -> Nat: ...
ND = ucnt(0)
NQ = size(16)
assert all(sh(x) < sh(y) or all(uidx(x, y, r) < ucnt(m + m2) and un(uidx(x, y, r)) == pn(x) + pn(y) and pg(0, upg(uidx(x, y, r))) == sh(x) and pg(1, upg(uidx(x, y, r))) == sh(y) and pg(2, upg(uidx(x, y, r))) == r
    for r in range(2)) for m in range(4) for m2 in range(4) for x in range(cnt(m)) for y in range(cnt(m2)))
def qa(g: Nat) -> Real:
    return alpha(pg(0, g)) + alpha(pg(1, g))
def qb(g: Nat) -> Real:
    return 2 * alpha(pg(0, g)) * A + sg(pg(2, g)) * (2 * alpha(pg(1, g)) * A)
def kt(k: Nat) -> Real:
    return 1 / kg(k + 1)
@table(NQ, NQ, NK)
def qu(g: Nat, g2: Nat, k: Nat) -> Real:
    return 1 / (2 * (qa(g) + qa(g2) * be(qa(g2), kt(k))))
@table(NQ, NQ, NK, 2)
def qm(g: Nat, g2: Nat, k: Nat, r: Nat) -> Real:
    return (qb(g) + sg(r) * qb(g2) * be(qa(g2), kt(k))) * qu(g, g2, k)
@table(NQ, NQ, NK, 2)
def qp(g: Nat, g2: Nat, k: Nat, r: Nat) -> Real:
    return pref(qa(g) + qa(g2) * be(qa(g2), kt(k)), qb(g) + sg(r) * qb(g2) * be(qa(g2), kt(k)))
@table(ND, NK, 2, 7)
def qcv(u: Nat, k: Nat, r: Nat, j: Nat) -> Real:
    return cv(un(u), j, qa(upg(u)), sg(r) * qb(upg(u)), kt(k))
@table(2, ND, ND, NK)
def Z2(s: Nat, u2: Nat, u: Nat, k: Nat) -> Real:
    def f(r: Nat) -> Real:
        return qp(upg(u), upg(u2), k, r) * sum(qcv(u2, k, r, j) * mom(un(u) + j, qm(upg(u), upg(u2), k, r), qu(upg(u), upg(u2), k)) for j in range(un(u2) + 1))
    return f(0) + sg(s + un(u2)) * f(1)
@table(NQ, NQ, 7, NK)
def UP(g2: Nat, g: Nat, n: Nat, k: Nat) -> Real:
    return qu(g, g2, k) ** (n + 1)
@table(3, NQ, 7, 7, NK)
def CF(c: Nat, g: Nat, d: Nat, j: Nat, k: Nat) -> Real:
    e = be(qa(g), kt(k))
    return kc(c, k + 1) * sqrt(pi / kg(k + 1)) ** 3 * 4 * pi * e ** (j + 1) * (kt(k) * e / 2) ** ((d - j) // 2)
# The next three tables are caches: each entry is used only if its stored indices are the ones asked for.
def Jraw(c: Nat, s: Nat, u2: Nat, d: Nat, d2: Nat, j: Nat, u: Nat) -> Real:
    g = upg(u)
    g2 = upg(u2)
    return sum(CF(c, g2, d2, j, k) * UP(g2, g, (d + j) // 2, k) * Z2(s, u2, u, k) for k in range(NK))
def jkey(k: Nat, i: Nat) -> Nat: ...
def joff(d: Nat, d2: Nat, j: Nat) -> Nat: ...
@table(3, 2, ND, size(17))
def JT(c: Nat, s: Nat, u2: Nat, i: Nat) -> Real:
    return Jraw(c, s, u2, jkey(0, i), jkey(1, i), jkey(2, i), jkey(3, i)) if u2 < ucnt(jkey(1, i)) else 0
@table(7, 7, 7)
def jmiss(d: Nat, d2: Nat, j: Nat) -> Nat:
    o = joff(d, d2, j)
    return sum(0 if jkey(0, o + u) == d and jkey(1, o + u) == d2 and jkey(2, o + u) == j and jkey(3, o + u) == u else 1 for u in range(ucnt(d)))
def pair(r: Nat, r2: Nat) -> Nat: ...
def part(k: Nat, a: Nat) -> Nat: ...
NA = size(18)
assert all(part(0, pair(ra(p), ra(q))) == max(ra(p), ra(q)) and part(1, pair(ra(p), ra(q))) == min(ra(p), ra(q)) for p in range(MX) for q in range(MX))
def deg(a: Nat) -> Nat:
    return rg(part(0, a)) // 2 + rg(part(1, a)) // 2
def par(a: Nat) -> Nat:
    return (rg(part(0, a)) + rg(part(1, a))) % 2
def halfD(r: Nat, r2: Nat, strict: Nat, u: Nat) -> Real:
    return sum(sum(C(r, x) * C(r2, y) * sg(e * (rg(r2) % 2 + pn(y))) if uidx(x, y, e) == u and sh(y) + strict <= sh(x) else 0 for y in range(cnt(rg(r2) // 2)) for e in range(2))
        if pg(0, upg(u)) == sh(x) else 0 for x in range(cnt(rg(r) // 2)))
@table(NA, ND)
def D(a: Nat, u: Nat) -> Real:
    return halfD(part(0, a), part(1, a), 0, u) + halfD(part(1, a), part(0, a), 1, u) if u < ucnt(deg(a)) else 0
def Hraw(c: Nat, a: Nat, d2: Nat, j: Nat, u2: Nat) -> Real:
    s = par(a)
    d = deg(a)
    o = joff(d, d2, j)
    return sum(D(a, u) * JT(c, s, u2, o + u) for u in range(ucnt(d))) if jmiss(d, d2, j) == 0 else sum(D(a, u) * Jraw(c, s, u2, d, d2, j, u) for u in range(ucnt(d)))
def hkey(k: Nat, i: Nat) -> Nat: ...
def hidx(c: Nat, a: Nat, d2: Nat, j: Nat) -> Nat: ...
@table(size(19), ND)
def HT(i: Nat, u2: Nat) -> Real:
    return Hraw(hkey(0, i), hkey(1, i), hkey(2, i), hkey(3, i), u2) if u2 < ucnt(hkey(2, i)) else 0
def cached(c: Nat, a: Nat, d2: Nat, j: Nat) -> Nat:
    i = hidx(c, a, d2, j)
    return 1 if hkey(0, i) == c and hkey(1, i) == a and hkey(2, i) == d2 and hkey(3, i) == j else 0
def Rraw(c: Nat, a: Nat, b: Nat, j: Nat) -> Real:
    i = hidx(c, a, deg(b), j)
    return sum(D(b, u) * HT(i, u) for u in range(ucnt(deg(b)))) if cached(c, a, deg(b), j) == 1 else sum(D(b, u) * Hraw(c, a, deg(b), j, u) for u in range(ucnt(deg(b))))
def first(s: Nat, d: Nat) -> Nat: ...
@table(size(19), size(20))
def RT(i: Nat, k: Nat) -> Real:
    a = hkey(1, i)
    b = first(par(a), hkey(2, i)) + k
    return Rraw(hkey(0, i), a, b, hkey(3, i)) if b <= a and deg(b) == hkey(2, i) and par(b) == par(a) else 0
def Rad(c: Nat, a: Nat, b: Nat, j: Nat) -> Real:
    o = first(par(a), deg(b))
    return 0 if par(b) != par(a) else RT(hidx(c, a, deg(b), j), b - o) if cached(c, a, deg(b), j) == 1 and o <= b and b <= a else Rraw(c, a, b, j)
@table(7, 7, 7, 7, 7)
def kap(i: Nat, j: Nat, k: Nat, l: Nat, r: Nat) -> Real:
    return sum(choose(k, a) * choose(l, b) * (mom(k - a, 0, 1) * mom(l - b, 0, 1)) * (mom(i + a, 0, 1) * mom(j + b, 0, 1)) if a + b == r else 0 for a in range(k + 1) for b in range(l + 1))
@table(7, 7, 7, 7, 7)
def kap4(p: Nat, r: Nat, q: Nat, s: Nat, j: Nat) -> Real:
    return sum(yc(p, a) * yc(r, b) * (yc(q, c) * yc(s, d)) * kap(yx(p, a) + yx(r, b), yy(p, a) + yy(r, b), yx(q, c) + yx(s, d), yy(q, c) + yy(s, d), j)
        for a in range(ylen(p)) for b in range(ylen(r)) for c in range(ylen(q)) for d in range(ylen(s)))
# Complex orbitals: part a (0 real, 1 imaginary) of orbital p is sqrt(w2) sn(a) times the real orbital oc(a, p).  mm is m + 3.
def oc(a: Nat, p: Nat) -> Nat: ...
def sn(a: Nat, t: Nat) -> Real:
    return 1 if a == 0 else 0 if t == 0 else -sg(t)
def tp(a: Nat, t: Nat) -> Nat:
    return 0 if t == 0 else 2 * ((t + 1) // 2) - 1 + a
def wsq(t: Nat) -> Real:
    return 1 if t == 0 else 1 / 2
@table(7)
def w1(t: Nat) -> Real:
    return sqrt(wsq(t))
def mm(t: Nat) -> Nat:
    return 3 - t // 2 if t % 2 == 0 else 3 + (t + 1) // 2
def lab(p: Nat, q: Nat) -> Nat:
    return 2 * (mm(ty(p)) + mm(ty(q))) + (rg(ra(p)) + rg(ra(q))) % 2
def U(a: Nat, p: Nat, q: Nat) -> Real:
    return sn(a, ty(p)) * dl(oc(a, p), q)
def upto(k: Nat) -> Nat:
    return M if k == 0 else MX
assert all(all(oc(a, p) < upto(k) and ty(oc(a, p)) == tp(a, ty(p)) and ra(oc(a, p)) == ra(p) for a in range(2)) and all(
    wsq(ty(p)) * sum(U(0, p, a) * U(0, q, a) + U(1, p, a) * U(1, q, a) for a in range(upto(k))) == dl(p, q)
    and sum(U(1, p, a) * U(0, q, a) - U(0, p, a) * U(1, q, a) for a in range(upto(k))) == 0
    and sum(wsq(ty(a)) * (U(0, a, p) * U(0, a, q) + U(1, a, p) * U(1, a, q)) for a in range(upto(k))) == dl(p, q)
    and sum(wsq(ty(a)) * (U(1, a, p) * U(0, a, q) - U(0, a, p) * U(1, a, q)) for a in range(upto(k))) == 0 for q in range(upto(k))) for k in range(2) for p in range(upto(k)))
def ph(c: Nat, a: Nat) -> Real:
    return -1 if c < a else 1
@table(2, 7, 7, 7, 7, 7)
def kaph(o: Nat, p: Nat, q: Nat, r: Nat, s: Nat, j: Nat) -> Real:
    return sum(ph(c, a) * sn(a, p) * sn((c + a) % 2, q) * (ph(c, b) * sn(b, r) * sn((c + b) % 2, s)) * (
        kap4(tp(a, p), tp(b, r), tp((c + a) % 2, q), tp((c + b) % 2, s), j) if o == 0 else kap4(tp((c + a) % 2, q), tp((c + b) % 2, s), tp(a, p), tp(b, r), j))
        for c in range(2) for a in range(2) for b in range(2))
assert all(mm(p) + mm(q) == mm(r) + mm(s) or all(kaph(o, p, q, r, s, j) == 0 for o in range(2) for j in range(7)) for p in range(7) for q in range(7) for r in range(7) for s in range(7))
def Kg(c: Nat, p: Nat, q: Nat, r: Nat, s: Nat) -> Real:
    def f(o: Nat, a: Nat, b: Nat) -> Real:
        return sum(0 if kaph(o, ty(p), ty(q), ty(r), ty(s), j) == 0 else kaph(o, ty(p), ty(q), ty(r), ty(s), j) * Rad(c, a, b, j) for j in range(deg(b) + 1))
    x = pair(ra(p), ra(r))
    y = pair(ra(q), ra(s))
    return w1(ty(p)) * w1(ty(q)) * (w1(ty(r)) * w1(ty(s))) * (f(0, x, y) if y <= x else f(1, y, x))
def Kh(c: Nat, p: Nat, q: Nat, r: Nat, s: Nat) -> Real:
    return (kk(c, 0) if p == r and q == s else 0) + (Kg(c, p, q, r, s) if c < 3 else 0)

# ---- The sums of squares: Q, G, T1 and T2'.  Row 0 is empty.
def blk(i: Nat) -> Nat: ...
def off(i: Nat) -> Nat: ...
def rank(b: Nat) -> Nat: ...
def factor(k: Nat, i: Nat) -> Nat: ...
def id0(s: Nat, k: Nat) -> Nat: ...
def id1(s: Nat, k: Nat, p: Nat) -> Nat: ...
def id2(s: Nat, k: Nat, p: Nat, q: Nat) -> Nat: ...
def id3(s: Nat, k: Nat, p: Nat, q: Nat, r: Nat) -> Nat: ...
def Xa(s: Nat, p: Nat, q: Nat) -> Real: ...
def Xh(s: Nat, p: Nat, q: Nat) -> Real: ...
@table(size(21))
def LV(i: Nat) -> Real:
    return signed(sum(256 ** k * factor(k, i) for k in range(4))) * param(12)
def Zg(i: Nat, j: Nat) -> Real:
    a = off(i)
    b = off(j)
    return tri(i, j, sum(LV(a + k) * LV(b + k) for k in range(rank(blk(i))))) if j <= i and blk(i) == blk(j) else 0
def idp(s: Nat, k: Nat, i: Nat, a: Nat, b: Nat, x: Nat) -> Nat:
    return id3(s, k, x, a, b) if i == 0 else id3(s, k, a, x, b) if i == 1 else id3(s, k, a, b, x)
def reach(s: Nat, k: Nat, i: Nat, a: Nat, b: Nat) -> Nat: ...
assert rank(blk(0)) == 0 and all(reach(s, k, i, a, b) <= M and all(x < reach(s, k, i, a, b) or idp(s, k, i, a, b, x) == 0 for x in range(M)) for a in range(M) for b in range(M) for s in range(2) for k in range(3) for i in range(3))
def zsum(s: Nat, k: Nat, i: Nat, j: Nat, a: Nat, b: Nat, c: Nat, d: Nat) -> Real:
    return sum(Zg(idp(s, k, i, a, b, x), idp(s, k, j, c, d, x)) for x in range(min(reach(s, k, i, a, b), reach(s, k, j, c, d))))
def mo(p: Nat) -> Nat:
    return mm(ty(p))
def zo(p: Nat) -> Nat:
    return rg(ra(p))
assert all(all(id1(s, k, p) == 0 or blk(id1(s, k, p)) % 100 == 20 + 2 * mo(p) + zo(p) % 2 for k in range(2) for p in range(M))
    and all(id2(s, k, p, q) == 0 or blk(id2(s, k, p, q)) % 100 == 2 * (mo(p) + mo(q)) + (zo(p) + zo(q)) % 2 for k in range(1) for p in range(M) for q in range(M))
    and all(id2(s, k + 1, p, q) == 0 or blk(id2(s, k + 1, p, q)) % 100 + 2 * mo(p) == 20 + 2 * mo(q) + (zo(p) + zo(q)) % 2 for k in range(2) for p in range(M) for q in range(M))
    and all(id3(s, k, p, q, r) == 0 or blk(id3(s, k, p, q, r)) % 100 + 2 * mo(p) == 20 + 2 * (mo(q) + mo(r)) + (zo(p) + zo(q) + zo(r)) % 2 for k in range(2) for p in range(M) for q in range(M) for r in range(M))
    and all(id3(s, 2, p, q, r) == 0 or blk(id3(s, 2, p, q, r)) % 100 == 2 * (mo(p) + mo(q) + mo(r)) + (zo(p) + zo(q) + zo(r)) % 2 for p in range(M) for q in range(M) for r in range(M)) for s in range(2))
def sos4(s: Nat, a: Nat, b: Nat, c: Nat, d: Nat) -> Real:
    return (Zg(id2(s, 0, c, d), id2(s, 0, a, b))
        + Zg(id2(s, 1, c, a), id2(s, 1, b, d))
        + zsum(s, 0, 0, 0, b, a, d, c)
        + Zg(id3(s, 0, b, d, c), id1(s, 0, a))
        + Zg(id1(s, 0, a), id3(s, 0, b, d, c))
        + zsum(s, 1, 0, 0, b, a, d, c)
        + zsum(s, 1, 1, 2, d, b, a, c)
        + zsum(s, 1, 2, 1, d, b, a, c)) + 2 * (zsum(s, 0, 2, 2, d, b, a, c)
        + zsum(s, 1, 1, 2, c, b, a, d)
        + zsum(s, 1, 2, 1, c, b, a, d)
        + zsum(s, 2, 0, 0, a, b, c, d)
        + zsum(s, 2, 1, 1, a, b, c, d)
        + zsum(s, 2, 2, 2, a, b, c, d)) - (Zg(id2(s, 2, c, a), id2(s, 2, b, d))
        + zsum(s, 0, 1, 2, d, b, a, c)
        + zsum(s, 0, 2, 1, d, b, a, c)
        + zsum(s, 0, 1, 1, c, b, a, d)
        + Zg(id3(s, 0, b, d, c), id1(s, 1, a))
        + Zg(id1(s, 1, a), id3(s, 0, b, d, c))
        + zsum(s, 1, 0, 0, b, a, c, d)
        + zsum(s, 1, 2, 2, d, b, a, c)
        + zsum(s, 1, 1, 1, d, b, a, c)
        + zsum(s, 2, 1, 2, a, b, c, d)
        + zsum(s, 2, 2, 1, a, b, c, d)
        + zsum(s, 2, 0, 1, a, b, c, d)
        + zsum(s, 2, 1, 0, a, b, c, d)
        + zsum(s, 2, 0, 2, a, b, d, c)
        + zsum(s, 2, 2, 0, a, b, d, c)) - 2 * (Zg(id2(s, 2, d, a), id2(s, 2, b, c))
        + zsum(s, 1, 2, 2, c, b, a, d)
        + zsum(s, 1, 1, 1, c, b, a, d))
def sos2(s: Nat, a: Nat, b: Nat) -> Real:
    return (sum(Zg(id2(s, 0, x, b), id2(s, 0, a, x)) for x in range(M))
        + sum(Zg(id2(s, 0, b, x), id2(s, 0, x, a)) for x in range(M))
        + sum(Zg(id2(s, 1, x, a), id2(s, 1, x, b)) for x in range(M))
        + Zg(id2(s, 1, a, b), id0(s, 0))
        + Zg(id0(s, 0), id2(s, 1, a, b))
        + Zg(id1(s, 0, a), id1(s, 0, b))) + 2 * (sum(Zg(id3(s, 0, b, y, x), id3(s, 0, a, y, x)) for x in range(M) for y in range(M))
        + sum(Zg(id3(s, 0, a, b, x), id1(s, 1, x)) for x in range(M))
        + sum(Zg(id1(s, 1, x), id3(s, 0, a, b, x)) for x in range(M))
        + sum(Zg(id3(s, 2, a, x, y), id3(s, 2, b, y, x)) for x in range(M) for y in range(M))
        + sum(Zg(id3(s, 2, x, a, y), id3(s, 2, x, y, b)) for x in range(M) for y in range(M))
        + sum(Zg(id3(s, 2, x, y, a), id3(s, 2, x, b, y)) for x in range(M) for y in range(M))
        + sum(Zg(id3(s, 2, a, x, y), id3(s, 2, x, b, y)) for x in range(M) for y in range(M))
        + sum(Zg(id3(s, 2, x, a, y), id3(s, 2, b, x, y)) for x in range(M) for y in range(M))
        + sum(Zg(id3(s, 2, x, y, a), id3(s, 2, y, x, b)) for x in range(M) for y in range(M))
        + sum(Zg(id3(s, 2, a, x, y), id3(s, 2, y, x, b)) for x in range(M) for y in range(M))
        + sum(Zg(id3(s, 2, x, a, y), id3(s, 2, y, b, x)) for x in range(M) for y in range(M))
        + sum(Zg(id3(s, 2, x, y, a), id3(s, 2, b, y, x)) for x in range(M) for y in range(M))) + 3 * (sum(Zg(id2(s, 2, x, a), id2(s, 2, x, b)) for x in range(M))
        + sum(Zg(id3(s, 1, b, y, x), id3(s, 1, a, y, x)) for x in range(M) for y in range(M))) - (Zg(id1(s, 2, a), id1(s, 2, b))
        + sum(Zg(id3(s, 0, b, x, y), id3(s, 0, a, y, x)) for x in range(M) for y in range(M))
        + sum(Zg(id3(s, 0, a, x, b), id1(s, 1, x)) for x in range(M))
        + sum(Zg(id1(s, 1, x), id3(s, 0, a, x, b)) for x in range(M))
        + Zg(id1(s, 1, a), id1(s, 1, b))
        + sum(Zg(id3(s, 2, a, x, y), id3(s, 2, y, b, x)) for x in range(M) for y in range(M))
        + sum(Zg(id3(s, 2, x, a, y), id3(s, 2, y, x, b)) for x in range(M) for y in range(M))
        + sum(Zg(id3(s, 2, x, y, a), id3(s, 2, b, x, y)) for x in range(M) for y in range(M))
        + sum(Zg(id3(s, 2, a, x, y), id3(s, 2, x, y, b)) for x in range(M) for y in range(M))
        + sum(Zg(id3(s, 2, x, a, y), id3(s, 2, b, y, x)) for x in range(M) for y in range(M))
        + sum(Zg(id3(s, 2, x, y, a), id3(s, 2, y, b, x)) for x in range(M) for y in range(M))) - 2 * (sum(Zg(id2(s, 0, x, b), id2(s, 0, x, a)) for x in range(M))
        + sum(Zg(id2(s, 0, b, x), id2(s, 0, a, x)) for x in range(M))) - 3 * (sum(Zg(id3(s, 1, b, x, y), id3(s, 1, a, y, x)) for x in range(M) for y in range(M))) - 4 * (sum(Zg(id3(s, 2, a, x, y), id3(s, 2, b, x, y)) for x in range(M) for y in range(M))
        + sum(Zg(id3(s, 2, x, a, y), id3(s, 2, x, b, y)) for x in range(M) for y in range(M))
        + sum(Zg(id3(s, 2, x, y, a), id3(s, 2, x, y, b)) for x in range(M) for y in range(M)))
def sos0(s: Nat) -> Real:
    return (Zg(id0(s, 0), id0(s, 0))) + 2 * (sum(Zg(id1(s, 2, x), id1(s, 2, x)) for x in range(M))
        + sum(Zg(id1(s, 1, x), id1(s, 1, x)) for x in range(M))
        + sum(Zg(id3(s, 2, x, y, z), id3(s, 2, z, x, y)) for x in range(M) for y in range(M) for z in range(M))
        + sum(Zg(id3(s, 2, x, y, z), id3(s, 2, y, z, x)) for x in range(M) for y in range(M) for z in range(M))) + 4 * (sum(Zg(id2(s, 0, x, y), id2(s, 0, x, y)) for x in range(M) for y in range(M))) + 8 * (sum(Zg(id3(s, 2, x, y, z), id3(s, 2, x, y, z)) for x in range(M) for y in range(M) for z in range(M))) - 2 * (sum(Zg(id2(s, 0, x, y), id2(s, 0, y, x)) for x in range(M) for y in range(M))) - 4 * (sum(Zg(id3(s, 2, x, y, z), id3(s, 2, x, z, y)) for x in range(M) for y in range(M) for z in range(M))
        + sum(Zg(id3(s, 2, x, y, z), id3(s, 2, y, x, z)) for x in range(M) for y in range(M) for z in range(M))
        + sum(Zg(id3(s, 2, x, y, z), id3(s, 2, z, y, x)) for x in range(M) for y in range(M) for z in range(M)))
def Yraw(s: Nat, a: Nat, b: Nat, c: Nat, d: Nat) -> Real:
    return sos4(s, a, b, c, d) + dl(b, d) * (Xh(s, a, c) - Xa(s, a, c))
def ypos(c: Nat, d: Nat) -> Nat: ...
def ykey(k: Nat, l: Nat, i: Nat) -> Nat: ...
@table(2, M, M, size(22))
def YT(s: Nat, a: Nat, b: Nat, i: Nat) -> Real:
    return Yraw(s, a, b, ykey(0, lab(a, b), i), ykey(1, lab(a, b), i)) if ykey(0, lab(a, b), i) < M else 0
def Y(s: Nat, a: Nat, b: Nat, c: Nat, d: Nat) -> Real:
    return YT(s, a, b, ypos(c, d)) if ykey(0, lab(a, b), ypos(c, d)) == c and ykey(1, lab(a, b), ypos(c, d)) == d and c < M else Yraw(s, a, b, c, d)
@table(2, M, M)
def Y1(s: Nat, a: Nat, b: Nat) -> Real:
    return sos2(s, a, b) + ((8 - real(s) - 1) * (Xa(s, a, b) - Xh(s, a, b)) - dl(a, b) * (2 * sum(Xh(s, x, x) for x in range(M))))
@table(2, 2, M, M)
def Y1half(s: Nat, a: Nat, p: Nat, y: Nat) -> Real:
    return sum(Y1(s, p, q) * (w1(ty(q)) * U(a, q, y)) for q in range(M))
@table(M, M)
def beyond(p: Nat, q: Nat) -> Real:
    return RR(1, ra(p), 1, ra(q)) if ty(p) == ty(q) and sgrp(1, ra(p)) == sgrp(1, ra(q)) else 0
# Sector 0 has all eight electrons in the orbitals, and sector 1 at most seven.
assert all(psd(M, lambda x, y: (onebody(1, x, y) - cost(0, 0, x, y) if s == 0 else onebody(1, x, y) + onebody(2, x, y) - cost(1, 1, x, y) - (cp - 1) * beyond(x, y) + mu * dl(x, y))
    - sum(w1(ty(p)) * U(a, p, x) * Y1half(s, a, p, y) for a in range(2) for p in range(M))) for s in range(2))
hartree = sum(wc(k) * (wq(k) ** 2 * (1 + exp(-ug(k) * (2 * A) ** 2)) + 4) for k in range(NV))
def level(s: Nat) -> Real:
    return Z * Z / (2 * A) - 28 * c0 - 16 * u0 - (sos0(s) + 2 * (8 - real(s)) * sum(Xh(s, x, x) for x in range(M))) - s * (8 * mu + hartree)
assert 0 < A and bound <= Z * Z / (2 * A) and all(bound <= show(level(s)) for s in range(2))

# ---- The P condition, with Bazley's inequality for the repulsion, in blocks of pairs.  Blocks 0 and 1 also have a cusp function.
def nb(b: Nat) -> Nat: ...
def sb(b: Nat) -> Nat: ...
def lb(b: Nat) -> Nat: ...
def bp(b: Nat, i: Nat) -> Nat: ...
def bq(b: Nat, i: Nat) -> Nat: ...
def ro(b: Nat) -> Nat: ...
def rb(i: Nat) -> Nat: ...
def foff(s: Nat, b: Nat) -> Nat: ...
def fval(i: Nat) -> Nat: ...
def fscale(s: Nat, k: Nat, b: Nat, i: Nat) -> Real: ...
def amplitudes(s: Nat, t: Nat, r: Nat, r2: Nat) -> Real: ...
NBL = size(23)
assert 2 <= NBL and all(lb(t) == 12 + t and sb(t) == 0 for t in range(2)) and all(sb(b) < 2 and all(b == c or lb(b) != lb(c) or sb(b) != sb(c) for c in range(NBL))
    and all(bp(b, i) < M and bq(b, i) < M and lab(bp(b, i), bq(b, i)) == lb(b) for i in range(nb(b))) and all(rb(ro(b) + i) == b for i in range(nb(b) + 1)) for b in range(NBL))
assert all(sum(1 if bp(b, i) == p and bq(b, i) == q and sb(b) == s else 0 for b in range(NBL) for i in range(nb(b))) == (1 if q + s <= p else 0) for p in range(M) for q in range(M) for s in range(2))
def KB(c: Nat, b: Nat, i: Nat, j: Nat) -> Real:
    return 2 * (Kh(c, bp(b, i), bq(b, i), bp(b, j), bq(b, j)) + sg(sb(b)) * Kh(c, bp(b, i), bq(b, i), bq(b, j), bp(b, j)))
def KX(c: Nat, t: Nat, p: Nat, q: Nat) -> Real:
    return sum(XR(t, ra(r), ra(s)) * Kh(c, p, q, r, s) if lab(r, s) == 12 + t else 0 for r in range(MX) for s in range(MX))
def KT(c: Nat, b: Nat, i: Nat) -> Real:
    return 2 * (KE(c, b, ra(bp(b, i)), ra(bq(b, i))) + KX(c, b, bp(b, i), bq(b, i))) if b < 2 else 0
@table(2)
def KTT(t: Nat) -> Real:
    return KEE(t) + sum(XR(t, ra(p), ra(q)) * (2 * KE(0, t, ra(p), ra(q)) + KX(0, t, p, q)) if lab(p, q) == 12 + t else 0 for p in range(MX) for q in range(MX))
def KC(c: Nat, b: Nat, l: Nat, j: Nat) -> Real:
    return KB(c, b, l, j) if l < nb(b) else KT(c, b, j)
def UR(s: Nat, t: Nat, r: Nat, r2: Nat) -> Real:
    return amplitudes(s, t, r, r2) + amplitudes(s, t, r2, r)
def amp(s: Nat, b: Nat, i: Nat) -> Real:
    return 2 * UR(s, b, ra(bp(b, i)), ra(bq(b, i))) if b < 2 else 0
def K1(b: Nat, l: Nat, j: Nat) -> Real:
    return KC(0, b, l, j) if j < nb(b) else 0 if nb(b) < j else KT(0, b, l) if l < nb(b) else KTT(b) if b < 2 else 0
@table(size(24), size(25))
def K1T(x: Nat, j: Nat) -> Real:
    return K1(rb(x), x - ro(rb(x)), j)
def Fm(s: Nat, b: Nat, i: Nat, l: Nat) -> Real:
    return signed(fval(foff(s, b) + i * nb(b) + l)) * fscale(s, 0, b, i) * fscale(s, 1, b, l) if l < nb(b) else amp(s, b, i)
@table(2, size(24), size(25))
def FT(s: Nat, x: Nat, l: Nat) -> Real:
    return Fm(s, rb(x), x - ro(rb(x)), l)
def Gm(s: Nat, b: Nat, j: Nat, l: Nat) -> Real:
    x = ro(b) + l
    y = ro(b) + j
    return 2 * (KC(3, b, l, j) + (KC(1, b, l, j) if s == 0 else 0)) - sum(K1T(x, k) * FT(s, y, k) for k in range(nb(b) + 1)) if j < nb(b) and l <= nb(b) else 0
@table(2, size(24), size(25))
def GT(s: Nat, x: Nat, l: Nat) -> Real:
    return Gm(s, rb(x), x - ro(rb(x)), l)
@table(2, 4, NR, NR)
def costP(s: Nat, j: Nat, r: Nat, r2: Nat) -> Real:
    return costR(s, j, r, r2) + s * (cp - 1) * (RS(0, s, r, j, r2) + RR(s, r, j, r2)) if sgrp(s, r) == sgrp(j, r2) else 0
def coupling(s: Nat, b: Nat, j: Nat) -> Real:
    return 2 * (costP(s, 2 + b, ra(bp(b, j)), ra(bq(b, j))) + costP(s, 2 + b, ra(bq(b, j)), ra(bp(b, j)))) if b < 2 else 0
def YB(s: Nat, b: Nat, i: Nat, j: Nat) -> Real:
    return Y(s, bp(b, i), bq(b, i), bp(b, j), bq(b, j)) + Y(s, bq(b, i), bp(b, i), bq(b, j), bp(b, j)) + sg(sb(b)) * (Y(s, bp(b, i), bq(b, i), bq(b, j), bp(b, j)) + Y(s, bq(b, i), bp(b, i), bp(b, j), bq(b, j)))
def tau(s: Nat) -> Real:
    return cq * tauq / 2 + 2 * taup if s == 0 else cq * tauq + 2 * cp * taup
def left(s: Nat, b: Nat, i: Nat, j: Nat) -> Real:
    x = ro(b) + i
    y = ro(b) + j
    return sum(FT(s, x, l) * GT(s, y, l) for l in range(nb(b) + 1)) - (KB(2, b, i, j) if s == 0 else 0) - amp(s, b, i) * (2 * coupling(s, b, j) + tau(s) * amp(s, b, j)) - 2 * YB(s, b, i, j)
assert all(psd(nb(b), lambda i, j: left(s, b, i, j)) for b in range(NBL) for s in range(2))
assert psd(M, lambda p, q: Xa(1, p, q)) and psd(M, lambda p, q: Xh(1, p, q))
assert all(0 < qa(upg(u)) for d in range(7) for u in range(ucnt(d)))
assert all(mo(p) == mo(q) and zo(p) % 2 == zo(q) % 2 or Xa(s, p, q) == 0 and Xh(s, p, q) == 0 for s in range(2) for p in range(M) for q in range(M))
assert all(within(0, ra(p)) == (1 if p < M else 0) for p in range(MX))
```

The certificate's arrays, by value or by size: param: 13; uc: 32; ug: 32; wc: 9; wq: 9; kc: 3 × 27; kg: 27; rw: 12; rt: 12; bw: 12; bt: 12; gridpar = [[0.0, 1e-13, 8e-05], [2.4974999999999997e-15, 2.4999999999999996e-15, 0.00015], [0.0, 0.001, 0.00015]]; steps = [633212, 314838, 184208]; alpha = [0.027, 0.06, 0.135, 0.3, 0.68, 1.55, 3.6, 8.4, 20.0, 50.0, 140.0, 440.0, 1700.0, 9000.0, 70000.0]; sh: 43; pn: 43; cnt = [43, 28, 17, 7]; pidx: 15 × 4; members = [21, 20, 14, 13, 8, 7, 4, 4]; raw: 8 × 21 × 43; rg: 91; ri: 91; ra: 141; ty: 141; ea = [1.6, 1.6, 1.6, 1.6, 1.6, 5.0, 5.0, 5.0, 5.0, 5.0, 18.0, 18.0, 18.0, 18.0, 18.0]; eg = [3.2, 9.600000000000001, 32.0, 128.0, 800.0, 10.0, 30.0, 100.0, 400.0, 2500.0, 36.0, 108.0, 360.0, 1440.0, 9000.0]; ec: 15; shifts: 4 × 91 × 43; inside: 4 × 91 × 91; products: 2 × 91 × 91; atomic: 2 × 105 × 105; oc: 2 × 141; gr: 173; lo: 3785 × 3; hi: 3785 × 3; node: 5 × 3785; boxk: 1893; boxc: 1893; nbo = [23, 13, 13, 6, 21, 12, 12, 5]; bo: 8 × 23; binv: 8 × 23 × 23; ucnt = [1136, 896, 676, 464, 278, 154, 56]; un: 1136; upg: 1136; pg: 3 × 240; uidx: 43 × 43 × 2; jkey: 4 × 8604; joff: 7 × 7 × 7; pair: 91 × 91; part: 2 × 4186; hkey: 4 × 17161; hidx: 3 × 4186 × 7 × 7; first = [[0, 861, 1968, 2961, 3694, 4030, 4150], [441, 1415, 2472, 3328, 3866, 4090, 4170]]; nb: 52; sb: 52; lb: 52; bp: 52 × 580; bq: 52 × 580; ro: 53; rb: 11077; foff: 2 × 52; fval: 5596746; fscale: 2 × 2 × 52 × 580; amplitudes: 2 × 2 × 91 × 91; blk: 477019; off: 477019; rank: 1600; factor: 4 × 10200915; Xa: 2 × 105 × 105; Xh: 2 × 105 × 105; ypos: 105 × 105; ykey: 2 × 26 × 1125; size: 26; id0 = [[6634, 0, 0], [421129, 0, 0]]; id1: 2 × 3 × 105; id2: 2 × 3 × 105 × 105; id3: 2 × 3 × 105 × 105 × 105; reach: 2 × 3 × 3 × 105 × 105.

The calls to `show` printed:

```text
[0.08913615264771350294946831 +/- 4.79e-18]
[-7.496072373896032643589697e-39 +/- 8.57e-35]
[-3.306077861687683616162072e-39 +/- 8.57e-35]
[0.08914029774107027570424822 +/- 3.65e-18]
[-29.36269718446367550703721 +/- 1.62e-24]
[-29.36097291167223185951161 +/- 2.82e-24]
```

## Proof

Comments that start with `-->` or `/->` are Lean's own output: what is new in the first goal and its hypotheses before the next tactic, apart from very long entries. In them, … is a subterm that hasn't changed since that goal or hypothesis was last shown.

```lean
/- A lower bound for eight electrons and two nuclei.  solver/README.md gives the argument. -/
set_option linter.all false
noncomputable section
namespace Be
open Finset

/-! ## Fock space -/
abbrev Fo := Finset ℕ → ℝ
def sgn (i : ℕ) (S : Finset ℕ) : ℝ := ∏ j ∈ S, if j < i then -1 else 1
lemma sgn_sq (i S) : sgn i S * sgn i S = 1 := by
  unfold sgn; rw [← prod_mul_distrib]; apply prod_eq_one; intro j _; /-> j : ℕ;  a✝ : j ∈ S  ⊢ ((if j < i then -1 else 1) * if j < i then -1 else 1) = 1 -/ split_ifs <;> norm_num
lemma sgn_insert (i) {j S} (h : j ∉ S) : sgn i (insert j S) = (if j < i then -1 else 1) * sgn i S := prod_insert h
lemma sgn_erase (i) {j S} (h : j ∈ S) : sgn i (S.erase j) = (if j < i then -1 else 1) * sgn i S := by
  conv_rhs => rw [← insert_erase h, sgn_insert i (notMem_erase j S)]
  --> ⊢ sgn i (S.erase j) = (if j < i then -1 else 1) * ((if j < i then -1 else 1) * sgn i (S.erase j))
  split_ifs <;> ring
def an0 (i : ℕ) : Fo →ₗ[ℝ] Fo where
  toFun u S := if i ∈ S then 0 else sgn i S * u (insert i S)
  map_add' u v := by ext S; /-> S : Finset ℕ  ⊢ (if i ∈ S then 0 else sgn i S * (u + v) (insert i S)) = ((fun S => if i ∈ S then 0 else sgn i S * u (insert i S)) + fun S => if i ∈ S then 0 else sgn i S * v (insert i S)) S -/ by_cases h : i ∈ S <;> simp [h, mul_add]
  map_smul' c u := by ext S; by_cases h : i ∈ S <;> simp [h]; /-> S : Finset ℕ;  h : i ∉ S  ⊢ sgn i S * (c * u (insert i S)) = c * (sgn i S * u (insert i S)) -/ ring
def cr0 (i : ℕ) : Fo →ₗ[ℝ] Fo where
  toFun u S := if i ∈ S then sgn i S * u (S.erase i) else 0
  map_add' u v := by ext S; /-> S : Finset ℕ  ⊢ (if i ∈ S then sgn i S * (u + v) (S.erase i) else 0) = ((fun S => if i ∈ S then sgn i S * u (S.erase i) else 0) + fun S => if i ∈ S then sgn i S * v (S.erase i) else 0) S -/ by_cases h : i ∈ S <;> simp [h, mul_add]
  map_smul' c u := by ext S; by_cases h : i ∈ S <;> simp [h]; /-> S : Finset ℕ;  h : i ∈ S  ⊢ sgn i S * (c * u (S.erase i)) = c * (sgn i S * u (S.erase i)) -/ ring
lemma an0_an0 (i j u) : an0 i (an0 j u) = - an0 j (an0 i u) := by
  ext S
  --> S : Finset ℕ  ⊢ (an0 i) ((an0 j) u) S = (-(an0 j) ((an0 i) u)) S
  rcases eq_or_ne i j with rfl | h
  --> ⊢ (an0 i) ((an0 i) u) S = (-(an0 i) ((an0 i) u)) S
  · simp [an0]
  --> h : i ≠ j
  by_cases hi : i ∈ S <;> by_cases hj : j ∈ S <;> simp [an0, hi, hj, h, h.symm, sgn_insert]
  --> hi : i ∉ S;  hj : j ∉ S
  --> ⊢ (if i < j then -(sgn i S * (sgn j S * u (insert j (insert i S)))) else sgn i S * (sgn j S * u (insert j (insert i S)))) = -if j < i then -(sgn j S * (sgn i S * u (insert i (insert j S)))) else sgn j S * (sgn i S * u (insert i (insert j S)))
  rw [insert_comm]; /-> ⊢ (if i < j then -(sgn i S * (sgn j S * u (insert i (insert j S)))) else sgn i S * (sgn j S * u (insert i (insert j S)))) = … -/ split_ifs <;> first | omega | ring
lemma cr0_cr0 (i j u) : cr0 i (cr0 j u) = - cr0 j (cr0 i u) := by
  ext S
  --> S : Finset ℕ  ⊢ (cr0 i) ((cr0 j) u) S = (-(cr0 j) ((cr0 i) u)) S
  rcases eq_or_ne i j with rfl | h
  --> ⊢ (cr0 i) ((cr0 i) u) S = (-(cr0 i) ((cr0 i) u)) S
  · simp [cr0]
  --> h : i ≠ j
  by_cases hi : i ∈ S <;> by_cases hj : j ∈ S <;> simp [cr0, hi, hj, h, h.symm, sgn_erase]
  --> hi : i ∈ S;  hj : j ∈ S
  --> ⊢ (if i < j then -(sgn i S * (sgn j S * u ((S.erase i).erase j))) else sgn i S * (sgn j S * u ((S.erase i).erase j))) = -if j < i then -(sgn j S * (sgn i S * u ((S.erase j).erase i))) else sgn j S * (sgn i S * u ((S.erase j).erase i))
  rw [erase_right_comm]; /-> ⊢ (if i < j then -(sgn i S * (sgn j S * u ((S.erase j).erase i))) else sgn i S * (sgn j S * u ((S.erase j).erase i))) = … -/ split_ifs <;> first | omega | ring
lemma an0_cr0 (i j u) : an0 i (cr0 j u) = (if i = j then (1:ℝ) else 0) • u - cr0 j (an0 i u) := by
  ext S
  --> S : Finset ℕ  ⊢ (an0 i) ((cr0 j) u) S = ((if i = j then 1 else 0) • u - (cr0 j) ((an0 i) u)) S
  rcases eq_or_ne i j with rfl | h
  --> ⊢ (an0 i) ((cr0 i) u) S = ((if i = i then 1 else 0) • u - (cr0 i) ((an0 i) u)) S
  · by_cases hi : i ∈ S <;> simp [an0, cr0, hi, sgn_erase, sgn_insert, ← mul_assoc, sgn_sq]
  --> h : i ≠ j
  by_cases hi : i ∈ S <;> by_cases hj : j ∈ S <;> simp [an0, cr0, hi, hj, h, h.symm, sgn_erase, sgn_insert]
  --> hi : i ∉ S;  hj : j ∈ S
  --> ⊢ (if i < j then -(sgn i S * (sgn j S * u ((insert i S).erase j))) else sgn i S * (sgn j S * u ((insert i S).erase j))) = -if j < i then -(sgn j S * (sgn i S * u (insert i (S.erase j)))) else sgn j S * (sgn i S * u (insert i (S.erase j)))
  rw [erase_insert_of_ne h]; /-> ⊢ (if i < j then -(sgn i S * (sgn j S * u (insert i (S.erase j)))) else sgn i S * (sgn j S * u (insert i (S.erase j)))) = … -/ split_ifs <;> first | omega | ring
def Ex (n : ℕ) (f : Finset ℕ → ℝ) : ℝ := ∑ S ∈ (range (2 * n)).powerset, f S
def ip (n : ℕ) : LinearMap.BilinForm ℝ Fo := LinearMap.mk₂ ℝ (fun u v => Ex n fun S => u S * v S)
  (by intros; simp [Ex, add_mul, sum_add_distrib]) (by intros; /-> c✝ : ℝ;  m✝ n✝ : Fo  ⊢ (Ex n fun S => (c✝ • m✝) S * n✝ S) = c✝ • Ex n fun S => m✝ S * n✝ S -/ simp [Ex, mul_sum, mul_assoc])
  (by intros; simp [Ex, mul_add, sum_add_distrib]) (by intros; /-> c✝ : ℝ;  m✝ n✝ : Fo  ⊢ (Ex n fun S => m✝ S * (c✝ • n✝) S) = c✝ • Ex n fun S => m✝ S * n✝ S -/ simp [Ex, mul_sum, mul_left_comm])
lemma ip_def (n u v) : ip n u v = Ex n fun S => u S * v S := rfl
lemma ip_comm (n u v) : ip n u v = ip n v u := by simp only [ip_def, mul_comm]
lemma ip_nonneg (n u) : 0 ≤ ip n u u := by rw [ip_def]; /-> ⊢ 0 ≤ Ex n fun S => u S * u S -/ exact sum_nonneg fun _ _ => mul_self_nonneg _
lemma adj0 {n i} (h : i < 2 * n) (u v) : ip n (an0 i u) v = ip n u (cr0 i v) := by
  simp only [ip_def, Ex]
  --> ⊢ ∑ x ∈ (range (2 * n)).powerset, (an0 i) u x * v x = ∑ x ∈ (range (2 * n)).powerset, u x * (cr0 i) v x
  rw [← insert_erase (mem_range.2 h), sum_powerset_insert (notMem_erase _ _), sum_powerset_insert (notMem_erase _ _), ← sum_add_distrib, ← sum_add_distrib]
  --> ⊢ ∑ x ∈ ((range (2 * n)).erase i).powerset, ((an0 i) u x * v x + (an0 i) u (insert i x) * v (insert i x)) = ∑ x ∈ ((range (2 * n)).erase i).powerset, (u x * (cr0 i) v x + u (insert i x) * (cr0 i) v (insert i x))
  refine sum_congr rfl fun S hS => ?_
  --> S : Finset ℕ;  hS : S ∈ ((range (2 * n)).erase i).powerset
  --> ⊢ (an0 i) u S * v S + (an0 i) u (insert i S) * v (insert i S) = u S * (cr0 i) v S + u (insert i S) * (cr0 i) v (insert i S)
  have hi : i ∉ S := fun h => notMem_erase _ _ (mem_powerset.1 hS h)
  simp [an0, cr0, hi, sgn_insert]; /-> ⊢ sgn i S * u (insert i S) * v S = u (insert i S) * (sgn i S * v S) -/ ring
def an (σ : Fin 2) (p : ℕ) := an0 (2 * p + σ)
def cr (σ : Fin 2) (p : ℕ) := cr0 (2 * p + σ)
def dl (p q : ℕ) : ℝ := if p = q then 1 else 0
lemma dl_comm (p q) : dl p q = dl q p := by simp [dl, eq_comm]
lemma an_an (σ p τ q u) : an σ p (an τ q u) = - an τ q (an σ p u) := an0_an0 ..
lemma cr_cr (σ p τ q u) : cr σ p (cr τ q u) = - cr τ q (cr σ p u) := cr0_cr0 ..
lemma an_cr (σ p τ q u) : an σ p (cr τ q u) = (if σ = τ then dl p q else 0) • u - cr τ q (an σ p u) := by
  unfold an cr dl; rw [an0_cr0]; congr 2; /-> ⊢ (if 2 * p + ↑σ = 2 * q + ↑τ then 1 else 0) = if σ = τ then if p = q then 1 else 0 else 0 -/ split_ifs <;> first | rfl | omega
lemma adj {n p} (h : p < n) (σ u v) : ip n (an σ p u) v = ip n u (cr σ p v) := adj0 (by omega) ..
lemma adj' {n p} (h : p < n) (σ u v) : ip n (cr σ p u) v = ip n u (an σ p v) := by rw [ip_comm, ← adj h, ip_comm]
def vac : Fo := fun S => if S = ∅ then 1 else 0
lemma an_vac (σ p) : an σ p vac = 0 := by ext S; /-> S : Finset ℕ  ⊢ (an σ p) vac S = 0 S -/ simp [an, an0, vac]
lemma ip_vac (n) : ip n vac vac = 1 := by simp [ip_def, Ex, vac]
attribute [irreducible] an cr ip

/-- The spin-summed reduced density matrices. -/
def g1 (n : ℕ) (u : Fo) (p q : ℕ) : ℝ := ∑ σ, ip n (an σ p u) (an σ q u)
def g2 (n : ℕ) (u : Fo) (p q r s : ℕ) : ℝ := ∑ σ, ∑ τ, ip n (an τ q (an σ p u)) (an τ s (an σ r u))
lemma g2_swap (n u p q r s) : g2 n u p q r s = g2 n u q p s r := by
  unfold g2; rw [sum_comm]; congr! 2 with σ _ τ _; rw [an_an σ q, an_an σ s]; /-> σ : Fin 2;  a✝¹ : σ ∈ univ;  τ : Fin 2;  a✝ : τ ∈ univ  ⊢ ((ip n) (-(an τ p) ((an σ q) u))) (-(an τ r) ((an σ s) u)) = ((ip n) ((an τ p) ((an σ q) u))) ((an τ r) ((an σ s) u)) -/ simp
lemma g2_symm (n u p q r s) : g2 n u p q r s = g2 n u r s p q := by
  unfold g2; congr! 2; /-> x✝¹ : Fin 2;  a✝¹ : x✝¹ ∈ univ;  x✝ : Fin 2;  a✝ : x✝ ∈ univ  ⊢ ((ip n) ((an x✝ q) ((an x✝¹ p) u))) ((an x✝ s) ((an x✝¹ r) u)) = ((ip n) ((an x✝ s) ((an x✝¹ r) u))) ((an x✝ q) ((an x✝¹ p) u)) -/ apply ip_comm
lemma g1_symm (n u p q) : g1 n u p q = g1 n u q p := by unfold g1; congr! 1; /-> x✝ : Fin 2;  a✝ : x✝ ∈ univ  ⊢ ((ip n) ((an x✝ p) u)) ((an x✝ q) u) = ((ip n) ((an x✝ q) u)) ((an x✝ p) u) -/ apply ip_comm

/-! ## From antisymmetric tensors to Fock states -/
def ket : {N : ℕ} → (Fin N → Fin 2) → (Fin N → ℕ) → Fo
  | 0, _, _ => vac
  | _ + 1, s, k => cr (s 0) (k 0) (ket (fun i => s i.succ) (fun i => k i.succ))
lemma an_ket (σ p) {N} (s : Fin (N+1) → Fin 2) (k) : an σ p (ket s k) =
    ∑ i : Fin (N+1), ((-1) ^ (i:ℕ) * (if σ = s i then dl p (k i) else 0)) • ket (fun j => s (i.succAbove j)) (fun j => k (i.succAbove j)) := by
  induction N with
  --> s : Fin (0 + 1) → Fin 2;  k : Fin (0 + 1) → ℕ
  | zero => simp [ket, an_cr, an_vac]
  | succ N ih =>
    --> ih : ∀ (s : Fin (N + 1) → Fin 2) (k : Fin (N + 1) → ℕ), (an σ p) (ket s k) = ∑ i, ((-1) ^ ↑i * if σ = s i then dl p (k i) else 0) • ket (fun j => s (i.succAbove j)) fun j => k (i.succAbove j)
    --> s : Fin (N + 1 + 1) → Fin 2;  k : Fin (N + 1 + 1) → ℕ
    rw [ket, an_cr, ih, Fin.sum_univ_succ (n := N+1), sub_eq_add_neg, map_sum, ← sum_neg_distrib]
    congr 1
    --> ⊢ ((if σ = s 0 then dl p (k 0) else 0) • ket (fun i => s i.succ) fun i => k i.succ) = ((-1) ^ ↑0 * if σ = s 0 then dl p (k 0) else 0) • ket (fun j => s (Fin.succAbove 0 j)) fun j => k (Fin.succAbove 0 j)
    · simp
    --> ⊢ ∑ x, -(cr (s 0) (k 0)) (((-1) ^ ↑x * if σ = s x.succ then dl p (k x.succ) else 0) • ket (fun j => s (x.succAbove j).succ) fun j => k (x.succAbove j).succ) = ∑ i, ((-1) ^ ↑i.succ * if σ = s i.succ then dl p (k i.succ) else 0) • ket (fun j => s (i.succ.succAbove j)) fun j => k (i.succ.succAbove j)
    refine sum_congr rfl fun i _ => ?_
    --> i : Fin (N + 1);  x✝ : i ∈ univ
    --> ⊢ -(cr (s 0) (k 0)) (((-1) ^ ↑i * …) • ket (fun j => s (i.succAbove j).succ) fun j => k (i.succAbove j).succ) = ((-1) ^ ↑i.succ * if σ = s i.succ then dl p (k i.succ) else 0) • …
    rw [map_smul, ← neg_smul]; congr 1
    --> ⊢ -… = (-1) ^ ↑i.succ * …
    · simp only [Fin.val_succ]; /-> ⊢ … = (-1) ^ (↑i + 1) * … -/ ring
    --> ⊢ (cr (s 0) (k 0)) (ket (fun j => s (i.succAbove j).succ) fun j => k (i.succAbove j).succ) = …
    · simp [ket]
lemma ket_det {n N} (s s' : Fin N → Fin 2) (k l : Fin N → ℕ) (h : ∀ i, k i < n) :
    ip n (ket s k) (ket s' l) = (Matrix.of fun i j => if s i = s' j then dl (k i) (l j) else 0).det := by
  induction N with
  --> s s' : Fin 0 → Fin 2;  k l : Fin 0 → ℕ;  h : ∀ (i : Fin 0), k i < n
  | zero => simp [ket, ip_vac]
  | succ N ih =>
    --> ih : ∀ (s s' : Fin N → Fin 2) (k l : Fin N → ℕ), (∀ (i : Fin N), k i < n) → ((ip n) (ket s k)) (ket s' l) = (Matrix.of fun i j => if s i = s' j then dl (k i) (l j) else 0).det
    --> s s' : Fin (N + 1) → Fin 2;  k l : Fin (N + 1) → ℕ;  h : ∀ (i : Fin (N + 1)), k i < n
    rw [ket, adj' (h 0), an_ket, Matrix.det_succ_row_zero, map_sum]
    --> ⊢ ∑ x, ((ip n) (ket (fun i => s i.succ) fun i => k i.succ)) (((-1) ^ ↑x * if s 0 = s' x then dl (k 0) (l x) else 0) • ket (fun j => s' (x.succAbove j)) fun j => l (x.succAbove j)) = ∑ j, (-1) ^ ↑j * Matrix.of (fun i j => …) 0 j * ((Matrix.of fun i j => if s i = s' j then dl (k i) (l j) else 0).submatrix Fin.succ j.succAbove).det
    refine sum_congr rfl fun i _ => ?_
    --> i : Fin (N + 1);  x✝ : i ∈ univ
    --> ⊢ … (((-1) ^ ↑i * if s 0 = s' i then dl (k 0) (l i) else 0) • ket (fun j => s' (i.succAbove j)) fun j => l (i.succAbove j)) = (-1) ^ ↑i * Matrix.of … 0 i * (… Fin.succ i.succAbove).det
    rw [map_smul, ih _ _ _ _ fun i => h _]; /-> ⊢ … • (Matrix.of fun i_1 j => if s i_1.succ = s' (i.succAbove j) then dl (k i_1.succ) (l (i.succAbove j)) else 0).det = … -/ rfl
def Eo (p q : ℕ) : Fo →ₗ[ℝ] Fo := ∑ σ, cr σ p ∘ₗ an σ q
lemma Eo_cr (p q τ r u) : Eo p q (cr τ r u) = dl q r • cr τ p u + cr τ r (Eo p q u) := by
  fin_cases τ <;> simp [Eo, an_cr, cr_cr _ p _ r] <;> abel
lemma Eo_an (p q τ r u) : Eo p q (an τ r u) = an τ r (Eo p q u) - dl r p • an τ q u := by
  fin_cases τ <;> simp [Eo, an_cr, an_an _ q _ r] <;> abel
lemma Eo_ket (p q) {N} (s : Fin N → Fin 2) (k) : Eo p q (ket s k) = ∑ i, dl q (k i) • ket s (Function.update k i p) := by
  induction N with
  --> s : Fin 0 → Fin 2;  k : Fin 0 → ℕ
  | zero => simp [Eo, ket, an_vac]
  | succ N ih =>
    --> ih : ∀ (s : Fin N → Fin 2) (k : Fin N → ℕ), (Eo p q) (ket s k) = ∑ i, dl q (k i) • ket s (Function.update k i p)
    --> s : Fin (N + 1) → Fin 2;  k : Fin (N + 1) → ℕ
    simp [ket, Eo_cr, ih, Fin.sum_univ_succ, Function.update_apply, (Fin.succ_ne_zero _).symm]
    --> ⊢ ∑ x, dl q (k x.succ) • (cr (s 0) (k 0)) (ket (fun i => s i.succ) (Function.update (fun i => k i.succ) x p)) = ∑ x, dl q (k x.succ) • (cr (s 0) (k 0)) (ket (fun i => s i.succ) fun i => if i = x then p else k i.succ)
    congr! 4; ext; /-> x✝¹ : Fin N;  a✝ : x✝¹ ∈ univ;  x✝ : Fin N  ⊢ Function.update (fun i => k i.succ) x✝¹ p x✝ = if x✝ = x✝¹ then p else k x✝.succ -/ apply Function.update_apply
def sp (i : Fin 8) : Fin 2 := if i.val < 4 then 0 else 1
def Gp : Finset (Equiv.Perm (Fin 8)) := univ.filter fun π => ∀ i, sp (π i) = sp i
lemma mem_Gp {π} : π ∈ Gp ↔ ∀ i, sp (π i) = sp i := by simp [Gp]
attribute [irreducible] Gp
lemma Gp_pos : (0:ℝ) < Gp.card := by exact_mod_cast card_pos.2 ⟨1, mem_Gp.2 fun _ => rfl⟩
def Anti {α} (t : (Fin 8 → α) → ℝ) : Prop := ∀ π ∈ Gp, ∀ k, t (k ∘ π) = ((Equiv.Perm.sign π : ℤ) : ℝ) * t k
lemma sign_sq (π : Equiv.Perm (Fin 8)) : ((Equiv.Perm.sign π : ℤ) : ℝ) * ((Equiv.Perm.sign π : ℤ) : ℝ) = 1 := by
  rcases Int.units_eq_one_or (Equiv.Perm.sign π) with h | h <;> simp [h]
def St {n} (t : (Fin 8 → Fin n) → ℝ) : Fo := ∑ k, t k • ket sp fun i => k i
lemma St_ket {n} {t : (Fin 8 → Fin n) → ℝ} (h : Anti t) (l : Fin 8 → Fin n) : ip n (St t) (ket sp fun i => l i) = Gp.card * t l := by
  classical
  rw [ip_comm]
  --> ⊢ ((ip n) (ket sp fun i => ↑(l i))) (St t) = ↑(#Gp) * t l
  simp only [St, map_sum, map_smul, ket_det _ _ _ _ fun i => (l i).2, Matrix.det_apply', smul_eq_mul, mul_sum, Matrix.of_apply]
  --> ⊢ ∑ x, ∑ i, t x * (↑↑(Equiv.Perm.sign i) * ∏ i_1, if sp (i i_1) = sp i_1 then dl ↑(l (i i_1)) ↑(x i_1) else 0) = ↑(#Gp) * t l
  rw [sum_comm, ← sum_subset (subset_univ Gp), ← nsmul_eq_mul, ← sum_const]
  --> ⊢ ∑ x ∈ Gp, ∑ x_1, t x_1 * (↑↑(Equiv.Perm.sign x) * ∏ i, if sp (x i) = sp i then dl ↑(l (x i)) ↑(x_1 i) else 0) = ∑ _x ∈ Gp, t l
  · refine sum_congr rfl fun π hπ => ?_
    --> π : Equiv.Perm (Fin 8);  hπ : π ∈ Gp
    --> ⊢ ∑ x, t x * (↑↑(Equiv.Perm.sign π) * ∏ i, if sp (π i) = sp i then dl ↑(l (π i)) ↑(x i) else 0) = t l
    rw [sum_eq_single (l ∘ π)]
    --> ⊢ t (l ∘ ⇑π) * (↑↑(Equiv.Perm.sign π) * ∏ i, if sp (π i) = sp i then dl ↑(l (π i)) ↑((l ∘ ⇑π) i) else 0) = t l
    · rw [h π hπ]; simp [mem_Gp.1 hπ, dl]; /-> ⊢ ↑↑(Equiv.Perm.sign π) * t l * ↑↑(Equiv.Perm.sign π) = t l -/ linear_combination t l * sign_sq π
    --> ⊢ ∀ b ∈ univ, b ≠ l ∘ ⇑π → t b * (↑↑(Equiv.Perm.sign π) * ∏ i, if sp (π i) = sp i then dl ↑(l (π i)) ↑(b i) else 0) = 0
    · intro k _ hk
      --> k : Fin 8 → Fin n;  a✝ : k ∈ univ;  hk : k ≠ l ∘ ⇑π
      --> ⊢ t k * (↑↑(Equiv.Perm.sign π) * ∏ i, if sp (π i) = sp i then dl ↑(l (π i)) ↑(k i) else 0) = 0
      obtain ⟨i, hi⟩ := Function.ne_iff.1 hk
      --> i : Fin 8;  hi : k i ≠ (l ∘ ⇑π) i
      rw [prod_eq_zero (mem_univ i)]; /-> ⊢ t k * (↑↑(Equiv.Perm.sign π) * 0) = 0 -/ simp
      --> ⊢ (if sp (π i) = sp i then dl ↑(l (π i)) ↑(k i) else 0) = 0
      simp [dl, Fin.val_inj]; /-> ⊢ sp (π i) = sp i → ¬l (π i) = k i -/ exact fun _ => hi.symm
    --> ⊢ l ∘ ⇑π ∉ univ → t (l ∘ ⇑π) * (↑↑(Equiv.Perm.sign π) * ∏ i, if sp (π i) = sp i then dl ↑(l (π i)) ↑((l ∘ ⇑π) i) else 0) = 0
    · exact fun h => (h (mem_univ _)).elim
  --> ⊢ ∀ x ∈ univ, x ∉ Gp → ∑ x_1, t x_1 * (↑↑(Equiv.Perm.sign x) * ∏ i, if sp (x i) = sp i then dl ↑(l (x i)) ↑(x_1 i) else 0) = 0
  · intro π _ hπ
    --> π : Equiv.Perm (Fin 8);  a✝ : π ∈ univ;  hπ : π ∉ Gp
    --> ⊢ ∑ x, t x * (↑↑(Equiv.Perm.sign π) * ∏ i, if sp (π i) = sp i then dl ↑(l (π i)) ↑(x i) else 0) = 0
    obtain ⟨i, hi⟩ := not_forall.1 (mt mem_Gp.2 hπ)
    --> i : Fin 8;  hi : ¬sp (π i) = sp i
    refine sum_eq_zero fun k _ => ?_
    --> k : Fin 8 → Fin n;  x✝ : k ∈ univ
    --> ⊢ t k * (↑↑(Equiv.Perm.sign π) * ∏ i, if sp (π i) = sp i then dl ↑(l (π i)) ↑(k i) else 0) = 0
    rw [prod_eq_zero (mem_univ i)] <;> simp [hi]
lemma upd_val {n} (k : Fin 8 → Fin n) (i) (p : Fin n) : Function.update (fun i => (k i : ℕ)) i p = fun j => (Function.update k i p j : ℕ) := by
  ext j; /-> j : Fin 8  ⊢ Function.update (fun i => ↑(k i)) i (↑p) j = ↑(Function.update k i p j) -/ by_cases h : j = i <;> simp [h]
lemma g1_St {n} {t : (Fin 8 → Fin n) → ℝ} (h : Anti t) (p q : Fin n) :
    g1 n (St t) p q = Gp.card * ∑ i, ∑ k, dl q (k i) * (t k * t (Function.update k i p)) := by
  have : ∀ u, g1 n u p q = ip n u (Eo p q u) := fun u => by simp [g1, Eo, adj p.2]
  rw [this, sum_comm]; nth_rw 2 [St]
  --> ⊢ ((ip n) (St t)) ((Eo ↑p ↑q) (∑ k, t k • ket sp fun i => ↑(k i))) = ↑(#Gp) * ∑ y, ∑ x, dl ↑q ↑(y x) * (t y * t (Function.update y x p))
  simp only [map_sum, map_smul, Eo_ket, upd_val, St_ket h, smul_eq_mul, mul_sum]
  --> ⊢ ∑ x, ∑ i, t x * (dl ↑q ↑(x i) * (↑(#Gp) * t (Function.update x i p))) = ∑ x, ∑ i, ↑(#Gp) * (dl ↑q ↑(x i) * (t x * t (Function.update x i p)))
  refine sum_congr rfl fun _ _ => sum_congr rfl fun _ _ => by ring
lemma g2_St {n} {t : (Fin 8 → Fin n) → ℝ} (h : Anti t) (p q r s : Fin n) :
    g2 n (St t) p q r s = Gp.card * ∑ j, ∑ i ∈ univ.erase j, ∑ k, dl r (k i) * dl s (k j) * (t k * t (Function.update (Function.update k j q) i p)) := by
  have h1 : ∀ u, g2 n u p q r s = ip n u ((Eo p r ∘ₗ Eo q s - dl r q • Eo p s) u) := fun u => by
    --> u : Fo  ⊢ g2 n u ↑p ↑q ↑r ↑s = ((ip n) u) ((Eo ↑p ↑r ∘ₗ Eo ↑q ↑s - dl ↑r ↑q • Eo ↑p ↑s) u)
    simp [g2, Eo, adj p.2, adj q.2, an_cr, an_an _ r _ s]; ring
  have h2 : ∀ k : Fin 8 → ℕ, (Eo p r ∘ₗ Eo q s - dl r q • Eo p s) (ket sp k) = ∑ j, ∑ i ∈ univ.erase j, (dl r (k i) * dl s (k j)) • ket sp (Function.update (Function.update k j q) i p) := by
    intro k
    --> k : Fin 8 → ℕ
    simp only [LinearMap.sub_apply, LinearMap.comp_apply, LinearMap.smul_apply, Eo_ket, map_sum, map_smul, smul_sum, ← sum_sub_distrib]
    --> ⊢ ∑ x, (∑ x_1, dl (↑s) (k x) • dl (↑r) (Function.update k x (↑q) x_1) • ket sp (Function.update (Function.update k x ↑q) x_1 ↑p) - dl ↑r ↑q • dl (↑s) (k x) • ket sp (Function.update k x ↑p)) = …
    refine sum_congr rfl fun j _ => ?_
    --> j : Fin 8;  x✝ : j ∈ univ
    --> ⊢ ∑ x, dl (↑s) (k j) • dl (↑r) (Function.update k j (↑q) x) • ket sp (Function.update (Function.update k j ↑q) x ↑p) - dl ↑r ↑q • dl (↑s) (k j) • ket sp (Function.update k j ↑p) = …
    rw [← add_sum_erase _ _ (mem_univ j), Function.update_self, Function.update_idem, smul_comm, add_sub_cancel_left]
    --> ⊢ ∑ x ∈ univ.erase j, … = …
    refine sum_congr rfl fun i hi => ?_
    --> i : Fin 8;  hi : i ∈ univ.erase j
    --> ⊢ dl (↑s) (k j) • dl (↑r) (Function.update k j (↑q) i) • … = (dl (↑r) (k i) * dl (↑s) (k j)) • ket sp (Function.update (Function.update k j ↑q) i ↑p)
    rw [Function.update_of_ne (ne_of_mem_erase hi), smul_smul, mul_comm]
  rw [h1]; nth_rw 2 [St]
  --> ⊢ ((ip n) (St t)) ((Eo ↑p ↑r ∘ₗ Eo ↑q ↑s - dl ↑r ↑q • Eo ↑p ↑s) (∑ k, t k • ket sp fun i => ↑(k i))) = …
  simp only [map_sum, map_smul, h2, upd_val, St_ket h, smul_eq_mul, mul_sum]
  --> ⊢ ∑ x, ∑ x_1, ∑ i ∈ univ.erase x_1, t x * (dl ↑r ↑(x i) * dl ↑s ↑(x x_1) * (↑(#Gp) * t (Function.update (Function.update x x_1 q) i p))) = ∑ x, ∑ x_1 ∈ univ.erase x, ∑ i, ↑(#Gp) * (dl ↑r ↑(i x_1) * dl ↑s ↑(i x) * (t i * t (Function.update (Function.update i x q) x_1 p)))
  rw [sum_comm]; refine sum_congr rfl fun _ _ => ?_
  --> x✝¹ : Fin 8;  x✝ : x✝¹ ∈ univ
  --> ⊢ ∑ x, ∑ i ∈ univ.erase x✝¹, t x * (dl ↑r ↑(x i) * dl ↑s ↑(x x✝¹) * (↑(#Gp) * t (Function.update (Function.update x x✝¹ q) i p))) = ∑ x ∈ univ.erase x✝¹, ∑ i, ↑(#Gp) * (dl ↑r ↑(i x) * dl ↑s ↑(i x✝¹) * (t i * t (Function.update (Function.update i x✝¹ q) x p)))
  rw [sum_comm]; /-> ⊢ ∑ y ∈ univ.erase x✝¹, ∑ x, t x * (dl ↑r ↑(x y) * dl ↑s ↑(x x✝¹) * (↑(#Gp) * t (Function.update (Function.update x x✝¹ q) y p))) = … -/ refine sum_congr rfl fun _ _ => sum_congr rfl fun _ _ => by ring
lemma ip_St {n} {t : (Fin 8 → Fin n) → ℝ} (h : Anti t) : ip n (St t) (St t) = Gp.card * ∑ k, t k * t k := by
  nth_rw 2 [St]
  --> ⊢ ((ip n) (St t)) (∑ k, t k • ket sp fun i => ↑(k i)) = ↑(#Gp) * ∑ k, t k * t k
  simp only [map_sum, map_smul, St_ket h, smul_eq_mul, mul_sum]
  --> ⊢ ∑ x, t x * (↑(#Gp) * t x) = ∑ i, ↑(#Gp) * (t i * t i)
  exact sum_congr rfl fun _ _ => by ring

/-! ## Sectors: no electron outside the first `M` orbitals, or at least one -/
def H0 (M : ℕ) (u : Fo) : Prop := ∀ σ m, M ≤ m → an σ m u = 0
def H1 (n M : ℕ) (v : Fo) : Prop := ∀ u, H0 M u → ip n u v = 0
lemma H0.an {M u} (h : H0 M u) (σ p) : H0 M (an σ p u) := fun τ m hm => by rw [an_an, h τ m hm]; /-> ⊢ -(Be.an σ p) 0 = 0 -/ simp
lemma H0.cr {M u} (h : H0 M u) (σ) {p} (hp : p < M) : H0 M (cr σ p u) := fun τ m hm => by
  --> ⊢ (Be.an τ m) ((Be.cr σ p) u) = 0
  rw [an_cr, h τ m hm]; /-> ⊢ (if τ = σ then dl m p else 0) • u - (Be.cr σ p) 0 = 0 -/ simp [dl, show m ≠ p by omega]
lemma H1.cr {n M v} (h : H1 n M v) (σ) {p} (hp : p < n) : H1 n M (cr σ p v) := fun u hu => by rw [← adj hp]; /-> ⊢ ((ip n) ((an σ p) u)) v = 0 -/ exact h _ (hu.an _ _)
lemma H1.an {n M v} (h : H1 n M v) (hn : M ≤ n) (σ) {p} (hp : p < M) : H1 n M (an σ p v) := fun u hu => by
  --> ⊢ ((ip n) u) ((Be.an σ p) v) = 0
  rw [← adj' (by omega)]; /-> ⊢ ((ip n) ((Be.cr σ p) u)) v = 0 -/ exact h _ (hu.cr _ hp)
lemma ket_H0 {M N} (s : Fin N → Fin 2) (k) (h : ∀ i, k i < M) : H0 M (ket s k) := by
  induction N with
  --> s : Fin 0 → Fin 2;  k : Fin 0 → ℕ;  h : ∀ (i : Fin 0), k i < M
  | zero => exact fun _ _ _ => an_vac ..
  --> ih : ∀ (s : Fin N → Fin 2) (k : Fin N → ℕ), (∀ (i : Fin N), k i < M) → H0 M (ket s k)
  --> s : Fin (N + 1) → Fin 2;  k : Fin (N + 1) → ℕ;  h : ∀ (i : Fin (N + 1)), k i < M
  | succ N ih => exact (ih _ _ fun i => h _).cr _ (h 0)
lemma ket_H1 {n M N} (s : Fin N → Fin 2) (k) (hk : ∀ i, k i < n) (h : ¬ ∀ i, k i < M) : H1 n M (ket s k) := by
  induction N with
  --> s : Fin 0 → Fin 2;  k : Fin 0 → ℕ;  hk : ∀ (i : Fin 0), k i < n;  h : ¬∀ (i : Fin 0), k i < M
  | zero => simp at h
  | succ N ih =>
    --> ih : ∀ (s : Fin N → Fin 2) (k : Fin N → ℕ), (∀ (i : Fin N), k i < n) → (¬∀ (i : Fin N), k i < M) → H1 n M (ket s k)
    --> s : Fin (N + 1) → Fin 2;  k : Fin (N + 1) → ℕ;  hk : ∀ (i : Fin (N + 1)), k i < n
    --> h : ¬∀ (i : Fin (N + 1)), k i < M
    by_cases h0 : k 0 < M
    --> h0 : k 0 < M
    · exact (ih _ _ (fun i => hk _) fun h' => h (Fin.cases h0 h')).cr _ (hk 0)
    --> h0 : ¬k 0 < M
    · intro u hu; rw [ket, ← adj (hk 0), hu _ _ (by omega)]; /-> u : Fo;  hu : H0 M u  ⊢ ((ip n) 0) (ket (fun i => s i.succ) fun i => k i.succ) = 0 -/ simp
def Nop (M : ℕ) : Fo →ₗ[ℝ] Fo := ∑ p ∈ range M, Eo p p
lemma Nop_cr (M σ p u) : Nop M (cr σ p u) = (if p < M then cr σ p u else 0) + cr σ p (Nop M u) := by
  simp [Nop, Eo_cr, sum_add_distrib, dl]
lemma Nop_an (M σ p u) : Nop M (an σ p u) = an σ p (Nop M u) - (if p < M then an σ p u else 0) := by
  simp [Nop, Eo_an, dl]
lemma Nop_ket (M) {N} (s : Fin N → Fin 2) (k) : Nop M (ket s k) = (∑ i, if k i < M then (1:ℝ) else 0) • ket s k := by
  induction N with
  --> s : Fin 0 → Fin 2;  k : Fin 0 → ℕ
  | zero => simp [Nop, Eo, ket, an_vac]
  --> ih : ∀ (s : Fin N → Fin 2) (k : Fin N → ℕ), (Nop M) (ket s k) = (∑ i, if k i < M then 1 else 0) • ket s k
  --> s : Fin (N + 1) → Fin 2;  k : Fin (N + 1) → ℕ
  | succ N ih => rw [ket, Nop_cr, ih, Fin.sum_univ_succ, add_smul, map_smul]; /-> ⊢ (if k 0 < M then (cr (s 0) (k 0)) (ket (fun i => s i.succ) fun i => k i.succ) else 0) + (∑ i, if k i.succ < M then 1 else 0) • (cr (s 0) (k 0)) (ket (fun i => s i.succ) fun i => k i.succ) = (if k 0 < M then 1 else 0) • (cr (s 0) (k 0)) (ket (fun i => s i.succ) fun i => k i.succ) + (∑ i, if k i.succ < M then 1 else 0) • (cr (s 0) (k 0)) (ket (fun i => s i.succ) fun i => k i.succ) -/ simp
/-- At most `c` electrons are in the first `M` orbitals. -/
def AtMost (n M : ℕ) (c : ℝ) (u : Fo) : Prop := ∃ (v : (Fin 8 → Fin n) → Fo) (e : _ → ℝ), u = ∑ k, v k ∧ ∀ k, e k ≤ c ∧ Nop M (v k) = e k • v k
lemma Nop_symm {n M} (hn : M ≤ n) (u v) : ip n (Nop M u) v = ip n u (Nop M v) := by
  simp only [Nop, LinearMap.sum_apply, map_sum]
  --> ⊢ ∑ d ∈ range M, ((ip n) ((Eo d d) u)) v = ∑ x ∈ range M, ((ip n) u) ((Eo x x) v)
  refine sum_congr rfl fun p hp => ?_
  --> p : ℕ;  hp : p ∈ range M  ⊢ ((ip n) ((Eo p p) u)) v = ((ip n) u) ((Eo p p) v)
  have : p < n := by simp at hp; /-> hp : p < M -/ omega
  simp [Eo, adj this, adj' this]
lemma AtMost.le {n M c u} (h : AtMost n M c u) (hn : M ≤ n) : 0 ≤ ip n u (c • u - Nop M u) := by
  obtain ⟨v, e, rfl, h⟩ := h
  --> v : (Fin 8 → Fin n) → Fo;  e : (Fin 8 → Fin n) → ℝ
  --> h : ∀ (k : Fin 8 → Fin n), e k ≤ c ∧ (Nop M) (v k) = e k • v k
  --> ⊢ 0 ≤ ((ip n) (∑ k, v k)) (c • ∑ k, v k - (Nop M) (∑ k, v k))
  refine (ip_nonneg n (∑ k, √(c - e k) • v k)).trans_eq ?_
  --> ⊢ ((ip n) (∑ k, √(c - e k) • v k)) (∑ k, √(c - e k) • v k) = …
  rw [smul_sum, map_sum (Nop M), ← sum_sub_distrib]
  --> ⊢ … = ((ip n) (∑ k, v k)) (∑ x, (c • v x - (Nop M) (v x)))
  simp only [map_sum, LinearMap.sum_apply]
  --> ⊢ ∑ x, ∑ d, ((ip n) (√(c - e d) • v d)) (√(c - e x) • v x) = ∑ x, ∑ d, ((ip n) (v d)) (c • v x - (Nop M) (v x))
  refine sum_congr rfl fun k _ => sum_congr rfl fun l _ => ?_
  --> k : Fin 8 → Fin n;  x✝¹ : k ∈ univ;  l : Fin 8 → Fin n;  x✝ : l ∈ univ
  --> ⊢ ((ip n) (√(c - e l) • v l)) (√(c - e k) • v k) = ((ip n) (v l)) (c • v k - (Nop M) (v k))
  have := Nop_symm hn (v l) (v k)
  --> this : ((ip n) ((Nop M) (v l))) (v k) = ((ip n) (v l)) ((Nop M) (v k))
  simp [(h _).2] at this ⊢
  --> this : e l = e k ∨ ((ip n) (v l)) (v k) = 0
  --> ⊢ √(c - e k) * (√(c - e l) * ((ip n) (v l)) (v k)) = c * ((ip n) (v l)) (v k) - e k * ((ip n) (v l)) (v k)
  rcases this with h1 | h1
  --> h1 : e l = e k
  · rw [h1, ← mul_assoc, Real.mul_self_sqrt (by linarith [(h k).1])]; /-> ⊢ (c - e k) * ((ip n) (v l)) (v k) = c * ((ip n) (v l)) (v k) - e k * ((ip n) (v l)) (v k) -/ ring
  --> h1 : ((ip n) (v l)) (v k) = 0
  · simp [h1]
lemma AtMost.map {n M c u} (h : AtMost n M c u) (A : Fo →ₗ[ℝ] Fo) (d : ℝ) (hA : ∀ u, Nop M (A u) = A (Nop M u) + d • A u) : AtMost n M (c + d) (A u) := by
  obtain ⟨v, e, rfl, h⟩ := h
  --> v : (Fin 8 → Fin n) → Fo;  e : (Fin 8 → Fin n) → ℝ
  --> h : ∀ (k : Fin 8 → Fin n), e k ≤ c ∧ (Nop M) (v k) = e k • v k  ⊢ AtMost n M (c + d) (A (∑ k, v k))
  exact ⟨fun k => A (v k), fun k => e k + d, map_sum .., fun k => ⟨by linarith [(h k).1], by simp [hA, (h k).2, add_smul]⟩⟩
lemma sectors {n} (M : ℕ) {t : (Fin 8 → Fin n) → ℝ} (h : Anti t) : ∃ (u : Fo) (t' : (Fin 8 → Fin n) → ℝ), Anti t' ∧ St t = u + St t' ∧
    H0 M u ∧ Nop M u = (8:ℝ) • u ∧ H1 n M (St t') ∧ AtMost n M 7 (St t') ∧ Nop n (St t') = (8:ℝ) • St t' := by
  refine ⟨St fun k => if ∀ i, (k i : ℕ) < M then t k else 0, fun k => if ∀ i, (k i : ℕ) < M then 0 else t k, ?_, ?_, ?_, ?_, ?_, ?_, ?_⟩
  --> ⊢ Anti fun k => if ∀ (i : Fin 8), ↑(k i) < M then 0 else t k
  · intro π hπ k
    --> π : Equiv.Perm (Fin 8);  hπ : π ∈ Gp;  k : Fin 8 → Fin n
    --> ⊢ (fun k => …) (k ∘ ⇑π) = ↑↑(Equiv.Perm.sign π) * (fun k => if ∀ (i : Fin 8), ↑(k i) < M then 0 else t k) k
    have : (∀ i, ((k ∘ π) i : ℕ) < M) ↔ ∀ i, (k i : ℕ) < M := π.forall_congr_right (q := fun i => (k i : ℕ) < M)
    simp only [this, h π hπ]; /-> ⊢ (if ∀ (i : Fin 8), ↑(k i) < M then 0 else ↑↑(Equiv.Perm.sign π) * t k) = ↑↑(Equiv.Perm.sign π) * … -/ split_ifs <;> simp
  --> ⊢ St t = (St fun k => if ∀ (i : Fin 8), ↑(k i) < M then t k else 0) + St fun k => if ∀ (i : Fin 8), ↑(k i) < M then 0 else t k
  · simp only [St, ← sum_add_distrib]; refine sum_congr rfl fun k _ => ?_; /-> k : Fin 8 → Fin n;  x✝ : k ∈ univ  ⊢ (t k • ket sp fun i => ↑(k i)) = ((if ∀ (i : Fin 8), ↑(k i) < M then t k else 0) • ket sp fun i => ↑(k i)) + (if ∀ (i : Fin 8), ↑(k i) < M then 0 else t k) • ket sp fun i => ↑(k i) -/ split_ifs <;> simp
  --> ⊢ H0 M (St fun k => if ∀ (i : Fin 8), ↑(k i) < M then t k else 0)
  · intro σ m hm; rw [St, map_sum]; refine sum_eq_zero fun k _ => ?_
    --> σ : Fin 2;  m : ℕ;  hm : M ≤ m;  k : Fin 8 → Fin n;  x✝ : k ∈ univ
    --> ⊢ (an σ m) ((if ∀ (i : Fin 8), ↑(k i) < M then t k else 0) • ket sp fun i => ↑(k i)) = 0
    split_ifs with h <;> simp
    --> h : ∀ (i : Fin 8), ↑(k i) < M  ⊢ t k = 0 ∨ (an σ m) (ket sp fun i => ↑(k i)) = 0
    exact .inr (ket_H0 _ _ h _ _ hm)
  --> ⊢ (Nop M) (St fun k => if ∀ (i : Fin 8), ↑(k i) < M then t k else 0) = 8 • St fun k => if ∀ (i : Fin 8), ↑(k i) < M then t k else 0
  · rw [St, map_sum, smul_sum]; refine sum_congr rfl fun k _ => ?_
    --> k : Fin 8 → Fin n;  x✝ : k ∈ univ
    --> ⊢ (Nop M) ((if ∀ (i : Fin 8), ↑(k i) < M then t k else 0) • ket sp fun i => ↑(k i)) = 8 • (if ∀ (i : Fin 8), ↑(k i) < M then t k else 0) • ket sp fun i => ↑(k i)
    split_ifs with h <;> simp [Nop_ket, h, smul_smul, mul_comm]
  --> ⊢ H1 n M (St fun k => if ∀ (i : Fin 8), ↑(k i) < M then 0 else t k)
  · intro u hu; rw [St, map_sum]; refine sum_eq_zero fun k _ => ?_
    --> u : Fo;  hu : H0 M u;  k : Fin 8 → Fin n;  x✝ : k ∈ univ
    --> ⊢ ((ip n) u) ((if ∀ (i : Fin 8), ↑(k i) < M then 0 else t k) • ket sp fun i => ↑(k i)) = 0
    split_ifs with h <;> simp
    --> h : ¬∀ (i : Fin 8), ↑(k i) < M  ⊢ t k = 0 ∨ ((ip n) u) (ket sp fun i => ↑(k i)) = 0
    exact .inr (ket_H1 _ _ (fun i => (k i).2) h u hu)
  --> ⊢ AtMost n M 7 (St fun k => if ∀ (i : Fin 8), ↑(k i) < M then 0 else t k)
  · refine ⟨_, fun k => if ∀ i, (k i : ℕ) < M then 0 else ∑ i, if (k i : ℕ) < M then (1:ℝ) else 0, rfl, fun k => ?_⟩
    --> k : Fin 8 → Fin n
    --> ⊢ (fun k => if ∀ (i : Fin 8), ↑(k i) < M then 0 else ∑ i, if ↑(k i) < M then 1 else 0) k ≤ 7 ∧ (Nop M) ((fun k => …) k • ket sp fun i => ↑(k i)) = (fun k => if ∀ (i : Fin 8), ↑(k i) < M then 0 else ∑ i, if ↑(k i) < M then 1 else 0) k • (fun k => if ∀ (i : Fin 8), ↑(k i) < M then 0 else t k) k • ket sp fun i => ↑(k i)
    dsimp only; split_ifs with h
    --> h : ∀ (i : Fin 8), ↑(k i) < M
    --> ⊢ 0 ≤ 7 ∧ (Nop M) (0 • ket sp fun i => ↑(k i)) = 0 • 0 • ket sp fun i => ↑(k i)
    · simp
    --> h : ¬∀ (i : Fin 8), ↑(k i) < M
    --> ⊢ (∑ i, if ↑(k i) < M then 1 else 0) ≤ 7 ∧ (Nop M) (t k • ket sp fun i => ↑(k i)) = (∑ i, if ↑(k i) < M then 1 else 0) • t k • ket sp fun i => ↑(k i)
    refine ⟨?_, by rw [map_smul, Nop_ket, smul_comm]⟩
    --> ⊢ (∑ i, if ↑(k i) < M then 1 else 0) ≤ 7
    obtain ⟨i, hi⟩ := not_forall.1 h
    --> i : Fin 8;  hi : ¬↑(k i) < M
    rw [← add_sum_erase _ _ (mem_univ i), if_neg hi, zero_add]
    --> ⊢ (∑ x ∈ univ.erase i, if ↑(k x) < M then 1 else 0) ≤ 7
    refine (sum_le_card_nsmul _ _ 1 fun j _ => by split_ifs <;> simp).trans (by simp)
  --> ⊢ (Nop n) (St fun k => if ∀ (i : Fin 8), ↑(k i) < M then 0 else t k) = 8 • St fun k => if ∀ (i : Fin 8), ↑(k i) < M then 0 else t k
  · rw [St, map_sum, smul_sum]; refine sum_congr rfl fun k _ => ?_
    --> k : Fin 8 → Fin n;  x✝ : k ∈ univ
    --> ⊢ (Nop n) ((if ∀ (i : Fin 8), ↑(k i) < M then 0 else t k) • ket sp fun i => ↑(k i)) = 8 • (if ∀ (i : Fin 8), ↑(k i) < M then 0 else t k) • ket sp fun i => ↑(k i)
    rw [map_smul, Nop_ket, smul_comm]; /-> ⊢ ((∑ i, if ↑(k i) < n then 1 else 0) • …) = 8 • (if ∀ (i : Fin 8), ↑(k i) < M then 0 else t k) • ket sp fun i => ↑(k i) -/ simp
end Be
end
noncomputable section
namespace Be
open Finset MeasureTheory
/-! ## From the one- and two-body inequalities to a Hamiltonian for each sector -/
abbrev T2 := ℕ → ℕ → ℝ
abbrev T4 := ℕ → ℕ → ℕ → ℕ → ℝ
def d2 (M : ℕ) (a b : T2) : ℝ := ∑ p ∈ range M, ∑ q ∈ range M, a p q * b p q
def d4 (M : ℕ) (a b : T4) : ℝ := ∑ p ∈ range M, ∑ q ∈ range M, ∑ r ∈ range M, ∑ s ∈ range M, a p q r s * b p q r s
def q1 (M : ℕ) (h : T2) (x y : ℕ → ℝ) : ℝ := d2 M h fun p q => x p * y q
def q2 (M : ℕ) (V : T4) (x y : T2) : ℝ := d4 M V fun p q r s => x p q * y r s
lemma Ex_add (n f g) : Ex n (fun S => f S + g S) = Ex n f + Ex n g := sum_add_distrib
lemma Ex_sub (n f g) : Ex n (fun S => f S - g S) = Ex n f - Ex n g := sum_sub_distrib ..
lemma Ex_mul (n c f) : Ex n (fun S => c * f S) = c * Ex n f := (mul_sum ..).symm
lemma Ex_sum {ι} (n) (s : Finset ι) (f : ι → Finset ℕ → ℝ) : Ex n (fun S => ∑ i ∈ s, f i S) = ∑ i ∈ s, Ex n (f i) := sum_comm
lemma Ex_le (n) {f g} (h : ∀ S, f S ≤ g S) : Ex n f ≤ Ex n g := sum_le_sum fun S _ => h S
lemma Ex_q1 (n M h) (x y : ℕ → Fo) : Ex n (fun S => q1 M h (fun p => x p S) (fun p => y p S)) = d2 M h fun p q => ip n (x p) (y q) := by
  simp only [q1, d2, Ex_sum, Ex_mul, ip_def]
lemma Ex_q2 (n M h) (x y : ℕ → ℕ → Fo) : Ex n (fun S => q2 M h (fun p q => x p q S) (fun p q => y p q S)) = d4 M h fun p q r s => ip n (x p q) (y r s) := by
  simp only [q2, d4, Ex_sum, Ex_mul, ip_def]
lemma d2_g1 (n M h u) : d2 M h (g1 n u) = ∑ σ, d2 M h fun p q => ip n (an σ p u) (an σ q u) := by
  simp only [d2, g1, Fin.sum_univ_two, mul_add, sum_add_distrib]
lemma d4_g2 (n M h u) : d4 M h (g2 n u) = ∑ σ, ∑ τ, d4 M h fun p q r s => ip n (an τ q (an σ p u)) (an τ s (an σ r u)) := by
  simp only [d4, g2, Fin.sum_univ_two, mul_add, sum_add_distrib]
def Psd (M : ℕ) (A : T2) : Prop := ∀ x, 0 ≤ q1 M A x x
lemma Psd.gram {M A} (h : Psd M A) (n) (x : ℕ → Fo) : 0 ≤ d2 M A fun p q => ip n (x p) (x q) := by
  rw [← Ex_q1]; /-> ⊢ 0 ≤ Ex n fun S => q1 M A (fun p => x p S) fun p => x p S -/ exact sum_nonneg fun _ _ => h _
lemma ip_cr {n p} (hp : p < n) (σ q u v) : ip n (cr σ p u) (cr σ q v) = dl p q * ip n u v - ip n (an σ p v) (an σ q u) ∨ ¬ q < n := by
  by_cases hq : q < n
  --> hq : q < n
  · left; rw [adj' hp, an_cr, ip_comm n (an σ p v), adj hq]; /-> ⊢ ((ip n) u) ((if σ = σ then dl p q else 0) • v - (cr σ q) ((an σ p) v)) = dl p q * ((ip n) u) v - ((ip n) u) ((cr σ q) ((an σ p) v)) -/ simp
  --> hq : ¬q < n
  · exact .inr hq
lemma pauli {M A n} (h : Psd M A) (hn : M ≤ n) (σ u) : d2 M A (fun p q => ip n (cr σ p u) (cr σ q u)) ≤ (∑ p ∈ range M, A p p) * ip n u u := by
  have : d2 M A (fun p q => ip n (cr σ p u) (cr σ q u)) = d2 M A fun p q => dl p q * ip n u u - ip n (an σ p u) (an σ q u) :=
    sum_congr rfl fun p hp => sum_congr rfl fun q hq => by
      --> p : ℕ;  hp : p ∈ range M;  q : ℕ;  hq : q ∈ range M
      --> ⊢ A p q * (fun p q => ((ip n) ((cr σ p) u)) ((cr σ q) u)) p q = A p q * (fun p q => dl p q * ((ip n) u) u - ((ip n) ((an σ p) u)) ((an σ q) u)) p q
      simp at hp hq; dsimp only; /-> hp : p < M;  hq : q < M  ⊢ A p q * ((ip n) ((cr σ p) u)) ((cr σ q) u) = A p q * (dl p q * ((ip n) u) u - ((ip n) ((an σ p) u)) ((an σ q) u)) -/ rw [(ip_cr (by omega) ..).resolve_right (by omega)]
  have h2 := h.gram n fun p => an σ p u
  --> h2 : 0 ≤ d2 M A fun p q => ((ip n) ((an σ p) u)) ((an σ q) u)
  rw [this]; simp only [d2, mul_sub, sum_sub_distrib] at h2 ⊢
  --> h2 : 0 ≤ ∑ x ∈ range M, ∑ x_1 ∈ range M, A x x_1 * ((ip n) ((an σ x) u)) ((an σ x_1) u)
  --> ⊢ ∑ x ∈ range M, ∑ x_1 ∈ range M, A x x_1 * (dl x x_1 * ((ip n) u) u) - ∑ x ∈ range M, ∑ x_1 ∈ range M, A x x_1 * ((ip n) ((an σ x) u)) ((an σ x_1) u) ≤ …
  refine (sub_le_self _ h2).trans_eq ?_
  --> ⊢ ∑ x ∈ range M, ∑ x_1 ∈ range M, A x x_1 * (dl x x_1 * ((ip n) u) u) = (∑ p ∈ range M, A p p) * ((ip n) u) u
  rw [sum_mul]; /-> ⊢ ∑ x ∈ range M, ∑ x_1 ∈ range M, A x x_1 * (dl x x_1 * ((ip n) u) u) = ∑ i ∈ range M, A i i * ((ip n) u) u -/ refine sum_congr rfl fun p hp => by simp [dl, mem_range.1 hp]
def gem (M : ℕ) (c : T2) (σ τ : Fin 2) (u : Fo) : Fo := ∑ p ∈ range M, ∑ q ∈ range M, c p q • an τ q (an σ p u)
lemma gem_apply (M c σ τ u S) : d2 M c (fun p q => an τ q (an σ p u) S) = gem M c σ τ u S := by simp [gem, d2]
lemma gem_swap {M c} (h : ∀ p q, c p q = c q p) (σ τ u) : gem M c σ τ u = - gem M c τ σ u := by
  unfold gem; rw [sum_comm]; simp only [← sum_neg_distrib]; congr! 2; /-> a✝¹ : x✝¹ ∈ range M;  a✝ : x✝ ∈ range M  ⊢ c x✝ x✝¹ • (an τ x✝¹) ((an σ x✝) u) = -(c x✝¹ x✝ • (an σ x✝) ((an τ x✝¹) u)) -/ rw [an_an, h, smul_neg]
lemma gem_self {M c} (h : ∀ p q, c p q = c q p) (σ u) : gem M c σ σ u = 0 := by
  ext S; have := congrFun (gem_swap (M := M) h σ σ u) S; simp at this ⊢; /-> S : Finset ℕ;  this : gem M c σ σ u S = -gem M c σ σ u S  ⊢ gem M c σ σ u S = 0 -/ linarith
lemma H0.gem {M u} (h : H0 M u) (c σ τ) : H0 M (gem M c σ τ u) := fun υ m hm => by
  --> ⊢ (Be.an υ m) (Be.gem M c σ τ u) = 0
  simp [Be.gem, ((h.an σ _).an τ _) υ m hm]
lemma H1.gem {n M u} (h : H1 n M u) (hn : M ≤ n) (c σ τ) : H1 n M (gem M c σ τ u) := fun v hv => by
  --> ⊢ ((ip n) v) (Be.gem M c σ τ u) = 0
  simp only [Be.gem, map_sum, map_smul]
  --> ⊢ ∑ x ∈ range M, ∑ x_1 ∈ range M, c x x_1 • ((ip n) v) ((Be.an τ x_1) ((Be.an σ x) u)) = 0
  exact sum_eq_zero fun p hp => sum_eq_zero fun q hq => by rw [((h.an hn σ (mem_range.1 hp)).an hn τ (mem_range.1 hq)) v hv]; /-> p : ℕ;  hp : p ∈ range M;  q : ℕ;  hq : q ∈ range M  ⊢ c p q • 0 = 0 -/ simp

section
variable {W : Type} [AddCommGroup W] [Module ℝ W] (R : LinearMap.BilinForm ℝ W) (n M : ℕ)
def lc (M : ℕ) (x : ℕ → ℝ) (e : ℕ → W) : W := ∑ p ∈ range M, x p • e p
lemma bil_lc (x y) (e f : ℕ → W) : R (lc M x e) (lc M y f) = q1 M (fun p q => R (e p) (f q)) x y := by
  simp only [lc, q1, d2, LinearMap.BilinForm.sum_left]
  --> ⊢ ∑ i ∈ range M, (R (x i • e i)) (∑ p ∈ range M, y p • f p) = ∑ x_1 ∈ range M, ∑ x_2 ∈ range M, (R (e x_1)) (f x_2) * (x x_1 * y x_2)
  simp only [map_sum, map_smul, LinearMap.smul_apply, smul_eq_mul]; congr! 2; /-> a✝¹ : x✝¹ ∈ range M;  a✝ : x✝ ∈ range M  ⊢ y x✝ * (x x✝¹ * (R (e x✝¹)) (f x✝)) = (R (e x✝¹)) (f x✝) * (x x✝¹ * y x✝) -/ ring
def outer (ft ψ : T2) : ℝ := ∑ k ∈ range n, ∑ m ∈ Ico M n, ((if k < M then 1 else 1/2) * ft m k) * ψ m k
/-- What is known about the sources `g t k` that couple a pair of electrons to the outside. -/
structure Tails (g : ℕ → ℕ → W) (τq τp : ℝ) : Prop where
  symm : ∀ a b, R a b = R b a
  pos : ∀ a, 0 ≤ R a a
  hq : ∀ a b : ℝ, ∑ k ∈ Ico M n, R (a • g 0 k + b • g 1 k) (a • g 0 k + b • g 1 k) ≤ τq * (a * a + b * b)
  hp : ∃ A B, Psd M A ∧ Psd M B ∧ 2 * ∑ p ∈ range M, A p p ≤ τp ∧ 2 * ∑ p ∈ range M, B p p ≤ τp ∧
    ∀ x y, R (lc M x (g 0) + lc M y (g 1)) (lc M x (g 0) + lc M y (g 1)) ≤
      q1 M A (fun p => x p + y p) (fun p => x p + y p) + q1 M B (fun p => x p - y p) (fun p => x p - y p)
def srcA (ρ : ℕ → W) (g : ℕ → ℕ → W) (σ τ : Fin 2) (u : Fo) (U : ℕ → Fo) (S : Finset ℕ) : W :=
  lc M (fun p => an σ p u S) ρ + (lc M (fun p => cr τ p (U 0) S) (g 0) + lc M (fun p => cr τ p (U 1) S) (g 1))
def srcB (g : ℕ → W) (τ : Fin 2) (U : Fo) (S : Finset ℕ) : W := lc n (fun k => cr τ k U S) fun k => if k < M then 0 else g k
variable {R n M} {g : ℕ → ℕ → W} {τq τp : ℝ}
lemma Tails.split (T : Tails R n M g τq τp) {c d : ℝ} (hc : 1 < c) (hd : 1 ≤ (c - 1) * (d - 1)) (a b : W) : R (a + b) (a + b) ≤ c * R a a + d * R b b := by
  have := T.pos ((c - 1) • a - b)
  --> this : 0 ≤ (R ((c - 1) • a - b)) ((c - 1) • a - b)
  have h2 := mul_le_mul_of_nonneg_right hd (T.pos b)
  --> h2 : 1 * (R b) b ≤ (c - 1) * (d - 1) * (R b) b
  simp at this ⊢
  --> this : (c - 1) * (R b) a ≤ (c - 1) * ((c - 1) * (R a) a - (R a) b) + (R b) b
  --> ⊢ (R a) a + (R a) b + ((R b) a + (R b) b) ≤ c * (R a) a + d * (R b) b
  apply le_of_mul_le_mul_left _ (sub_pos.2 hc); /-> ⊢ (c - 1) * ((R a) a + (R a) b + ((R b) a + (R b) b)) ≤ (c - 1) * (c * (R a) a + d * (R b) b) -/ linarith
lemma Tails.costA (T : Tails R n M g τq τp) (hn : M ≤ n) (ρ σ τ u U) : Ex n (fun S => R (srcA M ρ g σ τ u U S) (srcA M ρ g σ τ u U S)) ≤
    d2 M (fun p q => R (ρ p) (ρ q)) (fun p q => ip n (an σ p u) (an σ q u)) +
    ∑ t ∈ range 2, (2 * ip n (U t) (gem M (fun p q => R (ρ p) (g t q)) σ τ u) + τp * ip n (U t) (U t)) := by
  obtain ⟨A, B, hA, hB, tA, tB, h⟩ := T.hp
  --> A B : T2;  hA : Psd M A;  hB : Psd M B;  tA : 2 * ∑ p ∈ range M, A p p ≤ τp
  --> tB : 2 * ∑ p ∈ range M, B p p ≤ τp
  --> h : ∀ (x y : ℕ → ℝ), (R (lc M x (g 0) + lc M y (g 1))) (lc M x (g 0) + lc M y (g 1)) ≤ (q1 M A (fun p => x p + y p) fun p => x p + y p) + q1 M B (fun p => x p - y p) fun p => x p - y p
  have h1 := Ex_le n fun S => h (fun p => cr τ p (U 0) S) (fun p => cr τ p (U 1) S)
  --> h1 : (Ex n fun S => (R (lc M (fun p => (cr τ p) (U 0) S) (g 0) + lc M (fun p => (cr τ p) (U 1) S) (g 1))) (lc M (fun p => (cr τ p) (U 0) S) (g 0) + lc M (fun p => (cr τ p) (U 1) S) (g 1))) ≤ Ex n fun S => (q1 M A (fun p => (cr τ p) (U 0) S + (cr τ p) (U 1) S) fun p => (cr τ p) (U 0) S + (cr τ p) (U 1) S) + q1 M B (fun p => (cr τ p) (U 0) S - (cr τ p) (U 1) S) fun p => (cr τ p) (U 0) S - (cr τ p) (U 1) S
  have a := pauli hA hn τ (U 0 + U 1)
  --> a : (d2 M A fun p q => ((ip n) ((cr τ p) (U 0 + U 1))) ((cr τ q) (U 0 + U 1))) ≤ (∑ p ∈ range M, A p p) * ((ip n) (U 0 + U 1)) (U 0 + U 1)
  have b := pauli hB hn τ (U 0 - U 1)
  --> b : (d2 M B fun p q => ((ip n) ((cr τ p) (U 0 - U 1))) ((cr τ q) (U 0 - U 1))) ≤ (∑ p ∈ range M, B p p) * ((ip n) (U 0 - U 1)) (U 0 - U 1)
  have a2 := mul_le_mul_of_nonneg_right tA (ip_nonneg n (U 0 + U 1))
  --> a2 : (2 * ∑ p ∈ range M, A p p) * ((ip n) (U 0 + U 1)) (U 0 + U 1) ≤ τp * ((ip n) (U 0 + U 1)) (U 0 + U 1)
  have b2 := mul_le_mul_of_nonneg_right tB (ip_nonneg n (U 0 - U 1))
  --> b2 : (2 * ∑ p ∈ range M, B p p) * ((ip n) (U 0 - U 1)) (U 0 - U 1) ≤ τp * ((ip n) (U 0 - U 1)) (U 0 - U 1)
  have c : ∀ t, Ex n (fun S => R (lc M (fun p => an σ p u S) ρ) (lc M (fun p => cr τ p (U t) S) (g t))) = ip n (U t) (gem M (fun p q => R (ρ p) (g t q)) σ τ u) := by
    intro t; simp only [bil_lc]; rw [Ex_q1]; simp only [gem, map_sum, map_smul]
    --> t : ℕ
    --> ⊢ (d2 M (fun p q => (R (ρ p)) (g t q)) fun p q => ((ip n) ((an σ p) u)) ((cr τ q) (U t))) = ∑ x ∈ range M, ∑ x_1 ∈ range M, (R (ρ x)) (g t x_1) • ((ip n) (U t)) ((an τ x_1) ((an σ x) u))
    refine sum_congr rfl fun p _ => sum_congr rfl fun q hq => ?_
    --> p : ℕ;  x✝ : p ∈ range M;  q : ℕ;  hq : q ∈ range M
    --> ⊢ (fun p q => (R (ρ p)) (g t q)) p q * (fun p q => …) p q = (R (ρ p)) (g t q) • ((ip n) (U t)) ((an τ q) ((an σ p) u))
    dsimp; /-> ⊢ (R (ρ p)) (g t q) * … = (R (ρ p)) (g t q) * … -/ rw [← adj (by simp at hq; omega), ip_comm]
  rw [← Ex_q1] at a b ⊢
  --> a : (Ex n fun S => q1 M A (fun p => (cr τ p) (U 0 + U 1) S) fun p => (cr τ p) (U 0 + U 1) S) ≤ …
  --> b : (Ex n fun S => q1 M B (fun p => (cr τ p) (U 0 - U 1) S) fun p => (cr τ p) (U 0 - U 1) S) ≤ …
  --> ⊢ … ≤ (Ex n fun S => q1 M (fun p q => (R (ρ p)) (ρ q)) (fun p => (an σ p) u S) fun p => (an σ p) u S) + …
  simp only [← bil_lc R, sum_range_succ, sum_range_zero, ← c]
  --> ⊢ … ≤ (Ex n fun S => (R (lc M (fun p => (an σ p) u S) ρ)) (lc M (fun p => (an σ p) u S) ρ)) + (0 + ((2 * Ex n fun S => (R (lc M (fun p => (an σ p) u S) ρ)) (lc M (fun p => (cr τ p) (U 0) S) (g 0))) + τp * ((ip n) (U 0)) (U 0)) + ((2 * Ex n fun S => (R (lc M (fun p => (an σ p) u S) ρ)) (lc M (fun p => (cr τ p) (U 1) S) (g 1))) + τp * ((ip n) (U 1)) (U 1)))
  simp only [srcA, map_add, map_sub, LinearMap.add_apply, LinearMap.sub_apply, Pi.add_apply, Pi.sub_apply, Ex_add, T.symm (lc M _ (g _)) (lc M _ ρ)] at h1 a b a2 b2 ⊢
  --> a : (Ex n fun S => q1 M A (fun p => (cr τ p) (U 0) S + (cr τ p) (U 1) S) fun p => (cr τ p) (U 0) S + (cr τ p) (U 1) S) ≤ (∑ p ∈ range M, A p p) * (((ip n) (U 0)) (U 0) + ((ip n) (U 1)) (U 0) + (((ip n) (U 0)) (U 1) + ((ip n) (U 1)) (U 1)))
  --> b : (Ex n fun S => q1 M B (fun p => (cr τ p) (U 0) S - (cr τ p) (U 1) S) fun p => (cr τ p) (U 0) S - (cr τ p) (U 1) S) ≤ (∑ p ∈ range M, B p p) * (((ip n) (U 0)) (U 0) - ((ip n) (U 1)) (U 0) - (((ip n) (U 0)) (U 1) - ((ip n) (U 1)) (U 1)))
  --> a2 : (2 * ∑ p ∈ range M, A p p) * (((ip n) (U 0)) (U 0) + ((ip n) (U 1)) (U 0) + (((ip n) (U 0)) (U 1) + ((ip n) (U 1)) (U 1))) ≤ τp * (((ip n) (U 0)) (U 0) + ((ip n) (U 1)) (U 0) + (((ip n) (U 0)) (U 1) + ((ip n) (U 1)) (U 1)))
  --> b2 : (2 * ∑ p ∈ range M, B p p) * (((ip n) (U 0)) (U 0) - ((ip n) (U 1)) (U 0) - (((ip n) (U 0)) (U 1) - ((ip n) (U 1)) (U 1))) ≤ τp * (((ip n) (U 0)) (U 0) - ((ip n) (U 1)) (U 0) - (((ip n) (U 0)) (U 1) - ((ip n) (U 1)) (U 1)))
  --> ⊢ (long)
  linarith
lemma sum_out (hn : M ≤ n) (f : ℕ → ℝ) (h : ∀ k < M, f k = 0) : ∑ k ∈ range n, f k = ∑ k ∈ Ico M n, f k := by
  rw [← sum_range_add_sum_Ico _ hn, sum_eq_zero fun k hk => h k (mem_range.1 hk), zero_add]
lemma Tails.costB1 (T : Tails R n M g τq τp) (hn : M ≤ n) (τ U) {t} (ht : t < 2) : Ex n (fun S => R (srcB n M (g t) τ U S) (srcB n M (g t) τ U S)) ≤ τq * ip n U U := by
  simp only [srcB, bil_lc]; rw [Ex_q1]
  --> ⊢ (d2 n (fun p q => (R (if p < M then 0 else g t p)) (if q < M then 0 else g t q)) fun p q => ((ip n) ((cr τ p) U)) ((cr τ q) U)) ≤ τq * ((ip n) U) U
  refine (pauli (fun x => by rw [← bil_lc]; exact T.pos _) le_rfl τ U).trans (mul_le_mul_of_nonneg_right ?_ (ip_nonneg ..))
  --> ⊢ ∑ p ∈ range n, (R (if p < M then 0 else g t p)) (if p < M then 0 else g t p) ≤ τq
  rw [sum_out hn _ fun k hk => by simp [hk], sum_congr rfl fun k hk => by rw [if_neg (not_lt.2 (mem_Ico.1 hk).1)]]
  --> ⊢ ∑ k ∈ Ico M n, (R (g t k)) (g t k) ≤ τq
  interval_cases t
  --> ht : 0 < 2  ⊢ ∑ k ∈ Ico M n, (R (g 0 k)) (g 0 k) ≤ τq
  · simpa using T.hq 1 0
  --> ht : 1 < 2  ⊢ ∑ k ∈ Ico M n, (R (g 1 k)) (g 1 k) ≤ τq
  · simpa using T.hq 0 1
lemma srcB_H0 (hn : M ≤ n) (f f' : ℕ → W) (τ) {U} (h : H0 M U) (V) : Ex n (fun S => R (srcB n M f τ U S) (srcB n M f' τ V S)) = ∑ k ∈ Ico M n, R (f k) (f' k) * ip n U V := by
  simp only [srcB, bil_lc]; rw [Ex_q1, d2, sum_out hn _ fun k hk => by simp [hk]]
  --> ⊢ ∑ k ∈ Ico M n, ∑ q ∈ range n, (R (if k < M then 0 else f k)) (if q < M then 0 else f' q) * ((ip n) ((cr τ k) U)) ((cr τ q) V) = …
  refine sum_congr rfl fun k hk => ?_
  --> k : ℕ;  hk : k ∈ Ico M n  ⊢ … = (R (f k)) (f' k) * ((ip n) U) V
  rw [sum_out hn _ fun k hk => by simp [hk]]
  --> ⊢ ∑ k_1 ∈ Ico M n, (R (if k < M then 0 else f k)) (if k_1 < M then 0 else f' k_1) * ((ip n) ((cr τ k) U)) ((cr τ k_1) V) = (R (f k)) (f' k) * ((ip n) U) V
  rw [sum_congr rfl fun l hl => by rw [(ip_cr (mem_Ico.1 hk).2 ..).resolve_right (not_not.2 (mem_Ico.1 hl).2), h _ l (mem_Ico.1 hl).1]]
  --> ⊢ ∑ l ∈ Ico M n, (R (if k < M then 0 else f k)) (if l < M then 0 else f' l) * (dl k l * ((ip n) U) V - ((ip n) ((an τ k) V)) 0) = (R (f k)) (f' k) * ((ip n) U) V
  simp [dl, mem_Ico.1 hk, not_lt.2 (mem_Ico.1 hk).1]
lemma Tails.cost (T : Tails R n M g τq τp) (hn : M ≤ n) {c d : ℝ} (hc : 1 < c) (hd : 1 ≤ (c - 1) * (d - 1)) (ρ ρ' sh : ℕ → W) (σ τ) {u v} {U V : ℕ → Fo}
    (hu : H0 M u) (hv : H1 n M v) (hU : ∀ t, H0 M (U t)) (hV : ∀ t, H1 n M (V t)) (G : Finset ℕ → W)
    (hG : ∀ S, G S = lc M (fun p => an σ p u S) ρ + lc M (fun p => an σ p v S) ρ' + ∑ t ∈ range 2, lc n (fun k => (if k < M then 1 else 1/2) * cr τ k (U t + V t) S) (g t)) :
    Ex n (fun S => R (G S) (G S)) ≤ Ex n (fun S => R (srcA M ρ g σ τ u U S) (srcA M ρ g σ τ u U S)) + Ex n (fun S => R (srcA M ρ' g σ τ v V S) (srcA M ρ' g σ τ v V S)) +
      (d - 1) * Ex n (fun S => R (srcA M (ρ' - sh) g σ τ v V S) (srcA M (ρ' - sh) g σ τ v V S)) +
      (∑ t ∈ range 2, Ex n (fun S => R (lc M (fun p => an σ p v S) sh) (srcB n M (g t) τ (U t + V t) S)) +
      c * τq / 4 * ∑ t ∈ range 2, (ip n (U t) (U t) + 2 * ip n (V t) (V t))) := by
  set B := fun (U : ℕ → Fo) S => srcB n M (g 0) τ (U 0) S + srcB n M (g 1) τ (U 1) S with hB
  set X := fun S => (1/2:ℝ) • (B U S + B V S) + srcA M ρ' g σ τ v V S with hX
  have e1 : ∀ t S, lc n (fun k => (if k < M then 1 else 1/2) * cr τ k (U t + V t) S) (g t) = (lc M (fun p => cr τ p (U t) S) (g t) + lc M (fun p => cr τ p (V t) S) (g t)) + (1/2:ℝ) • (srcB n M (g t) τ (U t) S + srcB n M (g t) τ (V t) S) := by
    intro t S; simp only [srcB, lc, ← sum_add_distrib, smul_sum]
    --> t : ℕ;  S : Finset ℕ
    --> ⊢ ∑ x ∈ range n, ((if x < M then 1 else 1 / 2) * (cr τ x) (U t + V t) S) • g t x = ∑ x ∈ range M, ((cr τ x) (U t) S • g t x + (cr τ x) (V t) S • g t x) + ∑ x ∈ range n, (1 / 2) • (((cr τ x) (U t) S • if x < M then 0 else g t x) + (cr τ x) (V t) S • if x < M then 0 else g t x)
    rw [← sum_range_add_sum_Ico _ hn, ← sum_range_add_sum_Ico _ hn, ← add_assoc, ← sum_add_distrib]
    --> ⊢ ∑ k ∈ range M, ((if k < M then 1 else 1 / 2) * (cr τ k) (U t + V t) S) • g t k + ∑ k ∈ Ico M n, ((if k < M then 1 else 1 / 2) * (cr τ k) (U t + V t) S) • g t k = ∑ x ∈ range M, ((cr τ x) (U t) S • g t x + (cr τ x) (V t) S • g t x + …) + ∑ k ∈ Ico M n, (1 / 2) • (((cr τ k) (U t) S • if k < M then 0 else g t k) + (cr τ k) (V t) S • if k < M then 0 else g t k)
    congr 1 <;> refine sum_congr rfl fun k hk => ?_
    --> k : ℕ;  hk : k ∈ range M  ⊢ … = (cr τ k) (U t) S • g t k + (cr τ k) (V t) S • g t k + …
    · simp [mem_range.1 hk, add_smul]
    --> k : ℕ;  hk : k ∈ Ico M n
    --> ⊢ ((if k < M then 1 else 1 / 2) * (cr τ k) (U t + V t) S) • g t k = (1 / 2) • (((cr τ k) (U t) S • if k < M then 0 else g t k) + (cr τ k) (V t) S • if k < M then 0 else g t k)
    · simp only [not_lt.2 (mem_Ico.1 hk).1, if_false, map_add, Pi.add_apply]; /-> ⊢ (1 / 2 * ((cr τ k) (U t) S + (cr τ k) (V t) S)) • g t k = (1 / 2) • ((cr τ k) (U t) S • g t k + (cr τ k) (V t) S • g t k) -/ module
  have e2 : ∀ S, G S = srcA M ρ g σ τ u U S + X S := fun S => by
    --> S : Finset ℕ  ⊢ G S = srcA M ρ g σ τ u U S + X S
    simp only [hG, e1, hX, hB, srcA, sum_range_succ, sum_range_zero]; module
  have o1 : ∀ (x y : ℕ → Fo) (e f : ℕ → W), (∀ p < M, H0 M (x p)) → (∀ p < M, H1 n M (y p)) → Ex n (fun S => R (lc M (fun p => x p S) e) (lc M (fun p => y p S) f)) = 0 := by
    intro x y e f hx hy; simp only [bil_lc]; rw [Ex_q1]
    --> x y : ℕ → Fo;  e f : ℕ → W;  hx : ∀ p < M, H0 M (x p);  hy : ∀ p < M, H1 n M (y p)
    --> ⊢ (d2 M (fun p q => (R (e p)) (f q)) fun p q => ((ip n) (x p)) (y q)) = 0
    exact sum_eq_zero fun p hp => sum_eq_zero fun q hq => by simp [hy q (mem_range.1 hq) _ (hx p (mem_range.1 hp))]
  have o2 : ∀ (x : ℕ → Fo) (e : ℕ → W), (∀ p < M, H0 M (x p)) → ∀ f U, Ex n (fun S => R (lc M (fun p => x p S) e) (srcB n M f τ U S)) = 0 := by
    intro x e hx f U
    --> hU : ∀ (t : ℕ), H0 M (U✝ t)
    --> hG : ∀ (S : Finset ℕ), G S = … + ∑ t ∈ range 2, lc n (fun k => (if k < M then 1 else 1 / 2) * (cr τ k) (U✝ t + V t) S) (g t)
    --> hX : X = fun S => (1 / 2) • (B U✝ S + B V S) + srcA M ρ' g σ τ v V S
    --> e1 : ∀ (t : ℕ) (S : Finset ℕ), lc n (fun k => (if k < M then 1 else 1 / 2) * (cr τ k) (U✝ t + V t) S) (g t) = lc M (fun p => (cr τ p) (U✝ t) S) (g t) + … + (1 / 2) • (srcB n M (g t) τ (U✝ t) S + srcB n M (g t) τ (V t) S)
    --> e2 : ∀ (S : Finset ℕ), G S = srcA M ρ g σ τ u U✝ S + X S;  x : ℕ → Fo;  e : ℕ → W
    --> hx : ∀ p < M, H0 M (x p);  f : ℕ → W;  U : Fo
    simp only [srcB, lc, LinearMap.BilinForm.sum_left]; simp only [map_sum, Ex_sum]
    --> ⊢ (∑ x_1 ∈ range M, ∑ i ∈ range n, Ex n fun S => (R (x x_1 S • e x_1)) ((cr τ i) U S • if i < M then 0 else f i)) = 0
    refine sum_eq_zero fun p hp => sum_eq_zero fun q hq => ?_
    --> p : ℕ;  hp : p ∈ range M;  q : ℕ;  hq : q ∈ range n
    --> ⊢ (Ex n fun S => (R (x p S • e p)) ((cr τ q) U S • if q < M then 0 else f q)) = 0
    split_ifs with h
    --> h : q < M  ⊢ (Ex n fun S => (R (x p S • e p)) ((cr τ q) U S • 0)) = 0
    · simp [Ex]
    --> h : ¬q < M  ⊢ (Ex n fun S => (R (x p S • e p)) ((cr τ q) U S • f q)) = 0
    have := adj (mem_range.1 hq) τ (x p) U
    --> this : ((ip n) ((an τ q) (x p))) U = ((ip n) (x p)) ((cr τ q) U)
    rw [hx p (mem_range.1 hp) _ _ (not_lt.1 h), map_zero, LinearMap.zero_apply, ip_def] at this
    --> this : 0 = Ex n fun S => x p S * (cr τ q) U S
    refine Eq.trans ?_ (mul_eq_zero_of_right (R (e p) (f q)) this.symm)
    --> ⊢ (Ex n fun S => (R (x p S • e p)) ((cr τ q) U S • f q)) = (R (e p)) (f q) * Ex n fun S => x p S * (cr τ q) U S
    rw [← Ex_mul]; congr 1; ext S; simp; /-> S : Finset ℕ  ⊢ (cr τ q) U S * (x p S * (R (e p)) (f q)) = (R (e p)) (f q) * (x p S * (cr τ q) U S) -/ ring
  have o3 : ∀ (x : ℕ → Fo) (e : ℕ → W), (∀ p < M, H0 M (x p)) → Ex n (fun S => R (lc M (fun p => x p S) e) (X S)) = 0 := by
    intro x e hx
    --> x : ℕ → Fo;  e : ℕ → W;  hx : ∀ p < M, H0 M (x p)
    simp only [hX, hB, srcA, map_add, map_smul, smul_eq_mul, Ex_add, Ex_mul, o2 x e hx]
    --> ⊢ 1 / 2 * (0 + 0 + (0 + 0)) + ((Ex n fun S => (R (lc M (fun p => x p S) e)) (lc M (fun p => (an σ p) v S) ρ')) + ((Ex n fun S => (R (lc M (fun p => x p S) e)) (lc M (fun p => (cr τ p) (V 0) S) (g 0))) + Ex n fun S => (R (lc M (fun p => x p S) e)) (lc M (fun p => (cr τ p) (V 1) S) (g 1)))) = 0
    rw [o1 _ _ _ _ hx fun p hp => hv.an hn σ hp, o1 _ _ _ _ hx fun p hp => (hV 0).cr τ (by omega), o1 _ _ _ _ hx fun p hp => (hV 1).cr τ (by omega)]; /-> ⊢ 1 / 2 * (0 + 0 + (0 + 0)) + (0 + (0 + 0)) = 0 -/ simp
  have o : Ex n (fun S => R (srcA M ρ g σ τ u U S) (X S)) = 0 := by
    simp only [srcA, LinearMap.BilinForm.add_left, Ex_add]
    --> ⊢ (Ex n fun S => (R (lc M (fun p => (an σ p) u S) ρ)) (X S)) + ((Ex n fun S => (R (lc M (fun p => (cr τ p) (U 0) S) (g 0))) (X S)) + Ex n fun S => (R (lc M (fun p => (cr τ p) (U 1) S) (g 1))) (X S)) = 0
    rw [o3 _ _ fun p _ => hu.an σ p, o3 _ _ fun p hp => (hU 0).cr τ hp, o3 _ _ fun p hp => (hU 1).cr τ hp]; /-> ⊢ 0 + (0 + 0) = 0 -/ simp
  have s1 := Ex_le n fun S => T.split hc hd ((1/2:ℝ) • (B U S + B V S)) (srcA M (ρ' - sh) g σ τ v V S)
  --> s1 : (Ex n fun S => (R ((1 / 2) • (B U S + B V S) + srcA M (ρ' - sh) g σ τ v V S)) ((1 / 2) • (B U S + B V S) + srcA M (ρ' - sh) g σ τ v V S)) ≤ Ex n fun S => c * (R ((1 / 2) • (B U S + B V S))) ((1 / 2) • (B U S + B V S)) + d * (R (srcA M (ρ' - sh) g σ τ v V S)) (srcA M (ρ' - sh) g σ τ v V S)
  have e3 : ∀ U S, R (srcA M (ρ' - sh) g σ τ v V S) (B U S) = R (srcA M ρ' g σ τ v V S) (B U S) - R (lc M (fun p => an σ p v S) sh) (srcB n M (g 0) τ (U 0) S) - R (lc M (fun p => an σ p v S) sh) (srcB n M (g 1) τ (U 1) S) := fun U S => by
    --> hU : ∀ (t : ℕ), H0 M (U✝ t)
    --> hG : ∀ (S : Finset ℕ), G S = … + ∑ t ∈ range 2, lc n (fun k => (if k < M then 1 else 1 / 2) * (cr τ k) (U✝ t + V t) S) (g t)
    --> hX : X = fun S => (1 / 2) • (B U✝ S + B V S) + srcA M ρ' g σ τ v V S
    --> e1 : ∀ (t : ℕ) (S : Finset ℕ), lc n (fun k => (if k < M then 1 else 1 / 2) * (cr τ k) (U✝ t + V t) S) (g t) = lc M (fun p => (cr τ p) (U✝ t) S) (g t) + … + (1 / 2) • (srcB n M (g t) τ (U✝ t) S + srcB n M (g t) τ (V t) S)
    --> e2 : ∀ (S : Finset ℕ), G S = srcA M ρ g σ τ u U✝ S + X S
    --> o : (Ex n fun S => (R (srcA M ρ g σ τ u U✝ S)) (X S)) = 0
    --> s1 : (Ex n fun S => (R ((1 / 2) • (B U✝ S + B V S) + srcA M (ρ' - sh) g σ τ v V S)) ((1 / 2) • (B U✝ S + B V S) + srcA M (ρ' - sh) g σ τ v V S)) ≤ Ex n fun S => c * (R ((1 / 2) • (B U✝ S + B V S))) ((1 / 2) • (B U✝ S + B V S)) + …
    --> S : Finset ℕ
    --> ⊢ (R (srcA M (ρ' - sh) g σ τ v V S)) (B U S) = (R (srcA M ρ' g σ τ v V S)) (B U S) - … (srcB n M (g 0) τ (U 0) S) - (R (lc M (fun p => (an σ p) v S) sh)) (srcB n M (g 1) τ (U 1) S)
    simp only [srcA, hB, lc, Pi.sub_apply, smul_sub, sum_sub_distrib, map_add, map_sub, LinearMap.add_apply, LinearMap.sub_apply]; ring
  have e4 : ∀ t S, srcB n M (g t) τ (U t + V t) S = srcB n M (g t) τ (U t) S + srcB n M (g t) τ (V t) S := fun t S => by simp only [srcB, lc, map_add, Pi.add_apply, add_smul, sum_add_distrib]
  have b01 : Ex n (fun S => R (B U S) (B V S)) = 0 := by
    simp [hB, Ex_add, srcB_H0 hn _ _ _ (hU _), hV _ _ (hU _)]
  have b0 : Ex n (fun S => R (B U S) (B U S)) ≤ τq * (ip n (U 0) (U 0) + ip n (U 1) (U 1)) := by
    convert Ex_le n fun S => T.hq (U 0 S) (U 1 S) using 1
    --> ⊢ (Ex n fun S => (R (B U S)) (B U S)) = Ex n fun S => ∑ k ∈ Ico M n, (R (U 0 S • g 0 k + U 1 S • g 1 k)) (U 0 S • g 0 k + U 1 S • g 1 k)
    · simp only [hB, map_add, LinearMap.add_apply, Ex_add, srcB_H0 hn _ _ _ (hU _)]
      simp only [ip_def, ← Ex_mul, ← Ex_add, ← sum_add_distrib, ← Ex_sum]; congr! 3; simp; /-> x✝¹ : Finset ℕ;  a✝ : x✝ ∈ Ico M n  ⊢ (R (g 0 x✝)) (g 0 x✝) * (U 0 x✝¹ * U 0 x✝¹) + (R (g 1 x✝)) (g 0 x✝) * (U 1 x✝¹ * U 0 x✝¹) + ((R (g 0 x✝)) (g 1 x✝) * (U 0 x✝¹ * U 1 x✝¹) + (R (g 1 x✝)) (g 1 x✝) * (U 1 x✝¹ * U 1 x✝¹)) = U 0 x✝¹ * (U 0 x✝¹ * (R (g 0 x✝)) (g 0 x✝)) + U 0 x✝¹ * (U 1 x✝¹ * (R (g 1 x✝)) (g 0 x✝)) + (U 1 x✝¹ * (U 0 x✝¹ * (R (g 0 x✝)) (g 1 x✝)) + U 1 x✝¹ * (U 1 x✝¹ * (R (g 1 x✝)) (g 1 x✝))) -/ ring
    --> ⊢ τq * (((ip n) (U 0)) (U 0) + ((ip n) (U 1)) (U 1)) = Ex n fun S => τq * (U 0 S * U 0 S + U 1 S * U 1 S)
    · simp only [Ex_mul, Ex_add, ip_def]
  have b1 : Ex n (fun S => R (B V S) (B V S)) ≤ 2 * τq * (ip n (V 0) (V 0) + ip n (V 1) (V 1)) := by
    refine (Ex_le n fun S => T.split (c := 2) (d := 2) (by norm_num) (by norm_num) _ _).trans ?_
    --> ⊢ (Ex n fun S => 2 * (R (srcB n M (g 0) τ (V 0) S)) (srcB n M (g 0) τ (V 0) S) + 2 * (R (srcB n M (g 1) τ (V 1) S)) (srcB n M (g 1) τ (V 1) S)) ≤ …
    simp only [Ex_add, Ex_mul]
    --> ⊢ ((2 * Ex n fun S => …) + 2 * Ex n fun S => …) ≤ …
    linarith [T.costB1 hn τ (V 0) (t := 0) (by simp), T.costB1 hn τ (V 1) (t := 1) (by simp)]
  rw [show Ex n (fun S => R (G S) (G S)) = Ex n (fun S => R (srcA M ρ g σ τ u U S) (srcA M ρ g σ τ u U S)) + Ex n (fun S => R (X S) (X S)) by
    simp only [e2, map_add, LinearMap.add_apply, Ex_add, T.symm (X _) (srcA ..), o]; /-> ⊢ … + 0 + (0 + Ex n fun S => (R (X S)) (X S)) = (Ex n fun S => (R (srcA M ρ g σ τ u U S)) (srcA M ρ g σ τ u U S)) + Ex n fun S => (R (X S)) (X S) -/ ring]
  --> ⊢ (… + Ex n fun S => (R (X S)) (X S)) ≤ (((Ex n fun S => (R (srcA M ρ g σ τ u U S)) (srcA M ρ g σ τ u U S)) + …) + …) + …
  simp only [hX, e3, e4, Ex_sub, map_add, LinearMap.add_apply, map_smul, LinearMap.smul_apply, smul_eq_mul, Ex_add, Ex_mul, T.symm (B _ _) (srcA ..), T.symm (B V _) (B U _), b01, sum_range_succ, sum_range_zero] at s1 ⊢
  nlinarith

/-- The penalty for coupling pairs to the outside. -/
def pen (R : LinearMap.BilinForm ℝ W) (M : ℕ) (ρ : ℕ → W) (g : ℕ → ℕ → W) (fp τ : ℝ) (ut : ℕ → T2) (χ : T2) : ℝ :=
  ∑ t ∈ range 2, (2 * fp * (d2 M (ut t) χ * d2 M (fun p q => R (ρ p) (g t q) + R (ρ q) (g t p)) χ) + τ * (d2 M (ut t) χ * d2 M (ut t) χ))
lemma pen_sum (ρ : ℕ → W) (fp τ0) {ut : ℕ → T2} (h : ∀ t p q, ut t p q = ut t q p) (u) :
    ∑ σ, ∑ τ, Ex n (fun S => pen R M ρ g fp τ0 ut fun p q => an τ q (an σ p u) S) =
    ∑ σ, ∑ t ∈ range 2, (4 * fp * ip n (gem M (ut t) σ σ.rev u) (gem M (fun p q => R (ρ p) (g t q)) σ σ.rev u) + τ0 * ip n (gem M (ut t) σ σ.rev u) (gem M (ut t) σ σ.rev u)) := by
  have e : ∀ t σ τ, gem M (fun p q => R (ρ p) (g t q) + R (ρ q) (g t p)) σ τ u = gem M (fun p q => R (ρ p) (g t q)) σ τ u - gem M (fun p q => R (ρ p) (g t q)) τ σ u := by
    intro t σ τ; simp only [gem, add_smul, sum_add_distrib, sub_eq_add_neg, ← sum_neg_distrib]; congr 1
    --> t : ℕ;  σ τ : Fin 2
    --> ⊢ ∑ x ∈ range M, ∑ x_1 ∈ range M, (R (ρ x_1)) (g t x) • (an τ x_1) ((an σ x) u) = ∑ x ∈ range M, ∑ x_1 ∈ range M, -((R (ρ x)) (g t x_1) • (an σ x_1) ((an τ x) u))
    rw [sum_comm]; congr! 2; /-> a✝¹ : x✝¹ ∈ range M;  a✝ : x✝ ∈ range M  ⊢ (R (ρ x✝¹)) (g t x✝) • (an τ x✝¹) ((an σ x✝) u) = -((R (ρ x✝¹)) (g t x✝) • (an σ x✝) ((an τ x✝¹) u)) -/ rw [an_an, smul_neg]
  simp only [pen, gem_apply, Ex_sum, Ex_add, Ex_mul, ← ip_def]
  --> ⊢ ∑ x, ∑ x_1, ∑ x_2 ∈ range 2, (2 * fp * ((ip n) (gem M (ut x_2) x x_1 u)) (gem M (fun p q => (R (ρ p)) (g x_2 q) + (R (ρ q)) (g x_2 p)) x x_1 u) + τ0 * ((ip n) (gem M (ut x_2) x x_1 u)) (gem M (ut x_2) x x_1 u)) = …
  simp [e, gem_self (h _), gem_swap (h _) 1 0, sum_range_succ]; ring

theorem sector_bound (T : Tails R n M g τq τp) (hn : M ≤ n) {c d μ : ℝ} (hc : 1 < c) (hd : 1 ≤ (c - 1) * (d - 1)) {ρ ρ' sh : ℕ → W}
    {h h1 v0 X : T2} {V Wl X2 : T4} {Y Y' : T2 → ℝ} {ft ft1 ut ut' : ℕ → T2}
    (dress : ∀ t < 2, ∀ k < n, ∀ m ∈ Ico M n, ft1 t m k = ft t m k - if k < M then R (sh k) (g t m) / 2 else 0) (su : ∀ t p q, ut t p q = ut t q p) (su' : ∀ t p q, ut' t p q = ut' t q p)
    (one : ∀ (x y : ℕ → ℝ) (z : T2), (∀ m, M ≤ m → x m = 0) → ∀ G, G = lc M x ρ + lc M y ρ' + ∑ t ∈ range 2, lc n (fun k => (if k < M then 1 else 1/2) * z t k) (g t) →
      q1 M h x x + q1 M h1 y y + q1 M X x y - μ * ∑ m ∈ Ico M n, y m * y m - R G G ≤
      q1 n h (fun p => x p + y p) (fun p => x p + y p) + q1 n v0 y y + 2 * ∑ t ∈ range 2, outer n M (ft1 t) fun m k => y m * z t k)
    (two : ∀ x y : T2, (∀ p q, M ≤ p ∨ M ≤ q → x p q = 0) →
      2 * Y x + pen R M ρ g 1 (c * τq / 2 + 2 * τp) ut x + (2 * Y' y + pen R M (ρ' + (d - 1) • (ρ' - sh)) g 1 (c * τq + 2 * d * τp) ut' y) + q2 M X2 x y +
        2 * ∑ t ∈ range 2, outer n M (ft t) (fun m k => (y m k + y k m) * (d2 M (ut t) x + d2 M (ut' t) y)) ≤
      q2 n V (fun p q => x p q + y p q) (fun p q => x p q + y p q) - q2 n Wl y y)
    {u v} (hu : H0 M u) (hv : H1 n M v) :
    d2 M h (g1 n u) - d2 M (fun p q => R (ρ p) (ρ q)) (g1 n u) + (∑ σ, ∑ τ, Ex n fun S => Y fun p q => an τ q (an σ p u) S) +
      (d2 M h1 (g1 n v) - d2 M (fun p q => R (ρ' p) (ρ' q)) (g1 n v) - (d - 1) * d2 M (fun p q => R ((ρ' - sh) p) ((ρ' - sh) q)) (g1 n v) + (∑ σ, ∑ τ, Ex n fun S => Y' fun p q => an τ q (an σ p v) S) - μ * ∑ m ∈ Ico M n, g1 n v m m) ≤
    d2 n h (g1 n (u + v)) + d4 n V (g2 n (u + v)) / 2 + d2 n v0 (g1 n v) - d4 n Wl (g2 n v) / 2 := by
  have d0 : 0 ≤ d - 1 := by nlinarith
  set O := fun σ τ => ∑ t ∈ range 2, outer n M (ft t) fun m k => ip n (an τ k (an σ m v)) (gem M (ut t) σ τ u + gem M (ut' t) σ τ v) with hO
  have O0 : ∀ σ, O σ σ = 0 := fun σ => by simp [hO, gem_self (su _), gem_self (su' _), outer]
  have A := fun σ τ => Ex_le n fun S => one (fun p => an σ p u S) (fun p => an σ p v S) (fun t k => cr τ k (gem M (ut t) σ τ u + gem M (ut' t) σ τ v) S)
    (fun m hm => by simp [hu σ m hm]) _ rfl
  have B := fun σ τ => Ex_le n fun S => two (fun p q => an τ q (an σ p u) S) (fun p q => an τ q (an σ p v) S)
    (fun p q h => by rcases h with h | h; simp [hu σ p h]; /-> one : ∀ (x y : ℕ → ℝ) (z : T2), (∀ (m : ℕ), M ≤ m → x m = 0) → ∀ (G : W), … → q1 M h✝ x x + q1 M h1 y y + q1 M X x y - μ * ∑ m ∈ Ico M n, y m * y m - (R G) G ≤ (q1 n h✝ (fun p => x p + y p) fun p => x p + y p) + q1 n v0 y y + …;  σ τ : Fin 2;  S : Finset ℕ;  p q : ℕ;  h : M ≤ q  ⊢ (an τ q) ((an σ p) u) S = 0 -/ simp [hu.an σ p τ q h])
  have C := fun σ τ => (T.cost hn hc hd ρ ρ' sh σ τ hu hv (fun t => hu.gem (ut t) σ τ) (fun t => hv.gem hn (ut' t) σ τ) _ fun S => rfl).trans
    (add_le_add (add_le_add (add_le_add (T.costA hn ..) (T.costA hn ..)) (mul_le_mul_of_nonneg_left (T.costA hn ..) d0)) le_rfl)
  have e1 : ∀ σ τ, Ex n (fun S => ∑ t ∈ range 2, outer n M (ft1 t) fun m k => an σ m v S * cr τ k (gem M (ut t) σ τ u + gem M (ut' t) σ τ v) S) = O σ τ -
      1 / 2 * ∑ t ∈ range 2, Ex n (fun S => R (lc M (fun p => an τ p v S) sh) (srcB n M (g t) σ (gem M (ut t) τ σ u + gem M (ut' t) τ σ v) S)) := by
    intro σ τ; simp only [hO, outer, Ex_sum, Ex_mul, ← ip_def]; rw [mul_sum, ← sum_sub_distrib]
    --> σ τ : Fin 2  ⊢ (long)
    refine sum_congr rfl fun t ht => ?_
    --> t : ℕ;  ht : t ∈ range 2
    --> ⊢ ∑ x ∈ range n, ∑ i ∈ Ico M n, (if x < M then 1 else 1 / 2) * ft1 t i x * ((ip n) ((an σ i) v)) ((cr τ x) …) = ∑ x ∈ range n, ∑ x_1 ∈ Ico M n, (if x < M then 1 else 1 / 2) * ft t x_1 x * ((ip n) ((an τ x) ((an σ x_1) v))) (gem M (ut t) σ τ u + gem M (ut' t) σ τ v) - 1 / 2 * …
    have : ∀ U, Ex n (fun S => R (lc M (fun p => an τ p v S) sh) (srcB n M (g t) σ U S)) = ∑ k ∈ range n, ∑ m ∈ Ico M n, (if k < M then R (sh k) (g t m) else 0) * ip n (an τ k v) (cr σ m U) := fun U => by
      --> U : Fo
      --> ⊢ (Ex n fun S => … (srcB n M (g t) σ U S)) = ∑ k ∈ range n, ∑ m ∈ Ico M n, (if k < M then (R (sh k)) (g t m) else 0) * ((ip n) ((an τ k) v)) ((cr σ m) U)
      rw [← sum_subset (range_mono hn) fun k _ h => by simp [mt mem_range.2 h]]
      --> ⊢ … = ∑ x ∈ range M, ∑ m ∈ Ico M n, (if x < M then (R (sh x)) (g t m) else 0) * ((ip n) ((an τ x) v)) ((cr σ m) U)
      simp only [ip_def, ← Ex_mul, ← Ex_sum]; congr 1; ext S; rw [lc, LinearMap.BilinForm.sum_left]; refine sum_congr rfl fun k hk => ?_
      --> S : Finset ℕ;  k : ℕ;  hk : k ∈ range M
      --> ⊢ (R ((an τ k) v S • sh k)) (srcB n M (g t) σ U S) = ∑ i ∈ Ico M n, (if k < M then (R (sh k)) (g t i) else 0) * ((an τ k) v S * (cr σ i) U S)
      rw [srcB, lc, map_sum, sum_out hn _ fun m hm => by simp [hm]]; refine sum_congr rfl fun m hm => ?_
      --> m : ℕ;  hm : m ∈ Ico M n
      --> ⊢ (R ((an τ k) v S • sh k)) ((cr σ m) U S • if m < M then 0 else g t m) = (if k < M then (R (sh k)) (g t m) else 0) * ((an τ k) v S * (cr σ m) U S)
      simp [mem_range.1 hk, not_lt.2 (mem_Ico.1 hm).1]; /-> ⊢ (cr σ m) U S * ((an τ k) v S * (R (sh k)) (g t m)) = (R (sh k)) (g t m) * ((an τ k) v S * (cr σ m) U S) -/ ring
    rw [this]; simp only [mul_sum, ← sum_sub_distrib]; refine sum_congr rfl fun k hk => sum_congr rfl fun m hm => ?_
    --> k : ℕ;  hk : k ∈ range n;  m : ℕ;  hm : m ∈ Ico M n
    --> ⊢ (if k < M then 1 else 1 / 2) * ft1 t m k * ((ip n) ((an σ m) v)) ((cr τ k) …) = (if k < M then 1 else 1 / 2) * ft t m k * ((ip n) ((an τ k) ((an σ m) v))) … - 1 / 2 * ((if k < M then (R (sh k)) (g t m) else 0) * ((ip n) ((an τ k) v)) ((cr σ m) …))
    rw [← adj (mem_range.1 hk), ← adj (mem_Ico.1 hm).2, dress t (mem_range.1 ht) k (mem_range.1 hk) m hm, gem_swap (su t) τ σ, gem_swap (su' t) τ σ, an_an σ m]
    --> ⊢ (if k < M then 1 else 1 / 2) * (ft t m k - if k < M then (R (sh k)) (g t m) / 2 else 0) * … = (if k < M then 1 else 1 / 2) * ft t m k * ((ip n) ((an τ k) ((an σ m) v))) (gem M (ut t) σ τ u + gem M (ut' t) σ τ v) - 1 / 2 * (… * ((ip n) (-(an τ k) ((an σ m) v))) (-gem M (ut t) σ τ u + -gem M (ut' t) σ τ v))
    split_ifs <;> simp; ring
  have e2 : ∀ σ τ, Ex n (fun S => ∑ t ∈ range 2, outer n M (ft t) fun m k => (an τ k (an σ m v) S + an τ m (an σ k v) S) * (gem M (ut t) σ τ u S + gem M (ut' t) σ τ v S)) = O σ τ + O τ σ := by
    intro σ τ; simp only [hO, outer, Ex_sum, Ex_mul, ← sum_add_distrib, ← mul_add, ip_def, ← Ex_add]
    --> σ τ : Fin 2  ⊢ (long)
    refine sum_congr rfl fun t _ => sum_congr rfl fun k hk => sum_congr rfl fun m _ => ?_; congr 2; ext S; rw [gem_swap (su t) τ σ, gem_swap (su' t) τ σ, an_an τ m]; simp; /-> t : ℕ;  x✝¹ : t ∈ range 2;  k : ℕ;  hk : k ∈ range n;  m : ℕ;  x✝ : m ∈ Ico M n;  S : Finset ℕ  ⊢ ((an τ k) ((an σ m) v) S + -(an σ k) ((an τ m) v) S) * … = (an τ k) ((an σ m) v) S * (gem M (ut t) σ τ u S + gem M (ut' t) σ τ v S) + (an σ k) ((an τ m) v) S * (-gem M (ut t) σ τ u S + -gem M (ut' t) σ τ v S) -/ ring
  have e3 : ∀ σ p S, an σ p u S + an σ p v S = an σ p (u + v) S := by simp
  have e4 : ∀ σ p τ q S, an τ q (an σ p u) S + an τ q (an σ p v) S = an τ q (an σ p (u + v)) S := by simp
  have z1 : ∀ σ, d2 M X (fun p q => ip n (an σ p u) (an σ q v)) = 0 := fun σ =>
    sum_eq_zero fun p _ => sum_eq_zero fun q hq => by simp [hv.an hn σ (mem_range.1 hq) _ (hu.an σ p)]
  have z2 : ∀ σ τ, d4 M X2 (fun p q r s => ip n (an τ q (an σ p u)) (an τ s (an σ r v))) = 0 := fun σ τ =>
    sum_eq_zero fun p _ => sum_eq_zero fun q _ => sum_eq_zero fun r hr => sum_eq_zero fun s hs => by
      --> σ τ : Fin 2;  p : ℕ;  x✝¹ : p ∈ range M;  q : ℕ;  x✝ : q ∈ range M;  r : ℕ;  hr : r ∈ range M;  s : ℕ
      --> hs : s ∈ range M
      --> ⊢ X2 p q r s * (fun p q r s => ((ip n) ((an τ q) ((an σ p) u))) ((an τ s) ((an σ r) v))) p q r s = 0
      simp [(hv.an hn σ (mem_range.1 hr)).an hn τ (mem_range.1 hs) _ ((hu.an σ p).an τ q)]
  simp only [Ex_add, Ex_sub, Ex_mul, gem_apply, e1, e2, e3, e4, Ex_q1, Ex_q2, z1, z2, Ex_sum n (Ico M n), ← ip_def] at A B
  have P := pen_sum (R := R) (n := n) (M := M) (g := g) ρ 1 (c * τq / 2 + 2 * τp) su u
  --> P : (∑ σ, ∑ τ, Ex n fun S => pen R M ρ g 1 (c * τq / 2 + 2 * τp) ut fun p q => (an τ q) ((an σ p) u) S) = ∑ σ, ∑ t ∈ range 2, (4 * 1 * ((ip n) (gem M (ut t) σ σ.rev u)) (gem M (fun p q => (R (ρ p)) (g t q)) σ σ.rev u) + (c * τq / 2 + 2 * τp) * ((ip n) (gem M (ut t) σ σ.rev u)) (gem M (ut t) σ σ.rev u))
  have P' := pen_sum (R := R) (n := n) (M := M) (g := g) (ρ' + (d - 1) • (ρ' - sh)) 1 (c * τq + 2 * d * τp) su' v
  --> P' : (∑ σ, ∑ τ, Ex n fun S => pen R M (ρ' + (d - 1) • (ρ' - sh)) g 1 (c * τq + 2 * d * τp) ut' fun p q => (an τ q) ((an σ p) v) S) = ∑ σ, ∑ t ∈ range 2, (4 * 1 * ((ip n) (gem M (ut' t) σ σ.rev v)) (gem M (fun p q => (R ((ρ' + (d - 1) • (ρ' - sh)) p)) (g t q)) σ σ.rev v) + (c * τq + 2 * d * τp) * ((ip n) (gem M (ut' t) σ σ.rev v)) (gem M (ut' t) σ σ.rev v))
  have s2 : ∀ f : ℕ → ℝ, ∑ t ∈ range 2, f t = f 0 + f 1 := fun f => by simp [sum_range_succ]
  have ge : ∀ t σ τ, gem M (fun p q => R ((ρ' + (d - 1) • (ρ' - sh)) p) (g t q)) σ τ v = gem M (fun p q => R (ρ' p) (g t q)) σ τ v + (d - 1) • gem M (fun p q => R ((ρ' - sh) p) (g t q)) σ τ v := fun t σ τ => by
    --> t : ℕ;  σ τ : Fin 2
    --> ⊢ gem M (fun p q => (R ((ρ' + (d - 1) • (ρ' - sh)) p)) (g t q)) σ τ v = gem M (fun p q => (R (ρ' p)) (g t q)) σ τ v + (d - 1) • gem M (fun p q => (R ((ρ' - sh) p)) (g t q)) σ τ v
    simp only [gem, Pi.add_apply, Pi.smul_apply, LinearMap.BilinForm.add_left, LinearMap.BilinForm.smul_left, add_smul, mul_smul, sum_add_distrib, smul_sum]
  simp only [ge, map_add, map_smul, smul_eq_mul] at P'
  --> P' : … = ∑ x, ∑ x_1 ∈ range 2, (4 * 1 * (((ip n) (gem M (ut' x_1) x x.rev v)) (gem M (fun p q => (R (ρ' p)) (g x_1 q)) x x.rev v) + (d - 1) * ((ip n) (gem M (ut' x_1) x x.rev v)) (gem M (fun p q => (R ((ρ' - sh) p)) (g x_1 q)) x x.rev v)) + (c * τq + 2 * d * τp) * ((ip n) (gem M (ut' x_1) x x.rev v)) (gem M (ut' x_1) x x.rev v))
  simp only [d2_g1, d4_g2]
  simp only [g1, Fin.sum_univ_two, s2, sum_add_distrib, show (0 : Fin 2).rev = 1 from rfl, show (1 : Fin 2).rev = 0 from rfl] at P P' C A ⊢
  linear_combination A 0 1 + A 1 0 + C 0 1 + C 1 0 + (B 0 0 + B 0 1 + B 1 0 + B 1 1 - P - P') / 2 - 2 * O0 0 - 2 * O0 1
end
end Be
end
noncomputable section
namespace Be
open Finset MeasureTheory
/-! ## Bounded integrable functions -/
section
variable {α β : Type*} [MeasureSpace α] [MeasureSpace β]
def Bd (k : α → ℝ) : Prop := Measurable k ∧ ∃ C, ∀ x, |k x| ≤ C
lemma Bd.const (c : ℝ) : Bd fun _ : α => c := ⟨measurable_const, _, fun _ => le_rfl⟩
lemma Bd.add {f g : α → ℝ} (hf : Bd f) (hg : Bd g) : Bd fun x => f x + g x := by
  obtain ⟨m, C, h⟩ := hf; obtain ⟨m', C', h'⟩ := hg
  exact ⟨m.add m', C + C', fun x => (abs_add_le _ _).trans (add_le_add (h x) (h' x))⟩
lemma Bd.mul {f g : α → ℝ} (hf : Bd f) (hg : Bd g) : Bd fun x => f x * g x := by
  obtain ⟨m, C, h⟩ := hf; obtain ⟨m', C', h'⟩ := hg
  exact ⟨m.mul m', C * C', fun x => by rw [abs_mul]; exact mul_le_mul (h x) (h' x) (abs_nonneg _) ((abs_nonneg _).trans (h x))⟩
lemma Bd.neg {f : α → ℝ} (hf : Bd f) : Bd fun x => - f x := by simpa using (Bd.const (-1)).mul hf
lemma Bd.sub {f g : α → ℝ} (hf : Bd f) (hg : Bd g) : Bd fun x => f x - g x := hf.add hg.neg
lemma Bd.sum {ι} (s : Finset ι) {f : ι → α → ℝ} (h : ∀ i ∈ s, Bd (f i)) : Bd fun x => ∑ i ∈ s, f i x := by
  simpa only [← Finset.sum_apply] using sum_induction f Bd (fun _ _ => Bd.add) (Bd.const 0) h
lemma Bd.comp {f : α → ℝ} (hf : Bd f) {g : β → α} (hg : Measurable g) : Bd fun x => f (g x) := ⟨hf.1.comp hg, hf.2.imp fun _ h _ => h _⟩
lemma Bd.int {k f : α → ℝ} (hk : Bd k) (hf : Integrable f) : Integrable fun x => k x * f x :=
  let ⟨m, _, h⟩ := hk; hf.bdd_mul m.aestronglyMeasurable (.of_forall h)
def NC (α : Type*) [MeasureSpace α] : Submodule ℝ (α → ℝ) where
  carrier := {f : α → ℝ | Bd f ∧ Integrable f volume}
  zero_mem' := ⟨Bd.const 0, integrable_zero ..⟩
  add_mem' a b := ⟨a.1.add b.1, a.2.add b.2⟩
  smul_mem' c _ a := ⟨(Bd.const c).mul a.1, Integrable.smul c a.2⟩
lemma NC_mul {k f : α → ℝ} (hk : Bd k) (hf : f ∈ NC α) : (fun x => k x * f x) ∈ NC α := ⟨hk.mul hf.1, hk.int hf.2⟩
open Classical in def mk (f : α → ℝ) : NC α := if h : f ∈ NC α then ⟨f, h⟩ else 0
lemma mk_val {f : α → ℝ} (h : f ∈ NC α) : (mk f).1 = f := by simp [mk, h]
lemma wint {k : α → ℝ} (hk : Bd k) (f g : NC α) : Integrable fun x => k x * (f.1 x * g.1 x) := hk.int (f.2.1.int g.2.2)
open Classical in
def wf (k : α → ℝ) : LinearMap.BilinForm ℝ (NC α) := if hk : Bd k then LinearMap.mk₂ ℝ (fun f g => ∫ x, k x * (f.1 x * g.1 x))
  (by intros; rw [← integral_add (wint hk _ _) (wint hk _ _)]; congr 1; ext; simp; /-> m₁✝ m₂✝ n✝ : ↥(NC α);  x✝ : α  ⊢ k x✝ * ((↑m₁✝ x✝ + ↑m₂✝ x✝) * ↑n✝ x✝) = k x✝ * (↑m₁✝ x✝ * ↑n✝ x✝) + k x✝ * (↑m₂✝ x✝ * ↑n✝ x✝) -/ ring)
  (by intros; rw [← integral_smul]; congr 1; ext; simp; /-> c✝ : ℝ;  m✝ n✝ : ↥(NC α);  x✝ : α  ⊢ k x✝ * (c✝ * ↑m✝ x✝ * ↑n✝ x✝) = c✝ * (k x✝ * (↑m✝ x✝ * ↑n✝ x✝)) -/ ring)
  (by intros; rw [← integral_add (wint hk _ _) (wint hk _ _)]; congr 1; ext; simp; /-> m✝ n₁✝ n₂✝ : ↥(NC α);  x✝ : α  ⊢ k x✝ * (↑m✝ x✝ * (↑n₁✝ x✝ + ↑n₂✝ x✝)) = k x✝ * (↑m✝ x✝ * ↑n₁✝ x✝) + k x✝ * (↑m✝ x✝ * ↑n₂✝ x✝) -/ ring)
  (by intros; rw [← integral_smul]; congr 1; ext; simp; ring) else 0
lemma wf_eq {k : α → ℝ} (hk : Bd k) (f g) : wf k f g = ∫ x, k x * (f.1 x * g.1 x) := by simp [wf, hk]
lemma wf_comm (k : α → ℝ) (f g) : wf k f g = wf k g f := by by_cases hk : Bd k <;> simp [wf, hk, mul_comm]
attribute [irreducible] wf mk
/-- `f` is integrable, with integral `c`. -/
def HI (f : α → ℝ) (c : ℝ) : Prop := Integrable f ∧ ∫ x, f x = c
lemma HI.add {f g : α → ℝ} {a b} (h : HI f a) (k : HI g b) : HI (fun x => f x + g x) (a + b) := ⟨h.1.add k.1, by rw [integral_add h.1 k.1, h.2, k.2]⟩
lemma HI.sub {f g : α → ℝ} {a b} (h : HI f a) (k : HI g b) : HI (fun x => f x - g x) (a - b) := ⟨h.1.sub k.1, by rw [integral_sub h.1 k.1, h.2, k.2]⟩
lemma HI.mul {f : α → ℝ} {a} (h : HI f a) (c : ℝ) : HI (fun x => c * f x) (c * a) := ⟨h.1.const_mul c, by rw [integral_const_mul, h.2]⟩
lemma HI.sum {ι} (s : Finset ι) {f : ι → α → ℝ} {a : ι → ℝ} (h : ∀ i ∈ s, HI (f i) (a i)) : HI (fun x => ∑ i ∈ s, f i x) (∑ i ∈ s, a i) := …  -- left out, as it's much like another proof
lemma HI.le {f g : α → ℝ} {a b} (h : HI f a) (k : HI g b) (l : ∀ x, f x ≤ g x) : a ≤ b := h.2 ▸ k.2 ▸ integral_mono h.1 k.1 l
lemma HI.nonneg {f : α → ℝ} {a} (h : HI f a) (l : ∀ x, 0 ≤ f x) : 0 ≤ a := h.2 ▸ integral_nonneg l
lemma HI.eq {f g : α → ℝ} {a b} (h : HI f a) (k : HI g b) (l : ∀ x, f x = g x) : a = b := by rw [← h.2, ← k.2, funext l]
lemma HI.congr {f g : α → ℝ} {a b} (h : HI f a) (l : ∀ x, f x = g x) (e : a = b) : HI g b := by rwa [← e, ← funext l]
lemma Bd.hi {k : α → ℝ} (hk : Bd k) (f g : NC α) : HI (fun x => k x * (f.1 x * g.1 x)) (wf k f g) := ⟨wint hk f g, (wf_eq hk f g).symm⟩
def dot : LinearMap.BilinForm ℝ (NC α) := wf fun _ => 1
lemma dot_hi (f g : NC α) : HI (fun x => f.1 x * g.1 x) (dot f g) := ((Bd.const 1).hi f g).congr (by simp) rfl
lemma dot_comm (f g : NC α) : dot f g = dot g f := wf_comm ..
lemma dot_nonneg (f : NC α) : 0 ≤ dot f f := (dot_hi f f).nonneg fun _ => mul_self_nonneg _
lemma HI.prod [SFinite (volume : Measure α)] [SFinite (volume : Measure β)] {f : α → ℝ} {g : β → ℝ} {a b} (h : HI f a) (k : HI g b) : HI (fun x : α × β => f x.1 * g x.2) (a * b) :=
  ⟨h.1.mul_prod k.1, by rw [← h.2, ← k.2]; exact integral_prod_mul f g⟩
lemma HI.comp {f : α → ℝ} {a} (h : HI f a) {e : β → α} (m : MeasurePreserving e) : HI (fun x => f (e x)) a :=
  ⟨m.integrable_comp_of_integrable h.1, by rw [← h.2, ← integral_map m.measurable.aemeasurable (m.map_eq ▸ h.1.1), m.map_eq]⟩
lemma HI.pi [SigmaFinite (volume : Measure α)] {ι} [Fintype ι] {f : ι → α → ℝ} {a : ι → ℝ} (h : ∀ i, HI (f i) (a i)) : HI (fun x : ι → α => ∏ i, f i (x i)) (∏ i, a i) := …  -- left out, as it's much like another proof
end
abbrev F1 := NC Space
abbrev F2 := NC (Space × Space)
def tens : F1 →ₗ[ℝ] F1 →ₗ[ℝ] F2 := LinearMap.mk₂ ℝ (fun f g => ⟨fun x => f.1 x.1 * g.1 x.2, (f.2.1.comp measurable_fst).mul (g.2.1.comp measurable_snd), f.2.2.mul_prod g.2.2⟩)
  (by intros; ext; simp; ring) (by intros; ext; simp; ring) (by intros; ext; simp; ring) (by intros; ext; simp; /-> c✝ : ℝ;  m✝ n✝ : ↥F1;  x✝ : Space × Space  ⊢ ↑m✝ x✝.1 * (c✝ * ↑n✝ x✝.2) = c✝ * (↑m✝ x✝.1 * ↑n✝ x✝.2) -/ ring)
@[simp] lemma tens_val (f g x) : (tens f g).1 x = f.1 x.1 * g.1 x.2 := rfl
attribute [irreducible] tens
lemma dot_tens (a b c d) : dot (tens a b) (tens c d) = dot a c * dot b d := (dot_hi _ _).eq ((dot_hi a c).prod (dot_hi b d)) fun x => by simp; /-> ⊢ ↑a x.1 * ↑b x.2 * (↑c x.1 * ↑d x.2) = ↑a x.1 * ↑c x.1 * (↑b x.2 * ↑d x.2) -/ ring
def ax (k : Fin 3) : Space := EuclideanSpace.single k 1
def pd (k : Fin 3) (f : Space → ℝ) (x : Space) : ℝ := fderiv ℝ f x (ax k)
def SM : Submodule ℝ F1 where
  carrier := {f | ContDiff ℝ 1 f.1 ∧ ∀ k, pd k f.1 ∈ NC Space}
  zero_mem' := ⟨contDiff_const, fun k => by convert (NC Space).zero_mem; ext; /-> x✝ : Space  ⊢ pd k (↑0) x✝ = 0 x✝ -/ simp [pd]⟩
  add_mem' {f g} a b := ⟨a.1.add b.1, fun k => by
    --> ⊢ pd k ↑(f + g) ∈ NC Space
    convert add_mem (a.2 k) (b.2 k); ext x; /-> x : Space  ⊢ pd k (↑(f + g)) x = (pd k ↑f + pd k ↑g) x -/ simp [pd, fderiv_add (a.1.differentiable_one x) (b.1.differentiable_one x)]⟩
  smul_mem' c f a := ⟨a.1.const_smul c, fun k => by
    --> ⊢ pd k ↑(c • f) ∈ NC Space
    convert (NC Space).smul_mem c (a.2 k); ext x; /-> x : Space  ⊢ pd k (↑(c • f)) x = (c • pd k ↑f) x -/ simp [pd, fderiv_const_smul (a.1.differentiable_one x)]⟩
lemma exD (k : Fin 3) : ∃ D : F1 →ₗ[ℝ] F1, ∀ f ∈ SM, (D f).1 = pd k f.1 := by
  let D0 : SM →ₗ[ℝ] F1 := ⟨⟨fun f => ⟨pd k f.1.1, f.2.2 k⟩, fun f g => by ext x; /-> f g : ↥SM;  x : Space  ⊢ ↑⟨pd k ↑↑(f + g), ⋯⟩ x = ↑(⟨pd k ↑↑f, ⋯⟩ + ⟨pd k ↑↑g, ⋯⟩) x -/ simp [pd, fderiv_add (f.2.1.differentiable_one x) (g.2.1.differentiable_one x)]⟩,
    fun c f => by ext x; /-> c : ℝ;  f : ↥SM;  x : Space  ⊢ ↑({ toFun := fun f => ⟨pd k ↑↑f, ⋯⟩, map_add' := ⋯ }.toFun (c • f)) x = ↑((RingHom.id ℝ) c • { toFun := fun f => ⟨pd k ↑↑f, ⋯⟩, map_add' := ⋯ }.toFun f) x -/ simp [pd, fderiv_const_smul (f.2.1.differentiable_one x)]⟩
  obtain ⟨D, h⟩ := D0.exists_extend
  --> D : ↥F1 →ₗ[ℝ] ↥F1;  h : D ∘ₗ SM.subtype = D0
  exact ⟨D, fun f hf => congrArg Subtype.val (LinearMap.congr_fun h ⟨f, hf⟩)⟩
def Dv (k : Fin 3) := (exD k).choose
lemma Dv_val {f} (h : f ∈ SM) (k) : (Dv k f).1 = pd k f.1 := (exD k).choose_spec f h
/-- Twice the kinetic energy. -/
def kin : LinearMap.BilinForm ℝ F1 := ∑ k, dot.compl₁₂ (Dv k) (Dv k)
lemma kin_eq (f g) : kin f g = ∑ k, dot (Dv k f) (Dv k g) := by simp [kin]
lemma kin_comm (f g) : kin f g = kin g f := by simp only [kin_eq, dot_comm]
lemma kin_hi {f g} (hf : f ∈ SM) (hg : g ∈ SM) : HI (fun x => ∑ k, pd k f.1 x * pd k g.1 x) (kin f g) :=
  (HI.sum univ fun k _ => dot_hi (Dv k f) (Dv k g)).congr (by simp [Dv_val, hf, hg]) (kin_eq f g).symm
attribute [irreducible] kin Dv
lemma pd_line {f : Space → ℝ} (h : Differentiable ℝ f) (k x t) : HasDerivAt (fun t : ℝ => f (x + t • ax k)) (pd k f (x + t • ax k)) t := by
  simpa [pd, Function.comp_def] using (h _).hasFDerivAt.comp_hasDerivAt t (((hasDerivAt_id t).smul_const (ax k)).const_add x)
lemma pd_of {f : Space → ℝ} (h : Differentiable ℝ f) {k x c} (e : HasDerivAt (fun t : ℝ => f (x + t • ax k)) c 0) : pd k f x = c := by
  simpa using (pd_line h k x 0).unique e
lemma pd_zero {f g : Space → ℝ} (h : Differentiable ℝ f) (k) (e : ∀ x, HasDerivAt (fun t : ℝ => f (x + t • ax k)) (g x) 0) (hf : Integrable f) (hg : Integrable g) : HI g 0 := by
  obtain rfl : pd k f = g := funext fun x => pd_of h (e x)
  --> ⊢ HI (pd k f) 0
  refine ⟨hg, ?_⟩
  --> ⊢ ∫ (x : Space), pd k f x = 0
  simpa [pd] using integral_mul_fderiv_eq_neg_fderiv_mul_of_integrable (f := fun _ => (1:ℝ)) (g := f) (v := ax k) (μ := volume) (by simp) (by simp only [one_mul]; exact hg) (by simpa) (by simp) (fun x _ => h x)
lemma parts {f g} (hf : f ∈ SM) (hg : g ∈ SM) (k) : dot (Dv k f) g + dot f (Dv k g) = 0 := by
  have h := (dot_hi (Dv k f) g).add (dot_hi f (Dv k g))
  --> h : HI (fun x => ↑((Dv k) f) x * ↑g x + ↑f x * ↑((Dv k) g) x) ((dot ((Dv k) f)) g + (dot f) ((Dv k) g))
  refine h.eq (pd_zero (hf.1.differentiable_one.mul hg.1.differentiable_one) k (fun x => ?_) (dot_hi f g).1 h.1) fun _ => rfl
  --> x : Space
  --> ⊢ HasDerivAt (fun t => (↑f * ↑g) (x + t • ax k)) (↑((Dv k) f) x * ↑g x + ↑f x * ↑((Dv k) g) x) 0
  simpa [Dv_val, hf, hg] using (pd_line hf.1.differentiable_one k x 0).fun_mul (pd_line hg.1.differentiable_one k x 0)
def ds (x y : Space) : ℝ := ∑ k, (x k - y k) ^ 2
lemma ds_nonneg (x y) : 0 ≤ ds x y := by unfold ds; positivity
lemma ds_comm (x y) : ds x y = ds y x := sum_congr rfl fun _ _ => by ring
lemma ds_norm (x y) : ‖x - y‖ = √(ds x y) := by simp [EuclideanSpace.norm_eq, ds]
@[fun_prop] lemma ds_cont {α} [TopologicalSpace α] {f g : α → Space} (hf : Continuous f) (hg : Continuous g) : Continuous fun x => ds (f x) (g x) := by unfold ds; fun_prop
lemma bd_inv {e : ℝ} (he : 0 < e) (A) : Bd fun x : Space => (ds x A + e)⁻¹ :=
  ⟨(Continuous.measurable (by fun_prop)).inv, e⁻¹, fun x => by have := ds_nonneg x A; rw [abs_of_pos (by positivity)]; /-> this : 0 ≤ ds x A  ⊢ (fun x => (ds x A + e)⁻¹) x ≤ e⁻¹ -/ exact inv_anti₀ he (by linarith)⟩
lemma hardy {f} (hf : f ∈ SM) {e : ℝ} (he : 0 < e) (A) : wf (fun x => (ds x A + e)⁻¹) f f ≤ 4 * kin f f := by
  have p : ∀ x, 0 < ds x A + e := fun x => by linarith [ds_nonneg x A]
  have df := hf.1.differentiable_one
  --> df : Differentiable ℝ ↑f
  have b : ∀ k, Bd fun x : Space => (x k - A k) / (ds x A + e) := fun k => ⟨Measurable.div (by fun_prop) (Continuous.measurable (by fun_prop)), 1 + e⁻¹, fun x => by
    --> k : Fin 3;  x : Space  ⊢ |(fun x => (x.ofLp k - A.ofLp k) / (ds x A + e)) x| ≤ 1 + e⁻¹
    have : (x k - A k) ^ 2 ≤ ds x A := single_le_sum (f := fun k => (x k - A k) ^ 2) (fun _ _ => sq_nonneg _) (mem_univ k)
    rw [abs_div, abs_of_pos (p x), div_le_iff₀ (p x)]
    --> ⊢ |x.ofLp k - A.ofLp k| ≤ (1 + e⁻¹) * (ds x A + e)
    nlinarith [inv_mul_cancel₀ he.ne', mul_nonneg (inv_pos.2 he).le (ds_nonneg x A), sq_abs (x k - A k), sq_nonneg (|x k - A k| - 1), abs_nonneg (x k - A k)]⟩
  have z := fun k => pd_zero (f := fun x => (x k - A k) / (ds x A + e) * (f.1 x * f.1 x))
    (by have := fun x => (p x).ne'; have d : Differentiable ℝ fun x => (ds x A + e)⁻¹ := Differentiable.inv (by unfold ds; fun_prop) this; simp only [div_eq_mul_inv]; exact (Differentiable.mul (by fun_prop) d).mul (df.mul df)) k (fun x => by
      --> k : Fin 3;  x : Space
      --> ⊢ HasDerivAt (fun t => ((x + t • ax k).ofLp k - A.ofLp k) / (ds (x + t • ax k) A + e) * (↑f (x + t • ax k) * ↑f (x + t • ax k))) ((ds x A + e)⁻¹ * (↑f x * ↑f x) - 2 * ((x.ofLp k - A.ofLp k) / (ds x A + e) * ((x.ofLp k - A.ofLp k) / (ds x A + e)) * (↑f x * ↑f x)) + 2 * ((x.ofLp k - A.ofLp k) / (ds x A + e) * (↑f x * ↑((Dv k) f) x))) 0
      have h1 : HasDerivAt (fun t : ℝ => (x + t • ax k) k - A k) 1 0 := by simpa [ax, -hasDerivAt_const_add_iff] using (hasDerivAt_id' (0:ℝ)).const_add (x k)
      have h2 : HasDerivAt (fun t : ℝ => ds (x + t • ax k) A + e) (2 * (x k - A k)) 0 := by
        have : ∀ t : ℝ, ds (x + t • ax k) A + e = ds x A + e + t * (2 * (x k - A k) + t) := fun t => by fin_cases k <;> simp [ds, ax, Fin.sum_univ_three] <;> ring
        simpa [this] using (hasDerivAt_id' (0:ℝ)).fun_mul ((hasDerivAt_id' (0:ℝ)).const_add (2 * (x k - A k)))
      refine ((h1.fun_div h2 (p _).ne').fun_mul ((pd_line df k x 0).fun_mul (pd_line df k x 0))).congr_deriv ?_
      --> ⊢ (1 * (ds (x + 0 • ax k) A + e) - ((x + 0 • ax k).ofLp k - A.ofLp k) * (2 * (x.ofLp k - A.ofLp k))) / (ds (x + 0 • ax k) A + e) ^ 2 * (↑f (x + 0 • ax k) * ↑f (x + 0 • ax k)) + ((x + 0 • ax k).ofLp k - A.ofLp k) / (ds (x + 0 • ax k) A + e) * (pd k (↑f) (x + 0 • ax k) * ↑f (x + 0 • ax k) + ↑f (x + 0 • ax k) * pd k (↑f) (x + 0 • ax k)) = … + …
      have := (p x).ne'; simp [Dv_val hf]; field_simp; ring) ((b k).hi f f).1
    ((((bd_inv he A).hi f f).sub ((((b k).mul (b k)).hi f f).mul 2)).add (((b k).hi f (Dv k f)).mul 2)).1
  --> z : ∀ (k : Fin 3), HI (fun x => (ds x A + e)⁻¹ * (↑f x * ↑f x) - 2 * ((x.ofLp k - A.ofLp k) / (ds x A + e) * ((x.ofLp k - A.ofLp k) / (ds x A + e)) * (↑f x * ↑f x)) + 2 * ((x.ofLp k - A.ofLp k) / (ds x A + e) * (↑f x * ↑((Dv k) f) x))) 0
  refine (((bd_inv he A).hi f f).le (((kin_hi hf hf).mul 4).add ((HI.sum univ fun k _ => z k).mul 2)) fun x => ?_).trans (by simp)
  --> x : Space
  --> ⊢ (ds x A + e)⁻¹ * (↑f x * ↑f x) ≤ 4 * ∑ k, pd k (↑f) x * pd k (↑f) x + 2 * ∑ i, ((ds x A + e)⁻¹ * (↑f x * ↑f x) - 2 * ((x.ofLp i - A.ofLp i) / (ds x A + e) * ((x.ofLp i - A.ofLp i) / (ds x A + e)) * (↑f x * ↑f x)) + 2 * ((x.ofLp i - A.ofLp i) / (ds x A + e) * (↑f x * ↑((Dv i) f) x)))
  have h1 : ∑ k, ((x k - A k) / (ds x A + e)) ^ 2 ≤ (ds x A + e)⁻¹ := by
    simp only [div_pow, ← sum_div]; have := p x; change ds x A / _ ≤ _; field_simp; /-> this : 0 < ds x A + e  ⊢ ds x A ≤ ds x A + e -/ linarith
  have h2 := mul_le_mul_of_nonneg_right h1 (mul_self_nonneg (f.1 x))
  --> h2 : (∑ k, ((x.ofLp k - A.ofLp k) / (ds x A + e)) ^ 2) * (↑f x * ↑f x) ≤ (ds x A + e)⁻¹ * (↑f x * ↑f x)
  have h3 : 0 ≤ ∑ k, (2 * pd k f.1 x + (x k - A k) / (ds x A + e) * f.1 x) ^ 2 := by positivity
  simp only [Fin.sum_univ_three, Dv_val hf] at h2 h3 ⊢; /-> h2 : (((x.ofLp 0 - A.ofLp 0) / (ds x A + e)) ^ 2 + ((x.ofLp 1 - A.ofLp 1) / (ds x A + e)) ^ 2 + ((x.ofLp 2 - A.ofLp 2) / (ds x A + e)) ^ 2) * (↑f x * ↑f x) ≤ (ds x A + e)⁻¹ * (↑f x * ↑f x);  h3 : 0 ≤ (2 * pd 0 (↑f) x + (x.ofLp 0 - A.ofLp 0) / (ds x A + e) * ↑f x) ^ 2 + (2 * pd 1 (↑f) x + (x.ofLp 1 - A.ofLp 1) / (ds x A + e) * ↑f x) ^ 2 + (2 * pd 2 (↑f) x + (x.ofLp 2 - A.ofLp 2) / (ds x A + e) * ↑f x) ^ 2  ⊢ (long) -/ linarith
/-- `n` smooth orthonormal functions. -/
def ON (n : ℕ) (e : ℕ → F1) : Prop := ∀ p < n, e p ∈ SM ∧ ∀ q < n, dot (e p) (e q) = dl p q
lemma ON.mono {n m e} (h : ON n e) (hm : m ≤ n) : ON m e := fun p hp => ⟨(h p (by omega)).1, fun q hq => (h p (by omega)).2 q (by omega)⟩
lemma ON.dot_lc {n e} (h : ON n e) {p} (hp : p < n) (x) : dot (e p) (lc n x e) = x p := by
  simp only [lc, map_sum, map_smul]
  --> ⊢ ∑ x_1 ∈ range n, x x_1 • (dot (e p)) (e x_1) = x p
  rw [sum_congr rfl fun q hq => by rw [(h p hp).2 q (mem_range.1 hq)]]; /-> ⊢ ∑ q ∈ range n, x q • dl p q = x p -/ simp [dl, hp]
lemma ON.sm {n e} (h : ON n e) (x) : lc n x e ∈ SM := sum_mem fun p hp => SM.smul_mem _ (h p (mem_range.1 hp)).1
lemma ON.extend {m e} (h : ON m e) (s : Finset F1) (hs : ∀ f ∈ s, f ∈ SM) :
    ∃ n e', m ≤ n ∧ ON n e' ∧ (∀ p < m, e' p = e p) ∧ ∀ f ∈ s, ∃ x, f = lc n x e' := by
  classical
  induction s using Finset.induction with
  --> hs : ∀ f ∈ ∅, f ∈ SM  ⊢ ∃ n e', m ≤ n ∧ ON n e' ∧ (∀ p < m, e' p = e p) ∧ ∀ f ∈ ∅, ∃ x, f = lc n x e'
  | empty => exact ⟨m, e, le_rfl, h, by simp, by simp⟩
  | insert f s _ ih =>
    --> f : ↥F1;  a✝ : f ∉ s
    --> ih : (∀ f ∈ s, f ∈ SM) → ∃ n e', m ≤ n ∧ ON n e' ∧ (∀ p < m, e' p = e p) ∧ ∀ f ∈ s, ∃ x, f = lc n x e'
    --> hs : ∀ f_1 ∈ insert f s, f_1 ∈ SM
    --> ⊢ ∃ n e', m ≤ n ∧ ON n e' ∧ (∀ p < m, e' p = e p) ∧ ∀ f_1 ∈ insert f s, ∃ x, f_1 = lc n x e'
    obtain ⟨n, e', hn, o, ag, sp⟩ := ih fun f hf => hs f (mem_insert_of_mem hf)
    --> n : ℕ;  e' : ℕ → ↥F1;  hn : m ≤ n;  o : ON n e';  ag : ∀ p < m, e' p = e p
    --> sp : ∀ f ∈ s, ∃ x, f = lc n x e'
    obtain ⟨r, hr⟩ : ∃ r, r = f - lc n (fun p => dot (e' p) f) e' := ⟨_, rfl⟩
    have rs : r ∈ SM := hr ▸ sub_mem (hs f (by simp)) (o.sm _)
    by_cases r0 : r = 0
    --> r0 : r = 0
    · exact ⟨n, e', hn, o, ag, (forall_mem_insert ..).2 ⟨⟨_, sub_eq_zero.1 (hr ▸ r0)⟩, sp⟩⟩
    --> r0 : ¬r = 0
    have rp : 0 < dot r r := by
      obtain ⟨x, hx⟩ := Function.ne_iff.1 (mt Subtype.ext r0)
      --> x : Space;  hx : ↑r x ≠ ↑0 x
      rw [← (dot_hi r r).2]
      --> ⊢ 0 < ∫ (x : Space), (fun x => ↑r x * ↑r x) x
      exact integral_pos_of_integrable_nonneg_nonzero (x := x) (rs.1.continuous.mul rs.1.continuous) (dot_hi r r).1 (fun _ => mul_self_nonneg _) (mul_ne_zero hx hx)
    have ro : ∀ p < n, dot (e' p) r = 0 := fun p hp => by simp [hr, o.dot_lc hp]
    have sq := (Real.sqrt_pos.2 rp).ne'
    --> sq : √((dot r) r) ≠ 0
    have l : ∀ x c, lc n x e' + c • r = lc (n + 1) (fun p => if p < n then x p else c * √(dot r r)) fun p => if p < n then e' p else (√(dot r r))⁻¹ • r := by
      intro x c; simp only [lc, sum_range_succ]; congr 1
      --> x : ℕ → ℝ;  c : ℝ
      --> ⊢ ∑ p ∈ range n, x p • e' p = ∑ x_1 ∈ range n, (if x_1 < n then x x_1 else c * √((dot r) r)) • if x_1 < n then e' x_1 else (√((dot r) r))⁻¹ • r
      · exact sum_congr rfl fun p hp => by simp [mem_range.1 hp]
      --> x : ℕ → ℝ;  c : ℝ
      --> ⊢ c • r = (if n < n then x n else c * √((dot r) r)) • if n < n then e' n else (√((dot r) r))⁻¹ • r
      · simp [smul_smul, sq]
    refine ⟨n + 1, fun p => if p < n then e' p else (√(dot r r))⁻¹ • r, by omega, fun p hp => ⟨?_, fun q hq => ?_⟩, fun p hp => by simp [show p < n by omega, ag p hp], (forall_mem_insert ..).2 ⟨⟨_, Eq.trans ?_ (l (fun p => dot (e' p) f) 1)⟩, fun g hg => ?_⟩⟩
    --> p : ℕ;  hp : p < n + 1  ⊢ (fun p => if p < n then e' p else (√((dot r) r))⁻¹ • r) p ∈ SM
    · dsimp only; split_ifs with h; /-> h : p < n  ⊢ e' p ∈ SM -/ exacts [(o p h).1, SM.smul_mem _ rs]
    --> p : ℕ;  hp : p < n + 1;  q : ℕ;  hq : q < n + 1
    --> ⊢ (dot ((fun p => if p < n then e' p else (√((dot r) r))⁻¹ • r) p)) ((fun p => if p < n then e' p else (√((dot r) r))⁻¹ • r) q) = dl p q
    · dsimp only; split_ifs with a b b
      --> a : p < n;  b : q < n  ⊢ (dot (e' p)) (e' q) = dl p q
      · exact (o p a).2 q b
      --> a : p < n;  b : ¬q < n  ⊢ (dot (e' p)) ((√((dot r) r))⁻¹ • r) = dl p q
      · simp [ro p a, dl]; /-> ⊢ ¬p = q -/ omega
      --> a : ¬p < n;  b : q < n  ⊢ (dot ((√((dot r) r))⁻¹ • r)) (e' q) = dl p q
      · simp [dot_comm r, ro q b, dl]; omega
      --> a : ¬p < n;  b : ¬q < n  ⊢ (dot ((√((dot r) r))⁻¹ • r)) ((√((dot r) r))⁻¹ • r) = dl p q
      · simp [dl, show p = q by omega]; field_simp; /-> ⊢ (dot r) r = √((dot r) r) ^ 2 -/ rw [Real.sq_sqrt rp.le]
    --> ⊢ f = lc n (fun p => (dot (e' p)) f) e' + 1 • r
    · simp [hr]
    --> g : ↥F1;  hg : g ∈ s  ⊢ ∃ x, g = lc (n + 1) x fun p => if p < n then e' p else (√((dot r) r))⁻¹ • r
    · obtain ⟨x, rfl⟩ := sp g hg; /-> x : ℕ → ℝ;  hg : lc n x e' ∈ s  ⊢ ∃ x_1, lc n x e' = lc (n + 1) x_1 fun p => if p < n then e' p else (√((dot r) r))⁻¹ • r -/ exact ⟨_, Eq.trans (by simp) (l x 0)⟩
end Be
end
noncomputable section
namespace Be
open Finset MeasureTheory
/-! ## Reduction to finitely many orbitals -/
abbrev Cf := Fin 8 → Space
instance : (volume : Measure Cf).IsAddHaarMeasure := Measure.pi.isAddHaarMeasure _
instance : (volume : Measure Cf).IsNegInvariant := Measure.pi.isNegInvariant _
def prf (f : Fin 8 → F1) (x : Cf) : ℝ := ∏ i, (f i).1 (x i)
def wave {n} (e : ℕ → F1) (t : (Fin 8 → Fin n) → ℝ) (x : Cf) : ℝ := ∑ k, t k * prf (fun i => e (k i)) x
def m1 (B : LinearMap.BilinForm ℝ F1) (e : ℕ → F1) : T2 := fun p q => B (e p) (e q)
def m2 (B : LinearMap.BilinForm ℝ F2) (e : ℕ → F1) : T4 := fun p q r s => B (tens (e p) (e q)) (tens (e r) (e s))
lemma hi_one {v} (hv : Bd v) {N} (f g : Fin N → F1) (i) : HI (fun x : Fin N → Space => v (x i) * ∏ j, (f j).1 (x j) * (g j).1 (x j)) (wf v (f i) (g i) * ∏ j ∈ univ.erase i, dot (f j) (g j)) := by
  refine (HI.pi (f := fun j y => (if j = i then v y else 1) * ((f j).1 y * (g j).1 y)) (a := fun j => if j = i then wf v (f j) (g j) else dot (f j) (g j)) fun j => ?_).congr (fun x => ?_) ?_
  --> j : Fin N
  --> ⊢ HI (fun y => (if j = i then v y else 1) * (↑(f j) y * ↑(g j) y)) (if j = i then ((wf v) (f j)) (g j) else (dot (f j)) (g j))
  · split_ifs; /-> h✝ : j = i  ⊢ HI (fun y => v y * (↑(f j) y * ↑(g j) y)) (((wf v) (f j)) (g j)) -/ exacts [hv.hi _ _, (Bd.const 1).hi _ _]
  --> x : Fin N → Space
  --> ⊢ ∏ i_1, (if i_1 = i then v (x i_1) else 1) * (↑(f i_1) (x i_1) * ↑(g i_1) (x i_1)) = …
  · rw [prod_mul_distrib]; /-> ⊢ (∏ x_1, if x_1 = i then v (x x_1) else 1) * ∏ x_1, ↑(f x_1) (x x_1) * ↑(g x_1) (x x_1) = … -/ simp
  --> ⊢ (∏ i_1, if i_1 = i then ((wf v) (f i_1)) (g i_1) else (dot (f i_1)) (g i_1)) = ((wf v) (f i)) (g i) * …
  · rw [← mul_prod_erase _ _ (mem_univ i), if_pos rfl, prod_congr rfl fun j hj => if_neg (ne_of_mem_erase hj)]
lemma hi_two0 {v : Space × Space → ℝ} (hv : Bd v) (f g : Fin 8 → F1) : HI (fun x : Cf => v (x 0, x 1) * ∏ j, (f j).1 (x j) * (g j).1 (x j))
    (wf v (tens (f 0) (f 1)) (tens (g 0) (g 1)) * ∏ j, if j = 0 ∨ j = 1 then 1 else dot (f j) (g j)) := by
  have m := ((volume_preserving_prodAssoc (α₁ := Space) (β₁ := Space) (γ₁ := Fin 6 → Space)).symm.comp ((MeasurePreserving.id volume).prod (volume_preserving_piFinSuccAbove (fun _ : Fin 7 => Space) 0))).comp (volume_preserving_piFinSuccAbove (fun _ : Fin 8 => Space) 0)
  --> m : MeasurePreserving ((⇑MeasurableEquiv.prodAssoc.symm ∘ Prod.map id ⇑(MeasurableEquiv.piFinSuccAbove (fun x => Space) 0)) ∘ ⇑(MeasurableEquiv.piFinSuccAbove (fun x => Space) 0)) volume volume
  refine (((hv.hi (tens (f 0) (f 1)) (tens (g 0) (g 1))).prod (HI.pi fun j : Fin 6 => dot_hi (f j.succ.succ) (g j.succ.succ))).comp m).congr (fun x => ?_) ?_
  --> x : Fin (7 + 1) → Space  ⊢ (long)
  · rw [Fin.prod_univ_succ (n := 7), Fin.prod_univ_succ (n := 6)]
    simp [MeasurableEquiv.prodAssoc, Fin.tail]; /-> ⊢ v (x 0, x 1) * (↑(f 0) (x 0) * ↑(f 1) (x 1) * (↑(g 0) (x 0) * ↑(g 1) (x 1))) * ∏ x_1, ↑(f x_1.succ.succ) (x x_1.succ.succ) * ↑(g x_1.succ.succ) (x x_1.succ.succ) = v (x 0, x 1) * (↑(f 0) (x 0) * ↑(g 0) (x 0) * (↑(f 1) (x 1) * ↑(g 1) (x 1) * ∏ i, ↑(f i.succ.succ) (x i.succ.succ) * ↑(g i.succ.succ) (x i.succ.succ))) -/ ring
  --> ⊢ … * ∏ i, (dot (f i.succ.succ)) (g i.succ.succ) = ((wf v) ((tens (f 0)) (f 1))) ((tens (g 0)) (g 1)) * …
  · simp [Fin.prod_univ_succ]
lemma hi_two {v : Space × Space → ℝ} (hv : Bd v) (f g : Fin 8 → F1) {i j} (h : i ≠ j) : HI (fun x : Cf => v (x i, x j) * ∏ j, (f j).1 (x j) * (g j).1 (x j))
    (wf v (tens (f i) (f j)) (tens (g i) (g j)) * ∏ m, if m = i ∨ m = j then 1 else dot (f m) (g m)) := by
  obtain ⟨π, rfl, rfl⟩ : ∃ π : Equiv.Perm (Fin 8), π 0 = i ∧ π 1 = j := by
    refine ⟨Equiv.swap 0 i * Equiv.swap 1 (Equiv.swap 0 i j), ?_⟩; revert i j; /-> ⊢ ∀ {i j : Fin 8}, i ≠ j → (Equiv.swap 0 i * Equiv.swap 1 ((Equiv.swap 0 i) j)) 0 = i ∧ (Equiv.swap 0 i * Equiv.swap 1 ((Equiv.swap 0 i) j)) 1 = j -/ decide
  --> ⊢ HI (fun x => v (x (π 0), x (π 1)) * ∏ j, ↑(f j) (x j) * ↑(g j) (x j)) (((wf v) ((tens (f (π 0))) (f (π 1)))) ((tens (g (π 0))) (g (π 1))) * ∏ m, if m = π 0 ∨ m = π 1 then 1 else (dot (f m)) (g m))
  refine ((hi_two0 hv (fun m => f (π m)) (fun m => g (π m))).comp (volume_measurePreserving_piCongrLeft (fun _ => Space) π).symm).congr (fun x => ?_) ?_
  --> x : Fin 8 → Space
  --> ⊢ v ((MeasurableEquiv.piCongrLeft (fun x => Space) π).symm x 0, (MeasurableEquiv.piCongrLeft (fun x => Space) π).symm x 1) * ∏ j, ↑(f (π j)) ((MeasurableEquiv.piCongrLeft (fun x => Space) π).symm x j) * ↑(g (π j)) ((MeasurableEquiv.piCongrLeft (fun x => Space) π).symm x j) = …
  · rw [← Equiv.prod_comp π fun j => (f j).1 (x j) * (g j).1 (x j)]; /-> ⊢ … = v (x (π 0), x (π 1)) * ∏ i, ↑(f (π i)) (x (π i)) * ↑(g (π i)) (x (π i)) -/ rfl
  --> ⊢ (… * ∏ j, if j = 0 ∨ j = 1 then 1 else (dot (f (π j))) (g (π j))) = ((wf v) ((tens (f (π 0))) (f (π 1)))) ((tens (g (π 0))) (g (π 1))) * …
  · conv_rhs => rw [← Equiv.prod_comp π]
    --> ⊢ … = … * ∏ i, if π i = π 0 ∨ π i = π 1 then 1 else (dot (f (π i))) (g (π i))
    simp
lemma hi_quad {κ} [Fintype κ] (t : κ → ℝ) {v : Cf → ℝ} {f : κ → Fin 8 → F1} {c : κ → κ → ℝ} (h : ∀ k l, HI (fun x : Cf => v x * ∏ j, (f l j).1 (x j) * (f k j).1 (x j)) (c k l)) :
    HI (fun x => v x * (∑ k, t k * prf (f k) x) ^ 2) (∑ k, t k * ∑ l, t l * c k l) := by
  refine (HI.sum univ fun k _ => (HI.sum univ fun l _ => (h k l).mul (t l)).mul (t k)).congr (fun x => ?_) rfl
  --> x : Cf
  --> ⊢ ∑ i, t i * ∑ i_1, t i_1 * (v x * ∏ j, ↑(f i_1 j) (x j) * ↑(f i j) (x j)) = v x * (∑ k, t k * prf (f k) x) ^ 2
  rw [sq, sum_mul_sum]; simp only [mul_sum, prf, prod_mul_distrib]; congr! 2; /-> x✝¹ : κ;  a✝¹ : x✝¹ ∈ univ;  x✝ : κ;  a✝ : x✝ ∈ univ  ⊢ t x✝¹ * (t x✝ * (v x * ((∏ x_1, ↑(f x✝ x_1) (x x_1)) * ∏ x_1, ↑(f x✝¹ x_1) (x x_1)))) = v x * ((t x✝¹ * ∏ i, ↑(f x✝¹ i) (x i)) * (t x✝ * ∏ i, ↑(f x✝ i) (x i))) -/ ring
lemma sum_upd {n} (k : Fin 8 → Fin n) (i) (F : (Fin 8 → Fin n) → ℝ) : ∑ l, F l * ∏ j ∈ univ.erase i, dl (l j) (k j) = ∑ p, F (Function.update k i p) := by
  symm; refine Fintype.sum_of_injective _ (Function.update_injective k i) _ _ (fun l hl => ?_) fun p => ?_
  --> l : Fin 8 → Fin n;  hl : l ∉ Set.range (Function.update k i)
  --> ⊢ F l * ∏ j ∈ univ.erase i, dl ↑(l j) ↑(k j) = 0
  · obtain ⟨j, hj⟩ := Function.ne_iff.1 fun h : Function.update k i (l i) = l => hl ⟨_, h⟩
    --> j : Fin 8;  hj : Function.update k i (l i) j ≠ l j
    have : j ≠ i := by rintro rfl; /-> hl : l ∉ Set.range (Function.update k j);  hj : Function.update k j (l j) j ≠ l j  ⊢ False -/ simp at hj
    rw [prod_eq_zero (i := j) (by simpa), mul_zero]; simp [this] at hj; /-> hj : ¬k j = l j -/ simp [dl, Fin.val_inj, Ne.symm hj]
  --> p : Fin n
  --> ⊢ F (Function.update k i p) = F (Function.update k i p) * ∏ j ∈ univ.erase i, dl ↑(Function.update k i p j) ↑(k j)
  · rw [prod_eq_one fun j hj => by simp [dl, ne_of_mem_erase hj], mul_one]
lemma sum_upd2 {n} (k : Fin 8 → Fin n) {i j} (h : i ≠ j) (F : (Fin 8 → Fin n) → ℝ) : ∑ l, F l * ∏ m, (if m = i ∨ m = j then 1 else dl (l m) (k m)) = ∑ p, ∑ q, F (Function.update (Function.update k j q) i p) := by
  symm; rw [← Fintype.sum_prod_type']
  --> ⊢ ∑ x, F (Function.update (Function.update k j x.2) i x.1) = ∑ l, …
  refine Fintype.sum_of_injective (fun a : Fin n × Fin n => Function.update (Function.update k j a.2) i a.1) (fun a b e => Prod.ext (by simpa using congrFun e i) (by simpa [h.symm] using congrFun e j)) _ _ (fun l hl => ?_) fun p => ?_
  --> l : Fin 8 → Fin n;  hl : l ∉ Set.range fun a => Function.update (Function.update k j a.2) i a.1
  --> ⊢ (F l * ∏ m, if m = i ∨ m = j then 1 else dl ↑(l m) ↑(k m)) = 0
  · obtain ⟨m, hm⟩ := Function.ne_iff.1 fun h : Function.update (Function.update k j (l j)) i (l i) = l => hl ⟨(_, _), h⟩
    --> m : Fin 8;  hm : Function.update (Function.update k j (l j)) i (l i) m ≠ l m
    have a : m ≠ i := by rintro rfl; /-> h : m ≠ j;  hl : l ∉ Set.range fun a => Function.update (Function.update k j a.2) m a.1;  hm : Function.update (Function.update k j (l j)) m (l m) m ≠ l m  ⊢ False -/ simp at hm
    have b : m ≠ j := by rintro rfl; /-> h : i ≠ m;  hl : l ∉ Set.range fun a => Function.update (Function.update k m a.2) i a.1;  hm : Function.update (Function.update k m (l m)) i (l i) m ≠ l m  ⊢ False -/ simp [a] at hm
    rw [prod_eq_zero (mem_univ m), mul_zero]; simp [a, b] at hm; /-> hm : ¬k m = l m  ⊢ (if m = i ∨ m = j then 1 else dl ↑(l m) ↑(k m)) = 0 -/ simp [a, b, dl, Fin.val_inj, Ne.symm hm]
  --> p : Fin n × Fin n
  --> ⊢ F (Function.update (Function.update k j p.2) i p.1) = F (Function.update (Function.update k j p.2) i p.1) * ∏ m, if m = i ∨ m = j then 1 else dl ↑(Function.update (Function.update k j p.2) i p.1 m) ↑(k m)
  · rw [prod_eq_one fun m _ => by split_ifs with e; rfl; simp at e; simp [dl, e], mul_one]
lemma dl_fin {n} (p q : Fin n) : dl p q = if p = q then 1 else 0 := by simp [dl, Fin.val_inj]
lemma sum_in2 {α β γ} (a : Finset α) (b : Finset β) (c : Finset γ) (f : α → β → γ → ℝ) : ∑ i ∈ a, ∑ j ∈ b, ∑ k ∈ c, f i j k = ∑ k ∈ c, ∑ i ∈ a, ∑ j ∈ b, f i j k := by
  rw [sum_congr rfl fun _ _ => sum_comm, sum_comm]
lemma sum_in4 {α γ} (a : Finset α) (c : Finset γ) (f : α → α → α → α → γ → ℝ) : ∑ i ∈ a, ∑ j ∈ a, ∑ l ∈ a, ∑ m ∈ a, ∑ k ∈ c, f i j l m k = ∑ k ∈ c, ∑ i ∈ a, ∑ j ∈ a, ∑ l ∈ a, ∑ m ∈ a, f i j l m k := by
  rw [sum_congr rfl fun _ _ => sum_congr rfl fun _ _ => sum_in2 .., sum_in2]
section
variable {n : ℕ} {e : ℕ → F1} {t : (Fin 8 → Fin n) → ℝ} (o : ON n e) (ht : Anti t)
include o
lemma ON.fin (p q : Fin n) : dot (e p) (e q) = dl p q := (o p p.2).2 q q.2
include ht
lemma one_sum (h : T2) : ∑ i, ∑ k, t k * ∑ l, t l * (h (l i) (k i) * ∏ j ∈ univ.erase i, dot (e (l j)) (e (k j))) = d2 n h (g1 n (St t)) / Gp.card := by
  rw [eq_div_iff Gp_pos.ne']
  --> ⊢ (∑ i, …) * ↑(#Gp) = d2 n h (g1 n (St t))
  simp only [o.fin, ← mul_assoc, sum_upd, d2, sum_range, g1_St ht]; simp only [mul_sum, sum_mul]
  --> ⊢ ∑ x, ∑ x_1, ∑ i, t x_1 * (t (Function.update x_1 x i) * h ↑(Function.update x_1 x i x) ↑(x_1 x)) * ↑(#Gp) = ∑ x, ∑ x_1, ∑ x_2, ∑ i, h ↑x ↑x_1 * ↑(#Gp) * (dl ↑x_1 ↑(i x_2) * t i * t (Function.update i x_2 x))
  symm; rw [sum_in2]; refine sum_congr rfl fun i _ => ?_
  --> i : Fin 8;  x✝ : i ∈ univ
  --> ⊢ ∑ i_1, ∑ j, ∑ i_2, h ↑i_1 ↑j * ↑(#Gp) * (dl ↑j ↑(i_2 i) * t i_2 * t (Function.update i_2 i i_1)) = ∑ x, ∑ i_1, t x * (t (Function.update x i i_1) * h ↑(Function.update x i i_1 i) ↑(x i)) * ↑(#Gp)
  rw [sum_in2]; refine sum_congr rfl fun k _ => sum_congr rfl fun p _ => ?_
  --> k : Fin 8 → Fin n;  x✝¹ : k ∈ univ;  p : Fin n;  x✝ : p ∈ univ
  --> ⊢ ∑ j, h ↑p ↑j * ↑(#Gp) * (dl ↑j ↑(k i) * t k * t (Function.update k i p)) = t k * (t (Function.update k i p) * h ↑(Function.update k i p i) ↑(k i)) * ↑(#Gp)
  simp [dl_fin]; /-> ⊢ h ↑p ↑(k i) * ↑(#Gp) * (t k * t (Function.update k i p)) = t k * (t (Function.update k i p) * h ↑p ↑(k i)) * ↑(#Gp) -/ ring
lemma wave_one {v} (hv : Bd v) : HI (fun x => (∑ i, v (x i)) * wave e t x ^ 2) (d2 n (m1 (wf v) e) (g1 n (St t)) / Gp.card) :=
  (HI.sum univ fun i _ => hi_quad t (f := fun k i => e (k i)) fun k l => hi_one hv _ _ i).congr (fun x => (sum_mul ..).symm) (one_sum o ht (m1 (wf v) e))
lemma wave_norm : HI (fun x => wave e t x ^ 2) (ip n (St t) (St t) / Gp.card) := by
  refine (hi_quad t (v := fun _ => 1) (f := fun k i => e (k i)) fun k l => (HI.pi fun j => dot_hi (e (l j)) (e (k j))).mul 1).congr (fun x => one_mul _) ?_
  --> ⊢ ∑ k, t k * ∑ l, t l * (1 * ∏ i, (dot (e ↑(l i))) (e ↑(k i))) = ((ip n) (St t)) (St t) / ↑(#Gp)
  rw [ip_St ht, mul_div_cancel_left₀ _ Gp_pos.ne']
  --> ⊢ ∑ k, t k * ∑ l, t l * (1 * ∏ i, (dot (e ↑(l i))) (e ↑(k i))) = ∑ k, t k * t k
  simp [o.fin, dl_fin, prod_boole, ← funext_iff]
lemma wave_two {v : Space × Space → ℝ} (hv : Bd v) : HI (fun x => (∑ j, ∑ i ∈ univ.erase j, v (x i, x j)) * wave e t x ^ 2) (d4 n (m2 (wf v) e) (g2 n (St t)) / Gp.card) := by
  refine (HI.sum univ fun j _ => HI.sum (univ.erase j) fun i hi => hi_quad t (f := fun k i => e (k i)) fun k l => hi_two hv _ _ (ne_of_mem_erase hi)).congr (fun x => by simp only [sum_mul, wave]) ?_
  --> ⊢ ∑ i, ∑ i_1 ∈ univ.erase i, ∑ k, t k * ∑ l, t l * (((wf v) ((tens (e ↑(l i_1))) (e ↑(l i)))) ((tens (e ↑(k i_1))) (e ↑(k i))) * ∏ m, if m = i_1 ∨ m = i then 1 else (dot (e ↑(l m))) (e ↑(k m))) = d4 n (m2 (wf v) e) (g2 n (St t)) / ↑(#Gp)
  rw [eq_div_iff Gp_pos.ne']
  --> ⊢ (∑ i, …) * ↑(#Gp) = d4 n (m2 (wf v) e) (g2 n (St t))
  simp only [d4, sum_range, g2_St ht]; conv_rhs => simp only [mul_sum]
  --> ⊢ … = ∑ x, ∑ x_1, ∑ x_2, ∑ x_3, ∑ x_4, ∑ x_5 ∈ univ.erase x_4, ∑ i, m2 (wf v) e ↑x ↑x_1 ↑x_2 ↑x_3 * (↑(#Gp) * (dl ↑x_2 ↑(i x_5) * dl ↑x_3 ↑(i x_4) * (t i * t (Function.update (Function.update i x_4 x_1) x_5 x))))
  rw [sum_in4, sum_mul]; refine sum_congr rfl fun j _ => ?_
  --> j : Fin 8;  x✝ : j ∈ univ
  --> ⊢ (∑ i ∈ univ.erase j, ∑ k, t k * ∑ l, t l * (((wf v) ((tens (e ↑(l i))) (e ↑(l j)))) ((tens (e ↑(k i))) (e ↑(k j))) * ∏ m, if m = i ∨ m = j then 1 else (dot (e ↑(l m))) (e ↑(k m)))) * ↑(#Gp) = ∑ i, ∑ j_1, ∑ l, ∑ m, ∑ x ∈ univ.erase j, ∑ i_1, m2 (wf v) e ↑i ↑j_1 ↑l ↑m * (↑(#Gp) * (dl ↑l ↑(i_1 x) * dl ↑m ↑(i_1 j) * (t i_1 * t (Function.update (Function.update i_1 j j_1) x i))))
  rw [sum_in4, sum_mul]; refine sum_congr rfl fun i hi => ?_
  --> i : Fin 8;  hi : i ∈ univ.erase j
  --> ⊢ (∑ k, …) * ↑(#Gp) = ∑ i_1, ∑ j_1, ∑ l, ∑ m, ∑ i_2, m2 (wf v) e ↑i_1 ↑j_1 ↑l ↑m * (↑(#Gp) * (dl ↑l ↑(i_2 i) * dl ↑m ↑(i_2 j) * (t i_2 * t (Function.update (Function.update i_2 j j_1) i i_1))))
  rw [sum_in4, sum_mul]; refine sum_congr rfl fun k _ => ?_
  --> k : Fin 8 → Fin n;  x✝ : k ∈ univ
  --> ⊢ (t k * …) * ↑(#Gp) = ∑ i_1, ∑ j_1, ∑ l, ∑ m, m2 (wf v) e ↑i_1 ↑j_1 ↑l ↑m * (↑(#Gp) * (dl ↑l ↑(k i) * dl ↑m ↑(k j) * (t k * t (Function.update (Function.update k j j_1) i i_1))))
  have := ne_of_mem_erase hi
  --> this : i ≠ j
  simp only [o.fin, ← mul_assoc, sum_upd2 k this]; simp only [mul_sum, sum_mul]
  --> ⊢ ∑ x, ∑ i_1, t k * (t (Function.update (Function.update k j i_1) i x) * ((wf v) ((tens (e ↑(Function.update (Function.update k j i_1) i x i))) (e ↑(Function.update (Function.update k j i_1) i x j)))) ((tens (e ↑(k i))) (e ↑(k j)))) * ↑(#Gp) = ∑ x, ∑ x_1, ∑ x_2, ∑ x_3, m2 (wf v) e ↑x ↑x_1 ↑x_2 ↑x_3 * ↑(#Gp) * dl ↑x_2 ↑(k i) * dl ↑x_3 ↑(k j) * t k * t (Function.update (Function.update k j x_1) i x)
  refine sum_congr rfl fun p _ => sum_congr rfl fun q _ => ?_
  --> p : Fin n;  x✝¹ : p ∈ univ;  q : Fin n;  x✝ : q ∈ univ
  --> ⊢ t k * (t (Function.update (Function.update k j q) i p) * ((wf v) ((tens (e ↑(Function.update (Function.update k j q) i p i))) (e ↑(Function.update (Function.update k j q) i p j)))) ((tens (e ↑(k i))) (e ↑(k j)))) * ↑(#Gp) = ∑ x, ∑ x_1, m2 (wf v) e ↑p ↑q ↑x ↑x_1 * ↑(#Gp) * dl ↑x ↑(k i) * dl ↑x_1 ↑(k j) * t k * t (Function.update (Function.update k j q) i p)
  simp [dl_fin, this.symm, m2]; /-> ⊢ t k * (… * ((wf v) ((tens (e ↑p)) (e ↑q))) ((tens (e ↑(k i))) (e ↑(k j)))) * ↑(#Gp) = ((wf v) ((tens (e ↑p)) (e ↑q))) ((tens (e ↑(k i))) (e ↑(k j))) * ↑(#Gp) * t k * … -/ ring
omit o ht in lemma prf_smooth {f : Fin 8 → F1} (h : ∀ i, f i ∈ SM) : ContDiff ℝ 1 (prf f) := contDiff_prod fun i _ => (h i).1.comp (contDiff_apply ℝ Space i)
lemma wave_kin : HI (kinetic (wave e t)) (d2 n (m1 kin e) (g1 n (St t)) / Gp.card / 2) := by
  have sm : ∀ p : Fin n, e p ∈ SM := fun p => (o p p.2).1
  have df : Differentiable ℝ (wave e t) := (ContDiff.sum fun k _ => contDiff_const.mul (prf_smooth fun i => sm _)).differentiable_one
  have D : ∀ x i d, fderiv ℝ (wave e t) x (Pi.single i (EuclideanSpace.single d 1)) = ∑ k, t k * prf (fun j => if j = i then Dv d (e (k j)) else e (k j)) x := by
    intro x i d
    --> x : Cf;  i : Fin 8;  d : Fin 3
    refine ((df x).hasFDerivAt.hasLineDerivAt _).unique (HasDerivAt.fun_sum fun k _ => HasDerivAt.const_mul _ ?_)
    --> k : Fin 8 → Fin n;  x✝ : k ∈ univ
    --> ⊢ HasDerivAt (fun t => prf (fun i => e ↑(k i)) (x + t • Pi.single i (EuclideanSpace.single d 1))) (prf … x) 0
    convert (pd_line (sm (k i)).1.differentiable_one d (x i) 0).mul_const (∏ j ∈ univ.erase i, (e (k j)).1 (x j)) using 1
    --> ⊢ … = fun y => ↑(e ↑(k i)) (x i + y • ax d) * ∏ j ∈ univ.erase i, ↑(e ↑(k j)) (x j)
    · ext s; rw [prf, ← mul_prod_erase _ _ (mem_univ i)]; congr 1; simp [ax]; /-> s : ℝ  ⊢ ∏ x_1 ∈ univ.erase i, ↑(e ↑(k x_1)) ((x + s • …) x_1) = … -/ exact prod_congr rfl fun j hj => by simp [ne_of_mem_erase hj]
    --> ⊢ prf … x = pd d (↑(e ↑(k i))) (x i + 0 • ax d) * ∏ j ∈ univ.erase i, ↑(e ↑(k j)) (x j)
    · rw [prf, ← mul_prod_erase _ _ (mem_univ i)]; congr 1; simp [Dv_val (sm _)]; /-> ⊢ ∏ x_1 ∈ univ.erase i, ↑(if x_1 = i then (Dv d) (e ↑(k x_1)) else e ↑(k x_1)) (x x_1) = … -/ exact prod_congr rfl fun j hj => by simp [ne_of_mem_erase hj]
  refine ((HI.sum univ fun d _ => (HI.sum univ fun i _ => hi_quad t (f := fun k j => if j = i then Dv d (e (k j)) else e (k j)) fun k l => hi_one (Bd.const 1) _ _ i).congr (fun _ => rfl)
    (Eq.trans ?_ (one_sum o ht fun p q => dot (Dv d (e p)) (Dv d (e q))))).mul (1/2)).congr (fun x => ?_) ?_
  --> d : Fin 3;  x✝ : d ∈ univ
  --> ⊢ ∑ i, ∑ k, t k * ∑ l, t l * (((wf fun x => 1) (if i = i then (Dv d) (e ↑(l i)) else e ↑(l i))) (if i = i then (Dv d) (e ↑(k i)) else e ↑(k i)) * ∏ j ∈ univ.erase i, (dot (if j = i then (Dv d) (e ↑(l j)) else e ↑(l j))) (if j = i then (Dv d) (e ↑(k j)) else e ↑(k j))) = ∑ i, ∑ k, t k * ∑ l, t l * ((dot ((Dv d) (e ↑(l i)))) ((Dv d) (e ↑(k i))) * ∏ j ∈ univ.erase i, (dot (e ↑(l j))) (e ↑(k j)))
  · refine sum_congr rfl fun i _ => ?_
    --> i : Fin 8;  x✝ : i ∈ univ
    --> ⊢ ∑ k, t k * ∑ l, t l * (((wf fun x => 1) (if i = i then (Dv d) (e ↑(l i)) else e ↑(l i))) (if i = i then (Dv d) (e ↑(k i)) else e ↑(k i)) * ∏ j ∈ univ.erase i, (dot (if j = i then (Dv d) (e ↑(l j)) else e ↑(l j))) (if j = i then (Dv d) (e ↑(k j)) else e ↑(k j))) = ∑ k, t k * ∑ l, t l * ((dot ((Dv d) (e ↑(l i)))) ((Dv d) (e ↑(k i))) * ∏ j ∈ univ.erase i, (dot (e ↑(l j))) (e ↑(k j)))
    congr! 5; simp [dot]; /-> x✝¹ : Fin 8 → Fin n;  a✝¹ : x✝¹ ∈ univ;  x✝ : Fin 8 → Fin n;  a✝ : x✝ ∈ univ  ⊢ ∏ j ∈ univ.erase i, (dot (if j = i then (Dv d) (e ↑(x✝ j)) else e ↑(x✝ j))) (if j = i then (Dv d) (e ↑(x✝¹ j)) else e ↑(x✝¹ j)) = ∏ j ∈ univ.erase i, (dot (e ↑(x✝ j))) (e ↑(x✝¹ j)) -/ exact prod_congr rfl fun j hj => by simp [ne_of_mem_erase hj]
  --> x : Cf
  --> ⊢ 1 / 2 * ∑ i, ∑ i_1, 1 * (∑ k, t k * prf (fun j => if j = i_1 then (Dv i) (e ↑(k j)) else e ↑(k j)) x) ^ 2 = kinetic (wave e t) x
  · rw [kinetic, sum_comm]; simp only [D, ← sum_div, one_mul]; /-> ⊢ 1 / 2 * ∑ x_1, ∑ x_2, (∑ k, t k * prf (fun j => if j = x_1 then (Dv x_2) (e ↑(k j)) else e ↑(k j)) x) ^ 2 = (∑ i, ∑ i_1, (∑ k, t k * prf (fun j => if j = i then (Dv i_1) (e ↑(k j)) else e ↑(k j)) x) ^ 2) / 2 -/ ring
  --> ⊢ 1 / 2 * ∑ i, d2 n (fun p q => (dot ((Dv i) (e p))) ((Dv i) (e q))) (g1 n (St t)) / ↑(#Gp) = … / 2
  · simp only [d2, m1, kin_eq, Fin.sum_univ_three, add_mul, sum_add_distrib]; ring
end
def FR : Submodule ℝ (Cf → ℝ) := Submodule.span ℝ (prf '' {f | ∀ i, f i ∈ SM})
lemma FR_wave {m e} (o : ON m e) {φ} (h : φ ∈ FR) (ha : Anti φ) : ∃ n e' t, m ≤ n ∧ ON n e' ∧ (∀ p < m, e' p = e p) ∧ Anti t ∧ φ = wave (n := n) e' t := by
  classical
  have : ∃ s : Finset F1, (∀ f ∈ s, f ∈ SM) ∧ ∀ n e', (∀ f ∈ s, ∃ x, f = lc n x e') → ∃ t, φ = wave (n := n) e' t := by
    clear ha
    induction h using Submodule.span_induction with
    | mem _ h =>
      --> h : x✝ ∈ prf '' {f | ∀ (i : Fin 8), f i ∈ SM}
      --> ⊢ ∃ s, (∀ f ∈ s, f ∈ SM) ∧ ∀ (n : ℕ) (e' : ℕ → ↥F1), (∀ f ∈ s, ∃ x, f = lc n x e') → ∃ t, x✝ = wave e' t
      obtain ⟨f, hf, rfl⟩ := h
      --> f : Fin 8 → ↥F1;  hf : f ∈ {f | ∀ (i : Fin 8), f i ∈ SM}
      --> ⊢ ∃ s, (∀ f ∈ s, f ∈ SM) ∧ ∀ (n : ℕ) (e' : ℕ → ↥F1), (∀ f ∈ s, ∃ x, f = lc n x e') → ∃ t, prf f = wave e' t
      refine ⟨univ.image f, by simpa using hf, fun n e' h => ?_⟩
      --> n : ℕ;  e' : ℕ → ↥F1;  h : ∀ f_1 ∈ image f univ, ∃ x, f_1 = lc n x e'
      choose c hc using fun i => h (f i) (by simp)
      --> c : Fin 8 → ℕ → ℝ;  hc : ∀ (i : Fin 8), f i = lc n (c i) e'
      refine ⟨fun k => ∏ i, c i (k i), funext fun x => ?_⟩
      --> x : Cf  ⊢ prf f x = wave e' (fun k => ∏ i, c i ↑(k i)) x
      simp only [prf, wave, ← prod_mul_distrib]
      --> ⊢ ∏ i, ↑(f i) (x i) = ∑ x_1, ∏ x_2, c x_2 ↑(x_1 x_2) * ↑(e' ↑(x_1 x_2)) (x x_2)
      simp [hc, lc, sum_range, prod_univ_sum]
    --> ⊢ ∃ s, (∀ f ∈ s, f ∈ SM) ∧ ∀ (n : ℕ) (e' : ℕ → ↥F1), (∀ f ∈ s, ∃ x, f = lc n x e') → ∃ t, 0 = wave e' t
    | zero => exact ⟨∅, by simp, fun _ _ _ => ⟨0, by ext; /-> x✝¹ : ∀ f ∈ ∅, ∃ x, f = lc x✝³ x x✝²;  x✝ : Cf  ⊢ 0 x✝ = wave x✝² 0 x✝ -/ simp [wave]⟩⟩
    | add _ _ _ _ a b =>
      --> hx✝ : x✝ ∈ Submodule.span ℝ (prf '' {f | ∀ (i : Fin 8), f i ∈ SM})
      --> hy✝ : y✝ ∈ Submodule.span ℝ (prf '' {f | ∀ (i : Fin 8), f i ∈ SM})
      --> a : ∃ s, (∀ f ∈ s, f ∈ SM) ∧ ∀ (n : ℕ) (e' : ℕ → ↥F1), (∀ f ∈ s, ∃ x, f = lc n x e') → ∃ t, x✝ = wave e' t
      --> b : ∃ s, (∀ f ∈ s, f ∈ SM) ∧ ∀ (n : ℕ) (e' : ℕ → ↥F1), (∀ f ∈ s, ∃ x, f = lc n x e') → ∃ t, y✝ = wave e' t
      --> ⊢ ∃ s, (∀ f ∈ s, f ∈ SM) ∧ ∀ (n : ℕ) (e' : ℕ → ↥F1), (∀ f ∈ s, ∃ x, f = lc n x e') → ∃ t, x✝ + y✝ = wave e' t
      obtain ⟨s, hs, a⟩ := a; obtain ⟨s', hs', b⟩ := b
      --> s : Finset ↥F1;  hs : ∀ f ∈ s, f ∈ SM
      --> a : ∀ (n : ℕ) (e' : ℕ → ↥F1), (∀ f ∈ s, ∃ x, f = lc n x e') → ∃ t, x✝ = wave e' t;  s' : Finset ↥F1
      --> hs' : ∀ f ∈ s', f ∈ SM
      --> b : ∀ (n : ℕ) (e' : ℕ → ↥F1), (∀ f ∈ s', ∃ x, f = lc n x e') → ∃ t, y✝ = wave e' t
      refine ⟨s ∪ s', forall_mem_union.2 ⟨hs, hs'⟩, fun n e' h => ?_⟩
      --> n : ℕ;  e' : ℕ → ↥F1;  h : ∀ f ∈ s ∪ s', ∃ x, f = lc n x e'
      obtain ⟨t, rfl⟩ := a n e' (forall_mem_union.1 h).1; obtain ⟨t', rfl⟩ := b n e' (forall_mem_union.1 h).2
      --> t : (Fin 8 → Fin n) → ℝ;  hx✝ : wave e' t ∈ Submodule.span ℝ (prf '' {f | ∀ (i : Fin 8), f i ∈ SM})
      --> a : ∀ (n_1 : ℕ) (e'_1 : ℕ → ↥F1), (∀ f ∈ s, ∃ x, f = lc n_1 x e'_1) → ∃ t_1, wave e' t = wave e'_1 t_1
      --> t' : (Fin 8 → Fin n) → ℝ;  hy✝ : wave e' t' ∈ Submodule.span ℝ (prf '' {f | ∀ (i : Fin 8), f i ∈ SM})
      --> b : ∀ (n_1 : ℕ) (e'_1 : ℕ → ↥F1), (∀ f ∈ s', ∃ x, f = lc n_1 x e'_1) → ∃ t, wave e' t' = wave e'_1 t
      --> ⊢ ∃ t_1, wave e' t + wave e' t' = wave e' t_1
      exact ⟨t + t', by ext; /-> x✝ : Cf  ⊢ (wave e' t + wave e' t') x✝ = wave e' (t + t') x✝ -/ simp [wave, add_mul, sum_add_distrib]⟩
    | smul c _ _ a =>
      --> c : ℝ;  hx✝ : x✝ ∈ Submodule.span ℝ (prf '' {f | ∀ (i : Fin 8), f i ∈ SM})
      --> a : ∃ s, (∀ f ∈ s, f ∈ SM) ∧ ∀ (n : ℕ) (e' : ℕ → ↥F1), (∀ f ∈ s, ∃ x, f = lc n x e') → ∃ t, x✝ = wave e' t
      --> ⊢ ∃ s, (∀ f ∈ s, f ∈ SM) ∧ ∀ (n : ℕ) (e' : ℕ → ↥F1), (∀ f ∈ s, ∃ x, f = lc n x e') → ∃ t, c • x✝ = wave e' t
      obtain ⟨s, hs, a⟩ := a
      --> s : Finset ↥F1;  hs : ∀ f ∈ s, f ∈ SM
      --> a : ∀ (n : ℕ) (e' : ℕ → ↥F1), (∀ f ∈ s, ∃ x, f = lc n x e') → ∃ t, x✝ = wave e' t
      refine ⟨s, hs, fun n e' h => ?_⟩
      --> n : ℕ;  e' : ℕ → ↥F1;  h : ∀ f ∈ s, ∃ x, f = lc n x e'
      obtain ⟨t, rfl⟩ := a n e' h; /-> t : (Fin 8 → Fin n) → ℝ;  hx✝ : wave e' t ∈ Submodule.span ℝ (prf '' {f | ∀ (i : Fin 8), f i ∈ SM});  a : ∀ (n_1 : ℕ) (e'_1 : ℕ → ↥F1), (∀ f ∈ s, ∃ x, f = lc n_1 x e'_1) → ∃ t_1, wave e' t = wave e'_1 t_1  ⊢ ∃ t_1, c • wave e' t = wave e' t_1 -/ exact ⟨c • t, by ext; /-> x✝ : Cf  ⊢ (c • wave e' t) x✝ = wave e' (c • t) x✝ -/ simp [wave, mul_sum, mul_assoc]⟩
  obtain ⟨s, hs, a⟩ := this
  --> s : Finset ↥F1;  hs : ∀ f ∈ s, f ∈ SM
  --> a : ∀ (n : ℕ) (e' : ℕ → ↥F1), (∀ f ∈ s, ∃ x, f = lc n x e') → ∃ t, φ = wave e' t
  obtain ⟨n, e', hn, o', ag, sp⟩ := o.extend s hs
  --> n : ℕ;  e' : ℕ → ↥F1;  hn : m ≤ n;  o' : ON n e';  ag : ∀ p < m, e' p = e p
  --> sp : ∀ f ∈ s, ∃ x, f = lc n x e'
  obtain ⟨t, rfl⟩ := a n e' sp
  --> t : (Fin 8 → Fin n) → ℝ;  h : wave e' t ∈ FR;  ha : Anti (wave e' t)
  --> a : ∀ (n_1 : ℕ) (e'_1 : ℕ → ↥F1), (∀ f ∈ s, ∃ x, f = lc n_1 x e'_1) → ∃ t_1, wave e' t = wave e'_1 t_1
  --> ⊢ ∃ n_1 e'_1 t_1, m ≤ n_1 ∧ ON n_1 e'_1 ∧ (∀ p < m, e'_1 p = e p) ∧ Anti t_1 ∧ wave e' t = wave e'_1 t_1
  have c : ∀ l : Fin 8 → Fin n, HI (fun x => prf (fun i => e' (l i)) x * wave e' t x) (t l) := fun l =>
    (HI.sum univ fun (k : Fin 8 → Fin n) _ => (HI.pi fun j => dot_hi (e' (l j)) (e' (k j))).mul (t k)).congr
      (fun x => by simp only [wave, prf, mul_sum, prod_mul_distrib, mul_left_comm]) (by simp [o'.fin, dl_fin, prod_boole, ← funext_iff])
  refine ⟨n, e', t, hn, o', ag, fun π hπ k => ?_, rfl⟩
  --> π : Equiv.Perm (Fin 8);  hπ : π ∈ Gp;  k : Fin 8 → Fin n  ⊢ t (k ∘ ⇑π) = ↑↑(Equiv.Perm.sign π) * t k
  refine ((c (k ∘ π)).comp (volume_measurePreserving_piCongrLeft (fun _ => Space) π).symm).eq ((c k).mul _) fun x => ?_
  --> x : Fin 8 → Space
  --> ⊢ prf (fun i => e' ↑((k ∘ ⇑π) i)) ((MeasurableEquiv.piCongrLeft (fun x => Space) π).symm x) * wave e' t ((MeasurableEquiv.piCongrLeft (fun x => Space) π).symm x) = ↑↑(Equiv.Perm.sign π) * (prf (fun i => e' ↑(k i)) x * wave e' t x)
  change (∏ i, (e' (k (π i))).1 (x (π i))) * wave e' t (x ∘ π) = _
  --> ⊢ (∏ i, ↑(e' ↑(k (π i))) (x (π i))) * wave e' t (x ∘ ⇑π) = …
  rw [ha π hπ, Equiv.prod_comp π fun i => (e' (k i)).1 (x i), prf]; /-> ⊢ (∏ i, ↑(e' ↑(k i)) (x i)) * (↑↑(Equiv.Perm.sign π) * wave e' t x) = ↑↑(Equiv.Perm.sign π) * ((∏ i, ↑(e' ↑(k i)) (x i)) * wave e' t x) -/ ring
lemma anti_of_swap {ψ : Cf → ℝ} (h : ∀ i j : Fin 8, i ≠ j → (i.val < 4 ↔ j.val < 4) → ∀ x, ψ (x ∘ Equiv.swap i j) = -ψ x) : Anti ψ := by
  intro π
  --> π : Equiv.Perm (Fin 8)  ⊢ π ∈ Gp → ∀ (k : Fin 8 → Space), ψ (k ∘ ⇑π) = ↑↑(Equiv.Perm.sign π) * ψ k
  induction hn : π.support.card using Nat.strong_induction_on generalizing π with | _ n ih =>
  --> n : ℕ
  --> ih : ∀ m < n, ∀ (π : Equiv.Perm (Fin 8)), #π.support = m → π ∈ Gp → ∀ (k : Fin 8 → Space), ψ (k ∘ ⇑π) = ↑↑(Equiv.Perm.sign π) * ψ k
  --> hn : #π.support = n
  intro hπ x
  --> hπ : π ∈ Gp;  x : Fin 8 → Space  ⊢ ψ (x ∘ ⇑π) = ↑↑(Equiv.Perm.sign π) * ψ x
  by_cases h1 : π = 1
  --> h1 : π = 1
  · simp [h1]
  --> h1 : ¬π = 1
  obtain ⟨i, hi⟩ : ∃ i, π i ≠ i := by by_contra! c; /-> c : ∀ (i : Fin 8), π i = i  ⊢ False -/ exact h1 (Equiv.ext c)
  have s := mem_Gp.1 hπ
  --> s : ∀ (i : Fin 8), sp (π i) = sp i
  have := ih _ (hn ▸ Equiv.Perm.card_support_swap_mul hi) _ rfl (mem_Gp.2 fun j => by
    --> j : Fin 8  ⊢ sp ((Equiv.swap i (π i) * π) j) = sp j
    rw [← s j, Equiv.Perm.mul_apply, Equiv.swap_apply_def]; split_ifs with a b; rw [a, s]; rw [b, s]; rfl) (x ∘ Equiv.swap i (π i))
  --> this : ψ ((x ∘ ⇑(Equiv.swap i (π i))) ∘ ⇑(Equiv.swap i (π i) * π)) = ↑↑(Equiv.Perm.sign (Equiv.swap i (π i) * π)) * ψ (x ∘ ⇑(Equiv.swap i (π i)))
  rw [h i _ hi.symm (by have := s i; unfold sp at this; split_ifs at this <;> omega), Equiv.Perm.sign_mul, Equiv.Perm.sign_swap hi.symm] at this
  --> this : ψ ((x ∘ ⇑(Equiv.swap i (π i))) ∘ ⇑(Equiv.swap i (π i) * π)) = ↑↑(-1 * Equiv.Perm.sign π) * -ψ x
  simpa [Function.comp_def] using this

open Metric Filter Topology in
/-- Sums of exponentials approximate a function and its derivative on a ball. -/
lemma exp_dense {ψ : Cf → ℝ} (h : ContDiff ℝ 1 ψ) (hc : HasCompactSupport ψ) {R : ℝ} (hR : tsupport ψ ⊆ closedBall 0 R) {ε : ℝ} (hε : 0 < ε) :
    ∃ φ ∈ Submodule.span ℝ (Set.range fun (l : Cf →L[ℝ] ℝ) x => Real.exp (l x)), ∀ x ∈ closedBall 0 R, ‖φ x - ψ x‖ ≤ ε ∧ ‖fderiv ℝ φ x - fderiv ℝ ψ x‖ ≤ ε := by
  let F := fun x => (ψ x, fderiv ℝ ψ x)
  have Fc : Continuous F := h.continuous.prodMk (h.continuous_fderiv (by simp))
  have F0 : ∀ x ∉ closedBall 0 R, F x = 0 := fun x hx => Prod.ext (image_eq_zero_of_notMem_tsupport (f := ψ) (mt (@hR x) hx)) (fderiv_of_notMem_tsupport ℝ (f := ψ) (mt (@hR x) hx))
  have Fs : HasCompactSupport F := .intro (isCompact_closedBall 0 R) F0
  obtain ⟨δ, hδ, uc⟩ := uniformContinuous_iff.1 (Fs.uniformContinuous_of_continuous Fc) (ε / 2) (by positivity)
  --> δ : ℝ;  hδ : δ > 0;  uc : ∀ ⦃a b : Cf⦄, dist a b < δ → dist (F a) (F b) < ε / 2
  let b : ContDiffBump (0 : Cf) := ⟨δ / 2, δ, by positivity, by linarith⟩
  let ex : (Cf →L[ℝ] ℝ) → C(Cf, ℝ) := fun l => ⟨fun x => Real.exp (l x), by fun_prop⟩
  let S : Submonoid C(Cf, ℝ) := ⟨⟨Set.range ex, by rintro _ _ ⟨a, rfl⟩ ⟨b, rfl⟩; exact ⟨a + b, by ext; simp [ex, Real.exp_add]⟩⟩, ⟨0, by ext; /-> a✝ : Cf  ⊢ (ex 0) a✝ = 1 a✝ -/ simp [ex]⟩⟩
  have I0 : 0 ≤ ∫ x, ‖F x‖ := by positivity
  obtain ⟨k, hk, ap⟩ := ContinuousMap.exists_mem_subalgebra_near_continuous_of_isCompact_of_separatesPoints (A := Algebra.adjoin ℝ (S : Set C(Cf, ℝ)))
    (fun x y hxy => by
      --> x y : Cf;  hxy : x ≠ y  ⊢ ∃ f ∈ (fun f => ⇑f) '' ↑(Algebra.adjoin ℝ ↑S), f x ≠ f y
      obtain ⟨l, hl⟩ := SeparatingDual.exists_separating_of_ne (R := ℝ) hxy
      --> l : StrongDual ℝ Cf;  hl : l x ≠ l y
      exact ⟨_, ⟨ex l, Algebra.subset_adjoin ⟨l, rfl⟩, rfl⟩, by simpa [ex] using hl⟩)
    ⟨b.normed volume, b.continuous_normed⟩ (isCompact_closedBall 0 (2 * R)) (show 0 < ε / 2 / ((∫ x, ‖F x‖) + 1) by positivity)
  --> k : C(Cf, ℝ);  hk : k ∈ Algebra.adjoin ℝ ↑S
  --> ap : ∀ x ∈ closedBall 0 (2 * R), ‖k x - { toFun := b.normed volume, continuous_toFun := ⋯ } x‖ < ε / 2 / ((∫ (x : Cf), ‖F x‖) + 1)
  have it : ∀ k : Cf → ℝ, Continuous k → ∀ x, Integrable fun y => k y • F (x - y) := fun k hk x =>
    Fs.convolutionExists_right (ContinuousLinearMap.lsmul ℝ ℝ) hk.locallyIntegrable Fc x
  refine ⟨fun x => ∫ y, k y * ψ (x - y), ?_, fun x hx => ?_⟩
  --> ⊢ (fun x => ∫ (y : Cf), k y * ψ (x - y)) ∈ Submodule.span ℝ (Set.range fun l x => Real.exp (l x))
  · rw [← Subalgebra.mem_toSubmodule, Algebra.adjoin_eq_span, Submonoid.closure_eq] at hk
    --> hk : k ∈ Submodule.span ℝ ↑S
    clear ap
    induction hk using Submodule.span_induction with
    | mem _ h =>
      --> h : x✝ ∈ ↑S
      --> ⊢ (fun x => ∫ (y : Cf), x✝ y * ψ (x - y)) ∈ Submodule.span ℝ (Set.range fun l x => Real.exp (l x))
      obtain ⟨l, rfl⟩ := h
      --> h : ContDiff ℝ 1 ψ;  l : Cf →L[ℝ] ℝ
      --> ⊢ (fun x => ∫ (y : Cf), (ex l) y * ψ (x - y)) ∈ Submodule.span ℝ (Set.range fun l x => Real.exp (l x))
      convert Submodule.smul_mem _ (∫ y, Real.exp (-l y) * ψ y) (Submodule.subset_span (Set.mem_range_self (f := fun (l : Cf →L[ℝ] ℝ) x => Real.exp (l x)) l)) using 1
      --> ⊢ (fun x => ∫ (y : Cf), (ex l) y * ψ (x - y)) = (∫ (y : Cf), Real.exp (-l y) * ψ y) • fun x => Real.exp (l x)
      ext x; rw [← integral_sub_left_eq_self _ volume x, Pi.smul_apply, smul_eq_mul, ← integral_mul_const]
      --> x : Cf
      --> ⊢ ∫ (x_1 : Cf), (ex l) (x - x_1) * ψ (x - (x - x_1)) = ∫ (a : Cf), Real.exp (-l a) * ψ a * Real.exp (l x)
      congr 1; ext y; simp [ex, Real.exp_sub, Real.exp_neg]; /-> y : Cf  ⊢ Real.exp (l x) / Real.exp (l y) * ψ y = (Real.exp (l y))⁻¹ * ψ y * Real.exp (l x) -/ ring
    --> ⊢ (fun x => ∫ (y : Cf), 0 y * ψ (x - y)) ∈ Submodule.span ℝ (Set.range fun l x => Real.exp (l x))
    | zero => simp; /-> ⊢ (fun x => 0) ∈ Submodule.span ℝ (Set.range fun l x => Real.exp (l x)) -/ exact Submodule.zero_mem _
    | add f g _ _ a b =>
      --> f g : C(Cf, ℝ);  hx✝ : f ∈ Submodule.span ℝ ↑S;  hy✝ : g ∈ Submodule.span ℝ ↑S
      --> a : (fun x => ∫ (y : Cf), f y * ψ (x - y)) ∈ Submodule.span ℝ (Set.range fun l x => Real.exp (l x))
      --> b : (fun x => ∫ (y : Cf), g y * ψ (x - y)) ∈ Submodule.span ℝ (Set.range fun l x => Real.exp (l x))
      --> ⊢ (fun x => ∫ (y : Cf), (f + g) y * ψ (x - y)) ∈ Submodule.span ℝ (Set.range fun l x => Real.exp (l x))
      convert add_mem a b using 1; ext x; simp only [ContinuousMap.add_apply, add_mul]
      --> x : Cf
      --> ⊢ ∫ (y : Cf), f y * ψ (x - y) + g y * ψ (x - y) = ((fun x => ∫ (y : Cf), f y * ψ (x - y)) + fun x => ∫ (y : Cf), g y * ψ (x - y)) x
      exact integral_add (it f f.2 x).fst (it g g.2 x).fst
    --> c : ℝ;  hx✝ : x✝ ∈ Submodule.span ℝ ↑S
    --> a : (fun x => ∫ (y : Cf), x✝ y * ψ (x - y)) ∈ Submodule.span ℝ (Set.range fun l x => Real.exp (l x))
    --> ⊢ (fun x => ∫ (y : Cf), (c • x✝) y * ψ (x - y)) ∈ Submodule.span ℝ (Set.range fun l x => Real.exp (l x))
    | smul c _ _ a => convert Submodule.smul_mem _ c a using 1; ext x; /-> x : Cf  ⊢ ∫ (y : Cf), (c • x✝) y * ψ (x - y) = (c • fun x => ∫ (y : Cf), x✝ y * ψ (x - y)) x -/ simp [mul_assoc, integral_const_mul]
  --> x : Cf;  hx : x ∈ closedBall 0 R
  --> ⊢ ‖(fun x => ∫ (y : Cf), k y * ψ (x - y)) x - ψ x‖ ≤ ε ∧ ‖fderiv ℝ (fun x => ∫ (y : Cf), k y * ψ (x - y)) x - fderiv ℝ ψ x‖ ≤ ε
  have e1 := b.dist_normed_convolution_le (μ := volume) Fc.aestronglyMeasurable (x₀ := x) fun y hy => (uc hy).le
  --> e1 : dist (MeasureTheory.convolution (b.normed volume) F (ContinuousLinearMap.lsmul ℝ ℝ) volume x) (F x) ≤ ε / 2
  have e2 : ‖(∫ y, k y • F (x - y)) - ∫ y, b.normed volume y • F (x - y)‖ ≤ ε / 2 := by
    rw [← integral_sub (it k k.2 x) (it _ b.continuous_normed x)]
    --> ⊢ ‖∫ (a : Cf), k a • F (x - a) - b.normed volume a • F (x - a) ∂volume‖ ≤ ε / 2
    refine (norm_integral_le_of_norm_le (((Fc.integrable_of_hasCompactSupport Fs).norm.comp_sub_left x).const_mul (ε / 2 / ((∫ x, ‖F x‖) + 1))) (.of_forall fun y => ?_)).trans ?_
    --> y : Cf
    --> ⊢ ‖k y • F (x - y) - b.normed volume y • F (x - y)‖ ≤ ε / 2 / ((∫ (x : Cf), ‖F x‖) + 1) * ‖F (x - y)‖
    · rw [← sub_smul (k y) _ (F (x - y)), norm_smul]
      --> ⊢ ‖k y - b.normed volume y‖ * ‖F (x - y)‖ ≤ ε / 2 / ((∫ (x : Cf), ‖F x‖) + 1) * ‖F (x - y)‖
      by_cases hy : x - y ∈ closedBall 0 R
      --> hy : x - y ∈ closedBall 0 R
      · refine mul_le_mul_of_nonneg_right (ap y ?_).le (norm_nonneg _)
        --> ⊢ y ∈ closedBall 0 (2 * R)
        have := norm_sub_le x (x - y); simp at hx hy this ⊢; /-> hx : ‖x‖ ≤ R;  hy : ‖x - y‖ ≤ R;  this : ‖y‖ ≤ ‖x‖ + ‖x - y‖  ⊢ ‖y‖ ≤ 2 * R -/ linarith
      --> hy : x - y ∉ closedBall 0 R
      · simp [F0 _ hy]
    --> ⊢ ∫ (x_1 : Cf), ε / 2 / ((∫ (x : Cf), ‖F x‖) + 1) * ‖F (x - x_1)‖ ∂volume ≤ ε / 2
    · rw [integral_const_mul, integral_sub_left_eq_self (fun x => ‖F x‖), div_mul_eq_mul_div, div_le_iff₀ (by positivity)]; /-> ⊢ ε / 2 * ∫ (x : Cf), ‖F x‖ ∂volume ≤ ε / 2 * ((∫ (x : Cf), ‖F x‖) + 1) -/ linarith
  have e3 : ‖(∫ y, k y • F (x - y)) - F x‖ ≤ ε := by
    rw [dist_eq_norm, convolution_lsmul] at e1
    --> e1 : ‖(∫ (t : Cf), b.normed volume t • F (x - t)) - F x‖ ≤ ε / 2
    linarith [norm_sub_le_norm_sub_add_norm_sub (∫ y, k y • F (x - y)) (∫ y, b.normed volume y • F (x - y)) (F x)]
  rw [norm_prod_le_iff, Prod.fst_sub, Prod.snd_sub, fst_integral (it k k.2 x), snd_integral (it k k.2 x)] at e3
  --> e3 : ‖∫ (x_1 : Cf), (k x_1 • F (x - x_1)).1 ∂volume - (F x).1‖ ≤ ε ∧ ‖∫ (x_1 : Cf), (k x_1 • F (x - x_1)).2 ∂volume - (F x).2‖ ≤ ε
  have D := (hc.hasFDerivAt_convolution_right (ContinuousLinearMap.lsmul ℝ ℝ) (μ := volume) k.2.locallyIntegrable h x).fderiv
  --> D : fderiv ℝ (MeasureTheory.convolution k.toFun ψ (ContinuousLinearMap.lsmul ℝ ℝ) volume) x = MeasureTheory.convolution k.toFun (fderiv ℝ ψ) (ContinuousLinearMap.precompR Cf (ContinuousLinearMap.lsmul ℝ ℝ)) volume x
  refine ⟨e3.1, le_of_eq_of_le ?_ e3.2⟩
  --> ⊢ … = ‖∫ (x_1 : Cf), (k x_1 • F (x - x_1)).2 ∂volume - (F x).2‖
  congr 2
def pm (π : Equiv.Perm (Fin 8)) : Cf →L[ℝ] Cf := ContinuousLinearMap.pi fun i => ContinuousLinearMap.proj (π i)
lemma pm_eq (π x) : pm π x = x ∘ π := rfl
lemma pm_norm (π x) : ‖pm π x‖ = ‖x‖ := le_antisymm ((pi_norm_le_iff_of_nonneg (norm_nonneg _)).2 fun i => norm_le_pi_norm x _)
  ((pi_norm_le_iff_of_nonneg (norm_nonneg _)).2 fun i => by simpa [pm_eq] using norm_le_pi_norm (pm π x) (π.symm i))
def Small (R ε : ℝ) (f : Cf → ℝ) : Prop := (∀ x, R ≤ ‖x‖ → f x = 0) ∧ ∀ x, ‖f x‖ ≤ ε ∧ ∃ D, HasFDerivAt (𝕜 := ℝ) f D x ∧ ‖D‖ ≤ ε
def asy (f : Cf → ℝ) (x : Cf) : ℝ := ∑ π ∈ Gp, (((Equiv.Perm.sign π : ℤ) : ℝ) / Gp.card) * f (pm π x)
lemma asy_anti (f) : Anti (asy f) := fun σ hσ x => by
  --> ⊢ asy f (x ∘ ⇑σ) = ↑↑(Equiv.Perm.sign σ) * asy f x
  have s := mem_Gp.1 hσ
  --> s : ∀ (i : Fin 8), sp (σ i) = sp i
  rw [asy, asy, mul_sum]; refine sum_equiv (Equiv.mulLeft σ) (fun π => by simp [mem_Gp, s]) fun π _ => ?_
  --> π : Equiv.Perm (Fin 8);  x✝ : π ∈ Gp
  --> ⊢ ↑↑(Equiv.Perm.sign π) / ↑(#Gp) * f ((pm π) (x ∘ ⇑σ)) = ↑↑(Equiv.Perm.sign σ) * (↑↑(Equiv.Perm.sign ((Equiv.mulLeft σ) π)) / ↑(#Gp) * f ((pm ((Equiv.mulLeft σ) π)) x))
  simp [pm_eq, Function.comp_assoc]
  --> ⊢ ↑↑(Equiv.Perm.sign π) / ↑(#Gp) * f (x ∘ ⇑σ ∘ ⇑π) = ↑↑(Equiv.Perm.sign σ) * (↑↑(Equiv.Perm.sign σ) * ↑↑(Equiv.Perm.sign π) / ↑(#Gp) * f (x ∘ ⇑σ ∘ ⇑π))
  linear_combination (-(((Equiv.Perm.sign π : ℤ) : ℝ) / Gp.card) * f (x ∘ σ ∘ π)) * sign_sq σ
lemma Small.asy {R ε f} (h : Small R ε f) : Small R ε (asy f) := by
  have av : ∀ {E : Type} [NormedAddCommGroup E] [NormedSpace ℝ E] (g : _ → E), (∀ π, ‖g π‖ ≤ ε) → ‖∑ π ∈ Gp, (((Equiv.Perm.sign π : ℤ) : ℝ) / Gp.card) • g π‖ ≤ ε := by
    intro E _ _ g hg
    --> E : Type;  g : Equiv.Perm (Fin 8) → E;  hg : ∀ (π : Equiv.Perm (Fin 8)), ‖g π‖ ≤ ε
    refine (norm_sum_le_of_le _ (n := fun _ => (Gp.card : ℝ)⁻¹ * ε) fun π _ => ?_).trans (by simp [← mul_assoc, mul_inv_cancel₀ Gp_pos.ne'])
    --> π : Equiv.Perm (Fin 8);  x✝ : π ∈ Gp  ⊢ ‖(↑↑(Equiv.Perm.sign π) / ↑(#Gp)) • g π‖ ≤ (↑(#Gp))⁻¹ * ε
    rw [norm_smul]; gcongr; swap; /-> ⊢ ‖g π‖ ≤ ε -/ exact hg π
    --> ⊢ ‖↑↑(Equiv.Perm.sign π) / ↑(#Gp)‖ ≤ (↑(#Gp))⁻¹
    rcases Int.units_eq_one_or (Equiv.Perm.sign π) with h | h <;> simp [h]
  --> av : ∀ {E : Type} [inst : NormedAddCommGroup E] [inst_1 : NormedSpace ℝ E] (g : Equiv.Perm (Fin 8) → E), (∀ (π : Equiv.Perm (Fin 8)), ‖g π‖ ≤ ε) → ‖∑ π ∈ Gp, (↑↑(Equiv.Perm.sign π) / ↑(#Gp)) • g π‖ ≤ ε
  choose D hD nD using fun x => (h.2 x).2
  --> D : Cf → Cf →L[ℝ] ℝ;  hD : ∀ (x : Cf), HasFDerivAt f (D x) x;  nD : ∀ (x : Cf), ‖D x‖ ≤ ε
  refine ⟨fun x hx => sum_eq_zero fun π _ => by rw [h.1 _ (by rwa [pm_norm]), mul_zero], fun x => ⟨av _ fun π => (h.2 _).1, _,
    HasFDerivAt.fun_sum fun π _ => ((hD _).comp x (pm π).hasFDerivAt).const_mul _, av _ fun π => ?_⟩⟩
  --> x : Cf;  π : Equiv.Perm (Fin 8)  ⊢ ‖D ((pm π) x) ∘SL pm π‖ ≤ ε
  exact ContinuousLinearMap.opNorm_le_bound _ ((norm_nonneg _).trans (nD 0)) fun y => pm_norm π y ▸ (D _).le_of_opNorm_le (nD _) _
set_option maxHeartbeats 800000 in
open Metric in
lemma dense_FR {ψ : Cf → ℝ} (h : ContDiff ℝ 1 ψ) (hc : HasCompactSupport ψ) (ha : Anti ψ) : ∃ R, ∀ ε > 0, ∃ φ ∈ FR, Anti φ ∧ Small R ε (φ - ψ) := by
  obtain ⟨R, R0, hR⟩ := hc.isCompact.isBounded.subset_closedBall_lt 0 0
  --> R : ℝ;  R0 : 0 < R;  hR : tsupport ψ ⊆ closedBall 0 R
  let b : ContDiffBump (0 : Space) := ⟨R, R + 1, R0, by linarith⟩
  let χ := fun x : Cf => ∏ i, b (x i)
  have χd : ContDiff ℝ 1 χ := contDiff_prod fun i _ => b.contDiff.comp (contDiff_apply ℝ Space i)
  have χ0 : ∀ x, R + 1 ≤ ‖x‖ → χ x = 0 := fun x hx => by
    --> x : Cf;  hx : R + 1 ≤ ‖x‖  ⊢ χ x = 0
    obtain ⟨i, hi⟩ := not_forall.1 (mt (pi_norm_lt_iff (by linarith)).2 hx.not_gt)
    --> i : Fin 8;  hi : ¬‖x i‖ < R + 1
    exact prod_eq_zero (mem_univ i) (b.zero_of_le_dist (by simpa using hi))
  have χs : tsupport χ ⊆ closedBall 0 (R + 1) := closure_minimal (fun x hx => by simp; by_contra! c; exact hx (χ0 x c.le)) isClosed_closedBall
  have χc : HasCompactSupport χ := (isCompact_closedBall _ _).of_isClosed_subset (isClosed_tsupport _) χs
  have χ1 : ∀ x, ‖χ x‖ ≤ 1 := fun x => by rw [norm_prod]; /-> x : Cf  ⊢ ∏ b_1, ‖↑b (x b_1)‖ ≤ 1 -/ exact prod_le_one (by simp) fun i _ => by rw [Real.norm_of_nonneg b.nonneg]; /-> i : Fin 8;  x✝ : i ∈ univ  ⊢ ↑b (x i) ≤ 1 -/ exact b.le_one
  have χψ : ∀ x, χ x * ψ x = ψ x := fun x => by
    --> x : Cf  ⊢ χ x * ψ x = ψ x
    by_cases z : ψ x = 0; /-> z : ψ x = 0 -/ simp [z]
    --> z : ¬ψ x = 0
    rw [show χ x = 1 from prod_eq_one fun i _ => b.one_of_mem_closedBall (by simpa using (norm_le_pi_norm x i).trans (by simpa using hR (subset_tsupport _ z))), one_mul]
  obtain ⟨C, hC⟩ := (χd.continuous_fderiv (by simp)).bounded_above_of_compact_support (χc.fderiv ℝ)
  --> C : ℝ;  hC : ∀ (x : Cf), ‖fderiv ℝ χ x‖ ≤ C
  have C0 := (norm_nonneg _).trans (hC 0)
  --> C0 : 0 ≤ C
  refine ⟨R + 1, fun ε hε => ?_⟩
  --> ε : ℝ;  hε : ε > 0  ⊢ ∃ φ ∈ FR, Anti φ ∧ Small (R + 1) ε (φ - ψ)
  obtain ⟨φ, hφ, ap⟩ := exp_dense h hc (hR.trans (closedBall_subset_closedBall (by linarith : R ≤ R + 1))) (show 0 < ε / (1 + C) by positivity)
  --> φ : Cf → ℝ;  hφ : φ ∈ Submodule.span ℝ (Set.range fun l x => Real.exp (l x))
  --> ap : ∀ x ∈ closedBall 0 (R + 1), ‖φ x - ψ x‖ ≤ ε / (1 + C) ∧ ‖fderiv ℝ φ x - fderiv ℝ ψ x‖ ≤ ε / (1 + C)
  have fr : Differentiable ℝ φ ∧ ∀ π, (fun x => χ (pm π x) * φ (pm π x)) ∈ FR := by
    clear ap
    induction hφ using Submodule.span_induction with
    | mem _ h =>
      --> h : x✝ ∈ Set.range fun l x => Real.exp (l x)
      --> ⊢ Differentiable ℝ x✝ ∧ ∀ (π : Equiv.Perm (Fin 8)), (fun x => χ ((pm π) x) * x✝ ((pm π) x)) ∈ FR
      obtain ⟨l, rfl⟩ := h
      --> h : ContDiff ℝ 1 ψ;  l : Cf →L[ℝ] ℝ
      --> ⊢ Differentiable ℝ ((fun l x => Real.exp (l x)) l) ∧ ∀ (π : Equiv.Perm (Fin 8)), (fun x => χ ((pm π) x) * (fun l x => Real.exp (l x)) l ((pm π) x)) ∈ FR
      refine ⟨by fun_prop, fun π => ?_⟩
      --> π : Equiv.Perm (Fin 8)
      let g := fun (i : Fin 8) (y : Space) => b y * Real.exp (l (pm π (ContinuousLinearMap.single ℝ (fun _ => Space) i y)))
      have nc : ∀ f : Space → ℝ, Continuous f → HasCompactSupport f → f ∈ NC Space := fun f a b => ⟨⟨a.measurable, a.bounded_above_of_compact_support b⟩, a.integrable_of_hasCompactSupport b⟩
      have gd : ∀ i, ContDiff ℝ 1 (g i) := fun i => b.contDiff.mul (by fun_prop)
      have gs : ∀ i, HasCompactSupport (g i) := fun i => b.hasCompactSupport.mul_right
      refine Submodule.subset_span ⟨fun i => ⟨g i, nc _ (gd i).continuous (gs i)⟩, fun i => ⟨gd i, fun k => nc _ (((gd i).continuous_fderiv (by simp)).clm_apply continuous_const) ((gs i).fderiv_apply ℝ _)⟩, ?_⟩
      --> ⊢ (prf fun i => ⟨g i, ⋯⟩) = fun x => χ ((pm π) x) * (fun l x => Real.exp (l x)) l ((pm π) x)
      ext x; simp only [prf, g, prod_mul_distrib, ← Real.exp_sum, ← map_sum]
      --> x : Cf
      --> ⊢ (∏ x_1, ↑b (x x_1)) * Real.exp (l ((pm π) (∑ x_1, (ContinuousLinearMap.single ℝ (fun x => Space) x_1) (x x_1)))) = χ ((pm π) x) * Real.exp (l ((pm π) x))
      simp [χ, pm_eq, univ_sum_single, Equiv.prod_comp π fun i => b (x i)]
    --> ⊢ Differentiable ℝ 0 ∧ ∀ (π : Equiv.Perm (Fin 8)), (fun x => χ ((pm π) x) * 0 ((pm π) x)) ∈ FR
    | zero => exact ⟨differentiable_const _, fun π => by simp only [Pi.zero_apply, mul_zero]; /-> π : Equiv.Perm (Fin 8)  ⊢ (fun x => 0) ∈ FR -/ exact FR.zero_mem⟩
    --> f g : Cf → ℝ;  hx✝ : f ∈ Submodule.span ℝ (Set.range fun l x => Real.exp (l x))
    --> hy✝ : g ∈ Submodule.span ℝ (Set.range fun l x => Real.exp (l x))
    --> a : Differentiable ℝ f ∧ ∀ (π : Equiv.Perm (Fin 8)), (fun x => χ ((pm π) x) * f ((pm π) x)) ∈ FR
    --> b : Differentiable ℝ g ∧ ∀ (π : Equiv.Perm (Fin 8)), (fun x => χ ((pm π) x) * g ((pm π) x)) ∈ FR
    --> ⊢ Differentiable ℝ (f + g) ∧ ∀ (π : Equiv.Perm (Fin 8)), (fun x => χ ((pm π) x) * (f + g) ((pm π) x)) ∈ FR
    | add f g _ _ a b => exact ⟨a.1.add b.1, fun π => by convert add_mem (a.2 π) (b.2 π) using 1; ext; /-> π : Equiv.Perm (Fin 8);  x✝ : Cf  ⊢ χ ((pm π) x✝) * (f + g) ((pm π) x✝) = ((fun x => χ ((pm π) x) * f ((pm π) x)) + fun x => χ ((pm π) x) * g ((pm π) x)) x✝ -/ simp [mul_add]⟩
    --> c : ℝ;  hx✝ : x✝ ∈ Submodule.span ℝ (Set.range fun l x => Real.exp (l x))
    --> a : Differentiable ℝ x✝ ∧ ∀ (π : Equiv.Perm (Fin 8)), (fun x => χ ((pm π) x) * x✝ ((pm π) x)) ∈ FR
    --> ⊢ Differentiable ℝ (c • x✝) ∧ ∀ (π : Equiv.Perm (Fin 8)), (fun x => χ ((pm π) x) * (c • x✝) ((pm π) x)) ∈ FR
    | smul c _ _ a => exact ⟨a.1.const_smul c, fun π => by convert FR.smul_mem c (a.2 π) using 1; ext; /-> hx✝ : x✝¹ ∈ Submodule.span ℝ (Set.range fun l x => Real.exp (l x));  a : Differentiable ℝ x✝¹ ∧ ∀ (π : Equiv.Perm (Fin 8)), (fun x => χ ((pm π) x) * x✝¹ ((pm π) x)) ∈ FR;  π : Equiv.Perm (Fin 8);  x✝ : Cf  ⊢ χ ((pm π) x✝) * (c • x✝¹) ((pm π) x✝) = (c • fun x => χ ((pm π) x) * x✝¹ ((pm π) x)) x✝ -/ simp [mul_left_comm]⟩
  have sm : Small (R + 1) ε fun x => χ x * (φ x - ψ x) := by
    refine ⟨fun x hx => by simp [χ0 x hx], fun x => ?_⟩
    --> x : Cf
    --> ⊢ ‖(fun x => χ x * (φ x - ψ x)) x‖ ≤ ε ∧ ∃ D, HasFDerivAt (fun x => χ x * (φ x - ψ x)) D x ∧ ‖D‖ ≤ ε
    have D := (χd.differentiable_one x).hasFDerivAt.fun_mul ((fr.1 x).hasFDerivAt.fun_sub (h.differentiable_one x).hasFDerivAt)
    --> D : HasFDerivAt (fun i => χ i * (φ i - ψ i)) (χ x • (fderiv ℝ φ x - fderiv ℝ ψ x) + (φ x - ψ x) • fderiv ℝ χ x) x
    by_cases hx : x ∈ tsupport χ
    --> hx : x ∈ tsupport χ
    · obtain ⟨a1, a2⟩ := ap x (χs hx)
      --> a1 : ‖φ x - ψ x‖ ≤ ε / (1 + C);  a2 : ‖fderiv ℝ φ x - fderiv ℝ ψ x‖ ≤ ε / (1 + C)
      refine ⟨?_, _, D, (norm_add_le _ _).trans ?_⟩
      --> ⊢ ‖(fun x => χ x * (φ x - ψ x)) x‖ ≤ ε
      · rw [norm_mul]; grw [χ1, a1, one_mul]; /-> ⊢ ε / (1 + C) ≤ ε -/ exact div_le_self hε.le (by linarith)
      --> ⊢ ‖χ x • (fderiv ℝ φ x - fderiv ℝ ψ x)‖ + ‖(φ x - ψ x) • fderiv ℝ χ x‖ ≤ ε
      · rw [norm_smul, norm_smul]; grw [χ1, a1, a2, hC]; field_simp; /-> ⊢ 1 ≤ 1 -/ rfl
    --> hx : x ∉ tsupport χ
    · exact ⟨by simp [image_eq_zero_of_notMem_tsupport hx, hε.le], _, D, by simp [image_eq_zero_of_notMem_tsupport hx, fderiv_of_notMem_tsupport ℝ hx, hε.le]⟩
  refine ⟨asy fun x => χ x * φ x, ?_, asy_anti _, ?_⟩
  --> ⊢ (asy fun x => χ x * φ x) ∈ FR
  · convert sum_mem (t := Gp) fun π _ => FR.smul_mem (((Equiv.Perm.sign π : ℤ) : ℝ) / Gp.card) (fr.2 π) using 1
    --> ⊢ (asy fun x => χ x * φ x) = ∑ c ∈ Gp, (↑↑(Equiv.Perm.sign c) / ↑(#Gp)) • fun x => χ ((pm c) x) * φ ((pm c) x)
    ext; /-> x✝ : Cf  ⊢ asy (fun x => χ x * φ x) x✝ = (∑ c ∈ Gp, …) x✝ -/ simp [asy]
  --> ⊢ Small (R + 1) ε ((asy fun x => χ x * φ x) - ψ)
  · convert sm.asy using 1; ext x
    --> x : Cf  ⊢ ((asy fun x => χ x * φ x) - ψ) x = asy (fun x => χ x * (φ x - ψ x)) x
    simp only [asy, Pi.sub_apply, mul_sub, χψ, sum_sub_distrib]; congr 1
    --> ⊢ ψ x = ∑ x_1 ∈ Gp, ↑↑(Equiv.Perm.sign x_1) / ↑(#Gp) * ψ ((pm x_1) x)
    rw [sum_congr rfl (g := fun _ => ψ x / Gp.card) fun π hπ => by rw [pm_eq, ha π hπ]; /-> π : Equiv.Perm (Fin 8);  hπ : π ∈ Gp  ⊢ ↑↑(Equiv.Perm.sign π) / ↑(#Gp) * (↑↑(Equiv.Perm.sign π) * ψ x) = ψ x / ↑(#Gp) -/ linear_combination ψ x / Gp.card * sign_sq π]
    --> ⊢ ψ x = ∑ x_1 ∈ Gp, ψ x / ↑(#Gp)
    simp [mul_div_cancel₀ _ Gp_pos.ne']
open Metric Filter Topology in
lemma from_FR {U : Cf → ℝ} (hU : Continuous U) (H : ∀ φ ∈ FR, Anti φ → 0 ≤ ∫ x, (kinetic φ x + U x * φ x ^ 2))
    {ψ : Cf → ℝ} (h : ContDiff ℝ 1 ψ) (hc : HasCompactSupport ψ) (ha : Anti ψ) : Integrable (fun x => kinetic ψ x + U x * ψ x ^ 2) ∧ 0 ≤ ∫ x, (kinetic ψ x + U x * ψ x ^ 2) := by
  obtain ⟨R, hR⟩ := dense_FR h hc ha
  --> R : ℝ;  hR : ∀ ε > 0, ∃ φ ∈ FR, Anti φ ∧ Small R ε (φ - ψ)
  choose φ fr an sm using fun n : ℕ => hR (1 / (n + 1)) (by positivity)
  --> φ : ℕ → Cf → ℝ;  fr : ∀ (n : ℕ), φ n ∈ FR;  an : ∀ (n : ℕ), Anti (φ n)
  --> sm : ∀ (n : ℕ), Small R (1 / (↑n + 1)) (φ n - ψ)
  have φd : ∀ φ ∈ FR, ContDiff ℝ 1 φ := fun φ h => by
    --> fr : ∀ (n : ℕ), φ✝ n ∈ FR;  an : ∀ (n : ℕ), Anti (φ✝ n)
    --> sm : ∀ (n : ℕ), Small R (1 / (↑n + 1)) (φ✝ n - ψ);  φ : Cf → ℝ;  h : φ ∈ FR  ⊢ ContDiff ℝ 1 φ
    induction h using Submodule.span_induction with
    --> h : x✝ ∈ prf '' {f | ∀ (i : Fin 8), f i ∈ SM}  ⊢ ContDiff ℝ 1 x✝
    | mem _ h => obtain ⟨f, hf, rfl⟩ := h; /-> h : ContDiff ℝ 1 ψ;  f : Fin 8 → ↥F1;  hf : f ∈ {f | ∀ (i : Fin 8), f i ∈ SM}  ⊢ ContDiff ℝ 1 (prf f) -/ exact prf_smooth hf
    --> h : ContDiff ℝ 1 ψ  ⊢ ContDiff ℝ 1 0
    | zero => exact contDiff_const
    --> h : ContDiff ℝ 1 ψ;  f g : Cf → ℝ;  hx✝ : f ∈ Submodule.span ℝ (prf '' {f | ∀ (i : Fin 8), f i ∈ SM})
    --> hy✝ : g ∈ Submodule.span ℝ (prf '' {f | ∀ (i : Fin 8), f i ∈ SM});  a : ContDiff ℝ 1 f
    --> b : ContDiff ℝ 1 g  ⊢ ContDiff ℝ 1 (f + g)
    | add f g _ _ a b => exact a.add b
    --> h : ContDiff ℝ 1 ψ;  c : ℝ;  hx✝ : x✝ ∈ Submodule.span ℝ (prf '' {f | ∀ (i : Fin 8), f i ∈ SM})
    --> a : ContDiff ℝ 1 x✝  ⊢ ContDiff ℝ 1 (c • x✝)
    | smul c _ _ a => exact a.const_smul c
  let J := fun (f : Cf → ℝ) x => (f x, fderiv ℝ f x)
  have Jc : ∀ f, ContDiff ℝ 1 f → Continuous (J f) := fun f h => h.continuous.prodMk (h.continuous_fderiv (by simp))
  let G := fun a : Cf × ℝ × (Cf →L[ℝ] ℝ) => ∑ i, ∑ k, a.2.2 (Pi.single i (EuclideanSpace.single k 1)) ^ 2 / 2 + U a.1 * a.2.1 ^ 2
  have Gc : Continuous G := by fun_prop
  have nr : ∀ n x, ‖J (φ n) x - J ψ x‖ ≤ 1 / (n + 1) := fun n x => by
    --> n : ℕ;  x : Cf  ⊢ ‖J (φ n) x - J ψ x‖ ≤ 1 / (↑n + 1)
    obtain ⟨a, D, hD, b⟩ := (sm n).2 x
    --> a : ‖(φ n - ψ) x‖ ≤ 1 / (↑n + 1);  D : Cf →L[ℝ] ℝ;  hD : HasFDerivAt (φ n - ψ) D x
    --> b : ‖D‖ ≤ 1 / (↑n + 1)
    rw [hD.unique (((φd _ (fr n)).differentiable_one x).hasFDerivAt.sub (h.differentiable_one x).hasFDerivAt)] at b
    --> b : ‖fderiv ℝ (φ n) x - fderiv ℝ ψ x‖ ≤ 1 / (↑n + 1)
    exact norm_prod_le_iff.2 ⟨a, b⟩
  have z : ∀ x ∉ tsupport ψ, G (x, J ψ x) = 0 := fun x hx => by simp [G, J, image_eq_zero_of_notMem_tsupport hx, fderiv_of_notMem_tsupport ℝ hx]
  refine ⟨(Gc.comp (continuous_id.prodMk (Jc ψ h))).integrable_of_hasCompactSupport (.intro hc z), ?_⟩
  --> ⊢ 0 ≤ ∫ (x : Fin 8 → Space), kinetic ψ x + U x * ψ x ^ 2
  have K := hc.isCompact.union (isCompact_closedBall 0 R)
  --> K : IsCompact (tsupport ψ ∪ closedBall 0 R)
  obtain ⟨C, hC⟩ := (K.prod (isCompact_closedBall (0 : ℝ × (Cf →L[ℝ] ℝ)) 1)).exists_bound_of_continuousOn (f := fun a => G (a.1, a.2 + J ψ a.1)) (Gc.comp (continuous_fst.prodMk (continuous_snd.add ((Jc ψ h).comp continuous_fst)))).continuousOn
  --> C : ℝ;  hC : ∀ x ∈ (tsupport ψ ∪ closedBall 0 R) ×ˢ closedBall 0 1, ‖G (x.1, x.2 + J ψ x.1)‖ ≤ C
  refine ge_of_tendsto' (tendsto_integral_of_dominated_convergence (F := fun n x => G (x, J (φ n) x)) (f := fun x => G (x, J ψ x)) (μ := volume) ((tsupport ψ ∪ closedBall 0 R).indicator fun _ => C)
    (fun n => (Gc.comp (continuous_id.prodMk (Jc _ (φd _ (fr n))))).aestronglyMeasurable) ((continuousOn_const.integrableOn_compact K).integrable_indicator K.measurableSet)
    (fun n => .of_forall fun x => ?_) (.of_forall fun x => (Gc.tendsto _).comp (tendsto_const_nhds.prodMk_nhds ?_))) fun n => H _ (fr n) (an n)
  --> n : ℕ;  x : Cf  ⊢ ‖G (x, J (φ n) x)‖ ≤ (tsupport ψ ∪ closedBall 0 R).indicator (fun x => C) x
  · by_cases hx : x ∈ tsupport ψ ∪ closedBall 0 R
    --> hx : x ∈ tsupport ψ ∪ closedBall 0 R
    · rw [Set.indicator_of_mem hx]
      --> ⊢ ‖G (x, J (φ n) x)‖ ≤ C
      have := hC (x, J (φ n) x - J ψ x) ⟨hx, mem_closedBall_zero_iff.2 ((nr n x).trans (div_le_self zero_le_one (by simp)))⟩
      --> this : ‖G ((x, J (φ n) x - J ψ x).1, (x, J (φ n) x - J ψ x).2 + J ψ (x, J (φ n) x - J ψ x).1)‖ ≤ C
      rwa [sub_add_cancel] at this
    --> hx : x ∉ tsupport ψ ∪ closedBall 0 R
    · rw [Set.indicator_of_notMem hx]; simp only [Set.mem_union, not_or, mem_closedBall_zero_iff, not_le] at hx
      --> hx : x ∉ tsupport ψ ∧ R < ‖x‖  ⊢ ‖G (x, J (φ n) x)‖ ≤ 0
      have e : φ n =ᶠ[𝓝 x] ψ := ((continuous_norm.tendsto x).eventually (lt_mem_nhds hx.2)).mono fun y hy => sub_eq_zero.1 ((sm n).1 y hy.le)
      rw [show J (φ n) x = J ψ x from Prod.ext e.eq_of_nhds e.fderiv_eq, z x hx.1, norm_zero]
  --> x : Cf  ⊢ Tendsto (fun n => J (φ n) x) atTop (𝓝 (J ψ x))
  · exact tendsto_iff_norm_sub_tendsto_zero.2 (squeeze_zero (fun _ => norm_nonneg _) (nr · x) tendsto_one_div_add_atTop_nhds_zero_nat)
/-- The softened Coulomb potential. -/
def soft (e : ℝ) (x y : Space) : ℝ := (√(ds x y + e))⁻¹
lemma soft_cont {e : ℝ} (he : 0 < e) {α} [TopologicalSpace α] {f g : α → Space} (hf : Continuous f) (hg : Continuous g) : Continuous fun x => soft e (f x) (g x) :=
  Continuous.inv₀ (by fun_prop) fun x => by have := ds_nonneg (f x) (g x); /-> this : 0 ≤ ds (f x) (g x)  ⊢ √(ds (f x) (g x) + e) ≠ 0 -/ positivity
lemma soft_bd {e : ℝ} (he : 0 < e) : Bd fun x : Space × Space => soft e x.1 x.2 :=
  ⟨(soft_cont he continuous_fst continuous_snd).measurable, (√e)⁻¹, fun x => by
    --> ⊢ |(fun x => soft e x.1 x.2) x| ≤ (√e)⁻¹
    have := ds_nonneg x.1 x.2; unfold soft; rw [abs_of_pos (by positivity)]; /-> this : 0 ≤ ds x.1 x.2  ⊢ (fun x => (√(ds x.1 x.2 + e))⁻¹) x ≤ (√e)⁻¹ -/ exact inv_anti₀ (by positivity) (Real.sqrt_le_sqrt (by linarith))⟩
def softPot (Z : ℝ) (A B : Space) (e0 e : ℝ) (x : Cf) : ℝ := (∑ j, ∑ i ∈ univ.erase j, soft e0 (x i) (x j)) / 2 - ∑ i, Z * (soft e (x i) A + soft e (x i) B)
open Filter Topology in
theorem reduce {Z E e0 : ℝ} {A B : Space} (hE : E ≤ 0) (h0 : 0 < e0) (hZ : 0 ≤ Z)
    (H : ∀ e > 0, ∀ φ ∈ FR, Anti φ → 0 ≤ ∫ x, (kinetic φ x + (softPot Z A B e0 e x - E) * φ x ^ 2)) : EnergyAtLeast 8 4 [(Z, A), (Z, B)] E := by
  intro ψ hs hc ha
  --> ψ : (Fin 8 → Space) → ℝ;  hs : ContDiff ℝ (↑⊤) ψ;  hc : HasCompactSupport ψ
  --> ha : ∀ (i j : Fin 8), i ≠ j → (↑i < 4 ↔ ↑j < 4) → ∀ (x : Fin 8 → Space), ψ (x ∘ ⇑(Equiv.swap i j)) = -ψ x
  --> ⊢ E * ∫ (x : Fin 8 → Space), ψ x ^ 2 ≤ ∫ (x : Fin 8 → Space), kinetic ψ x + potential [(Z, A), (Z, B)] x * ψ x ^ 2
  by_cases hi : Integrable fun x => kinetic ψ x + potential [(Z, A), (Z, B)] x * ψ x ^ 2
  swap; rw [integral_undef hi]; /-> hi : ¬Integrable (fun x => kinetic ψ x + potential [(Z, A), (Z, B)] x * ψ x ^ 2) volume  ⊢ E * ∫ (x : Fin 8 → Space), ψ x ^ 2 ≤ 0 -/ exact mul_nonpos_of_nonpos_of_nonneg hE (by positivity)
  --> hi : Integrable (fun x => kinetic ψ x + potential [(Z, A), (Z, B)] x * ψ x ^ 2) volume
  have i2 : Integrable fun x => ψ x ^ 2 := (hs.continuous.memLp_of_hasCompactSupport hc).integrable_sq
  rw [← sub_nonneg, ← integral_const_mul, ← integral_sub hi (i2.const_mul E)]
  --> ⊢ 0 ≤ ∫ (a : Fin 8 → Space), kinetic ψ a + potential [(Z, A), (Z, B)] a * ψ a ^ 2 - E * ψ a ^ 2
  have i3 := hi.sub (i2.const_mul E)
  --> i3 : Integrable ((fun x => kinetic ψ x + potential [(Z, A), (Z, B)] x * ψ x ^ 2) - fun x => E * ψ x ^ 2) volume
  set f := fun x => kinetic ψ x + potential [(Z, A), (Z, B)] x * ψ x ^ 2 - E * ψ x ^ 2 with hf
  --> ⊢ 0 ≤ integral volume f
  change Integrable f at i3
  let F := fun (e : ℝ) x => kinetic ψ x + (softPot Z A B e0 e x - E) * ψ x ^ 2
  have k : ∀ e > 0, Integrable (F e) ∧ 0 ≤ ∫ x, F e x := fun e he => from_FR (Continuous.sub (((continuous_finset_sum _ fun j _ => continuous_finset_sum _ fun i _ => soft_cont h0 (continuous_apply i) (continuous_apply j)).div_const 2).sub
    (continuous_finset_sum _ fun i _ => continuous_const.mul ((soft_cont he (continuous_apply i) continuous_const).add (soft_cont he (continuous_apply i) continuous_const)))) continuous_const) (H e he) (hs.of_le (by simp)) hc (anti_of_swap ha)
  have n1 : ∀ A : Space, ∀ᵐ x : Cf, ∀ i, x i ≠ A := fun A => ae_all_iff.2 fun i => by rw [volume_pi]; /-> H : ∀ e > 0, ∀ φ ∈ FR, Anti φ → 0 ≤ ∫ (x : Fin 8 → Space), kinetic φ x + (softPot Z A✝ B e0 e x - E) * φ x ^ 2;  hi : Integrable (fun x => kinetic ψ x + potential [(Z, A✝), (Z, B)] x * ψ x ^ 2) volume;  hf : f = fun x => kinetic ψ x + potential [(Z, A✝), (Z, B)] x * ψ x ^ 2 - E * ψ x ^ 2;  i : Fin 8  ⊢ ∀ᵐ (a : Cf) ∂Measure.pi fun x => volume, a i ≠ A -/ exact Measure.ae_eval_ne (fun _ : Fin 8 => (volume : Measure Space)) i A
  have n2 : ∀ᵐ x : Cf, ∀ i j, i ≠ j → x i ≠ x j := ae_all_iff.2 fun i => ae_all_iff.2 fun j => eventually_imp_distrib_left.2 fun h => by
    --> i j : Fin 8;  h : i ≠ j  ⊢ ∀ᵐ (x : Cf), x i ≠ x j
    refine measure_eq_zero_iff_ae_notMem.1 (Measure.addHaar_submodule volume (LinearMap.eqLocus (LinearMap.proj i : Cf →ₗ[ℝ] Space) (LinearMap.proj j)) fun t => ?_)
    --> t : (LinearMap.proj i).eqLocus (LinearMap.proj j) = ⊤  ⊢ False
    have := Submodule.eq_top_iff'.1 t (Pi.single i (ax 0)); /-> this : Pi.single i (ax 0) ∈ (LinearMap.proj i).eqLocus (LinearMap.proj j) -/ simp [h.symm, ax] at this
  have ps : ∀ {x y}, x ≠ y → 0 < √(ds x y) := fun h => ds_norm _ _ ▸ norm_pos_iff.2 (sub_ne_zero.2 h)
  refine ge_of_tendsto' (tendsto_integral_of_dominated_convergence (F := fun (n : ℕ) => F (1 / (n + 1)) ⊔ f) (fun x => |F 1 x| + |f x|)
    (fun n => ((k _ (by positivity)).1.sup i3).1) ((k 1 one_pos).1.abs.add i3.abs) (fun n => .of_forall fun x => ?_) ?_)
    fun n => (k (1 / (n + 1)) (by positivity)).2.trans (integral_mono (k _ (by positivity)).1 ((k _ (by positivity)).1.sup i3) le_sup_left)
  --> n : ℕ;  x : Fin 8 → Space  ⊢ ‖(F (1 / (↑n + 1)) ⊔ f) x‖ ≤ |F 1 x| + |f x|
  · have s : ∀ x y, soft 1 x y ≤ soft (1 / (n + 1)) x y := fun x y => by
      --> x y : Space  ⊢ soft 1 x y ≤ soft (1 / (↑n + 1)) x y
      have := ds_nonneg x y
      --> this : 0 ≤ ds x y
      exact inv_anti₀ (by positivity) (Real.sqrt_le_sqrt (add_le_add le_rfl (div_le_self zero_le_one (by simp))))
    have : F (1 / (n + 1)) x ≤ F 1 x := by simp only [F, softPot]; /-> ⊢ kinetic ψ x + ((∑ j, ∑ i ∈ univ.erase j, soft e0 (x i) (x j)) / 2 - ∑ i, Z * (soft (1 / (↑n + 1)) (x i) A + soft (1 / (↑n + 1)) (x i) B) - E) * ψ x ^ 2 ≤ kinetic ψ x + ((∑ j, ∑ i ∈ univ.erase j, soft e0 (x i) (x j)) / 2 - ∑ i, Z * (soft 1 (x i) A + soft 1 (x i) B) - E) * ψ x ^ 2 -/ gcongr <;> apply s
    rw [Pi.sup_apply, Real.norm_eq_abs]; /-> ⊢ |max (F (1 / (↑n + 1)) x) (f x)| ≤ |F 1 x| + |f x| -/ grind
  --> ⊢ ∀ᵐ (a : Fin 8 → Space), Tendsto (fun n => (F (1 / (↑n + 1)) ⊔ f) a) atTop (𝓝 (kinetic ψ a + potential [(Z, A), (Z, B)] a * ψ a ^ 2 - E * ψ a ^ 2))
  · filter_upwards [n1 A, n1 B, n2] with x a b c
    --> x : Fin 8 → Space;  a : ∀ (i : Fin 8), x i ≠ A;  b : ∀ (i : Fin 8), x i ≠ B
    --> c : ∀ (i j : Fin 8), i ≠ j → x i ≠ x j
    --> ⊢ Tendsto (fun n => (F (1 / (↑n + 1)) ⊔ f) x) atTop (𝓝 (kinetic ψ x + potential [(Z, A), (Z, B)] x * ψ x ^ 2 - E * ψ x ^ 2))
    have t : ∀ {x y}, x ≠ y → Tendsto (fun n : ℕ => soft (1 / (n + 1)) x y) atTop (𝓝 (soft 0 x y)) := fun h =>
      (tendsto_one_div_add_atTop_nhds_zero_nat.const_add _).sqrt.inv₀ (by rw [add_zero]; /-> h : x✝ ≠ y✝  ⊢ √(ds x✝ y✝) ≠ 0 -/ exact (ps h).ne')
    have l : F 0 x ≤ f x := by
      have p : ∀ g : Fin 8 → Fin 8 → ℝ, (∀ i j, g i j = g j i) → ∑ j, ∑ i ∈ univ.erase j, g i j = 2 * ∑ i, ∑ j ∈ Iio i, g i j := fun g hg => by
        --> g : Fin 8 → Fin 8 → ℝ;  hg : ∀ (i j : Fin 8), g i j = g j i
        --> ⊢ ∑ j, ∑ i ∈ univ.erase j, g i j = 2 * ∑ i, ∑ j < i, g i j
        simp only [← filter_ne', ← filter_gt_eq_Iio, sum_filter]
        --> ⊢ (∑ x, ∑ a, if a ≠ x then g a x else 0) = 2 * ∑ x, ∑ a, if a < x then g x a else 0
        rw [two_mul]; nth_rw 3 [sum_comm]; simp only [← sum_add_distrib]
        --> ⊢ … = ∑ x, ∑ x_1, ((if x_1 < x then g x x_1 else 0) + if x < x_1 then g x_1 x else 0)
        refine sum_congr rfl fun i _ => sum_congr rfl fun j _ => ?_
        --> i : Fin 8;  x✝¹ : i ∈ univ;  j : Fin 8;  x✝ : j ∈ univ
        --> ⊢ (if j ≠ i then g j i else 0) = (if j < i then g i j else 0) + if i < j then g j i else 0
        split_ifs <;> first | omega | simp [hg i j]
      have q : ∑ i, ∑ j ∈ Iio i, soft e0 (x i) (x j) ≤ ∑ i, ∑ j ∈ Iio i, 1 / ‖x i - x j‖ := sum_le_sum fun i _ => sum_le_sum fun j hj => by
        --> i : Fin 8;  x✝ : i ∈ univ;  j : Fin 8;  hj : j ∈ Iio i  ⊢ soft e0 (x i) (x j) ≤ 1 / ‖x i - x j‖
        rw [ds_norm, one_div]; /-> ⊢ soft e0 (x i) (x j) ≤ (√(ds (x i) (x j)))⁻¹ -/ exact inv_anti₀ (ps (c i j (mem_Iio.1 hj).ne')) (Real.sqrt_le_sqrt (by linarith))
      have : softPot Z A B e0 0 x ≤ potential [(Z, A), (Z, B)] x := by
        rw [softPot, p (fun i j => soft e0 (x i) (x j)) fun i j => by simp only [soft, ds_comm], potential, sum_sub_distrib]
        --> ⊢ (2 * ∑ i, ∑ j < i, soft e0 (x i) (x j)) / 2 - ∑ i, Z * (soft 0 (x i) A + soft 0 (x i) B) ≤ ∑ x_1, ∑ j < x_1, 1 / ‖x x_1 - x j‖ - ∑ x_1, (List.map (fun n => n.1 / ‖x x_1 - n.2‖) [(Z, A), (Z, B)]).sum
        refine sub_le_sub (by linarith) (sum_le_sum fun i _ => le_of_eq ?_)
        --> i : Fin 8;  x✝ : i ∈ univ
        --> ⊢ (List.map (fun n => n.1 / ‖x i - n.2‖) [(Z, A), (Z, B)]).sum = Z * (soft 0 (x i) A + soft 0 (x i) B)
        simp [soft, ds_norm]; /-> ⊢ Z / √(ds (x i) A) + Z / √(ds (x i) B) = Z * ((√(ds (x i) A))⁻¹ + (√(ds (x i) B))⁻¹) -/ ring
      simp only [F, hf]; /-> ⊢ kinetic ψ x + (softPot Z A B e0 0 x - E) * ψ x ^ 2 ≤ kinetic ψ x + potential [(Z, A), (Z, B)] x * ψ x ^ 2 - E * ψ x ^ 2 -/ nlinarith [sq_nonneg (ψ x)]
    change Tendsto _ _ (𝓝 (f x)); rw [← max_eq_right l]
    --> ⊢ Tendsto (fun n => (F (1 / (↑n + 1)) ⊔ f) x) atTop (𝓝 (max (F 0 x) (f x)))
    exact Tendsto.max (((((tendsto_finset_sum _ fun i _ => ((t (a i)).add (t (b i))).const_mul Z).const_sub _).sub_const E).mul_const _).const_add _) tendsto_const_nhds
end Be
end
noncomputable section
namespace Be
open Finset MeasureTheory
/-! ## Heat kernels and the kinetic energy -/
open scoped FourierTransform
def FT (f : F1) : Space → ℂ := 𝓕 fun x => (f.1 x : ℂ)
lemma cint (f : F1) : Integrable fun x => (f.1 x : ℂ) := f.2.2.ofReal
lemma memL2 (f : F1) : MemLp (fun x => (f.1 x : ℂ)) 2 :=
  ((memLp_two_iff_integrable_sq f.2.2.1).2 (by simpa [sq] using (dot_hi f f).1)).ofReal
lemma FT_ae (f : F1) : ⇑(𝓕 ((memL2 f).toLp _) : Lp ℂ 2 (volume : Measure Space)) =ᵐ[volume] FT f := by
  refine ae_eq_of_integral_contDiff_smul_eq ((Lp.memLp _).locallyIntegrable (by norm_num))
    (VectorFourier.fourierIntegral_continuous Real.continuous_fourierChar (by exact continuous_inner) (cint f)).locallyIntegrable fun g a b => ?_
  --> g : Space → ℝ;  a : ContDiff ℝ (↑⊤) g;  b : HasCompactSupport g
  --> ⊢ ∫ (x : Space), g x • ↑↑(𝓕 (MemLp.toLp (fun x => ↑(↑f x)) ⋯)) x = ∫ (x : Space), g x • FT f x
  let G : SchwartzMap Space ℂ := (b.comp_left Complex.ofReal_zero).toSchwartzMap (Complex.ofRealCLM.contDiff.comp a)
  have h := congrArg (· G) (Lp.fourier_toTemperedDistribution_eq ((memL2 f).toLp _))
  --> h : (𝓕 (Lp.toTemperedDistribution (MemLp.toLp (fun x => ↑(↑f x)) ⋯))) G = (Lp.toTemperedDistribution (𝓕 (MemLp.toLp (fun x => ↑(↑f x)) ⋯))) G
  simp only [TemperedDistribution.fourier_apply, Lp.toTemperedDistribution_apply] at h
  --> h : ∫ (x : Space), (𝓕 G) x • ↑↑(MemLp.toLp (fun x => ↑(↑f x)) ⋯) x = ∫ (x : Space), G x • ↑↑… x
  have k := VectorFourier.integral_fourierIntegral_smul_eq_flip (L := innerₗ Space) Real.continuous_fourierChar continuous_inner (G.integrable (μ := volume)) (cint f)
  --> k : ∫ (ξ : Space), VectorFourier.fourierIntegral 𝐞 volume (innerₗ Space) (⇑G) ξ • ↑(↑f ξ) ∂volume = ∫ (x : Space), G x • VectorFourier.fourierIntegral 𝐞 volume (innerₗ Space).flip (fun x => ↑(↑f x)) x ∂volume
  rw [flip_innerₗ] at k
  --> k : … = ∫ (x : Space), G x • VectorFourier.fourierIntegral 𝐞 volume (innerₗ Space) (fun x => ↑(↑f x)) x ∂volume
  refine h.symm.trans (Eq.trans (integral_congr_ae ?_) k)
  --> ⊢ (fun x => (𝓕 G) x • ↑↑(MemLp.toLp (fun x => ↑(↑f x)) ⋯) x) =ᵐ[volume] fun a => VectorFourier.fourierIntegral 𝐞 volume (innerₗ Space) (⇑G) a • ↑(↑f a)
  filter_upwards [(memL2 f).coeFn_toLp] with x hx
  --> x : Space;  hx : ↑↑(MemLp.toLp (fun x => ↑(↑f x)) ⋯) x = ↑(↑f x)
  --> ⊢ … = VectorFourier.fourierIntegral 𝐞 volume (innerₗ Space) (⇑G) x • ↑(↑f x)
  rw [hx]; /-> ⊢ (𝓕 G) x • ↑(↑f x) = VectorFourier.fourierIntegral 𝐞 volume (innerₗ Space) (⇑G) x • ↑(↑f x) -/ rfl
lemma plancherel (f g : F1) : HI (fun ξ => inner ℝ (FT f ξ) (FT g ξ)) (dot f g) := by
  have key : ∀ (u v : Lp ℂ 2 (volume : Measure Space)) (a b : Space → ℂ), u =ᵐ[volume] a → v =ᵐ[volume] b → HI (fun ξ => inner ℝ (a ξ) (b ξ)) (inner ℂ u v).re := by
    intro u v a b ha hb
    --> u v : ↥(Lp ℂ 2 volume);  a b : Space → ℂ;  ha : ↑↑u =ᵐ[volume] a;  hb : ↑↑v =ᵐ[volume] b
    have e : (fun x => RCLike.re (inner ℂ (u x) (v x))) =ᵐ[volume] fun ξ => inner ℝ (a ξ) (b ξ) := by filter_upwards [ha, hb] with x a b; rw [a, b]; /-> ha : ↑↑u =ᵐ[volume] a✝;  hb : ↑↑v =ᵐ[volume] b✝;  x : Space;  a : ↑↑u x = a✝ x;  b : ↑↑v x = b✝ x  ⊢ RCLike.re (inner ℂ (a✝ x) (b✝ x)) = inner ℝ (a✝ x) (b✝ x) -/ simp
    exact ⟨(L2.integrable_inner u v).re.congr e, by rw [← integral_congr_ae e, integral_re (L2.integrable_inner u v)]; /-> ⊢ RCLike.re (∫ (x : Space), inner ℂ (↑↑u x) (↑↑v x)) = (inner ℂ u v).re -/ rfl⟩
  refine (key _ _ _ _ (FT_ae f) (FT_ae g)).congr (fun _ => rfl) ?_
  --> ⊢ (inner ℂ (𝓕 (MemLp.toLp (fun x => ↑(↑f x)) ⋯)) (𝓕 (MemLp.toLp (fun x => ↑(↑g x)) ⋯))).re = (dot f) g
  rw [Lp.inner_fourier_eq]
  --> ⊢ (inner ℂ (MemLp.toLp (fun x => ↑(↑f x)) ⋯) (MemLp.toLp (fun x => ↑(↑g x)) ⋯)).re = (dot f) g
  exact (key _ _ _ _ (memL2 f).coeFn_toLp (memL2 g).coeFn_toLp).eq (dot_hi f g) fun x => by simp [mul_comm]
def p2 (ξ : Space) : ℝ := 4 * Real.pi ^ 2 * ‖ξ‖ ^ 2
lemma kin_FT {f} (hf : f ∈ SM) : HI (fun ξ => p2 ξ * inner ℝ (FT f ξ) (FT f ξ)) (kin f f) := by
  have d : ∀ x, HasFDerivAt (fun x => (f.1 x : ℂ)) (∑ k, pd k f.1 x • Complex.ofRealCLM.comp (EuclideanSpace.proj k)) x := fun x => by
    --> x : Space
    --> ⊢ HasFDerivAt (fun x => ↑(↑f x)) (∑ k, pd k (↑f) x • Complex.ofRealCLM ∘SL EuclideanSpace.proj k) x
    refine (Complex.ofRealCLM.hasFDerivAt.comp x (hf.1.differentiable_one x).hasFDerivAt).congr_fderiv ?_
    --> ⊢ Complex.ofRealCLM ∘SL fderiv ℝ (↑f) x = ∑ k, pd k (↑f) x • Complex.ofRealCLM ∘SL EuclideanSpace.proj k
    refine ContinuousLinearMap.coe_injective ((EuclideanSpace.basisFun (Fin 3) ℝ).toBasis.ext fun k => ?_)
    --> k : Fin 3
    --> ⊢ ↑(Complex.ofRealCLM ∘SL fderiv ℝ (↑f) x) ((EuclideanSpace.basisFun (Fin 3) ℝ).toBasis k) = ↑(∑ k, …) ((EuclideanSpace.basisFun (Fin 3) ℝ).toBasis k)
    fin_cases k <;> simp [Fin.sum_univ_three, pd, ax]
  have i : Integrable (fderiv ℝ fun x => (f.1 x : ℂ)) := by
    rw [funext fun x => (d x).fderiv]; refine integrable_finset_sum (f := fun k x => pd k f.1 x • Complex.ofRealCLM.comp (EuclideanSpace.proj k : Space →L[ℝ] ℝ)) univ fun k _ => ?_
    --> k : Fin 3;  x✝ : k ∈ univ
    --> ⊢ Integrable (fun x => pd k (↑f) x • Complex.ofRealCLM ∘SL EuclideanSpace.proj k) volume
    have : Integrable (pd k f.1) := (hf.2 k).2
    exact this.smul_const (Complex.ofRealCLM.comp (EuclideanSpace.proj k : Space →L[ℝ] ℝ))
  have e : ∀ k ξ, FT (Dv k f) ξ = 2 * Real.pi * Complex.I * ξ k * FT f ξ := fun k ξ => by
    --> k : Fin 3;  ξ : Space  ⊢ FT ((Dv k) f) ξ = 2 * ↑Real.pi * Complex.I * ↑(ξ.ofLp k) * FT f ξ
    have := Real.fourier_continuousLinearMap_apply (a := ax k) (v := ξ) i
    --> this : (𝓕 (fderiv ℝ fun x => ↑(↑f x)) ξ) (ax k) = 𝓕 (fun x => (fderiv ℝ (fun x => ↑(↑f x)) x) (ax k)) ξ
    rw [Real.fourier_fderiv (cint f) (fun x => (d x).differentiableAt) i] at this
    --> this : (VectorFourier.fourierSMulRight (-innerSL ℝ) (𝓕 fun x => ↑(↑f x)) ξ) (ax k) = …
    convert this.symm using 1
    --> ⊢ FT ((Dv k) f) ξ = 𝓕 (fun x => (fderiv ℝ (fun x => ↑(↑f x)) x) (ax k)) ξ
    · refine congrArg (fun f : Space → ℂ => 𝓕 f ξ) (funext fun x => ?_); rw [(d x).fderiv, Dv_val hf]; /-> x : Space  ⊢ ↑(pd k (↑f) x) = (∑ k, pd k (↑f) x • Complex.ofRealCLM ∘SL EuclideanSpace.proj k) (ax k) -/ fin_cases k <;> simp [Fin.sum_univ_three, ax]
    --> ⊢ … = (VectorFourier.fourierSMulRight (-innerSL ℝ) (𝓕 fun x => ↑(↑f x)) ξ) (ax k)
    · simp [FT, ax, VectorFourier.fourierSMulRight_apply]; erw [innerSL_apply_apply]; simp [EuclideanSpace.inner_single_right]; /-> ⊢ … * 𝓕 (fun x => ↑(↑f x)) ξ = 2 * ↑Real.pi * Complex.I * (↑(ξ.ofLp k) * 𝓕 (fun x => ↑(↑f x)) ξ) -/ ring
  refine (HI.sum univ fun k _ => plancherel (Dv k f) (Dv k f)).congr (fun ξ => ?_) (kin_eq f f).symm
  --> ξ : Space  ⊢ ∑ i, inner ℝ (FT ((Dv i) f) ξ) (FT ((Dv i) f) ξ) = p2 ξ * inner ℝ (FT f ξ) (FT f ξ)
  simp [e, p2, EuclideanSpace.norm_sq_eq, Fin.sum_univ_three, mul_pow]; /-> ⊢ 2 ^ 2 * Real.pi ^ 2 * ξ.ofLp 0 ^ 2 * ‖FT f ξ‖ ^ 2 + 2 ^ 2 * Real.pi ^ 2 * ξ.ofLp 1 ^ 2 * ‖FT f ξ‖ ^ 2 + 2 ^ 2 * Real.pi ^ 2 * ξ.ofLp 2 ^ 2 * ‖FT f ξ‖ ^ 2 = 4 * Real.pi ^ 2 * (ξ.ofLp 0 ^ 2 + ξ.ofLp 1 ^ 2 + ξ.ofLp 2 ^ 2) * ‖FT f ξ‖ ^ 2 -/ ring
def hk (τ x : ℝ) : ℝ := (√(Real.pi * τ))⁻¹ * Real.exp (-τ⁻¹ * x ^ 2)
def hk3 (τ : ℝ) (x : Space) : ℝ := ∏ k, hk τ (x k)
lemma HI.p3 {f g h : ℝ → ℝ} {a b c} (hf : HI f a) (hg : HI g b) (hh : HI h c) : HI (fun x : Space => f (x 0) * g (x 1) * h (x 2)) (a * b * c) := by
  simpa [Fin.prod_univ_three] using (HI.pi (f := ![f, g, h]) (a := ![a, b, c]) fun i => by fin_cases i <;> assumption).comp (PiLp.volume_preserving_ofLp (Fin 3))
lemma int_p3 (f g h : ℝ → ℝ) : ∫ x : Space, f (x 0) * g (x 1) * h (x 2) = (∫ x, f x) * (∫ x, g x) * ∫ x, h x := …  -- left out, as it's much like another proof
lemma p3_nc {f g h : ℝ → ℝ} (hf : f ∈ NC ℝ) (hg : g ∈ NC ℝ) (hh : h ∈ NC ℝ) : (fun x : Space => f (x 0) * g (x 1) * h (x 2)) ∈ NC Space :=
  ⟨((hf.1.comp (by fun_prop)).mul (hg.1.comp (by fun_prop))).mul (hh.1.comp (by fun_prop)), (HI.p3 ⟨hf.2, rfl⟩ ⟨hg.2, rfl⟩ ⟨hh.2, rfl⟩).1⟩
lemma bd_exp {α} [MeasureSpace α] {f : α → ℝ} (m : Measurable f) (h : ∀ x, 0 ≤ f x) {a : ℝ} (ha : 0 ≤ a) : Bd fun x => Real.exp (-a * f x) :=
  ⟨by fun_prop, 1, fun x => by simpa using mul_nonneg ha (h x)⟩
lemma hk_nc {τ} (h : 0 < τ) : hk τ ∈ NC ℝ := NC_mul (Bd.const _) ⟨bd_exp (by fun_prop) sq_nonneg (by positivity), integrable_exp_neg_mul_sq (by positivity)⟩
lemma hk3_nc {τ} (h : 0 < τ) : hk3 τ ∈ NC Space := by
  unfold hk3; simp only [Fin.prod_univ_three]; /-> ⊢ (fun x => hk τ (x.ofLp 0) * hk τ (x.ofLp 1) * hk τ (x.ofLp 2)) ∈ NC Space -/ exact p3_nc (hk_nc h) (hk_nc h) (hk_nc h)
lemma hk3_eq (τ x) : hk3 τ x = (√(Real.pi * τ))⁻¹ ^ 3 * Real.exp (-τ⁻¹ * ‖x‖ ^ 2) := by
  simp only [hk3, hk, EuclideanSpace.norm_sq_eq, mul_sum, Real.exp_sum, prod_mul_distrib]; /-> ⊢ (∏ x, (√(Real.pi * τ))⁻¹) * ∏ x_1, Real.exp (-τ⁻¹ * x.ofLp x_1 ^ 2) = (√(Real.pi * τ))⁻¹ ^ 3 * ∏ x_1, Real.exp (-τ⁻¹ * ‖x.ofLp x_1‖ ^ 2) -/ simp
def sm3 (τ : ℝ) (f : Space → ℝ) (x : Space) : ℝ := if τ = 0 then f x else ∫ y, f y * hk3 τ (x - y)
lemma sm3_nc {τ} (h : 0 ≤ τ) (f : F1) : sm3 τ f.1 ∈ NC Space := by
  unfold sm3; split_ifs with h0; /-> h0 : τ = 0  ⊢ (fun x => ↑f x) ∈ NC Space -/ exact f.2
  --> h0 : ¬τ = 0  ⊢ (fun x => ∫ (y : Space), ↑f y * hk3 τ (x - y)) ∈ NC Space
  obtain ⟨⟨m, C, b⟩, i⟩ := hk3_nc (h.lt_of_ne' h0)
  --> i : Integrable (hk3 τ) volume;  m : Measurable (hk3 τ);  C : ℝ;  b : ∀ (x : Space), |hk3 τ x| ≤ C
  refine ⟨⟨((f.2.1.1.comp measurable_snd).mul (m.comp measurable_sub)).stronglyMeasurable.integral_prod_right'.measurable, ∫ y, |f.1 y| * C, fun x => ?_⟩, f.2.2.integrable_convolution (ContinuousLinearMap.mul ℝ ℝ) i⟩
  --> x : Space  ⊢ |(fun x => ∫ (y : Space), ↑f y * hk3 τ (x - y)) x| ≤ ∫ (y : Space), |↑f y| * C
  exact norm_integral_le_of_norm_le (f := fun y => f.1 y * hk3 τ (x - y)) (f.2.2.abs.mul_const C) (.of_forall fun y => by simp only [norm_mul, Real.norm_eq_abs]; /-> y : Space  ⊢ |↑f y| * |hk3 τ (x - y)| ≤ |↑f y| * C -/ grw [b])
def Bt (τ : ℝ) (f g : F1) : ℝ := dot f (mk (sm3 τ g.1))
lemma Bt_FT {τ} (h : 0 ≤ τ) (f g : F1) : HI (fun ξ => Real.exp (-(τ / 4) * p2 ξ) * inner ℝ (FT f ξ) (FT g ξ)) (Bt τ f g) := by
  refine (plancherel f _).congr (fun ξ => ?_) rfl
  --> ξ : Space
  --> ⊢ inner ℝ (FT f ξ) (FT (mk (sm3 τ ↑g)) ξ) = Real.exp (-(τ / 4) * p2 ξ) * inner ℝ (FT f ξ) (FT g ξ)
  rw [← real_inner_smul_right]; congr 1
  --> ⊢ FT (mk (sm3 τ ↑g)) ξ = Real.exp (-(τ / 4) * p2 ξ) • FT g ξ
  simp only [FT, mk_val (sm3_nc h g), sm3]; split_ifs with h0; /-> h0 : τ = 0  ⊢ 𝓕 (fun x => ↑(↑g x)) ξ = Real.exp (-(τ / 4) * p2 ξ) • 𝓕 (fun x => ↑(↑g x)) ξ -/ simp [h0]
  --> h0 : ¬τ = 0
  --> ⊢ 𝓕 (fun x => ↑(∫ (y : Space), ↑g y * hk3 τ (x - y))) ξ = Real.exp (-(τ / 4) * p2 ξ) • 𝓕 (fun x => ↑(↑g x)) ξ
  have p := h.lt_of_ne' h0
  --> p : 0 < τ
  have s : 0 < √(Real.pi * τ) := by positivity
  have k : 𝓕 (fun x => (hk3 τ x : ℂ)) ξ = Real.exp (-(τ / 4) * p2 ξ) := by
    have := fourier_gaussian_innerProductSpace (V := Space) (b := (τ⁻¹ : ℝ)) (by simpa using p) ξ
    --> this : 𝓕 (fun v => Complex.exp (-↑τ⁻¹ * ↑‖v‖ ^ 2)) ξ = (↑Real.pi / ↑τ⁻¹) ^ (↑(Module.finrank ℝ Space) / 2) * Complex.exp (-↑Real.pi ^ 2 * ↑‖ξ‖ ^ 2 / ↑τ⁻¹)
    have c : ((Real.pi : ℂ) / (τ⁻¹ : ℝ)) ^ (Module.finrank ℝ Space / 2 : ℂ) = (√(Real.pi * τ) ^ 3 : ℝ) := by
      rw [Real.sqrt_eq_rpow, ← Real.rpow_natCast, ← Real.rpow_mul (by positivity), Complex.ofReal_cpow (by positivity)]; simp; congr 1; /-> ⊢ 3 / 2 = 2⁻¹ * 3 -/ ring
    rw [c] at this
    --> this : … = ↑(√(Real.pi * τ) ^ 3) * …
    simp only [Real.fourier_eq', hk3_eq, smul_eq_mul] at this ⊢; push_cast at this ⊢
    --> this : ∫ (v : Space), Complex.exp (-2 * ↑Real.pi * ↑(inner ℝ v ξ) * Complex.I) * Complex.exp (-(↑τ)⁻¹ * ↑‖v‖ ^ 2) = ↑√(Real.pi * τ) ^ 3 * Complex.exp (-↑Real.pi ^ 2 * ↑‖ξ‖ ^ 2 / (↑τ)⁻¹)
    --> ⊢ ∫ (v : Space), Complex.exp (-2 * ↑Real.pi * ↑(inner ℝ v ξ) * Complex.I) * ((↑√(Real.pi * τ))⁻¹ ^ 3 * Complex.exp (-(↑τ)⁻¹ * ↑‖v‖ ^ 2)) = Complex.exp (-(↑τ / 4) * ↑(p2 ξ))
    rw [integral_congr_ae (.of_forall fun _ => mul_left_comm _ _ _), integral_const_mul, this, p2]
    --> ⊢ (↑√(Real.pi * τ))⁻¹ ^ 3 * (↑√(Real.pi * τ) ^ 3 * Complex.exp (-↑Real.pi ^ 2 * ↑‖ξ‖ ^ 2 / (↑τ)⁻¹)) = Complex.exp (-(↑τ / 4) * ↑(4 * Real.pi ^ 2 * ‖ξ‖ ^ 2))
    have : (√(Real.pi * τ) : ℂ) ≠ 0 := by exact_mod_cast s.ne'
    push_cast; /-> ⊢ … = Complex.exp (-(↑τ / 4) * (4 * ↑Real.pi ^ 2 * ↑‖ξ‖ ^ 2)) -/ field_simp
  have := Real.fourier_mul_convolution_eq (cint g) (cint ⟨_, hk3_nc p⟩) ξ
  --> this : 𝓕 (MeasureTheory.convolution (fun x => ↑(↑g x)) (fun x => ↑(↑⟨hk3 τ, ⋯⟩ x)) (ContinuousLinearMap.mul ℂ ℂ) volume) ξ = 𝓕 (fun x => ↑(↑g x)) ξ * 𝓕 (fun x => ↑(↑⟨hk3 τ, ⋯⟩ x)) ξ
  rw [k, mul_comm] at this
  --> this : … = ↑(Real.exp (-(τ / 4) * p2 ξ)) * 𝓕 (fun x => ↑(↑g x)) ξ
  refine Eq.trans (congrArg (fun f : Space → ℂ => 𝓕 f ξ) (funext fun x => ?_)) this
  --> x : Space
  --> ⊢ … = MeasureTheory.convolution (fun x => ↑(↑g x)) (fun x => ↑(↑⟨hk3 τ, ⋯⟩ x)) (ContinuousLinearMap.mul ℂ ℂ) volume x
  simp [MeasureTheory.convolution, ← integral_complex_ofReal]
lemma Bt_comm {τ} (h : 0 ≤ τ) (f g) : Bt τ f g = Bt τ g f := (Bt_FT h f g).eq (Bt_FT h g f) fun _ => by rw [real_inner_comm]
def BT (τ : ℝ) : LinearMap.BilinForm ℝ F1 := if h : 0 ≤ τ then LinearMap.mk₂ ℝ (Bt τ) (by simp [Bt]) (by simp [Bt])
  (fun f _ _ => by simp only [Bt_comm h f]; simp [Bt]) (fun _ f _ => by simp only [Bt_comm h f]; simp [Bt]) else 0
lemma BT_eq {τ} (h : 0 ≤ τ) (f g) : BT τ f g = Bt τ f g := by rw [BT, dif_pos h]; /-> ⊢ ((LinearMap.mk₂ ℝ (Bt τ) ⋯ ⋯ ⋯ ⋯) f) g = Bt τ f g -/ rfl
lemma BT_comm (τ f g) : BT τ f g = BT τ g f := by by_cases h : 0 ≤ τ; simp [BT_eq h, Bt_comm h f]; rw [BT, dif_neg h]; /-> h : ¬0 ≤ τ  ⊢ (0 f) g = (0 g) f -/ rfl
attribute [irreducible] BT
lemma BT_int {τ} (h : 0 ≤ τ) (f g) : BT τ f g = ∫ x, f.1 x * sm3 τ g.1 x := by rw [BT_eq h, Bt, ← (dot_hi _ _).2, mk_val (sm3_nc h g)]
lemma BT_zero (f g) : BT 0 f g = dot f g := by simp [BT_int, sm3, (dot_hi _ _).2]
def gs (n : ℕ) (c g : ℕ → ℝ) (s : ℝ) : ℝ := ∑ k ∈ range n, c k * Real.exp (-g k * s)
def RF (n : ℕ) (w τ : ℕ → ℝ) : LinearMap.BilinForm ℝ F1 := ∑ k ∈ range n, w k • BT (τ k)
lemma RF_eq (n w τ f g) : RF n w τ f g = ∑ k ∈ range n, w k * BT (τ k) f g := by simp [RF]
attribute [irreducible] RF
lemma RF_comm (n w τ f g) : RF n w τ f g = RF n w τ g f := by simp only [RF_eq, BT_comm _ f]
lemma RF_FT {n w τ} (h : ∀ k < n, 0 ≤ w k ∧ 0 ≤ τ k) (f g) : HI (fun ξ => gs n w (fun k => τ k / 4) (p2 ξ) * inner ℝ (FT f ξ) (FT g ξ)) (RF n w τ f g) :=
  (HI.sum (range n) fun k hk => (Bt_FT (h k (mem_range.1 hk)).2 f g).mul (w k)).congr (by simp only [gs, sum_mul, mul_assoc]; simp) (by rw [RF_eq]; /-> ⊢ ∑ i ∈ range n, w i * Bt (τ i) f g = ∑ k ∈ range n, w k * ((BT (τ k)) f) g -/ exact sum_congr rfl fun k hk => by rw [BT_eq (h k (mem_range.1 hk)).2])
lemma RF_pos {n w τ} (h : ∀ k < n, 0 ≤ w k ∧ 0 ≤ τ k) (f) : 0 ≤ RF n w τ f f :=
  (RF_FT h f f).nonneg fun _ => mul_nonneg (sum_nonneg fun k hk => mul_nonneg (h k (mem_range.1 hk)).1 (Real.exp_pos _).le) real_inner_self_nonneg
lemma RF_rep {n w τ} (h : ∀ k < n, 0 ≤ w k ∧ 0 ≤ τ k) (g) : ∃ r, ∀ f, RF n w τ f g = dot f r :=
  ⟨∑ k ∈ range n, w k • mk (sm3 (τ k) g.1), fun f => by
    --> ⊢ ((RF n w τ) f) g = (dot f) (∑ k ∈ range n, w k • mk (sm3 (τ k) ↑g))
    rw [RF_eq, map_sum]; /-> ⊢ ∑ k ∈ range n, w k * ((BT (τ k)) f) g = ∑ x ∈ range n, (dot f) (w x • mk (sm3 (τ x) ↑g)) -/ exact sum_congr rfl fun k hk => by simp [BT_eq (h k (mem_range.1 hk)).2, Bt]⟩
lemma share {n w τ n' w' τ'} (h : ∀ k < n, 0 ≤ w k ∧ 0 ≤ τ k) (h' : ∀ k < n', 0 ≤ w' k ∧ 0 ≤ τ' k) {θ μ : ℝ}
    (H : ∀ s ≥ 0, 0 < gs n w (fun k => τ k / 4) s ∧ 0 < gs n' w' (fun k => τ' k / 4) s ∧ 1 / gs n w (fun k => τ k / 4) s + 1 / gs n' w' (fun k => τ' k / 4) s ≤ θ * s + μ)
    {q} (hq : q ∈ SM) (f g) : 2 * dot f q + 2 * dot g q ≤ RF n w τ f f + RF n' w' τ' g g + θ * kin q q + μ * dot q q := by
  refine (((plancherel f q).mul 2).add ((plancherel g q).mul 2)).le ((((RF_FT h f f).add (RF_FT h' g g)).add ((kin_FT hq).mul θ)).add ((plancherel q q).mul μ)) fun ξ => ?_
  --> ξ : Space
  --> ⊢ 2 * inner ℝ (FT f ξ) (FT q ξ) + 2 * inner ℝ (FT g ξ) (FT q ξ) ≤ gs n w (fun k => τ k / 4) (p2 ξ) * inner ℝ (FT f ξ) (FT f ξ) + gs n' w' (fun k => τ' k / 4) (p2 ξ) * inner ℝ (FT g ξ) (FT g ξ) + θ * (p2 ξ * inner ℝ (FT q ξ) (FT q ξ)) + μ * inner ℝ (FT q ξ) (FT q ξ)
  obtain ⟨a, b, c⟩ := H (p2 ξ) (by unfold p2; /-> ⊢ 4 * Real.pi ^ 2 * ‖ξ‖ ^ 2 ≥ 0 -/ positivity)
  --> a : 0 < gs n w (fun k => τ k / 4) (p2 ξ);  b : 0 < gs n' w' (fun k => τ' k / 4) (p2 ξ)
  --> c : 1 / gs n w (fun k => τ k / 4) (p2 ξ) + 1 / gs n' w' (fun k => τ' k / 4) (p2 ξ) ≤ θ * p2 ξ + μ
  have k : ∀ {r : ℝ}, 0 < r → ∀ x y : ℂ, 2 * inner ℝ x y ≤ r * inner ℝ x x + 1 / r * inner ℝ y y := fun {r} hr x y => by
    --> r : ℝ;  hr : 0 < r;  x y : ℂ  ⊢ 2 * inner ℝ x y ≤ r * inner ℝ x x + 1 / r * inner ℝ y y
    have := real_inner_self_nonneg (x := r • x - y)
    --> this : 0 ≤ inner ℝ (r • x - y) (r • x - y)
    simp only [real_inner_sub_sub_self, real_inner_smul_left, real_inner_smul_right] at this
    --> this : 0 ≤ r * (r * inner ℝ x x) - 2 * (r * inner ℝ x y) + inner ℝ y y
    field_simp; /-> ⊢ 2 * inner ℝ x y * r ≤ r ^ 2 * inner ℝ x x + inner ℝ y y -/ linarith
  linarith [k a (FT f ξ) (FT q ξ), k b (FT g ξ) (FT q ξ), mul_le_mul_of_nonneg_right c (real_inner_self_nonneg (x := FT q ξ))]

/-! ## Reflections -/
def rf (d : Fin 3) (x : Space) : Space := WithLp.toLp 2 fun k => if k = d then -x k else x k
@[simp] lemma rf_apply (d x k) : rf d x k = if k = d then -x k else x k := rfl
lemma rf_mp (d) : MeasurePreserving (rf d) := (PiLp.volume_preserving_toLp _).comp ((volume_preserving_pi (f := fun k (x : ℝ) => if k = d then -x else x) fun k => by
  --> ⊢ MeasurePreserving (fun x => if k = d then -x else x) volume volume
  split_ifs; exacts [Measure.measurePreserving_neg _, .id _]).comp (PiLp.volume_preserving_ofLp _))
lemma rf_rf (d x) : rf d (rf d x) = x := by ext k; /-> k : Fin 3  ⊢ (rf d (rf d x)).ofLp k = x.ofLp k -/ by_cases h : k = d <;> simp [h]
lemma int_rf (d) (f : Space → ℝ) : ∫ x, f (rf d x) = ∫ x, f x := (rf_mp d).integral_comp (MeasurableEquiv.ofInvolutive _ (rf_rf d) (rf_mp d).measurable).measurableEmbedding f
lemma ds_rf (d x y) : ds (rf d x) (rf d y) = ds x y := sum_congr rfl fun k _ => by simp only [rf_apply]; /-> ⊢ ((if k = d then -x.ofLp k else x.ofLp k) - if k = d then -y.ofLp k else y.ofLp k) ^ 2 = (x.ofLp k - y.ofLp k) ^ 2 -/ split_ifs <;> ring
def Eig {α} [MeasureSpace α] (T : α → α) (s : ℕ) : Submodule ℝ (NC α) where
  carrier := {f | ∀ x, f.1 (T x) = (-1) ^ s * f.1 x}
  zero_mem' := by simp
  add_mem' a b x := by simp [a x, b x, mul_add]
  smul_mem' c _ a x := by simp [a x, mul_left_comm]
lemma neg_pow_mod {s t : ℕ} (h : s % 2 = t % 2) : (-1 : ℝ) ^ s = (-1) ^ t := by rw [neg_one_pow_eq_pow_mod_two, h, ← neg_one_pow_eq_pow_mod_two]
lemma Eig_mod {α} [MeasureSpace α] {T : α → α} {s t f} (h : f ∈ Eig T s) (e : s % 2 = t % 2) : f ∈ Eig T t := fun x => by rw [h x, neg_pow_mod e]
lemma neg_pow_ne {s t : ℕ} (h : s % 2 ≠ t % 2) : (-1 : ℝ) ^ s * (-1) ^ t = -1 := by rw [← pow_add, neg_pow_mod (t := 1) (by omega), pow_one]
lemma wf_eig {α} [MeasureSpace α] {T : α → α} (m : MeasurePreserving T) {k : α → ℝ} (b : Bd k) (hk : ∀ x, k (T x) = k x) {s t f g}
    (hf : f ∈ Eig T s) (hg : g ∈ Eig T t) (h : s % 2 ≠ t % 2) : wf k f g = 0 := by
  have := ((b.hi f g).comp m).eq ((b.hi f g).mul (-1)) fun x => by rw [hk, hf x, hg x]; /-> x : α  ⊢ k x * ((-1) ^ s * ↑f x * ((-1) ^ t * ↑g x)) = -1 * (k x * (↑f x * ↑g x)) -/ linear_combination k x * f.1 x * g.1 x * neg_pow_ne h
  --> this : ((wf k) f) g = -1 * ((wf k) f) g
  linarith
lemma BT_eig {d s t f g} (hf : f ∈ Eig (rf d) s) (hg : g ∈ Eig (rf d) t) (h : s % 2 ≠ t % 2) {τ} (hτ : 0 ≤ τ) : BT τ f g = 0 := by
  rw [BT_eq hτ]; refine wf_eig (rf_mp d) (Bd.const 1) (fun _ => rfl) hf (fun x => ?_) h
  --> x : Space  ⊢ ↑(mk (sm3 τ ↑g)) (rf d x) = (-1) ^ t * ↑(mk (sm3 τ ↑g)) x
  simp only [mk_val (sm3_nc hτ g), sm3]; split_ifs; /-> h✝ : τ = 0  ⊢ ↑g (rf d x) = (-1) ^ t * ↑g x -/ exact hg x
  --> h✝ : ¬τ = 0
  --> ⊢ ∫ (y : Space), ↑g y * hk3 τ (rf d x - y) = (-1) ^ t * ∫ (y : Space), ↑g y * hk3 τ (x - y)
  rw [← int_rf d, ← integral_const_mul]; /-> ⊢ ∫ (x_1 : Space), ↑g (rf d x_1) * hk3 τ (rf d x - rf d x_1) = ∫ (a : Space), (-1) ^ t * (↑g a * hk3 τ (x - a)) -/ simp only [hk3_eq, ds_norm, ds_rf, hg _, mul_assoc]
lemma RF_eig {n w τ} (H : ∀ k < n, 0 ≤ w k ∧ 0 ≤ τ k) {d s t f g} (hf : f ∈ Eig (rf d) s) (hg : g ∈ Eig (rf d) t) (h : s % 2 ≠ t % 2) : RF n w τ f g = 0 := by
  rw [RF_eq]; /-> ⊢ ∑ k ∈ range n, w k * ((BT (τ k)) f) g = 0 -/ exact sum_eq_zero fun k hk => by rw [BT_eig hf hg h (H k (mem_range.1 hk)).2, mul_zero]

/-! ## Product functions -/
def sm1 (τ : ℝ) (f : ℝ → ℝ) (x : ℝ) : ℝ := if τ = 0 then f x else ∫ y, f y * hk τ (x - y)
def b1 (τ : ℝ) (f g : ℝ → ℝ) : ℝ := ∫ x, f x * sm1 τ g x
def P3 (f g h : ℝ → ℝ) : F1 := mk fun x => f (x 0) * g (x 1) * h (x 2)
lemma P3_val {f g h : ℝ → ℝ} (hf : f ∈ NC ℝ) (hg : g ∈ NC ℝ) (hh : h ∈ NC ℝ) (x) : (P3 f g h).1 x = f (x 0) * g (x 1) * h (x 2) := by rw [P3, mk_val (p3_nc hf hg hh)]
lemma BT_P3 {τ} (hτ : 0 ≤ τ) {f g h f' g' h' : ℝ → ℝ} (a : f ∈ NC ℝ) (b : g ∈ NC ℝ) (c : h ∈ NC ℝ) (a' : f' ∈ NC ℝ) (b' : g' ∈ NC ℝ) (c' : h' ∈ NC ℝ) :
    BT τ (P3 f g h) (P3 f' g' h') = b1 τ f f' * b1 τ g g' * b1 τ h h' := by
  rw [BT_int hτ, b1, b1, b1, ← int_p3]; congr 1; ext x
  --> x : Space
  --> ⊢ ↑(P3 f g h) x * sm3 τ (↑(P3 f' g' h')) x = f (x.ofLp 0) * sm1 τ f' (x.ofLp 0) * (g (x.ofLp 1) * sm1 τ g' (x.ofLp 1)) * (h (x.ofLp 2) * sm1 τ h' (x.ofLp 2))
  simp only [sm3, sm1, P3_val a b c, P3_val a' b' c']; split_ifs; /-> h✝ : τ = 0  ⊢ f (x.ofLp 0) * g (x.ofLp 1) * h (x.ofLp 2) * (f' (x.ofLp 0) * g' (x.ofLp 1) * h' (x.ofLp 2)) = f (x.ofLp 0) * f' (x.ofLp 0) * (g (x.ofLp 1) * g' (x.ofLp 1)) * (h (x.ofLp 2) * h' (x.ofLp 2)) -/ ring
  --> h✝ : ¬τ = 0
  --> ⊢ f (x.ofLp 0) * g (x.ofLp 1) * h (x.ofLp 2) * ∫ (y : Space), f' (y.ofLp 0) * g' (y.ofLp 1) * h' (y.ofLp 2) * hk3 τ (x - y) = (f (x.ofLp 0) * ∫ (y : ℝ), f' y * hk τ (x.ofLp 0 - y)) * (g (x.ofLp 1) * ∫ (y : ℝ), g' y * hk τ (x.ofLp 1 - y)) * (h (x.ofLp 2) * ∫ (y : ℝ), h' y * hk τ (x.ofLp 2 - y))
  have := int_p3 (fun y => f' y * hk τ (x 0 - y)) (fun y => g' y * hk τ (x 1 - y)) (fun y => h' y * hk τ (x 2 - y))
  --> this : ∫ (x_1 : Space), f' (x_1.ofLp 0) * hk τ (x.ofLp 0 - x_1.ofLp 0) * (g' (x_1.ofLp 1) * hk τ (x.ofLp 1 - x_1.ofLp 1)) * (h' (x_1.ofLp 2) * hk τ (x.ofLp 2 - x_1.ofLp 2)) = ((∫ (x_1 : ℝ), f' x_1 * hk τ (x.ofLp 0 - x_1)) * ∫ (x_1 : ℝ), g' x_1 * hk τ (x.ofLp 1 - x_1)) * ∫ (x_1 : ℝ), h' x_1 * hk τ (x.ofLp 2 - x_1)
  rw [show (∫ y : Space, f' (y 0) * g' (y 1) * h' (y 2) * hk3 τ (x - y)) = _ from Eq.trans (by congr 1; ext y; simp [hk3, Fin.prod_univ_three]; ring) this]; /-> ⊢ … * (((∫ (x_1 : ℝ), f' x_1 * hk τ (x.ofLp 0 - x_1)) * ∫ (x_1 : ℝ), g' x_1 * hk τ (x.ofLp 1 - x_1)) * ∫ (x_1 : ℝ), h' x_1 * hk τ (x.ofLp 2 - x_1)) = … -/ ring
lemma gauss_hk3 {γ : ℝ} (h : 0 < γ) (x y) : Real.exp (-γ * ds x y) = √(Real.pi / γ) ^ 3 * hk3 (1 / γ) (x - y) := by
  have : 0 < √(Real.pi / γ) := by positivity
  rw [hk3_eq, ds_norm, Real.sq_sqrt (ds_nonneg _ _), mul_one_div, one_div, inv_inv]; /-> ⊢ Real.exp (-γ * ds x y) = √(Real.pi / γ) ^ 3 * ((√(Real.pi / γ))⁻¹ ^ 3 * Real.exp (-γ * ds x y)) -/ field_simp
lemma bd_gauss {γ : ℝ} (h : 0 ≤ γ) : Bd fun x : Space × Space => Real.exp (-γ * ds x.1 x.2) := bd_exp (Continuous.measurable (by fun_prop)) (fun _ => ds_nonneg _ _) h
def mulF (f g : F1) : F1 := ⟨fun x => f.1 x * g.1 x, NC_mul f.2.1 g.2⟩
lemma wf_gauss {γ : ℝ} (h : 0 < γ) (a b c d) : wf (fun x : Space × Space => Real.exp (-γ * ds x.1 x.2)) (tens a b) (tens c d) = √(Real.pi / γ) ^ 3 * BT (1 / γ) (mulF a c) (mulF b d) := by
  have H := (bd_gauss h.le).hi (tens a b) (tens c d)
  --> H : HI (fun x => Real.exp (-γ * ds x.1 x.2) * (↑((tens a) b) x * ↑((tens c) d) x)) (((wf fun x => Real.exp (-γ * ds x.1 x.2)) ((tens a) b)) ((tens c) d))
  rw [← H.2, Measure.volume_eq_prod, integral_prod _ H.1, BT_int (by positivity), ← integral_const_mul]; congr 1; ext x
  --> x : Space
  --> ⊢ ∫ (y : Space), Real.exp (-γ * ds (x, y).1 (x, y).2) * (↑((tens a) b) (x, y) * ↑((tens c) d) (x, y)) = √(Real.pi / γ) ^ 3 * (↑(mulF a c) x * sm3 (1 / γ) (↑(mulF b d)) x)
  rw [sm3, if_neg (by positivity), ← integral_const_mul, ← integral_const_mul]; congr 1; ext y
  --> y : Space  ⊢ … = √(Real.pi / γ) ^ 3 * (↑(mulF a c) x * (↑(mulF b d) y * hk3 (1 / γ) (x - y)))
  simp only [gauss_hk3 h, tens_val, mulF]; /-> ⊢ √(Real.pi / γ) ^ 3 * hk3 (1 / γ) (x - y) * (↑a x * ↑b y * (↑c x * ↑d y)) = √(Real.pi / γ) ^ 3 * (↑a x * ↑c x * (↑b y * ↑d y * hk3 (1 / γ) (x - y))) -/ ring
lemma bd_gs {n c g} (h : ∀ k < n, 0 ≤ g k) : Bd fun x : Space × Space => gs n c g (ds x.1 x.2) := Bd.sum _ fun k hk => (Bd.const _).mul (bd_gauss (h k (mem_range.1 hk)))
lemma wf_gs {n c g} (h : ∀ k < n, 0 ≤ g k) (u v) : wf (fun x : Space × Space => gs n c g (ds x.1 x.2)) u v = ∑ k ∈ range n, c k * wf (fun x : Space × Space => Real.exp (-g k * ds x.1 x.2)) u v :=
  ((bd_gs h).hi u v).eq (HI.sum _ fun k hk => ((bd_gauss (h k (mem_range.1 hk))).hi u v).mul (c k)) fun x => by simp only [gs, sum_mul, mul_assoc]
end Be
end
noncomputable section
namespace Be
open Finset MeasureTheory
/-! ## Gaussian integrals -/
def mom : ℕ → ℝ → ℝ → ℝ
  | 0, _, _ => 1
  | 1, m, _ => m
  | n + 2, m, v => m * mom (n + 1) m v + (n + 1) * v * mom n m v
lemma mom_succ (n m v) : mom (n + 1) m v = m * mom n m v + n * v * mom (n - 1) m v := by cases n <;> simp [mom]
def G1 (n : ℕ) (a b x : ℝ) : ℝ := x ^ n * Real.exp (-a * x ^ 2 + b * x)
@[fun_prop] lemma G1_cont (n a b) : Continuous (G1 n a b) := by unfold G1; /-> ⊢ Continuous fun x => x ^ n * Real.exp (-a * x ^ 2 + b * x) -/ fun_prop
lemma G1_nc {a} (h : 0 < a) (n b) : G1 n a b ∈ NC ℝ := by
  have k : ∀ x, |G1 n a b x| ≤ Real.exp ((n + |b|) ^ 2 / (2 * a)) * Real.exp (-(a / 2) * x ^ 2) := fun x => by
    --> x : ℝ  ⊢ |G1 n a b x| ≤ Real.exp ((↑n + |b|) ^ 2 / (2 * a)) * Real.exp (-(a / 2) * x ^ 2)
    rw [G1, abs_mul, abs_pow, Real.abs_exp]
    --> ⊢ |x| ^ n * Real.exp (-a * x ^ 2 + b * x) ≤ Real.exp ((↑n + |b|) ^ 2 / (2 * a)) * Real.exp (-(a / 2) * x ^ 2)
    grw [show |x| ≤ Real.exp |x| by linarith [Real.add_one_le_exp |x|]]
    --> ⊢ Real.exp |x| ^ n * Real.exp (-a * x ^ 2 + b * x) ≤ …
    rw [← Real.exp_nat_mul, ← Real.exp_add, ← Real.exp_add, Real.exp_le_exp]
    --> ⊢ ↑n * |x| + (-a * x ^ 2 + b * x) ≤ (↑n + |b|) ^ 2 / (2 * a) + -(a / 2) * x ^ 2
    have : (n + |b|) * |x| - a / 2 * x ^ 2 ≤ (n + |b|) ^ 2 / (2 * a) := by
      rw [le_div_iff₀ (by positivity), ← sq_abs x]; /-> ⊢ ((↑n + |b|) * |x| - a / 2 * |x| ^ 2) * (2 * a) ≤ (↑n + |b|) ^ 2 -/ nlinarith [sq_nonneg (n + |b| - a * |x|)]
    nlinarith [le_abs_self (b * x), abs_mul b x]
  exact ⟨⟨(G1_cont ..).measurable, _, fun x => (k x).trans (mul_le_of_le_one_right (by positivity) (by simp; /-> x : ℝ  ⊢ 0 ≤ a / 2 * x ^ 2 -/ positivity))⟩,
    ((integrable_exp_neg_mul_sq (half_pos h)).const_mul _).mono' (G1_cont ..).aestronglyMeasurable (.of_forall k)⟩
lemma G1_der (n a b x) : HasDerivAt (G1 n a b) (n * G1 (n - 1) a b x + b * G1 n a b x - 2 * a * G1 (n + 1) a b x) x :=
  ((hasDerivAt_pow n x).fun_mul (((hasDerivAt_pow 2 x).const_mul (-a)).fun_add ((hasDerivAt_id' x).const_mul b)).exp).congr_deriv (by simp [G1]; /-> ⊢ ↑n * x ^ (n - 1) * Real.exp (-(a * x ^ 2) + b * x) + x ^ n * (Real.exp (-(a * x ^ 2) + b * x) * (-(a * (2 * x)) + b)) = ↑n * (x ^ (n - 1) * Real.exp (-(a * x ^ 2) + b * x)) + b * (x ^ n * Real.exp (-(a * x ^ 2) + b * x)) - 2 * a * (x ^ (n + 1) * Real.exp (-(a * x ^ 2) + b * x)) -/ ring)
def pref (a b : ℝ) : ℝ := √(Real.pi / a) * Real.exp (b * b / (4 * a))
def I1 (n : ℕ) (a b : ℝ) : ℝ := pref a b * mom n (b * (1 / (2 * a))) (1 / (2 * a))
lemma G1_hi {a} (h : 0 < a) (n b) : HI (G1 n a b) (I1 n a b) := by
  induction n using Nat.strong_induction_on with | _ n ih =>
  --> ih : ∀ m < n, HI (G1 m a b) (I1 m a b)
  refine ⟨(G1_nc h ..).2, ?_⟩
  --> ⊢ ∫ (x : ℝ), G1 n a b x = I1 n a b
  rcases n with _ | n
  --> ih : ∀ m < 0, HI (G1 m a b) (I1 m a b)  ⊢ ∫ (x : ℝ), G1 0 a b x = I1 0 a b
  · rw [I1, mom, pref, mul_one, ← integral_gaussian, ← integral_mul_const, ← integral_add_right_eq_self _ (b / (2 * a))]
    --> ⊢ ∫ (x : ℝ), G1 0 a b (x + b / (2 * a)) ∂volume = ∫ (a_1 : ℝ), Real.exp (-a * a_1 ^ 2) * Real.exp (b * b / (4 * a))
    congr 1; ext x; rw [G1, ← Real.exp_add, pow_zero, one_mul]; congr 1; field_simp; /-> x : ℝ  ⊢ (a * x * 2 + b) * (-(a * x * 2 + b) + b * 2) * 4 = 2 ^ 2 * (-(a ^ 2 * x ^ 2 * 4) + b ^ 2) -/ ring
  --> ih : ∀ m < n + 1, HI (G1 m a b) (I1 m a b)  ⊢ ∫ (x : ℝ), G1 (n + 1) a b x = I1 (n + 1) a b
  · have k := (((ih (n - 1) (by omega)).mul n).add ((ih n (by omega)).mul b)).sub (HI.mul ⟨(G1_nc h (n + 1) b).2, rfl⟩ (2 * a))
    --> k : HI (fun x => ↑n * G1 (n - 1) a b x + b * G1 n a b x - 2 * a * G1 (n + 1) a b x) (↑n * I1 (n - 1) a b + b * I1 n a b - 2 * a * ∫ (x : ℝ), G1 (n + 1) a b x)
    have := k.2.symm.trans (integral_eq_zero_of_hasDerivAt_of_integrable (G1_der n a b) k.1 (G1_nc h ..).2)
    --> this : ↑n * I1 (n - 1) a b + b * I1 n a b - 2 * a * ∫ (x : ℝ), G1 (n + 1) a b x = 0
    simp only [I1, mom_succ] at this ⊢
    --> this : ↑n * (pref a b * mom (n - 1) (b * (1 / (2 * a))) (1 / (2 * a))) + b * (pref a b * mom n (b * (1 / (2 * a))) (1 / (2 * a))) - 2 * a * ∫ (x : ℝ), G1 (n + 1) a b x = 0
    --> ⊢ ∫ (x : ℝ), G1 (n + 1) a b x = pref a b * (b * (1 / (2 * a)) * mom n (b * (1 / (2 * a))) (1 / (2 * a)) + ↑n * (1 / (2 * a)) * mom (n - 1) (b * (1 / (2 * a))) (1 / (2 * a)))
    generalize mom n _ _ = x, mom (n - 1) _ _ = y at this ⊢; field_simp; /-> x y : ℝ;  this : ↑n * (pref a b * y) + b * (pref a b * x) - 2 * a * ∫ (x : ℝ), G1 (n + 1) a b x = 0  ⊢ (∫ (x : ℝ), G1 (n + 1) a b x) * 2 * a = pref a b * (b * x + ↑n * y) -/ linarith
lemma mom_add {v} (h : 0 ≤ v) (n x y) : mom n (x + y) v = ∑ k ∈ range (n + 1), n.choose k * x ^ k * mom (n - k) y v := by
  rcases h.eq_or_lt with rfl | h
  --> h : 0 ≤ 0  ⊢ mom n (x + y) 0 = ∑ k ∈ range (n + 1), ↑(n.choose k) * x ^ k * mom (n - k) y 0
  · have : ∀ n m, mom n m 0 = m ^ n := fun n m => by induction n with | zero => simp [mom] | succ n ih => simp [mom_succ, ih, pow_succ']
    simp only [this, add_pow]; congr! 1; /-> a✝ : x✝ ∈ range (n + 1)  ⊢ x ^ x✝ * y ^ (n - x✝) * ↑(n.choose x✝) = ↑(n.choose x✝) * x ^ x✝ * y ^ (n - x✝) -/ ring
  --> h : 0 < v
  have r : ∀ n m, HI (fun t => (m + t) ^ n * Real.exp (-t ^ 2 / (2 * v))) (√(Real.pi / (1 / (2 * v))) * mom n m v) := fun n m => by
    --> m : ℝ
    --> ⊢ HI (fun t => (m + t) ^ n * Real.exp (-t ^ 2 / (2 * v))) (√(Real.pi / (1 / (2 * v))) * mom n m v)
    refine (((G1_hi (a := 1 / (2 * v)) (by positivity) n (m / v)).comp (measurePreserving_add_left volume m)).mul (Real.exp (-(m * m / (2 * v))))).congr (fun t => ?_) ?_
    --> t : ℝ
    --> ⊢ Real.exp (-(m * m / (2 * v))) * G1 n (1 / (2 * v)) (m / v) (m + t) = (m + t) ^ n * Real.exp (-t ^ 2 / (2 * v))
    · rw [G1, mul_left_comm, ← Real.exp_add]; congr 2; field_simp; /-> ⊢ -m ^ 2 + (m + t) * (-(m + t) + m * 2) = -t ^ 2 -/ ring
    --> ⊢ Real.exp (-(m * m / (2 * v))) * I1 n (1 / (2 * v)) (m / v) = √(Real.pi / (1 / (2 * v))) * mom n m v
    · rw [I1, pref, show 1 / (2 * (1 / (2 * v))) = v by field_simp, div_mul_cancel₀ _ h.ne', show m / v * (m / v) / (4 * (1 / (2 * v))) = m * m / (2 * v) by field_simp; ring, Real.exp_neg]; /-> ⊢ (Real.exp (m * m / (2 * v)))⁻¹ * (√(Real.pi / (1 / (2 * v))) * Real.exp (m * m / (2 * v)) * mom n m v) = … -/ field_simp
  apply mul_left_cancel₀ (a := √(Real.pi / (1 / (2 * v)))) (by positivity)
  --> ⊢ √(Real.pi / (1 / (2 * v))) * mom n (x + y) v = √(Real.pi / (1 / (2 * v))) * …
  refine ((r n (x + y)).eq (HI.sum (range (n + 1)) fun k _ => (r (n - k) y).mul (n.choose k * x ^ k)) fun t => ?_).trans ?_
  --> t : ℝ
  --> ⊢ (x + y + t) ^ n * Real.exp (-t ^ 2 / (2 * v)) = ∑ i ∈ range (n + 1), ↑(n.choose i) * x ^ i * ((y + t) ^ (n - i) * Real.exp (-t ^ 2 / (2 * v)))
  · rw [add_assoc, add_pow, sum_mul]; congr! 1; /-> a✝ : x✝ ∈ range (n + 1)  ⊢ x ^ x✝ * (y + t) ^ (n - x✝) * ↑(n.choose x✝) * Real.exp (-t ^ 2 / (2 * v)) = ↑(n.choose x✝) * x ^ x✝ * ((y + t) ^ (n - x✝) * Real.exp (-t ^ 2 / (2 * v))) -/ ring
  --> ⊢ ∑ i ∈ range (n + 1), ↑(n.choose i) * x ^ i * (√(Real.pi / (1 / (2 * v))) * mom (n - i) y v) = …
  · rw [mul_sum]; congr! 1; /-> a✝ : x✝ ∈ range (n + 1)  ⊢ ↑(n.choose x✝) * x ^ x✝ * (√(Real.pi / (1 / (2 * v))) * mom (n - x✝) y v) = √(Real.pi / (1 / (2 * v))) * (↑(n.choose x✝) * x ^ x✝ * mom (n - x✝) y v) -/ ring
def be (a τ : ℝ) : ℝ := 1 / (1 + a * τ)
lemma be_pos {a τ} (h : 0 < a) (t : 0 ≤ τ) : 0 < be a τ := by unfold be; /-> ⊢ 0 < 1 / (1 + a * τ) -/ positivity
def cv (n k : ℕ) (a b τ : ℝ) : ℝ := √(be a τ) * Real.exp (b * b * τ * be a τ / 4) * n.choose k * be a τ ^ k * mom (n - k) (b * (τ * be a τ / 2)) (τ * be a τ / 2)
lemma G1_conv {a τ} (h : 0 < a) (t : 0 < τ) (n b x) : HI (fun y => G1 n a b y * hk τ (x - y))
    (√(be a τ) * Real.exp (b * b * τ * be a τ / 4) * G1 0 (a * be a τ) (b * be a τ) x * mom n (be a τ * x + b * (τ * be a τ / 2)) (τ * be a τ / 2)) := by
  refine ((G1_hi (a := a + τ⁻¹) (by positivity) n (b + 2 * x / τ)).mul (hk τ x)).congr (fun y => ?_) ?_
  --> y : ℝ  ⊢ hk τ x * G1 n (a + τ⁻¹) (b + 2 * x / τ) y = G1 n a b y * hk τ (x - y)
  · simp only [G1, hk]; rw [mul_mul_mul_comm, mul_mul_mul_comm (y ^ n), ← Real.exp_add, ← Real.exp_add, mul_comm (y ^ n)]; congr 2; /-> ⊢ -τ⁻¹ * x ^ 2 + (-(a + τ⁻¹) * y ^ 2 + (b + 2 * x / τ) * y) = -a * y ^ 2 + b * y + -τ⁻¹ * (x - y) ^ 2 -/ ring
  --> ⊢ hk τ x * I1 n (a + τ⁻¹) (b + 2 * x / τ) = … * …
  · rw [I1, ← mul_assoc]; congr 1
    --> ⊢ hk τ x * pref (a + τ⁻¹) (b + 2 * x / τ) = …
    · simp only [G1, hk, pref, pow_zero, one_mul]; rw [mul_mul_mul_comm, mul_assoc √(be a τ), ← Real.exp_add, ← Real.exp_add, ← Real.sqrt_inv, ← Real.sqrt_mul (by positivity)]
      --> ⊢ √((Real.pi * τ)⁻¹ * (Real.pi / (a + τ⁻¹))) * Real.exp (-τ⁻¹ * x ^ 2 + (b + 2 * x / τ) * (b + 2 * x / τ) / (4 * (a + τ⁻¹))) = √(be a τ) * Real.exp (b * b * τ * be a τ / 4 + (-(a * be a τ) * x ^ 2 + b * be a τ * x))
      unfold be; /-> ⊢ … = √(1 / (1 + a * τ)) * Real.exp (b * b * τ * (1 / (1 + a * τ)) / 4 + (-(a * (1 / (1 + a * τ))) * x ^ 2 + b * (1 / (1 + a * τ)) * x)) -/ congr 2 <;> field_simp <;> ring
    --> ⊢ mom n ((b + 2 * x / τ) * (1 / (2 * (a + τ⁻¹)))) (1 / (2 * (a + τ⁻¹))) = …
    · unfold be; /-> ⊢ … = mom n (1 / (1 + a * τ) * x + b * (τ * (1 / (1 + a * τ)) / 2)) (τ * (1 / (1 + a * τ)) / 2) -/ congr 1 <;> field_simp <;> ring
lemma conv_eq {a τ} (h : 0 < a) (t : 0 ≤ τ) (n b x) : √(be a τ) * Real.exp (b * b * τ * be a τ / 4) * G1 0 (a * be a τ) (b * be a τ) x * mom n (be a τ * x + b * (τ * be a τ / 2)) (τ * be a τ / 2) =
    ∑ k ∈ range (n + 1), cv n k a b τ * G1 k (a * be a τ) (b * be a τ) x := by
  have := be_pos h t
  --> this : 0 < be a τ
  rw [mom_add (by positivity), mul_sum]; congr! 1; simp only [cv, G1]; /-> a✝ : x✝ ∈ range (n + 1)  ⊢ … * (x ^ 0 * Real.exp (-(a * be a τ) * x ^ 2 + b * be a τ * x)) * (↑(n.choose x✝) * (be a τ * x) ^ x✝ * mom (n - x✝) (b * (τ * be a τ / 2)) (τ * be a τ / 2)) = √(be a τ) * Real.exp (b * b * τ * be a τ / 4) * ↑(n.choose x✝) * be a τ ^ x✝ * mom (n - x✝) (b * (τ * be a τ / 2)) (τ * be a τ / 2) * (x ^ x✝ * Real.exp (-(a * be a τ) * x ^ 2 + b * be a τ * x)) -/ ring
lemma sm1_G1 {a τ} (h : 0 < a) (t : 0 ≤ τ) (n b x) : sm1 τ (G1 n a b) x = ∑ k ∈ range (n + 1), cv n k a b τ * G1 k (a * be a τ) (b * be a τ) x := by
  rw [← conv_eq h t, sm1]; split_ifs with z
  --> z : τ = 0
  --> ⊢ G1 n a b x = √(be a τ) * Real.exp (b * b * τ * be a τ / 4) * G1 0 (a * be a τ) (b * be a τ) x * mom n (be a τ * x + b * (τ * be a τ / 2)) (τ * be a τ / 2)
  · have : ∀ n m, mom n m 0 = m ^ n := fun n m => by induction n with | zero => simp [mom] | succ n ih => simp [mom_succ, ih, pow_succ']
    simp [z, be, this, G1, mul_comm]
  --> z : ¬τ = 0
  --> ⊢ ∫ (y : ℝ), G1 n a b y * hk τ (x - y) = √(be a τ) * Real.exp (b * b * τ * be a τ / 4) * G1 0 (a * be a τ) (b * be a τ) x * mom n (be a τ * x + b * (τ * be a τ / 2)) (τ * be a τ / 2)
  · exact (G1_conv h (t.lt_of_ne' z) ..).2
def zz (n : ℕ) (a b : ℝ) (n' : ℕ) (a' b' τ : ℝ) : ℝ := ∑ k ∈ range (n' + 1), cv n' k a' b' τ * I1 (n + k) (a + a' * be a' τ) (b + b' * be a' τ)
lemma G1_mul (n a b n' a' b' x) : G1 n a b x * G1 n' a' b' x = G1 (n + n') (a + a') (b + b') x := by
  simp only [G1]; rw [mul_mul_mul_comm, ← Real.exp_add, pow_add]; congr 2; /-> ⊢ -a * x ^ 2 + b * x + (-a' * x ^ 2 + b' * x) = -(a + a') * x ^ 2 + (b + b') * x -/ ring
lemma G1_neg (n a b x) : G1 n a b (-x) = (-1) ^ n * G1 n a (-b) x := by simp [G1, neg_pow x, mul_assoc]
lemma b1_G1 {a a' τ} (h : 0 < a) (h' : 0 < a') (t : 0 ≤ τ) (n b n' b') : b1 τ (G1 n a b) (G1 n' a' b') = zz n a b n' a' b' τ := by
  have := be_pos h' t
  --> this : 0 < be a' τ
  exact ((HI.sum _ fun k _ => (G1_hi (by positivity) _ _).mul _).congr (fun x => by simp only [sm1_G1 h' t, mul_sum, ← G1_mul, mul_left_comm]) rfl).2
def sy (s : ℕ) (f : ℝ → ℝ) (x : ℝ) : ℝ := f x + (-1) ^ s * f (-x)
lemma neg_nc {f : ℝ → ℝ} (h : f ∈ NC ℝ) : (fun x => f (-x)) ∈ NC ℝ := ⟨h.1.comp measurable_neg, h.2.comp_neg⟩
lemma sy_nc {f} (h : f ∈ NC ℝ) (s) : sy s f ∈ NC ℝ := add_mem h (NC_mul (Bd.const _) (neg_nc h))
lemma sy_neg (s f x) : sy s f (-x) = (-1) ^ s * sy s f x := by rcases neg_one_pow_eq_or ℝ s with h | h <;> simp [sy, h, add_comm]
lemma sm1_mul (τ c f x) : sm1 τ (fun x => c * f x) x = c * sm1 τ f x := by unfold sm1; split_ifs; rfl; /-> h✝ : ¬τ = 0  ⊢ ∫ (y : ℝ), (fun x => c * f x) y * hk τ (x - y) = c * ∫ (y : ℝ), f y * hk τ (x - y) -/ simp only [mul_assoc, integral_const_mul]
lemma b1_neg (τ f n a b) : b1 τ f (fun x => G1 n a b (-x)) = (-1) ^ n * b1 τ f (G1 n a (-b)) := by simp only [G1_neg, b1, sm1_mul, ← integral_const_mul, mul_left_comm]
lemma b1_sy {τ} (t : 0 ≤ τ) {f g} (hf : f ∈ NC ℝ) (hg : g ∈ NC ℝ) (s s') : b1 τ (sy s f) (sy s' g) = (1 + (-1) ^ (s + s')) * (b1 τ f g + (-1) ^ s' * b1 τ f fun x => g (-x)) := by
  have i : ∀ g ∈ NC ℝ, HI (fun x => f x * sm1 τ g x) (b1 τ f g) := fun g hg => ⟨hf.1.int (by
    --> hg✝ : g✝ ∈ NC ℝ  ⊢ Integrable (sm1 τ g) volume
    unfold sm1; split_ifs with z; exacts [hg.2, hg.2.integrable_convolution (ContinuousLinearMap.mul ℝ ℝ) (hk_nc (t.lt_of_ne' z)).2]), rfl⟩
  have a : ∀ x, sm1 τ (sy s' g) x = sm1 τ g x + (-1) ^ s' * sm1 τ (fun x => g (-x)) x := fun x => by
    --> x : ℝ  ⊢ sm1 τ (sy s' g) x = sm1 τ g x + (-1) ^ s' * sm1 τ (fun x => g (-x)) x
    unfold sm1 sy; split_ifs with z; /-> z : τ = 0  ⊢ g x + (-1) ^ s' * g (-x) = g x + (-1) ^ s' * (fun x => g (-x)) x -/ rfl
    --> z : ¬τ = 0
    --> ⊢ ∫ (y : ℝ), (g y + (-1) ^ s' * g (-y)) * hk τ (x - y) = (∫ (y : ℝ), g y * hk τ (x - y)) + (-1) ^ s' * ∫ (y : ℝ), (fun x => g (-x)) y * hk τ (x - y)
    have b := (hk_nc (t.lt_of_ne' z)).1.comp (measurable_const_sub x)
    --> b : Bd fun x_1 => hk τ (x - x_1)
    simp only [mul_comm _ (hk _ _)]
    --> ⊢ ∫ (y : ℝ), hk τ (x - y) * (g y + (-1) ^ s' * g (-y)) = (∫ (y : ℝ), hk τ (x - y) * g y) + (-1) ^ s' * ∫ (y : ℝ), hk τ (x - y) * g (-y)
    exact ((HI.add ⟨b.int hg.2, rfl⟩ (HI.mul ⟨b.int (neg_nc hg).2, rfl⟩ _)).congr (fun y => by ring) rfl).2
  have b : ∀ x, sm1 τ (fun x => g (-x)) x = sm1 τ g (-x) := fun x => by
    --> x : ℝ  ⊢ sm1 τ (fun x => g (-x)) x = sm1 τ g (-x)
    unfold sm1; split_ifs; rfl; rw [← integral_neg_eq_self]; congr 1; ext y; simp only [hk, neg_neg]; /-> h✝ : ¬τ = 0;  y : ℝ  ⊢ g y * ((√(Real.pi * τ))⁻¹ * Real.exp (-τ⁻¹ * (x - -y) ^ 2)) = g y * ((√(Real.pi * τ))⁻¹ * Real.exp (-τ⁻¹ * (-x - y) ^ 2)) -/ ring_nf
  have k := (i g hg).add ((i _ (neg_nc hg)).mul ((-1) ^ s'))
  --> k : HI (fun x => f x * sm1 τ g x + (-1) ^ s' * (f x * sm1 τ (fun x => g (-x)) x)) (b1 τ f g + (-1) ^ s' * b1 τ f fun x => g (-x))
  refine ((k.add ((k.comp (Measure.measurePreserving_neg volume)).mul ((-1) ^ (s + s')))).congr (fun x => ?_) (by ring)).2
  --> x : ℝ
  --> ⊢ f x * sm1 τ g x + (-1) ^ s' * (f x * sm1 τ (fun x => g (-x)) x) + (-1) ^ (s + s') * (f (-x) * sm1 τ g (-x) + (-1) ^ s' * (f (-x) * sm1 τ (fun x => g (-x)) (-x))) = sy s f x * sm1 τ (sy s' g) x
  simp only [a, b, neg_neg, sy, pow_add]; /-> ⊢ f x * sm1 τ g x + (-1) ^ s' * (f x * sm1 τ g (-x)) + (-1) ^ s * (-1) ^ s' * (f (-x) * sm1 τ g (-x) + (-1) ^ s' * (f (-x) * sm1 τ g x)) = (f x + (-1) ^ s * f (-x)) * (sm1 τ g x + (-1) ^ s' * sm1 τ g (-x)) -/ rcases neg_one_pow_eq_or ℝ s' with h | h <;> rw [h] <;> ring
def zs (s s' n : ℕ) (a b : ℝ) (n' : ℕ) (a' b' τ : ℝ) : ℝ := (1 + (-1) ^ (s + s')) * (zz n a b n' a' b' τ + (-1) ^ (s' + n') * zz n a b n' a' (-b') τ)
lemma b1_sG {a a' τ} (h : 0 < a) (h' : 0 < a') (t : 0 ≤ τ) (s s' n b n' b') : b1 τ (sy s (G1 n a b)) (sy s' (G1 n' a' b')) = zs s s' n a b n' a' b' τ := by
  rw [b1_sy t (G1_nc h ..) (G1_nc h' ..), b1_neg, b1_G1 h h' t, b1_G1 h h' t, zs]; /-> ⊢ (1 + (-1) ^ (s + s')) * (zz n a b n' a' b' τ + (-1) ^ s' * ((-1) ^ n' * zz n a b n' a' (-b') τ)) = (1 + (-1) ^ (s + s')) * (zz n a b n' a' b' τ + (-1) ^ (s' + n') * zz n a b n' a' (-b') τ) -/ ring
def x1 (i j : ℕ) (β u v : ℝ) : ℝ := ∑ k ∈ range (j + 1), j.choose k * β ^ k * mom (j - k) 0 v * mom (i + k) 0 u
/-- A polynomial in `x` and `y`, as a list of monomials. -/
abbrev Po := List (ℝ × ℕ × ℕ)
def Po.ev (Y : Po) (x y : ℝ) : ℝ := (Y.map fun m => m.1 * (x ^ m.2.1 * y ^ m.2.2)).sum
def Po.mul (Y Z : Po) : Po := Y.flatMap fun m => Z.map fun k => (m.1 * k.1, m.2.1 + k.2.1, m.2.2 + k.2.2)
def Po.pair (Y Z : Po) (F : T4) : ℝ := (Y.map fun m => (Z.map fun k => m.1 * k.1 * F m.2.1 m.2.2 k.2.1 k.2.2).sum).sum
def Po.xy (Y Z : Po) (β u v : ℝ) : ℝ := Y.pair Z fun i j k l => x1 i k β u v * x1 j l β u v
def Tm (Y : Po) (s n : ℕ) (a b : ℝ) : F1 := (Y.map fun m => m.1 • P3 (G1 m.2.1 a 0) (G1 m.2.2 a 0) (sy s (G1 n a b))).sum
def rd (s n : ℕ) (a b : ℝ) (x : Space) : ℝ := G1 0 a 0 (x 0) * G1 0 a 0 (x 1) * sy s (G1 n a b) (x 2)
lemma Tm_cons (m Y s n a b) : Tm (m :: Y) s n a b = m.1 • P3 (G1 m.2.1 a 0) (G1 m.2.2 a 0) (sy s (G1 n a b)) + Tm Y s n a b := List.sum_cons
lemma Tm_val {a} (h : 0 < a) (Y s n b x) : (Tm Y s n a b).1 x = Y.ev (x 0) (x 1) * rd s n a b x := by
  induction Y with
  --> ⊢ ↑(Tm [] s n a b) x = Po.ev [] (x.ofLp 0) (x.ofLp 1) * rd s n a b x
  | nil => simp [Tm, Po.ev]
  --> m : ℝ × ℕ × ℕ;  Y : List (ℝ × ℕ × ℕ)
  --> ih : ↑(Tm Y s n a b) x = Po.ev Y (x.ofLp 0) (x.ofLp 1) * rd s n a b x
  --> ⊢ ↑(Tm (m :: Y) s n a b) x = Po.ev (m :: Y) (x.ofLp 0) (x.ofLp 1) * rd s n a b x
  | cons m Y ih => simp [Tm_cons, ih, Po.ev, P3_val (G1_nc h ..) (G1_nc h ..) (sy_nc (G1_nc h ..) _), rd, G1]; ring
lemma BT_Tm {a a' τ} (h : 0 < a) (h' : 0 < a') (t : 0 ≤ τ) (Y Z s s' n b n' b') : BT τ (Tm Y s n a b) (Tm Z s' n' a' b') =
    2 * Real.pi * be a' τ * (1 / (2 * (a + a' * be a' τ))) * Y.xy Z (be a' τ) (1 / (2 * (a + a' * be a' τ))) (τ * be a' τ / 2) * zs s s' n a b n' a' b' τ := by
  have p := be_pos h' t
  --> p : 0 < be a' τ
  have z : ∀ i j, zz i a 0 j a' 0 τ = √(be a' τ) * √(Real.pi / (a + a' * be a' τ)) * x1 i j (be a' τ) (1 / (2 * (a + a' * be a' τ))) (τ * be a' τ / 2) := fun i j => by
    --> i j : ℕ
    --> ⊢ zz i a 0 j a' 0 τ = √(be a' τ) * √(Real.pi / (a + a' * be a' τ)) * x1 i j (be a' τ) (1 / (2 * (a + a' * be a' τ))) (τ * be a' τ / 2)
    rw [zz, x1, mul_sum]; congr! 1; simp only [cv, I1, pref, zero_mul, add_zero, zero_div, Real.exp_zero]; /-> a✝ : x✝ ∈ range (j + 1)  ⊢ √(be a' τ) * 1 * ↑(j.choose x✝) * be a' τ ^ x✝ * mom (j - x✝) 0 (τ * be a' τ / 2) * (√(Real.pi / (a + a' * be a' τ)) * 1 * mom (i + x✝) 0 (1 / (2 * (a + a' * be a' τ)))) = … * (↑(j.choose x✝) * be a' τ ^ x✝ * mom (j - x✝) 0 (τ * be a' τ / 2) * mom (i + x✝) 0 (1 / (2 * (a + a' * be a' τ)))) -/ ring
  rw [show 2 * Real.pi * be a' τ * (1 / (2 * (a + a' * be a' τ))) = √(be a' τ) ^ 2 * √(Real.pi / (a + a' * be a' τ)) ^ 2 by rw [Real.sq_sqrt p.le, Real.sq_sqrt (by positivity)]; /-> ⊢ 2 * Real.pi * be a' τ * (1 / (2 * (a + a' * be a' τ))) = be a' τ * (Real.pi / (a + a' * be a' τ)) -/ field_simp]
  --> ⊢ … = √(be a' τ) ^ 2 * √(Real.pi / (a + a' * be a' τ)) ^ 2 * … * zs s s' n a b n' a' b' τ
  generalize 1 / (2 * (a + a' * be a' τ)) = u, √(Real.pi / (a + a' * be a' τ)) = w at z ⊢
  --> u w : ℝ;  z : ∀ (i j : ℕ), zz i a 0 j a' 0 τ = √(be a' τ) * w * x1 i j (be a' τ) u (τ * be a' τ / 2)
  --> ⊢ … = √(be a' τ) ^ 2 * w ^ 2 * Y.xy Z (be a' τ) u (τ * be a' τ / 2) * zs s s' n a b n' a' b' τ
  induction Y with
  --> ⊢ ((BT τ) (Tm [] s n a b)) (Tm Z s' n' a' b') = √(be a' τ) ^ 2 * w ^ 2 * Po.xy [] Z (be a' τ) u (τ * be a' τ / 2) * zs s s' n a b n' a' b' τ
  | nil => simp [Tm, Po.xy, Po.pair]
  | cons m Y ih =>
    --> m : ℝ × ℕ × ℕ;  Y : List (ℝ × ℕ × ℕ)
    --> ih : ((BT τ) (Tm Y s n a b)) (Tm Z s' n' a' b') = √(be a' τ) ^ 2 * w ^ 2 * Po.xy Y Z (be a' τ) u (τ * be a' τ / 2) * zs s s' n a b n' a' b' τ
    --> ⊢ ((BT τ) (Tm (m :: Y) s n a b)) (Tm Z s' n' a' b') = √(be a' τ) ^ 2 * w ^ 2 * Po.xy (m :: Y) Z (be a' τ) u (τ * be a' τ / 2) * zs s s' n a b n' a' b' τ
    rw [Tm_cons, LinearMap.BilinForm.add_left, ih]; simp only [Po.xy, Po.pair, List.map_cons, List.sum_cons, mul_add, add_mul]; congr 1; clear ih
    --> ⊢ ((BT τ) (m.1 • P3 (G1 m.2.1 a 0) (G1 m.2.2 a 0) (sy s (G1 n a b)))) (Tm Z s' n' a' b') = √(be a' τ) ^ 2 * w ^ 2 * (List.map (fun k => m.1 * k.1 * (x1 m.2.1 k.2.1 (be a' τ) u (τ * be a' τ / 2) * x1 m.2.2 k.2.2 (be a' τ) u (τ * be a' τ / 2))) Z).sum * zs s s' n a b n' a' b' τ
    induction Z with
    --> ⊢ … (Tm [] s' n' a' b') = √(be a' τ) ^ 2 * w ^ 2 * (List.map … []).sum * zs s s' n a b n' a' b' τ
    | nil => simp [Tm]
    | cons k Z ih =>
      --> k : ℝ × ℕ × ℕ;  Z : List (ℝ × ℕ × ℕ)
      --> ih : ((BT τ) (m.1 • P3 (G1 m.2.1 a 0) (G1 m.2.2 a 0) (sy s (G1 n a b)))) (Tm Z s' n' a' b') = √(be a' τ) ^ 2 * w ^ 2 * (List.map (fun k => m.1 * k.1 * (x1 m.2.1 k.2.1 (be a' τ) u (τ * be a' τ / 2) * x1 m.2.2 k.2.2 (be a' τ) u (τ * be a' τ / 2))) Z).sum * zs s s' n a b n' a' b' τ
      --> ⊢ … (Tm (k :: Z) s' n' a' b') = √(be a' τ) ^ 2 * w ^ 2 * (List.map … (k :: Z)).sum * zs s s' n a b n' a' b' τ
      rw [Tm_cons, map_add, ih]
      --> ⊢ … (k.1 • P3 (G1 k.2.1 a' 0) (G1 k.2.2 a' 0) (sy s' (G1 n' a' b'))) + √(be a' τ) ^ 2 * w ^ 2 * (List.map … Z).sum * zs s s' n a b n' a' b' τ = √(be a' τ) ^ 2 * w ^ 2 * (List.map (fun k => m.1 * k.1 * (x1 m.2.1 k.2.1 (be a' τ) u (τ * be a' τ / 2) * x1 m.2.2 k.2.2 (be a' τ) u (τ * be a' τ / 2))) (k :: Z)).sum * zs s s' n a b n' a' b' τ
      simp [BT_P3 t (G1_nc h ..) (G1_nc h ..) (sy_nc (G1_nc h ..) _) (G1_nc h' ..) (G1_nc h' ..) (sy_nc (G1_nc h' ..) _), b1_G1 h h' t, b1_sG h h' t, z]; ring
/-- The real and imaginary parts of `(x + iy)^m`, for `m ≤ 3`. -/
def Yh : ℕ → Po
  | 0 => [(1, 0, 0)] | 1 => [(1, 1, 0)] | 2 => [(1, 0, 1)] | 3 => [(1, 2, 0), (-1, 0, 2)] | 4 => [(2, 1, 1)]
  | 5 => [(1, 3, 0), (-3, 1, 2)] | _ => [(3, 2, 1), (-1, 0, 3)]
def Yl (t l : ℕ) : Po := if l = 0 then Yh t else (Yh t).mul [(1, 2, 0), (1, 0, 2)]
lemma Po.ev_mul (Y Z : Po) (x y) : (Y.mul Z).ev x y = Y.ev x y * Z.ev x y := by
  induction Y with
  --> ⊢ (mul [] Z).ev x y = ev [] x y * Z.ev x y
  | nil => simp [Po.mul, Po.ev]
  | cons m Y ih =>
    --> m : ℝ × ℕ × ℕ;  Y : List (ℝ × ℕ × ℕ);  ih : (mul Y Z).ev x y = ev Y x y * Z.ev x y
    --> ⊢ (mul (m :: Y) Z).ev x y = ev (m :: Y) x y * Z.ev x y
    simp only [Po.mul, Po.ev, List.flatMap_cons, List.map_append, List.sum_append, List.map_cons, List.sum_cons, add_mul] at ih ⊢
    --> ih : (List.map (fun m => m.1 * (x ^ m.2.1 * y ^ m.2.2)) (List.flatMap (fun m => List.map (fun k => (m.1 * k.1, m.2.1 + k.2.1, m.2.2 + k.2.2)) Z) Y)).sum = (List.map (fun m => m.1 * (x ^ m.2.1 * y ^ m.2.2)) Y).sum * (List.map (fun m => m.1 * (x ^ m.2.1 * y ^ m.2.2)) Z).sum
    --> ⊢ (long)
    rw [ih, List.map_map]; congr 1; rw [← List.sum_map_mul_left]; congr 2; ext k; simp; /-> k : ℝ × ℕ × ℕ  ⊢ m.1 * k.1 * (x ^ (m.2.1 + k.2.1) * y ^ (m.2.2 + k.2.2)) = m.1 * (x ^ m.2.1 * y ^ m.2.2) * (k.1 * (x ^ k.2.1 * y ^ k.2.2)) -/ ring
lemma Yl_ev (t l x y) : (Yl t l).ev x y = (Yh t).ev x y * if l = 0 then 1 else x ^ 2 + y ^ 2 := by
  unfold Yl; split_ifs; simp; rw [Po.ev_mul]; /-> h✝ : ¬l = 0  ⊢ (Yh t).ev x y * Po.ev [(1, 2, 0), (1, 0, 2)] x y = (Yh t).ev x y * (x ^ 2 + y ^ 2) -/ simp [Po.ev]
def xl (m l l' : ℕ) (β u v : ℝ) : ℝ := if l' = 0 then (if l = 0 then 1 else 2 * (m + 1) * u) else
  if l = 0 then 2 * (m + 1) * (v + β * β * u) else 4 * (m + 1) * u * ((m + 1) * v + (m + 2) * β * β * u)
def nY (m : ℕ) : ℝ := if m < 2 then 1 else if m = 2 then 4 else 24
set_option maxHeartbeats 4000000 in
lemma Yl_xy {t t'} (h : t < 7) (h' : t' < 7) (l l' β u v) : (Yl t l).xy (Yl t' l') β u v = if t = t' then nY ((t + 1) / 2) * (β * u) ^ ((t + 1) / 2) * xl ((t + 1) / 2) l l' β u v else 0 := by
  have e : x1 0 0 β u v = 1 * β ^ 0 * v ^ 0 * u ^ 0 ∧
      x1 0 1 β u v = 0 ∧
      x1 0 2 β u v = 1 * β ^ 0 * v ^ 1 * u ^ 0 + 1 * β ^ 2 * v ^ 0 * u ^ 1 ∧
      x1 0 3 β u v = 0 ∧
      x1 0 4 β u v = 3 * β ^ 0 * v ^ 2 * u ^ 0 + 6 * β ^ 2 * v ^ 1 * u ^ 1 + 3 * β ^ 4 * v ^ 0 * u ^ 2 ∧
      x1 0 5 β u v = 0 ∧
      x1 1 0 β u v = 0 ∧
      x1 1 1 β u v = 1 * β ^ 1 * v ^ 0 * u ^ 1 ∧
      x1 1 2 β u v = 0 ∧
      x1 1 3 β u v = 3 * β ^ 1 * v ^ 1 * u ^ 1 + 3 * β ^ 3 * v ^ 0 * u ^ 2 ∧
      x1 1 4 β u v = 0 ∧
      x1 1 5 β u v = 15 * β ^ 1 * v ^ 2 * u ^ 1 + 30 * β ^ 3 * v ^ 1 * u ^ 2 + 15 * β ^ 5 * v ^ 0 * u ^ 3 ∧
      x1 2 0 β u v = 1 * β ^ 0 * v ^ 0 * u ^ 1 ∧
      x1 2 1 β u v = 0 ∧
      x1 2 2 β u v = 1 * β ^ 0 * v ^ 1 * u ^ 1 + 3 * β ^ 2 * v ^ 0 * u ^ 2 ∧
      x1 2 3 β u v = 0 ∧
      x1 2 4 β u v = 3 * β ^ 0 * v ^ 2 * u ^ 1 + 18 * β ^ 2 * v ^ 1 * u ^ 2 + 15 * β ^ 4 * v ^ 0 * u ^ 3 ∧
      x1 2 5 β u v = 0 ∧
      x1 3 0 β u v = 0 ∧
      x1 3 1 β u v = 3 * β ^ 1 * v ^ 0 * u ^ 2 ∧
      x1 3 2 β u v = 0 ∧
      x1 3 3 β u v = 9 * β ^ 1 * v ^ 1 * u ^ 2 + 15 * β ^ 3 * v ^ 0 * u ^ 3 ∧
      x1 3 4 β u v = 0 ∧
      x1 3 5 β u v = 45 * β ^ 1 * v ^ 2 * u ^ 2 + 150 * β ^ 3 * v ^ 1 * u ^ 3 + 105 * β ^ 5 * v ^ 0 * u ^ 4 ∧
      x1 4 0 β u v = 3 * β ^ 0 * v ^ 0 * u ^ 2 ∧
      x1 4 1 β u v = 0 ∧
      x1 4 2 β u v = 3 * β ^ 0 * v ^ 1 * u ^ 2 + 15 * β ^ 2 * v ^ 0 * u ^ 3 ∧
      x1 4 3 β u v = 0 ∧
      x1 4 4 β u v = 9 * β ^ 0 * v ^ 2 * u ^ 2 + 90 * β ^ 2 * v ^ 1 * u ^ 3 + 105 * β ^ 4 * v ^ 0 * u ^ 4 ∧
      x1 4 5 β u v = 0 ∧
      x1 5 0 β u v = 0 ∧
      x1 5 1 β u v = 15 * β ^ 1 * v ^ 0 * u ^ 3 ∧
      x1 5 2 β u v = 0 ∧
      x1 5 3 β u v = 45 * β ^ 1 * v ^ 1 * u ^ 3 + 105 * β ^ 3 * v ^ 0 * u ^ 4 ∧
      x1 5 4 β u v = 0 ∧
      x1 5 5 β u v = 225 * β ^ 1 * v ^ 2 * u ^ 3 + 1050 * β ^ 3 * v ^ 1 * u ^ 4 + 945 * β ^ 5 * v ^ 0 * u ^ 5 := by
    simp [x1, sum_range_succ, mom, Nat.choose]; and_intros <;> ring
  unfold Yl xl
  --> ⊢ (if l = 0 then Yh t else (Yh t).mul [(1, 2, 0), (1, 0, 2)]).xy (if l' = 0 then Yh t' else (Yh t').mul [(1, 2, 0), (1, 0, 2)]) β u v = if t = t' then … * if l' = 0 then if l = 0 then 1 else 2 * (↑((t + 1) / 2) + 1) * u else if l = 0 then 2 * (↑((t + 1) / 2) + 1) * (v + β * β * u) else 4 * (↑((t + 1) / 2) + 1) * u * ((↑((t + 1) / 2) + 1) * v + (↑((t + 1) / 2) + 2) * β * β * u) else 0
  by_cases a : l = 0 <;> by_cases b : l' = 0 <;> simp only [a, b, if_true, if_false] <;> clear a b <;> interval_cases t <;> interval_cases t' <;>
    simp only [Yh, Po.xy, Po.pair, Po.mul, List.flatMap_cons, List.flatMap_nil, List.map, List.cons_append, List.nil_append, List.sum_cons, List.sum_nil, Nat.reduceAdd, Nat.reduceDiv, e, nY, Nat.reduceEqDiff, Nat.reduceLT, if_true, if_false] <;> ring
def kap (i j k l r : ℕ) : ℝ := ∑ a ∈ range (k + 1), ∑ b ∈ range (l + 1), if a + b = r then
  k.choose a * l.choose b * (mom (k - a) 0 1 * mom (l - b) 0 1) * (mom (i + a) 0 1 * mom (j + b) 0 1) else 0
lemma mom0 (n v) : mom n 0 v = mom n 0 1 * v ^ (n / 2) ∧ (n % 2 = 1 → mom n 0 1 = 0) := by
  induction n using Nat.twoStepInduction with
  --> ⊢ mom 0 0 v = mom 0 0 1 * v ^ (0 / 2) ∧ (0 % 2 = 1 → mom 0 0 1 = 0)
  | zero => simp [mom]
  --> ⊢ mom 1 0 v = mom 1 0 1 * v ^ (1 / 2) ∧ (1 % 2 = 1 → mom 1 0 1 = 0)
  | one => simp [mom]
  --> ih : mom n 0 v = mom n 0 1 * v ^ (n / 2) ∧ (n % 2 = 1 → mom n 0 1 = 0)
  --> a✝ : mom (n + 1) 0 v = mom (n + 1) 0 1 * v ^ ((n + 1) / 2) ∧ ((n + 1) % 2 = 1 → mom (n + 1) 0 1 = 0)
  --> ⊢ mom (n + 2) 0 v = mom (n + 2) 0 1 * v ^ ((n + 2) / 2) ∧ ((n + 2) % 2 = 1 → mom (n + 2) 0 1 = 0)
  | more n ih _ => exact ⟨by simp [mom, ih.1]; ring, fun h => by simp [mom, ih.2 (by omega)]⟩
lemma mom0_mul (n m v) : mom n 0 v * mom m 0 v = mom n 0 1 * mom m 0 1 * v ^ ((n + m) / 2) := by
  rw [(mom0 n v).1, (mom0 m v).1]
  --> ⊢ mom n 0 1 * v ^ (n / 2) * (mom m 0 1 * v ^ (m / 2)) = mom n 0 1 * mom m 0 1 * v ^ ((n + m) / 2)
  by_cases h : n % 2 = 1; /-> h : n % 2 = 1 -/ simp [(mom0 n v).2 h]
  --> h : ¬n % 2 = 1
  rw [show (n + m) / 2 = n / 2 + m / 2 by omega]; /-> ⊢ mom n 0 1 * v ^ (n / 2) * (mom m 0 1 * v ^ (m / 2)) = mom n 0 1 * mom m 0 1 * v ^ (n / 2 + m / 2) -/ ring
lemma x1_mul (i j k l β u v) : x1 i k β u v * x1 j l β u v = ∑ r ∈ range (k + l + 1), kap i j k l r * (β ^ r * u ^ ((i + j + r) / 2) * v ^ ((k + l - r) / 2)) := by
  rw [x1, x1, sum_mul_sum]; simp only [kap, sum_mul]
  --> ⊢ ∑ i_1 ∈ range (k + 1), ∑ j_1 ∈ range (l + 1), ↑(k.choose i_1) * β ^ i_1 * mom (k - i_1) 0 v * mom (i + i_1) 0 u * (↑(l.choose j_1) * β ^ j_1 * mom (l - j_1) 0 v * mom (j + j_1) 0 u) = ∑ r ∈ range (k + l + 1), ∑ x ∈ range (k + 1), ∑ i_1 ∈ range (l + 1), (if x + i_1 = r then ↑(k.choose x) * ↑(l.choose i_1) * (mom (k - x) 0 1 * mom (l - i_1) 0 1) * (mom (i + x) 0 1 * mom (j + i_1) 0 1) else 0) * …
  symm; rw [sum_comm]; refine sum_congr rfl fun a ha => ?_
  --> a : ℕ;  ha : a ∈ range (k + 1)
  --> ⊢ ∑ x ∈ range (k + l + 1), ∑ i_1 ∈ range (l + 1), (if a + i_1 = x then ↑(k.choose a) * ↑(l.choose i_1) * (mom (k - a) 0 1 * mom (l - i_1) 0 1) * (mom (i + a) 0 1 * mom (j + i_1) 0 1) else 0) * (β ^ x * u ^ ((i + j + x) / 2) * v ^ ((k + l - x) / 2)) = ∑ j_1 ∈ range (l + 1), ↑(k.choose a) * β ^ a * mom (k - a) 0 v * mom (i + a) 0 u * …
  rw [sum_comm]; refine sum_congr rfl fun b hb => ?_
  --> b : ℕ;  hb : b ∈ range (l + 1)
  --> ⊢ ∑ x ∈ range (k + l + 1), (if a + b = x then ↑(k.choose a) * ↑(l.choose b) * (mom (k - a) 0 1 * mom (l - b) 0 1) * (mom (i + a) 0 1 * mom (j + b) 0 1) else 0) * … = … * (↑(l.choose b) * β ^ b * mom (l - b) 0 v * mom (j + b) 0 u)
  simp only [mem_range] at ha hb
  --> ha : a < k + 1;  hb : b < l + 1
  simp only [ite_mul, zero_mul, sum_ite_eq, mem_range]; rw [if_pos (by omega)]
  --> ⊢ … * (β ^ (a + b) * u ^ ((i + j + (a + b)) / 2) * v ^ ((k + l - (a + b)) / 2)) = …
  have h1 := mom0_mul (k - a) (l - b) v
  --> h1 : mom (k - a) 0 v * mom (l - b) 0 v = mom (k - a) 0 1 * mom (l - b) 0 1 * v ^ ((k - a + (l - b)) / 2)
  have h2 := mom0_mul (i + a) (j + b) u
  --> h2 : mom (i + a) 0 u * mom (j + b) 0 u = mom (i + a) 0 1 * mom (j + b) 0 1 * u ^ ((i + a + (j + b)) / 2)
  rw [show k + l - (a + b) = k - a + (l - b) by omega, show i + j + (a + b) = i + a + (j + b) by omega, pow_add]
  --> ⊢ … * (β ^ a * β ^ b * u ^ ((i + a + (j + b)) / 2) * v ^ ((k - a + (l - b)) / 2)) = …
  linear_combination -(k.choose a * l.choose b * β ^ a * β ^ b) * congrArg₂ (· * ·) h1 h2
def Po.Deg (Y : Po) (d : ℕ) : Prop := ∀ m ∈ Y, m.2.1 + m.2.2 = d
lemma Yh_deg {t} (h : t < 7) : (Yh t).Deg ((t + 1) / 2) := by interval_cases t <;> simp [Po.Deg, Yh]
lemma Po.Deg.mul {Y Z : Po} {d e} (h : Y.Deg d) (k : Z.Deg e) : (Y.mul Z).Deg (d + e) := fun m hm => by
  --> ⊢ m.2.1 + m.2.2 = d + e
  obtain ⟨a, ha, hm⟩ := List.mem_flatMap.1 hm
  --> a : ℝ × ℕ × ℕ;  ha : a ∈ Y;  hm : m ∈ List.map (fun k => (a.1 * k.1, a.2.1 + k.2.1, a.2.2 + k.2.2)) Z
  obtain ⟨b, hb, rfl⟩ := List.mem_map.1 hm
  --> b : ℝ × ℕ × ℕ;  hb : b ∈ Z;  hm✝ : (a.1 * b.1, a.2.1 + b.2.1, a.2.2 + b.2.2) ∈ Y.mul Z
  --> hm : (a.1 * b.1, a.2.1 + b.2.1, a.2.2 + b.2.2) ∈ List.map (fun k => (a.1 * k.1, a.2.1 + k.2.1, a.2.2 + k.2.2)) Z
  --> ⊢ (a.1 * b.1, a.2.1 + b.2.1, a.2.2 + b.2.2).2.1 + (a.1 * b.1, a.2.1 + b.2.1, a.2.2 + b.2.2).2.2 = d + e
  have := h a ha; have := k b hb; dsimp; /-> this✝ : a.2.1 + a.2.2 = d;  this : b.2.1 + b.2.2 = e  ⊢ a.2.1 + b.2.1 + (a.2.2 + b.2.2) = d + e -/ omega
lemma Po.xy_deg {Y Z : Po} {d e} (h : Y.Deg d) (k : Z.Deg e) (β u v) : Y.xy Z β u v = ∑ r ∈ range (e + 1), Y.pair Z (fun i j k l => kap i j k l r) * (β ^ r * u ^ ((d + r) / 2) * v ^ ((e - r) / 2)) := by
  simp only [Po.xy, Po.pair, ← Fin.sum_univ_fun_getElem, sum_mul]
  --> ⊢ ∑ i, ∑ i_1, Y[↑i].1 * Z[↑i_1].1 * (x1 Y[↑i].2.1 Z[↑i_1].2.1 β u v * x1 Y[↑i].2.2 Z[↑i_1].2.2 β u v) = ∑ x ∈ range (e + 1), ∑ x_1, ∑ i, Y[↑x_1].1 * Z[↑i].1 * kap Y[↑x_1].2.1 Y[↑x_1].2.2 Z[↑i].2.1 Z[↑i].2.2 x * (β ^ x * u ^ ((d + x) / 2) * v ^ ((e - x) / 2))
  symm; rw [sum_comm]; refine sum_congr rfl fun a _ => ?_
  --> a : Fin (List.length Y);  x✝ : a ∈ univ
  --> ⊢ ∑ x ∈ range (e + 1), ∑ i, Y[↑a].1 * Z[↑i].1 * kap Y[↑a].2.1 Y[↑a].2.2 Z[↑i].2.1 Z[↑i].2.2 x * … = ∑ i, Y[↑a].1 * Z[↑i].1 * (x1 Y[↑a].2.1 Z[↑i].2.1 β u v * x1 Y[↑a].2.2 Z[↑i].2.2 β u v)
  rw [sum_comm]; refine sum_congr rfl fun b _ => ?_
  --> b : Fin (List.length Z);  x✝ : b ∈ univ
  --> ⊢ ∑ x ∈ range (e + 1), Y[↑a].1 * Z[↑b].1 * kap Y[↑a].2.1 Y[↑a].2.2 Z[↑b].2.1 Z[↑b].2.2 x * … = Y[↑a].1 * Z[↑b].1 * (x1 Y[↑a].2.1 Z[↑b].2.1 β u v * x1 Y[↑a].2.2 Z[↑b].2.2 β u v)
  rw [x1_mul, h _ (List.getElem_mem _), k _ (List.getElem_mem _), mul_sum]; /-> ⊢ … = ∑ i ∈ range (e + 1), Y[↑a].1 * Z[↑b].1 * (kap Y[↑a].2.1 Y[↑a].2.2 Z[↑b].2.1 Z[↑b].2.2 i * (β ^ i * u ^ ((d + i) / 2) * v ^ ((e - i) / 2))) -/ simp only [mul_assoc]
lemma rd_mul (s n a b s' n' a' b' x) : rd s n a b x * rd s' n' a' b' x = ∑ r ∈ range 2, (-1) ^ (r * (s' + n')) * rd (s + s') (n + n') (a + a') (b + (-1) ^ r * b') x := by
  have : ∀ x, G1 0 (a + a') 0 x = G1 0 a 0 x * G1 0 a' 0 x := by simp [G1_mul]
  simp [sum_range_succ, rd, sy, this, ← G1_mul, G1_neg n', pow_add]
  rcases neg_one_pow_eq_or ℝ s' with h | h <;> rcases neg_one_pow_eq_or ℝ n' with k | k <;> rw [h, k] <;> ring
lemma rd_mod {s t} (h : s % 2 = t % 2) : rd s = rd t := by ext; /-> x✝² x✝¹ : ℝ;  x✝ : Space  ⊢ rd s x✝³ x✝² x✝¹ x✝ = rd t x✝³ x✝² x✝¹ x✝ -/ simp only [rd, sy, neg_pow_mod h]
def nuc (A : ℝ) : Space := !₂[0, 0, A]
lemma gauss_nuc (γ A x) : Real.exp (-γ * ds x (nuc A)) = Real.exp (-γ * A * A) * (G1 0 γ 0 (x 0) * G1 0 γ 0 (x 1) * G1 0 γ (2 * γ * A) (x 2)) := by
  simp [G1, ← Real.exp_add, ds, nuc, Fin.sum_univ_three]; /-> ⊢ -(γ * (x.ofLp 0 ^ 2 + x.ofLp 1 ^ 2 + (x.ofLp 2 - A) ^ 2)) = -(γ * A * A) + (-(γ * x.ofLp 0 ^ 2) + -(γ * x.ofLp 1 ^ 2) + (-(γ * x.ofLp 2 ^ 2) + 2 * γ * A * x.ofLp 2)) -/ ring
lemma gauss_rd (γ A x) : Real.exp (-γ * ds x (nuc (-A))) + Real.exp (-γ * ds x (nuc A)) = Real.exp (-γ * A * A) * rd 0 0 γ (2 * γ * A) x := by
  rw [gauss_nuc, gauss_nuc]; simp [rd, sy, G1_neg]; /-> ⊢ Real.exp (-(γ * A * A)) * (G1 0 γ 0 (x.ofLp 0) * G1 0 γ 0 (x.ofLp 1) * G1 0 γ (-(2 * γ * A)) (x.ofLp 2)) + Real.exp (-(γ * A * A)) * (G1 0 γ 0 (x.ofLp 0) * G1 0 γ 0 (x.ofLp 1) * G1 0 γ (2 * γ * A) (x.ofLp 2)) = Real.exp (-(γ * A * A)) * (G1 0 γ 0 (x.ofLp 0) * G1 0 γ 0 (x.ofLp 1) * (G1 0 γ (2 * γ * A) (x.ofLp 2) + G1 0 γ (-(2 * γ * A)) (x.ofLp 2))) -/ ring
def cY (t : ℕ) : ℕ := if t = 0 then 0 else (t + 1) % 2
lemma Tm_eig {a} (h : 0 < a) {t} (ht : t < 7) (s n b d) : Tm (Yh t) s n a b ∈ Eig (rf d) (![(t + 1) / 2 + cY t, cY t, s] d) := fun x => by
  --> ⊢ ↑(Tm (Yh t) s n a b) (rf d x) = (-1) ^ ![(t + 1) / 2 + cY t, cY t, s] d * ↑(Tm (Yh t) s n a b) x
  simp only [Tm_val h]
  --> ⊢ (Yh t).ev ((rf d x).ofLp 0) ((rf d x).ofLp 1) * rd s n a b (rf d x) = … * ((Yh t).ev (x.ofLp 0) (x.ofLp 1) * rd s n a b x)
  fin_cases d
  --> ⊢ (Yh t).ev ((rf ((fun i => i) ⟨0, ⋯⟩) x).ofLp 0) ((rf ((fun i => i) ⟨0, ⋯⟩) x).ofLp 1) * rd s n a b (rf ((fun i => i) ⟨0, ⋯⟩) x) = (-1) ^ ![(t + 1) / 2 + cY t, cY t, s] ((fun i => i) ⟨0, ⋯⟩) * …
  · simp [rd, G1_neg]; /-> ⊢ (Yh t).ev (-x.ofLp 0) (x.ofLp 1) * (G1 0 a 0 (x.ofLp 0) * G1 0 a 0 (x.ofLp 1) * sy s (G1 n a b) (x.ofLp 2)) = (-1) ^ ((t + 1) / 2 + cY t) * ((Yh t).ev (x.ofLp 0) (x.ofLp 1) * (G1 0 a 0 (x.ofLp 0) * G1 0 a 0 (x.ofLp 1) * sy s (G1 n a b) (x.ofLp 2))) -/ interval_cases t <;> simp [Yh, Po.ev, cY] <;> ring
  --> ⊢ (Yh t).ev ((rf ((fun i => i) ⟨1, ⋯⟩) x).ofLp 0) ((rf ((fun i => i) ⟨1, ⋯⟩) x).ofLp 1) * rd s n a b (rf ((fun i => i) ⟨1, ⋯⟩) x) = (-1) ^ ![(t + 1) / 2 + cY t, cY t, s] ((fun i => i) ⟨1, ⋯⟩) * …
  · simp [rd, G1_neg]; /-> ⊢ (Yh t).ev (x.ofLp 0) (-x.ofLp 1) * (G1 0 a 0 (x.ofLp 0) * G1 0 a 0 (x.ofLp 1) * sy s (G1 n a b) (x.ofLp 2)) = (-1) ^ cY t * ((Yh t).ev (x.ofLp 0) (x.ofLp 1) * (G1 0 a 0 (x.ofLp 0) * G1 0 a 0 (x.ofLp 1) * sy s (G1 n a b) (x.ofLp 2))) -/ interval_cases t <;> simp [Yh, Po.ev, cY] <;> ring
  --> ⊢ (Yh t).ev ((rf ((fun i => i) ⟨2, ⋯⟩) x).ofLp 0) ((rf ((fun i => i) ⟨2, ⋯⟩) x).ofLp 1) * rd s n a b (rf ((fun i => i) ⟨2, ⋯⟩) x) = (-1) ^ ![(t + 1) / 2 + cY t, cY t, s] ((fun i => i) ⟨2, ⋯⟩) * …
  · simp [rd, sy_neg]; /-> ⊢ (Yh t).ev (x.ofLp 0) (x.ofLp 1) * (G1 0 a 0 (x.ofLp 0) * G1 0 a 0 (x.ofLp 1) * ((-1) ^ s * sy s (G1 n a b) (x.ofLp 2))) = (-1) ^ s * ((Yh t).ev (x.ofLp 0) (x.ofLp 1) * (G1 0 a 0 (x.ofLp 0) * G1 0 a 0 (x.ofLp 1) * sy s (G1 n a b) (x.ofLp 2))) -/ ring

/-! ## The Laplacian -/
def D1 (f g : ℝ → ℝ) : Prop := f ∈ NC ℝ ∧ g ∈ NC ℝ ∧ ContDiff ℝ 1 f ∧ ∀ x, HasDerivAt f (g x) x
lemma D1.add {f g f' g'} (h : D1 f g) (k : D1 f' g') : D1 (fun x => f x + f' x) fun x => g x + g' x := ⟨add_mem h.1 k.1, add_mem h.2.1 k.2.1, h.2.2.1.add k.2.2.1, fun x => (h.2.2.2 x).add (k.2.2.2 x)⟩
lemma D1.mul {f g} (h : D1 f g) (c : ℝ) : D1 (fun x => c * f x) fun x => c * g x := ⟨NC_mul (.const c) h.1, NC_mul (.const c) h.2.1, contDiff_const.mul h.2.2.1, fun x => (h.2.2.2 x).const_mul c⟩
lemma D1.sy {f g} (h : D1 f g) (s) : D1 (sy s f) (sy (s + 1) g) := ⟨sy_nc h.1 _, sy_nc h.2.1 _, h.2.2.1.add (contDiff_const.mul (h.2.2.1.comp contDiff_neg)), fun x =>
  ((h.2.2.2 x).add (((h.2.2.2 (-x)).comp x (hasDerivAt_neg x)).const_mul ((-1) ^ s))).congr_deriv (by simp [Be.sy, pow_succ])⟩
def dG (F : ℕ → ℝ → ℝ) (a b : ℝ) (n : ℕ) (x : ℝ) : ℝ := n * F (n - 1) x + b * F n x + (-2 * a) * F (n + 1) x
lemma D1_G1 {a} (h : 0 < a) (b n) : D1 (G1 n a b) (dG (G1 · a b) a b n) :=
  ⟨G1_nc h .., add_mem (add_mem (NC_mul (.const _) (G1_nc h _ _)) (NC_mul (.const _) (G1_nc h _ _))) (NC_mul (.const _) (G1_nc h _ _)), by unfold G1; fun_prop, fun x => (G1_der ..).congr_deriv (by unfold dG; /-> ⊢ ↑n * G1 (n - 1) a b x + b * G1 n a b x - 2 * a * G1 (n + 1) a b x = ↑n * (fun x => G1 x a b) (n - 1) x + b * (fun x => G1 x a b) n x + -2 * a * (fun x => G1 x a b) (n + 1) x -/ ring)⟩
lemma D1_dG {a} (h : 0 < a) (b n) : D1 (dG (G1 · a b) a b n) (dG (dG (G1 · a b) a b) a b n) := (((D1_G1 h _ _).mul _).add ((D1_G1 h _ _).mul _)).add ((D1_G1 h _ _).mul _)
lemma P3_der {f g h f' g' h'} (a : D1 f f') (b : D1 g g') (c : D1 h h') : P3 f g h ∈ SM ∧ ∀ k, Dv k (P3 f g h) = ![P3 f' g h, P3 f g' h, P3 f g h'] k := by
  have s : ContDiff ℝ 1 (P3 f g h).1 := by
    rw [funext (P3_val a.1 b.1 c.1)]; have := a.2.2.1; have := b.2.2.1; have := c.2.2.1; /-> this✝¹ : ContDiff ℝ 1 f;  this✝ : ContDiff ℝ 1 g;  this : ContDiff ℝ 1 h  ⊢ ContDiff ℝ 1 fun x => f (x.ofLp 0) * g (x.ofLp 1) * h (x.ofLp 2) -/ fun_prop
  have l : ∀ {f f'}, D1 f f' → ∀ x, HasDerivAt (fun t => f (x + t)) (f' x) 0 := fun h x => HasDerivAt.comp_const_add x 0 (by simpa using h.2.2.2 x)
  have d : ∀ k, pd k (P3 f g h).1 = (![P3 f' g h, P3 f g' h, P3 f g h'] k).1 := fun k => funext fun x => pd_of s.differentiable_one (by
    --> k : Fin 3;  x : Space
    --> ⊢ HasDerivAt (fun t => ↑(P3 f g h) (x + t • ax k)) (↑(![P3 f' g h, P3 f g' h, P3 f g h'] k) x) 0
    fin_cases k <;> simp [P3_val, a.1, b.1, c.1, a.2.1, b.2.1, c.2.1, ax]
    --> ⊢ HasDerivAt (fun t => f (x.ofLp 0 + t) * g (x.ofLp 1) * h (x.ofLp 2)) (f' (x.ofLp 0) * g (x.ofLp 1) * h (x.ofLp 2)) 0
    exacts [((l a _).mul_const _).mul_const _, ((l b _).const_mul _).mul_const _, (l c _).const_mul _])
  have m : P3 f g h ∈ SM := ⟨s, fun k => d k ▸ Subtype.prop _⟩
  exact ⟨m, fun k => Subtype.ext ((Dv_val m k).trans (d k))⟩
/-- `g` is the Laplacian of `f`. -/
def Lap (f g : F1) : Prop := f ∈ SM ∧ ∀ q ∈ SM, kin f q = - dot g q
lemma P3_lap {f g h f' g' h' f2 g2 h2} (a : D1 f f') (b : D1 g g') (c : D1 h h') (a' : D1 f' f2) (b' : D1 g' g2) (c' : D1 h' h2) :
    ∃ L, Lap (P3 f g h) L ∧ ∀ x, L.1 x = f2 (x 0) * g (x 1) * h (x 2) + f (x 0) * g2 (x 1) * h (x 2) + f (x 0) * g (x 1) * h2 (x 2) := by
  refine ⟨P3 f2 g h + P3 f g2 h + P3 f g h2, ⟨(P3_der a b c).1, fun q hq => ?_⟩, by simp [P3_val, a.1, b.1, c.1, a'.2.1, b'.2.1, c'.2.1]⟩
  --> q : ↥F1;  hq : q ∈ SM  ⊢ (kin (P3 f g h)) q = -(dot (P3 f2 g h + P3 f g2 h + P3 f g h2)) q
  have x := parts (P3_der a' b c).1 hq 0
  --> x : (dot ((Dv 0) (P3 f' g h))) q + (dot (P3 f' g h)) ((Dv 0) q) = 0
  have y := parts (P3_der a b' c).1 hq 1
  --> y : (dot ((Dv 1) (P3 f g' h))) q + (dot (P3 f g' h)) ((Dv 1) q) = 0
  have z := parts (P3_der a b c').1 hq 2
  --> z : (dot ((Dv 2) (P3 f g h'))) q + (dot (P3 f g h')) ((Dv 2) q) = 0
  simp [kin_eq, Fin.sum_univ_three, (P3_der a b c).2, (P3_der a' b c).2, (P3_der a b' c).2, (P3_der a b c').2] at x y z ⊢; /-> x : (dot (P3 f2 g h)) q + (dot (P3 f' g h)) ((Dv 0) q) = 0;  y : (dot (P3 f g2 h)) q + (dot (P3 f g' h)) ((Dv 1) q) = 0;  z : (dot (P3 f g h2)) q + (dot (P3 f g h')) ((Dv 2) q) = 0  ⊢ (dot (P3 f' g h)) ((Dv 0) q) + (dot (P3 f g' h)) ((Dv 1) q) + (dot (P3 f g h')) ((Dv 2) q) = -(dot (P3 f g h2)) q + (-(dot (P3 f g2 h)) q + -(dot (P3 f2 g h)) q) -/ linarith
lemma Tm_lap0 {a} (h : 0 < a) (Y s n b) : ∃ L, Lap (Tm Y s n a b) L ∧ ∀ x, L.1 x =
    (Y.map fun m => m.1 * (dG (dG (G1 · a 0) a 0) a 0 m.2.1 (x 0) * G1 m.2.2 a 0 (x 1) + G1 m.2.1 a 0 (x 0) * dG (dG (G1 · a 0) a 0) a 0 m.2.2 (x 1))).sum * sy s (G1 n a b) (x 2) +
    Y.ev (x 0) (x 1) * (G1 0 a 0 (x 0) * G1 0 a 0 (x 1)) * sy (s + 1 + 1) (dG (dG (G1 · a b) a b) a b n) (x 2) := by
  induction Y with
  --> ⊢ ∃ L, Lap (Tm [] s n a b) L ∧ ∀ (x : Space), ↑L x = (List.map … []).sum * sy s (G1 n a b) (x.ofLp 2) + Po.ev [] (x.ofLp 0) (x.ofLp 1) * … * …
  | nil => exact ⟨0, by simp [Lap, Tm], by simp [Po.ev]⟩
  | cons m Y ih =>
    --> m : ℝ × ℕ × ℕ;  Y : List (ℝ × ℕ × ℕ)
    --> ih : ∃ L, Lap (Tm Y s n a b) L ∧ ∀ (x : Space), ↑L x = (List.map (fun m => m.1 * (dG (dG (fun x => G1 x a 0) a 0) a 0 m.2.1 (x.ofLp 0) * G1 m.2.2 a 0 (x.ofLp 1) + G1 m.2.1 a 0 (x.ofLp 0) * dG (dG (fun x => G1 x a 0) a 0) a 0 m.2.2 (x.ofLp 1))) Y).sum * sy s (G1 n a b) (x.ofLp 2) + Po.ev Y (x.ofLp 0) (x.ofLp 1) * (G1 0 a 0 (x.ofLp 0) * G1 0 a 0 (x.ofLp 1)) * sy (s + 1 + 1) (dG (dG (fun x => G1 x a b) a b) a b n) (x.ofLp 2)
    --> ⊢ ∃ L, Lap (Tm (m :: Y) s n a b) L ∧ ∀ (x : Space), ↑L x = (List.map … (m :: Y)).sum * sy s (G1 n a b) (x.ofLp 2) + Po.ev (m :: Y) (x.ofLp 0) (x.ofLp 1) * … * …
    obtain ⟨L, hL, e⟩ := ih
    --> L : ↥F1;  hL : Lap (Tm Y s n a b) L
    --> e : ∀ (x : Space), ↑L x = (List.map (fun m => m.1 * (dG (dG (fun x => G1 x a 0) a 0) a 0 m.2.1 (x.ofLp 0) * G1 m.2.2 a 0 (x.ofLp 1) + G1 m.2.1 a 0 (x.ofLp 0) * dG (dG (fun x => G1 x a 0) a 0) a 0 m.2.2 (x.ofLp 1))) Y).sum * sy s (G1 n a b) (x.ofLp 2) + Po.ev Y (x.ofLp 0) (x.ofLp 1) * (G1 0 a 0 (x.ofLp 0) * G1 0 a 0 (x.ofLp 1)) * sy (s + 1 + 1) (dG (dG (fun x => G1 x a b) a b) a b n) (x.ofLp 2)
    obtain ⟨K, hK, e'⟩ := P3_lap (D1_G1 h 0 m.2.1) (D1_G1 h 0 m.2.2) ((D1_G1 h b n).sy s) (D1_dG h _ _) (D1_dG h _ _) ((D1_dG h _ _).sy _)
    --> K : ↥F1;  hK : Lap (P3 (G1 m.2.1 a 0) (G1 m.2.2 a 0) (sy s (G1 n a b))) K
    --> e' : ∀ (x : Space), ↑K x = dG (dG (fun x => G1 x a 0) a 0) a 0 m.2.1 (x.ofLp 0) * G1 m.2.2 a 0 (x.ofLp 1) * sy s (G1 n a b) (x.ofLp 2) + G1 m.2.1 a 0 (x.ofLp 0) * dG (dG (fun x => G1 x a 0) a 0) a 0 m.2.2 (x.ofLp 1) * sy s (G1 n a b) (x.ofLp 2) + G1 m.2.1 a 0 (x.ofLp 0) * G1 m.2.2 a 0 (x.ofLp 1) * sy (s + 1 + 1) (dG (dG (fun x => G1 x a b) a b) a b n) (x.ofLp 2)
    rw [Tm_cons]
    --> ⊢ ∃ L, Lap (m.1 • P3 (G1 m.2.1 a 0) (G1 m.2.2 a 0) (sy s (G1 n a b)) + Tm Y s n a b) L ∧ …
    exact ⟨m.1 • K + L, ⟨add_mem (SM.smul_mem _ hK.1) hL.1, fun q hq => by simp [hK.2 q hq, hL.2 q hq]; ring⟩, fun x => by
      --> x : Space  ⊢ ↑(m.1 • K + L) x = …
      have : ∀ i x, G1 i a 0 x = x ^ i * G1 0 a 0 x := by simp [G1]
      simp [e, e', Po.ev, this m.2.1, this m.2.2]; ring⟩
/-- The Laplacian of a term has the powers `n - 2 .. n + 2` of `z`, and a term with a factor `x² + y²`. -/
def lapc (m n : ℕ) (a b : ℝ) (j : ℕ) : ℝ := if j = 0 then n * (n - 1 : ℕ) else if j = 1 then 2 * b * n else
  if j = 2 then b * b - a * (4 * (m + n) + 6 : ℕ) else if j = 3 then -4 * a * b else 4 * a * a
lemma Tm_lap {a} (h : 0 < a) {t} (ht : t < 7) (s n b) : Lap (Tm (Yh t) s n a b)
    (∑ j ∈ range 6, lapc ((t + 1) / 2) n a b j • Tm (Yl t (j / 5)) s (if j = 5 then n else n + j - 2) a b) := by
  obtain ⟨L, hL, e⟩ := Tm_lap0 h (Yh t) s n b
  --> L : ↥F1;  hL : Lap (Tm (Yh t) s n a b) L
  --> e : ∀ (x : Space), ↑L x = (List.map (fun m => m.1 * (dG (dG (fun x => G1 x a 0) a 0) a 0 m.2.1 (x.ofLp 0) * G1 m.2.2 a 0 (x.ofLp 1) + G1 m.2.1 a 0 (x.ofLp 0) * dG (dG (fun x => G1 x a 0) a 0) a 0 m.2.2 (x.ofLp 1))) (Yh t)).sum * sy s (G1 n a b) (x.ofLp 2) + (Yh t).ev (x.ofLp 0) (x.ofLp 1) * (G1 0 a 0 (x.ofLp 0) * G1 0 a 0 (x.ofLp 1)) * sy (s + 1 + 1) (dG (dG (fun x => G1 x a b) a b) a b n) (x.ofLp 2)
  convert hL; ext x
  --> x : Space  ⊢ ↑… x = ↑L x
  have z : ∀ x, dG (dG (G1 · a b) a b) a b n x = n * (n - 1 : ℕ) * G1 (n - 2) a b x + 2 * b * n * G1 (n - 1) a b x + (b * b - a * (4 * n + 2)) * G1 n a b x - 4 * a * b * G1 (n + 1) a b x + 4 * a * a * G1 (n + 2) a b x := fun x => by
    --> x : ℝ
    --> ⊢ dG (dG (fun x => G1 x a b) a b) a b n x = ↑n * ↑(n - 1) * G1 (n - 2) a b x + 2 * b * ↑n * G1 (n - 1) a b x + (b * b - a * (4 * ↑n + 2)) * G1 n a b x - 4 * a * b * G1 (n + 1) a b x + 4 * a * a * G1 (n + 2) a b x
    rcases n with _ | n <;> simp [dG] <;> ring
  have y : ∀ x y, ((Yh t).map fun m => m.1 * (dG (dG (G1 · a 0) a 0) a 0 m.2.1 x * G1 m.2.2 a 0 y + G1 m.2.1 a 0 x * dG (dG (G1 · a 0) a 0) a 0 m.2.2 y)).sum =
      (Yh t).ev x y * G1 0 a 0 x * G1 0 a 0 y * (4 * a * a * (x ^ 2 + y ^ 2) - 4 * a * (((t + 1) / 2 : ℕ) + 1)) := fun x y => by
    --> x y : ℝ
    --> ⊢ (List.map (fun m => m.1 * (dG (dG (fun x => G1 x a 0) a 0) a 0 m.2.1 x * G1 m.2.2 a 0 y + G1 m.2.1 a 0 x * dG (dG (fun x => G1 x a 0) a 0) a 0 m.2.2 y)) (Yh t)).sum = (Yh t).ev x y * G1 0 a 0 x * G1 0 a 0 y * (4 * a * a * (x ^ 2 + y ^ 2) - 4 * a * (↑((t + 1) / 2) + 1))
    interval_cases t <;> simp [Yh, Po.ev, dG, G1] <;> ring
  rw [e, y]; generalize (t + 1) / 2 = m
  --> m : ℕ
  --> ⊢ ↑(∑ j ∈ range 6, lapc m n a b j • …) x = (Yh t).ev (x.ofLp 0) (x.ofLp 1) * G1 0 a 0 (x.ofLp 0) * G1 0 a 0 (x.ofLp 1) * (4 * a * a * (x.ofLp 0 ^ 2 + x.ofLp 1 ^ 2) - 4 * a * (↑m + 1)) * sy s (G1 n a b) (x.ofLp 2) + (Yh t).ev (x.ofLp 0) (x.ofLp 1) * (G1 0 a 0 (x.ofLp 0) * G1 0 a 0 (x.ofLp 1)) * sy (s + 1 + 1) (dG (dG (fun x => G1 x a b) a b) a b n) (x.ofLp 2)
  simp [sum_range_succ, Tm_val h, Yl_ev, lapc, rd, sy, z]; ring
end Be
end
noncomputable section
namespace Be
open Finset MeasureTheory
/-! ## Poincaré's inequality on boxes -/
def av (l h : ℝ) (f : ℝ → ℝ) : ℝ := (∫ x in l..h, f x) / (h - l)
@[fun_prop] lemma av_cont {X} [TopologicalSpace X] (l h) {f : X → ℝ → ℝ} (hf : Continuous f.uncurry) : Continuous fun x => av l h (f x) :=
  (intervalIntegral.continuous_parametric_intervalIntegral_of_continuous' hf l h).div_const _
section
variable {l h : ℝ} {f g : ℝ → ℝ}
lemma av_add (a : Continuous f) (b : Continuous g) : av l h (fun x => f x + g x) = av l h f + av l h g := by
  simp only [av, intervalIntegral.integral_add (a.intervalIntegrable _ _) (b.intervalIntegrable _ _), add_div]
lemma av_mul (c) : av l h (fun x => c * f x) = c * av l h f := by simp [av, mul_div_assoc]
lemma av_const (o : l < h) (c) : av l h (fun _ => c) = c := by simp [av, (sub_pos.2 o).ne']
lemma av_le (o : l < h) (a : Continuous f) (b : Continuous g) (e : ∀ x, f x ≤ g x) : av l h f ≤ av l h g :=
  div_le_div_of_nonneg_right (intervalIntegral.integral_mono o.le (a.intervalIntegrable _ _) (b.intervalIntegrable _ _) e) (by linarith)
lemma av_sq (o : l < h) (a : Continuous f) : av l h f ^ 2 ≤ av l h fun x => f x ^ 2 := by
  have := av_le o (f := fun x => 2 * av l h f * f x) (g := fun x => f x ^ 2 + av l h f ^ 2) (by fun_prop) (by fun_prop) fun x => by nlinarith [sq_nonneg (f x - av l h f)]
  rw [av_mul, av_add (by fun_prop) (by fun_prop), av_const o] at this; linarith
lemma poinc1 (o : l < h) (b : Continuous g) (d : ∀ x, HasDerivAt f (g x) x) {k : ℝ} (k0 : 0 < k) (hk : k * (h - l) ≤ 3.14) :
    av l h (fun x => f x ^ 2) ≤ av l h f ^ 2 + (k ^ 2)⁻¹ * av l h fun x => g x ^ 2 := by
  have a : Continuous f := continuous_iff_continuousAt.2 fun x => (d x).continuousAt
  have p := sub_pos.2 o
  --> p : 0 < h - l
  generalize hm : av l h f = m
  --> m : ℝ;  hm : av l h f = m  ⊢ (av l h fun x => f x ^ 2) ≤ m ^ 2 + (k ^ 2)⁻¹ * av l h fun x => g x ^ 2
  rw [av, div_eq_iff p.ne'] at hm
  --> hm : ∫ (x : ℝ) in l..h, f x = m * (h - l)
  let F := fun x => (∫ t in l..x, f t) - m * (x - l)
  have dF : ∀ x, HasDerivAt F (f x - m * 1) x := fun x => (a.integral_hasStrictDerivAt l x).hasDerivAt.sub (((hasDerivAt_id x).sub_const l).const_mul m)
  have D : ∀ x ∈ Set.Icc l h, ∃ e, HasDerivAt (fun x => 2 * (F x * f x) + m ^ 2 * x + k * Real.tan (k * (x - (l + h) / 2)) * F x ^ 2) e x ∧ f x ^ 2 - (k ^ 2)⁻¹ * g x ^ 2 ≤ e := fun x hx => by
    --> x : ℝ;  hx : x ∈ Set.Icc l h
    --> ⊢ ∃ e, HasDerivAt (fun x => 2 * (F x * f x) + m ^ 2 * x + k * Real.tan (k * (x - (l + h) / 2)) * F x ^ 2) e x ∧ f x ^ 2 - (k ^ 2)⁻¹ * g x ^ 2 ≤ e
    have c : Real.cos (k * (x - (l + h) / 2)) ≠ 0 := (Real.cos_pos_of_mem_Ioo ⟨by nlinarith [Real.pi_gt_d2, hx.1], by nlinarith [Real.pi_gt_d2, hx.2]⟩).ne'
    have dt := (Real.hasDerivAt_tan c).comp x (((hasDerivAt_id' x).sub_const ((l + h) / 2)).const_mul k)
    --> dt : HasDerivAt (Real.tan ∘ fun y => k * (y - (l + h) / 2)) (1 / Real.cos (k * (x - (l + h) / 2)) ^ 2 * (k * 1)) x
    refine ⟨_, ((((dF x).fun_mul (d x)).const_mul 2).fun_add ((hasDerivAt_id' x).const_mul _)).fun_add
      ((dt.const_mul k).fun_mul ((dF x).fun_pow 2)), ?_⟩
    --> ⊢ f x ^ 2 - (k ^ 2)⁻¹ * g x ^ 2 ≤ 2 * ((f x - m * 1) * f x + F x * g x) + m ^ 2 * 1 + (k * (1 / Real.cos (k * (x - (l + h) / 2)) ^ 2 * (k * 1)) * F x ^ 2 + k * (Real.tan ∘ fun y => k * (y - (l + h) / 2)) x * (↑2 * F x ^ (2 - 1) * (f x - m * 1)))
    rw [← Real.inv_one_add_tan_sq c]; simp only [Function.comp, one_div, inv_inv]; generalize Real.tan _ = t
    --> t : ℝ  ⊢ f x ^ 2 - (k ^ 2)⁻¹ * g x ^ 2 ≤ … + (k * ((1 + t ^ 2) * (k * 1)) * F x ^ 2 + k * t * …)
    have : 0 ≤ (k ^ 2)⁻¹ * g x ^ 2 + 2 * F x * g x + k ^ 2 * F x ^ 2 := (sq_nonneg (g x / k + k * F x)).trans_eq (by field_simp; /-> ⊢ (g x + k ^ 2 * F x) ^ 2 = g x * (g x + k ^ 2 * F x * 2) + k ^ 4 * F x ^ 2 -/ ring)
    norm_num; /-> ⊢ f x ^ 2 ≤ 2 * ((f x - m) * f x + F x * g x) + m ^ 2 + (k * ((1 + t ^ 2) * k) * F x ^ 2 + k * t * (2 * F x * (f x - m))) + (k ^ 2)⁻¹ * g x ^ 2 -/ nlinarith [sq_nonneg (f x - m + k * t * F x)]
  choose! e D le using D
  --> e : ℝ → ℝ;  D : ∀ x ∈ Set.Icc l h, HasDerivAt … (e x) x
  --> le : ∀ x ∈ Set.Icc l h, f x ^ 2 - (k ^ 2)⁻¹ * g x ^ 2 ≤ e x
  have := intervalIntegral.integral_le_sub_of_hasDeriv_right_of_le o.le (fun x hx => (D x hx).continuousAt.continuousWithinAt)
    (fun x hx => (D x (Set.Ioo_subset_Icc_self hx)).hasDerivWithinAt) (Continuous.integrableOn_Icc (by fun_prop)) fun x hx => le x (Set.Ioo_subset_Icc_self hx)
  --> this : ∫ (y : ℝ) in l..h, f y ^ 2 - (k ^ 2)⁻¹ * g y ^ 2 ≤ 2 * (F h * f h) + m ^ 2 * h + k * Real.tan (k * (h - (l + h) / 2)) * F h ^ 2 - (2 * (F l * f l) + m ^ 2 * l + k * Real.tan (k * (l - (l + h) / 2)) * F l ^ 2)
  rw [intervalIntegral.integral_sub (Continuous.intervalIntegrable (by fun_prop) _ _) (Continuous.intervalIntegrable (by fun_prop) _ _)] at this
  --> this : (∫ (x : ℝ) in l..h, f x ^ 2) - ∫ (x : ℝ) in l..h, (k ^ 2)⁻¹ * g x ^ 2 ≤ …
  simp [F, hm] at this
  --> this : ∫ (x : ℝ) in l..h, f x ^ 2 ≤ m ^ 2 * h - m ^ 2 * l + (k ^ 2)⁻¹ * ∫ (x : ℝ) in l..h, g x ^ 2
  rw [av, av, div_le_iff₀ p, add_mul, mul_assoc, div_mul_cancel₀ _ p.ne']; /-> ⊢ ∫ (x : ℝ) in l..h, f x ^ 2 ≤ m ^ 2 * (h - l) + (k ^ 2)⁻¹ * ∫ (x : ℝ) in l..h, g x ^ 2 -/ linarith
lemma av_der {f g : ℝ → ℝ → ℝ} (a : ∀ x, Continuous (f x)) (b : Continuous g.uncurry) (d : ∀ x y, HasDerivAt (f · y) (g x y) x) (x) : HasDerivAt (fun x => av l h (f x)) (av l h (g x)) x := by
  obtain ⟨C, hC⟩ := ((isCompact_closedBall x 1).prod (isCompact_uIcc (a := l) (b := h))).exists_bound_of_continuousOn b.continuousOn
  --> C : ℝ;  hC : ∀ x_1 ∈ Metric.closedBall x 1 ×ˢ Set.uIcc l h, ‖Function.uncurry g x_1‖ ≤ C
  exact (intervalIntegral.hasDerivAt_integral_of_dominated_loc_of_deriv_le (F := f) (F' := g) (bound := fun _ => C) (Metric.closedBall_mem_nhds x one_pos) (.of_forall fun x => (a x).aestronglyMeasurable)
    ((a x).intervalIntegrable _ _) (b.uncurry_left x).aestronglyMeasurable (.of_forall fun t ht y hy => hC (y, t) ⟨hy, Set.uIoc_subset_uIcc ht⟩) intervalIntegrable_const (.of_forall fun t _ y _ => d y t)).2.div_const _
end
def pt (x y z : ℝ) : Space := x • ax 0 + y • ax 1 + z • ax 2
@[fun_prop] lemma pt_cont {X} [TopologicalSpace X] {f g h : X → ℝ} (a : Continuous f) (b : Continuous g) (c : Continuous h) : Continuous fun x => pt (f x) (g x) (h x) := by unfold pt; /-> ⊢ Continuous fun x => f x • ax 0 + g x • ax 1 + h x • ax 2 -/ fun_prop
def A3 (l h : ℕ → ℝ) (f : Space → ℝ) : ℝ := av (l 0) (h 0) fun x => av (l 1) (h 1) fun y => av (l 2) (h 2) fun z => f (pt x y z)
lemma pd_cont {f} (s : ContDiff ℝ 1 f) (k) : Continuous (pd k f) := (s.continuous_fderiv (by simp)).clm_apply continuous_const
lemma poinc3 {l h : ℕ → ℝ} {k : ℝ} (k0 : 0 < k) (o : ∀ d < 3, l d < h d ∧ k * (h d - l d) ≤ 3.14) {f} (s : ContDiff ℝ 1 f) :
    A3 l h (fun x => f x ^ 2) ≤ A3 l h f ^ 2 + (k ^ 2)⁻¹ * ∑ d, A3 l h fun x => pd d f x ^ 2 := by
  have c := s.continuous
  --> c : Continuous f
  have c0 := pd_cont s 0; have c1 := pd_cont s 1; have c2 := pd_cont s 2
  --> c0 : Continuous (pd 0 f);  c1 : Continuous (pd 1 f);  c2 : Continuous (pd 2 f)
  obtain ⟨o0, k1⟩ := o 0 (by simp); obtain ⟨o1, k2⟩ := o 1 (by simp); obtain ⟨o2, k3⟩ := o 2 (by simp)
  --> o0 : l 0 < h 0;  k1 : k * (h 0 - l 0) ≤ 3.14;  o1 : l 1 < h 1;  k2 : k * (h 1 - l 1) ≤ 3.14
  --> o2 : l 2 < h 2;  k3 : k * (h 2 - l 2) ≤ 3.14
  have d0 : ∀ x y z, HasDerivAt (fun x => f (pt x y z)) (pd 0 f (pt x y z)) x := fun x y z => by simp only [pt, add_rotate (_ • ax 0)]; /-> x y z : ℝ  ⊢ HasDerivAt (fun x => f (y • ax 1 + z • ax 2 + x • ax 0)) (pd 0 f (y • ax 1 + z • ax 2 + x • ax 0)) x -/ exact pd_line s.differentiable_one ..
  have d1 : ∀ x y z, HasDerivAt (fun y => f (pt x y z)) (pd 1 f (pt x y z)) y := fun x y z => by simp only [pt, add_right_comm _ (_ • ax 1)]; /-> x y z : ℝ  ⊢ HasDerivAt (fun y => f (x • ax 0 + z • ax 2 + y • ax 1)) (pd 1 f (x • ax 0 + z • ax 2 + y • ax 1)) y -/ exact pd_line s.differentiable_one ..
  have d2 : ∀ x y z, HasDerivAt (fun z => f (pt x y z)) (pd 2 f (pt x y z)) z := fun x y z => pd_line s.differentiable_one ..
  simp only [Fin.sum_univ_three, A3]
  generalize pd 0 f = f0, pd 1 f = f1, pd 2 f = f2 at *
  --> f0 f1 f2 : Space → ℝ;  c0 : Continuous f0;  c1 : Continuous f1;  c2 : Continuous f2
  --> d0 : ∀ (x y z : ℝ), HasDerivAt (fun x => f (pt x y z)) (f0 (pt x y z)) x
  --> d1 : ∀ (x y z : ℝ), HasDerivAt (fun y => f (pt x y z)) (f1 (pt x y z)) y
  --> d2 : ∀ (x y z : ℝ), HasDerivAt (fun z => f (pt x y z)) (f2 (pt x y z)) z  ⊢ (long)
  have K : 0 ≤ (k ^ 2)⁻¹ := by positivity
  have two : ∀ x, av (l 1) (h 1) (fun y => av (l 2) (h 2) fun z => f (pt x y z) ^ 2) ≤ av (l 1) (h 1) (fun y => av (l 2) (h 2) fun z => f (pt x y z)) ^ 2 +
      (k ^ 2)⁻¹ * (av (l 1) (h 1) (fun y => av (l 2) (h 2) fun z => f1 (pt x y z) ^ 2) + av (l 1) (h 1) (fun y => av (l 2) (h 2) fun z => f2 (pt x y z) ^ 2)) := fun x => by
    --> x : ℝ
    --> ⊢ (av (l 1) (h 1) fun y => av (l 2) (h 2) fun z => f (pt x y z) ^ 2) ≤ (av (l 1) (h 1) fun y => av (l 2) (h 2) fun z => f (pt x y z)) ^ 2 + (k ^ 2)⁻¹ * ((av (l 1) (h 1) fun y => av (l 2) (h 2) fun z => f1 (pt x y z) ^ 2) + av (l 1) (h 1) fun y => av (l 2) (h 2) fun z => f2 (pt x y z) ^ 2)
    have a := av_le o1 (by fun_prop) (by fun_prop) fun y => poinc1 o2 (by fun_prop) (d2 x y) k0 k3
    --> a : (av (l 1) (h 1) fun y => av (l 2) (h 2) fun x_1 => f (pt x y x_1) ^ 2) ≤ av (l 1) (h 1) fun y => (av (l 2) (h 2) fun z => f (pt x y z)) ^ 2 + (k ^ 2)⁻¹ * av (l 2) (h 2) fun x_1 => f2 (pt x y x_1) ^ 2
    have b := poinc1 o1 (by fun_prop) (av_der (l := l 2) (h := h 2) (f := fun y z => f (pt x y z)) (by fun_prop) (by fun_prop) (d1 x)) k0 k2
    --> b : (av (l 1) (h 1) fun x_1 => (av (l 2) (h 2) fun z => f (pt x x_1 z)) ^ 2) ≤ (av (l 1) (h 1) fun x_1 => av (l 2) (h 2) fun z => f (pt x x_1 z)) ^ 2 + (k ^ 2)⁻¹ * av (l 1) (h 1) fun x_1 => (av (l 2) (h 2) fun y => f1 (pt x x_1 y)) ^ 2
    have e := av_le o1 (by fun_prop) (by fun_prop) fun y => av_sq (f := fun z => f1 (pt x y z)) o2 (by fun_prop)
    --> e : (av (l 1) (h 1) fun y => (av (l 2) (h 2) fun z => f1 (pt x y z)) ^ 2) ≤ av (l 1) (h 1) fun y => av (l 2) (h 2) fun x_1 => f1 (pt x y x_1) ^ 2
    rw [av_add (by fun_prop) (by fun_prop), av_mul] at a
    --> a : … ≤ (av (l 1) (h 1) fun y => …) + (k ^ 2)⁻¹ * av (l 1) (h 1) fun y => …
    linarith [mul_le_mul_of_nonneg_left e K]
  have a := av_le o0 (by fun_prop) (by fun_prop) two
  --> a : (av (l 0) (h 0) fun x => av (l 1) (h 1) fun y => av (l 2) (h 2) fun z => f (pt x y z) ^ 2) ≤ av (l 0) (h 0) fun x => (av (l 1) (h 1) fun y => av (l 2) (h 2) fun z => f (pt x y z)) ^ 2 + (k ^ 2)⁻¹ * ((av (l 1) (h 1) fun y => av (l 2) (h 2) fun z => f1 (pt x y z) ^ 2) + av (l 1) (h 1) fun y => av (l 2) (h 2) fun z => f2 (pt x y z) ^ 2)
  --> ⊢ (long)
  have b := poinc1 o0 (by fun_prop) (av_der (l := l 1) (h := h 1) (f := fun x y => av (l 2) (h 2) fun z => f (pt x y z)) (by fun_prop) (by fun_prop)
    fun x y => av_der (f := fun x z => f (pt x y z)) (by fun_prop) (by fun_prop) (fun x => d0 x y) x) k0 k1
  --> b : (av (l 0) (h 0) fun x => (av (l 1) (h 1) fun y => av (l 2) (h 2) fun z => f (pt x y z)) ^ 2) ≤ (av (l 0) (h 0) fun x => av (l 1) (h 1) fun y => av (l 2) (h 2) fun z => f (pt x y z)) ^ 2 + (k ^ 2)⁻¹ * av (l 0) (h 0) fun x => (av (l 1) (h 1) fun y => av (l 2) (h 2) fun y_1 => f0 (pt x y y_1)) ^ 2
  --> ⊢ (long)
  have e := av_le o0 (by fun_prop) (by fun_prop) fun x => (av_sq o1 (by fun_prop)).trans (av_le o1 (by fun_prop) (by fun_prop) fun y => av_sq (f := fun z => f0 (pt x y z)) o2 (by fun_prop))
  --> e : (av (l 0) (h 0) fun x => (av (l 1) (h 1) fun y => av (l 2) (h 2) fun z => f0 (pt x y z)) ^ 2) ≤ av (l 0) (h 0) fun x => av (l 1) (h 1) fun y => av (l 2) (h 2) fun x_1 => f0 (pt x y x_1) ^ 2
  --> ⊢ (long)
  rw [av_add (by fun_prop) (by fun_prop), av_mul, av_add (by fun_prop) (by fun_prop)] at a
  --> a : … ≤ (av (l 0) (h 0) fun x => …) + (k ^ 2)⁻¹ * ((av (l 0) (h 0) fun x => av (l 1) (h 1) …) + av (l 0) (h 0) fun x => …)
  --> ⊢ (long)
  linarith [mul_le_mul_of_nonneg_left e K]
def ind (l h x : ℝ) : ℝ := if l < x ∧ x ≤ h then 1 else 0
lemma ind_hi {l h} (o : l ≤ h) {f} (c : Continuous f) : HI (fun x => ind l h x * f x) (∫ x in l..h, f x) :=
  HI.congr ⟨(c.integrableOn_Ioc (a := l) (b := h)).integrable_indicator measurableSet_Ioc, integral_indicator measurableSet_Ioc⟩ (fun x => by simp [ind, Set.indicator]) (intervalIntegral.integral_of_le o).symm
lemma ind_nc (l h) : ind l h ∈ NC ℝ := by
  have : ind l h = (Set.Ioc l h).indicator 1 := by ext; /-> ⊢ ind l h x✝ = (Set.Ioc l h).indicator 1 x✝ -/ simp [ind, Set.indicator]
  refine ⟨⟨this ▸ measurable_const.indicator measurableSet_Ioc, 1, fun x => by unfold ind; split_ifs <;> simp⟩, ?_⟩
  --> ⊢ Integrable (ind l h) volume
  rw [this]; /-> ⊢ Integrable ((Set.Ioc l h).indicator 1) volume -/ exact continuous_const.integrableOn_Ioc.integrable_indicator measurableSet_Ioc
def ind3 (l h : ℕ → ℝ) (x : Space) : ℝ := ind (l 0) (h 0) (x 0) * ind (l 1) (h 1) (x 1) * ind (l 2) (h 2) (x 2)
lemma ind3_eq (l h x) : ind3 l h x = if ∀ d : Fin 3, l d < x d ∧ x d ≤ h d then 1 else 0 := by
  simp only [ind3, ind, ite_zero_mul_ite_zero]; /-> ⊢ (if ((l 0 < x.ofLp 0 ∧ x.ofLp 0 ≤ h 0) ∧ l 1 < x.ofLp 1 ∧ x.ofLp 1 ≤ h 1) ∧ l 2 < x.ofLp 2 ∧ x.ofLp 2 ≤ h 2 then 1 * 1 * 1 else 0) = … -/ simp [Fin.forall_fin_succ, and_assoc]
def vol (l h : ℕ → ℝ) : ℝ := (h 0 - l 0) * (h 1 - l 1) * (h 2 - l 2)
lemma vol_pos {l h : ℕ → ℝ} (o : ∀ d < 3, l d < h d) : 0 < vol l h := mul_pos (mul_pos (sub_pos.2 (o 0 (by simp))) (sub_pos.2 (o 1 (by simp)))) (sub_pos.2 (o 2 (by simp)))
lemma ind3_int (l h) {f} (c : Continuous f) : Integrable fun x => ind3 l h x * f x := by
  have K : IsCompact (WithLp.toLp 2 '' Set.Icc (fun d : Fin 3 => l d) fun d => h d) := isCompact_Icc.image (by fun_prop)
  refine ((p3_nc (ind_nc (l 0) (h 0)) (ind_nc (l 1) (h 1)) (ind_nc (l 2) (h 2))).1.int ((c.continuousOn.integrableOn_compact K).integrable_indicator K.measurableSet)).congr (.of_forall fun x => ?_)
  --> x : Space
  --> ⊢ (fun x => ind (l 0) (h 0) (x.ofLp 0) * ind (l 1) (h 1) (x.ofLp 1) * ind (l 2) (h 2) (x.ofLp 2) * (WithLp.toLp 2 '' Set.Icc (fun d => l ↑d) fun d => h ↑d).indicator f x) x = (fun x => ind3 l h x * f x) x
  change ind3 l h x * _ = ind3 l h x * _; rw [ind3_eq]; split_ifs with e
  --> e : ∀ (d : Fin 3), l ↑d < x.ofLp d ∧ x.ofLp d ≤ h ↑d
  --> ⊢ 1 * (WithLp.toLp 2 '' Set.Icc (fun d => l ↑d) fun d => h ↑d).indicator f x = 1 * f x
  · rw [Set.indicator_of_mem]; /-> ⊢ x ∈ WithLp.toLp 2 '' Set.Icc (fun d => l ↑d) fun d => h ↑d -/ exact ⟨x.ofLp, ⟨fun d => (e d).1.le, fun d => (e d).2⟩, rfl⟩
  --> e : ¬∀ (d : Fin 3), l ↑d < x.ofLp d ∧ x.ofLp d ≤ h ↑d
  --> ⊢ 0 * (WithLp.toLp 2 '' Set.Icc (fun d => l ↑d) fun d => h ↑d).indicator f x = 0 * f x
  · simp
lemma ind3_hi {l h : ℕ → ℝ} (o : ∀ d < 3, l d < h d) {f} (c : Continuous f) : HI (fun x => ind3 l h x * f x) (vol l h * A3 l h f) := by
  have m : MeasurePreserving fun x : ℝ × ℝ × ℝ => pt x.1 x.2.1 x.2.2 := by
    convert (PiLp.volume_preserving_toLp (Fin 3)).comp ((volume_preserving_piFinSuccAbove (fun _ : Fin 3 => ℝ) 0).symm.comp ((MeasurePreserving.id volume).prod (volume_preserving_finTwoArrow ℝ).symm)) using 1
    --> ⊢ (fun x => pt x.1 x.2.1 x.2.2) = WithLp.toLp 2 ∘ ⇑(MeasurableEquiv.piFinSuccAbove (fun x => ℝ) 0).symm ∘ Prod.map id ⇑MeasurableEquiv.finTwoArrow.symm
    ext x d; /-> x : ℝ × ℝ × ℝ;  d : Fin 3  ⊢ (pt x.1 x.2.1 x.2.2).ofLp d = ((WithLp.toLp 2 ∘ …) x).ofLp d -/ fin_cases d <;> simp [pt, ax] <;> rfl
    --> ⊢ volume = volume.prod volume
    all_goals rfl
  have H := HI.comp ⟨ind3_int l h c, rfl⟩ m
  --> H : HI (fun x => ind3 l h (pt x.1 x.2.1 x.2.2) * f (pt x.1 x.2.1 x.2.2)) (∫ (x : Space), ind3 l h x * f x)
  have k : ∀ d < 3, ∀ f, Continuous f → ∫ x, ind (l d) (h d) x * f x = (h d - l d) * av (l d) (h d) f := fun d hd f c => by
    --> c✝ : Continuous f✝
    --> H : HI (fun x => ind3 l h (pt x.1 x.2.1 x.2.2) * f✝ (pt x.1 x.2.1 x.2.2)) (∫ (x : Space), ind3 l h x * f✝ x)
    --> d : ℕ;  hd : d < 3;  f : ℝ → ℝ  ⊢ ∫ (x : ℝ), ind (l d) (h d) x * f x = (h d - l d) * av (l d) (h d) f
    rw [(ind_hi (o d hd).le c).2, av, mul_div_cancel₀ _ (sub_pos.2 (o d hd)).ne']
  refine ⟨ind3_int l h c, ?_⟩
  --> ⊢ ∫ (x : Space), (fun x => ind3 l h x * f x) x = vol l h * A3 l h f
  rw [← H.2, Measure.volume_eq_prod, integral_prod _ H.1]
  --> ⊢ ∫ (x : ℝ) (y : ℝ × ℝ), ind3 l h (pt (x, y).1 (x, y).2.1 (x, y).2.2) * f (pt (x, y).1 (x, y).2.1 (x, y).2.2) = vol l h * A3 l h f
  refine (integral_congr_ae (H.1.prod_right_ae.mono fun x hx => integral_prod _ hx)).trans ?_
  --> ⊢ ∫ (a : ℝ), ∫ (x : ℝ), ∫ (y : ℝ), ind3 l h (pt (a, x, y).1 (a, x, y).2.1 (a, x, y).2.2) * f (pt (a, x, y).1 (a, x, y).2.1 (a, x, y).2.2) ∂volume ∂volume = vol l h * A3 l h f
  have e : ∀ x y z, ind3 l h (pt x y z) = ind (l 0) (h 0) x * ind (l 1) (h 1) y * ind (l 2) (h 2) z := by simp [ind3, pt, ax]
  simp only [e, mul_assoc, integral_const_mul]
  --> ⊢ ∫ (a : ℝ), ind (l 0) (h 0) a * ∫ (a_1 : ℝ), ind (l 1) (h 1) a_1 * ∫ (a_2 : ℝ), ind (l 2) (h 2) a_2 * f (pt a a_1 a_2) ∂volume ∂volume = vol l h * A3 l h f
  simp only [fun x y => k 2 (by simp) (fun z => f (pt x y z)) (by fun_prop)]
  --> ⊢ ∫ (a : ℝ), ind (l 0) (h 0) a * ∫ (a_1 : ℝ), ind (l 1) (h 1) a_1 * ((h 2 - l 2) * av (l 2) (h 2) fun z => f (pt a a_1 z)) ∂volume = vol l h * A3 l h f
  simp only [fun x => k 1 (by simp) (fun y => (h 2 - l 2) * av (l 2) (h 2) fun z => f (pt x y z)) (by fun_prop)]
  --> ⊢ ∫ (a : ℝ), ind (l 0) (h 0) a * ((h 1 - l 1) * av (l 1) (h 1) fun y => (h 2 - l 2) * av (l 2) (h 2) fun z => f (pt a y z)) = vol l h * A3 l h f
  rw [k 0 (by simp) _ (by fun_prop)]; simp only [av_mul, vol, A3]; /-> ⊢ (h 0 - l 0) * ((h 1 - l 1) * ((h 2 - l 2) * av (l 0) (h 0) fun x => av (l 1) (h 1) fun x_1 => av (l 2) (h 2) fun z => f (pt x x_1 z))) = (h 0 - l 0) * (h 1 - l 1) * (h 2 - l 2) * av (l 0) (h 0) fun x => av (l 1) (h 1) fun x_1 => av (l 2) (h 2) fun z => f (pt x x_1 z) -/ ring
def dens (U : Space → ℝ) (μ θ : ℝ) (f : Space → ℝ) (x : Space) : ℝ := (U x - μ) * f x ^ 2 - θ * ∑ d, pd d f x ^ 2
lemma dens_cont {U f} (u : Continuous U) (s : ContDiff ℝ 1 f) (μ θ) : Continuous (dens U μ θ f) := by
  have := s.continuous; have := pd_cont s; unfold dens; /-> this✝ : Continuous f;  this : ∀ (k : Fin 3), Continuous (pd k f)  ⊢ Continuous fun x => (U x - μ) * f x ^ 2 - θ * ∑ d, pd d f x ^ 2 -/ fun_prop
/-- On this box, the attraction less the kinetic energy is at most `c` times the square of the integral. -/
def Leaf (U : Space → ℝ) (μ θ : ℝ) (l h : ℕ → ℝ) (c : ℝ) : Prop := ∀ f, ContDiff ℝ 1 f → ∫ x, ind3 l h x * dens U μ θ f x ≤ c * (∫ x, ind3 l h x * f x) ^ 2
lemma leaf {U} (u : Continuous U) {l h : ℕ → ℝ} {k μ θ Um J1 J2 c : ℝ} (k0 : 0 < k) (t : 0 ≤ θ) (o : ∀ d < 3, l d < h d ∧ k * (h d - l d) ≤ 3.14)
    (hU : ∀ x : Space, (∀ d : Fin 3, l d < x d ∧ x d ≤ h d) → U x ≤ Um) (h1 : HI (fun x => ind3 l h x * U x) J1) (h2 : HI (fun x => ind3 l h x * (U x * U x)) J2)
    (g : 0 < θ * k ^ 2 + μ - Um) (hc : J1 - μ * vol l h + (J2 - J1 ^ 2 / vol l h) / (θ * k ^ 2 + μ - Um) ≤ c * vol l h ^ 2) : Leaf U μ θ l h c := fun f s => by
  --> ⊢ ∫ (x : Space), ind3 l h x * dens U μ θ f x ≤ c * (∫ (x : Space), ind3 l h x * f x) ^ 2
  have o' := fun d hd => (o d hd).1
  --> o' : ∀ d < 3, l d < h d
  have v := vol_pos o'
  --> v : 0 < vol l h
  have P := mul_le_mul_of_nonneg_left (poinc3 k0 o s) (show 0 ≤ vol l h * θ * k ^ 2 by positivity)
  --> P : (vol l h * θ * k ^ 2 * A3 l h fun x => f x ^ 2) ≤ vol l h * θ * k ^ 2 * (A3 l h f ^ 2 + (k ^ 2)⁻¹ * ∑ d, A3 l h fun x => pd d f x ^ 2)
  rw [mul_add, mul_assoc _ (k ^ 2) (_⁻¹ * _), mul_inv_cancel_left₀ (by positivity)] at P
  --> P : … ≤ vol l h * θ * k ^ 2 * A3 l h f ^ 2 + vol l h * θ * ∑ d, A3 l h fun x => pd d f x ^ 2
  have i0 := ind3_hi o' (f := fun _ => 1) continuous_const
  --> i0 : HI (fun x => ind3 l h x * 1) (vol l h * A3 l h fun x => 1)
  simp only [A3, av_const (o' 0 (by simp)), av_const (o' 1 (by simp)), av_const (o' 2 (by simp)), mul_one] at i0
  --> i0 : HI (fun x => ind3 l h x) (vol l h)
  have i1 := ind3_hi o' s.continuous
  --> i1 : HI (fun x => ind3 l h x * f x) (vol l h * A3 l h f)
  have i2 := ind3_hi o' (f := fun x => f x ^ 2) (s.continuous.pow 2)
  --> i2 : HI (fun x => ind3 l h x * f x ^ 2) (vol l h * A3 l h fun x => f x ^ 2)
  have i3 := HI.sum univ fun d _ => ind3_hi o' (f := fun x => pd d f x ^ 2) ((pd_cont s d).pow 2)
  --> i3 : HI (fun x => ∑ i, ind3 l h x * pd i f x ^ 2) (∑ i, vol l h * A3 l h fun x => pd i f x ^ 2)
  rw [i1.2]
  --> ⊢ ∫ (x : Space), ind3 l h x * dens U μ θ f x ≤ c * (vol l h * A3 l h f) ^ 2
  generalize hG : θ * k ^ 2 + μ - Um = G at g hc
  --> G : ℝ;  hG : θ * k ^ 2 + μ - Um = G;  g : 0 < G
  --> hc : J1 - μ * vol l h + (J2 - J1 ^ 2 / vol l h) / G ≤ c * vol l h ^ 2
  generalize A3 l h f = m, vol l h = V at *
  --> m V : ℝ;  v : 0 < V
  --> P : (V * θ * k ^ 2 * A3 l h fun x => f x ^ 2) ≤ V * θ * k ^ 2 * m ^ 2 + V * θ * ∑ d, A3 l h fun x => pd d f x ^ 2
  --> i0 : HI (fun x => ind3 l h x) V;  i1 : HI (fun x => ind3 l h x * f x) (V * m)
  --> i2 : HI (fun x => ind3 l h x * f x ^ 2) (V * A3 l h fun x => f x ^ 2)
  --> i3 : HI (fun x => ∑ i, ind3 l h x * pd i f x ^ 2) (∑ i, V * A3 l h fun x => pd i f x ^ 2)
  --> hc : J1 - μ * V + (J2 - J1 ^ 2 / V) / G ≤ c * V ^ 2
  --> ⊢ ∫ (x : Space), ind3 l h x * dens U μ θ f x ≤ c * (V * m) ^ 2
  obtain ⟨a, rfl⟩ : ∃ a, J1 = a * V := ⟨J1 / V, by field_simp⟩
  rw [show (a * V) ^ 2 / V = a ^ 2 * V by field_simp] at hc
  --> hc : a * V - μ * V + (J2 - a ^ 2 * V) / G ≤ c * V ^ 2
  refine (HI.le ⟨ind3_int l h (dens_cont u s μ θ), rfl⟩ ((((((h2.mul (m ^ 2 / G)).add (h1.mul (m ^ 2 - 2 * a * m ^ 2 / G))).add (i0.mul ((a ^ 2 / G + μ - 2 * a + θ * k ^ 2) * m ^ 2))).add
    (i1.mul (2 * m * (a - μ - θ * k ^ 2)))).add (i2.mul (θ * k ^ 2))).sub (i3.mul θ)) fun x => ?_).trans (by rw [← mul_sum]; /-> ⊢ m ^ 2 / G * J2 + (m ^ 2 - 2 * a * m ^ 2 / G) * (a * V) + (a ^ 2 / G + μ - 2 * a + θ * k ^ 2) * m ^ 2 * V + 2 * m * (a - μ - θ * k ^ 2) * (V * m) + θ * k ^ 2 * (V * A3 l h fun x => f x ^ 2) - θ * (V * ∑ i, A3 l h fun x => pd i f x ^ 2) ≤ c * (V * m) ^ 2 -/ linear_combination P + m ^ 2 * hc)
  --> x : Space
  --> ⊢ ind3 l h x * dens U μ θ f x ≤ m ^ 2 / G * (ind3 l h x * (U x * U x)) + (m ^ 2 - 2 * a * m ^ 2 / G) * (ind3 l h x * U x) + (a ^ 2 / G + μ - 2 * a + θ * k ^ 2) * m ^ 2 * ind3 l h x + 2 * m * (a - μ - θ * k ^ 2) * (ind3 l h x * f x) + θ * k ^ 2 * (ind3 l h x * f x ^ 2) - θ * ∑ i, ind3 l h x * pd i f x ^ 2
  rw [ind3_eq]; split_ifs with e; swap; /-> e : ¬∀ (d : Fin 3), l ↑d < x.ofLp d ∧ x.ofLp d ≤ h ↑d  ⊢ 0 * dens U μ θ f x ≤ m ^ 2 / G * (0 * (U x * U x)) + (m ^ 2 - 2 * a * m ^ 2 / G) * (0 * U x) + … * 0 + 2 * m * (a - μ - θ * k ^ 2) * (0 * f x) + θ * k ^ 2 * (0 * f x ^ 2) - θ * ∑ x_1, 0 * pd x_1 f x ^ 2 -/ simp
  --> e : ∀ (d : Fin 3), l ↑d < x.ofLp d ∧ x.ofLp d ≤ h ↑d
  --> ⊢ 1 * dens U μ θ f x ≤ m ^ 2 / G * (1 * (U x * U x)) + (m ^ 2 - 2 * a * m ^ 2 / G) * (1 * U x) + … * 1 + 2 * m * (a - μ - θ * k ^ 2) * (1 * f x) + θ * k ^ 2 * (1 * f x ^ 2) - θ * ∑ x_1, 1 * pd x_1 f x ^ 2
  have : 0 ≤ G * (f x - m) ^ 2 - 2 * (f x - m) * m * (U x - a) + (m * (U x - a)) ^ 2 / G := (div_nonneg (sq_nonneg (G * (f x - m) - m * (U x - a))) g.le).trans_eq (by field_simp; /-> ⊢ (G * (f x - m) - m * (U x - a)) ^ 2 = G * (f x - m) * (G * (f x - m) - m * (U x - a) * 2) + m ^ 2 * (U x - a) ^ 2 -/ ring)
  simp only [one_mul, dens]; /-> ⊢ (U x - μ) * f x ^ 2 - θ * ∑ d, pd d f x ^ 2 ≤ m ^ 2 / G * (U x * U x) + (m ^ 2 - 2 * a * m ^ 2 / G) * U x + … + 2 * m * (a - μ - θ * k ^ 2) * f x + θ * k ^ 2 * f x ^ 2 - θ * ∑ d, pd d f x ^ 2 -/ linear_combination this + (f x - m) ^ 2 * hU x e - (f x - m) ^ 2 * hG
lemma tree {U} (u : Continuous U) {μ θ} {gr c : ℕ → ℝ} {lo hi : ℕ → ℕ → ℕ} {dir a b fi la : ℕ → ℕ} {nl nn : ℕ}
    (L : ∀ i < nl, Leaf U μ θ (fun d => gr (lo i d)) (fun d => gr (hi i d)) (c i) ∧ fi i = i ∧ la i = i + 1)
    (o : ∀ i < nn, ∀ d < 3, gr (lo i d) < gr (hi i d))
    (N : ∀ i < nn, i < nl ∨ a i < i ∧ b i < i ∧ dir i < 3 ∧ fi i = fi (a i) ∧ la (a i) = fi (b i) ∧ la i = la (b i) ∧ ∀ d < 3,
      lo (a i) d = lo i d ∧ hi (b i) d = hi i d ∧ if d = dir i then hi (a i) d = lo (b i) d else hi (a i) d = hi i d ∧ lo (b i) d = lo i d)
    {f} (s : ContDiff ℝ 1 f) {i} (h : i < nn) (h1 : fi i = 0) (h2 : la i = nl) :
    ∫ x, ind3 (fun d => gr (lo i d)) (fun d => gr (hi i d)) x * dens U μ θ f x ≤ ∑ k ∈ range nl, c k * (∫ x, ind3 (fun d => gr (lo k d)) (fun d => gr (hi k d)) x * f x) ^ 2 := by
  set S := fun n => ∑ k ∈ range n, c k * (∫ x, ind3 (fun d => gr (lo k d)) (fun d => gr (hi k d)) x * f x) ^ 2 with hS
  refine le_of_le_of_eq (b := S (la i) - S (fi i)) ?_ (by simp [hS, h1, h2])
  --> ⊢ ∫ (x : Space), ind3 (fun d => gr (lo i d)) (fun d => gr (hi i d)) x * dens U μ θ f x ≤ S (la i) - S (fi i)
  clear h1 h2
  induction i using Nat.strong_induction_on with | _ i ih =>
  --> ih : ∀ m < i, m < nn → ∫ (x : Space), ind3 (fun d => gr (lo m d)) (fun d => gr (hi m d)) x * dens U μ θ f x ≤ S (la m) - S (fi m)
  rcases N i h with l | ⟨ha, hb, hd, e1, e2, e3, e⟩
  --> l : i < nl
  · obtain ⟨x, y, z⟩ := L i l; /-> x : Leaf U μ θ (fun d => gr (lo i d)) (fun d => gr (hi i d)) (c i);  y : fi i = i;  z : la i = i + 1 -/ simpa [hS, y, z, sum_range_succ] using x f s
  --> ha : a i < i;  hb : b i < i;  hd : dir i < 3;  e1 : fi i = fi (a i);  e2 : la (a i) = fi (b i)
  --> e3 : la i = la (b i)
  --> e : ∀ d < 3, lo (a i) d = lo i d ∧ hi (b i) d = hi i d ∧ if d = dir i then hi (a i) d = lo (b i) d else hi (a i) d = hi i d ∧ lo (b i) d = lo i d
  have k : ∀ l h, HI (fun x => ind3 l h x * dens U μ θ f x) (∫ x, ind3 l h x * dens U μ θ f x) := fun l h => ⟨ind3_int l h (dens_cont u s μ θ), rfl⟩
  refine le_of_eq_of_le ((k _ _).eq ((k _ _).add (k _ _)) fun x => ?_) ((add_le_add (ih _ ha (by omega)) (ih _ hb (by omega))).trans_eq (by rw [e1, e2, e3]; /-> ⊢ S (fi (b i)) - S (fi (a i)) + (S (la (b i)) - S (fi (b i))) = S (la (b i)) - S (fi (a i)) -/ ring))
  --> x : Space
  --> ⊢ … = ind3 (fun d => gr (lo (a i) d)) (fun d => gr (hi (a i) d)) x * dens U μ θ f x + ind3 (fun d => gr (lo (b i) d)) (fun d => gr (hi (b i) d)) x * dens U μ θ f x
  have oa := o (a i) (by omega) _ hd; have ob := o (b i) (by omega) _ hd
  --> oa : gr (lo (a i) (dir i)) < gr (hi (a i) (dir i))
  --> ob : gr (lo (b i) (dir i)) < gr (hi (b i) (dir i))
  have sp : ∀ {l m h : ℝ}, l < m → m < h → ∀ x, ind l h x = ind l m x + ind m h x := fun _ _ x => by unfold ind; /-> x✝¹ : l✝ < m✝;  x✝ : m✝ < h✝;  x : ℝ  ⊢ (if l✝ < x ∧ x ≤ h✝ then 1 else 0) = (if l✝ < x ∧ x ≤ m✝ then 1 else 0) + if m✝ < x ∧ x ≤ h✝ then 1 else 0 -/ grind
  have x0 := e 0 (by simp); have x1 := e 1 (by simp); have x2 := e 2 (by simp)
  --> x0 : lo (a i) 0 = lo i 0 ∧ hi (b i) 0 = hi i 0 ∧ if 0 = dir i then hi (a i) 0 = lo (b i) 0 else hi (a i) 0 = hi i 0 ∧ lo (b i) 0 = lo i 0
  --> x1 : lo (a i) 1 = lo i 1 ∧ hi (b i) 1 = hi i 1 ∧ if 1 = dir i then hi (a i) 1 = lo (b i) 1 else hi (a i) 1 = hi i 1 ∧ lo (b i) 1 = lo i 1
  --> x2 : lo (a i) 2 = lo i 2 ∧ hi (b i) 2 = hi i 2 ∧ if 2 = dir i then hi (a i) 2 = lo (b i) 2 else hi (a i) 2 = hi i 2 ∧ lo (b i) 2 = lo i 2
  generalize dir i = d at hd x0 x1 x2 oa ob
  --> d : ℕ;  hd : d < 3
  --> x0 : lo (a i) 0 = lo i 0 ∧ hi (b i) 0 = hi i 0 ∧ if 0 = d then hi (a i) 0 = lo (b i) 0 else …
  --> x1 : lo (a i) 1 = lo i 1 ∧ hi (b i) 1 = hi i 1 ∧ if 1 = d then hi (a i) 1 = lo (b i) 1 else …
  --> x2 : lo (a i) 2 = lo i 2 ∧ hi (b i) 2 = hi i 2 ∧ if 2 = d then hi (a i) 2 = lo (b i) 2 else …
  --> oa : gr (lo (a i) d) < gr (hi (a i) d);  ob : gr (lo (b i) d) < gr (hi (b i) d)
  interval_cases d <;> simp only [Nat.reduceEqDiff, if_true, if_false] at x0 x1 x2 <;> simp only [ind3, x0, x1, x2] at oa ob ⊢ <;> rw [sp oa ob] <;> ring
def Par (l : ℕ) : Submodule ℝ F1 := ⨅ d : Fin 3, Eig (rf d) (l / 2 ^ (d : ℕ))
def BoxF (s : ℕ) (l h : ℕ → ℝ) : F1 := P3 (sy s (ind (l 0) (h 0))) (sy (s / 2) (ind (l 1) (h 1))) (sy (s / 4) (ind (l 2) (h 2)))
lemma BoxF_val (s l h x) : (BoxF s l h).1 x = sy s (ind (l 0) (h 0)) (x 0) * sy (s / 2) (ind (l 1) (h 1)) (x 1) * sy (s / 4) (ind (l 2) (h 2)) (x 2) :=
  P3_val (sy_nc (ind_nc ..) _) (sy_nc (ind_nc ..) _) (sy_nc (ind_nc ..) _) x
lemma BoxF_par (s l h) : BoxF s l h ∈ Par s := (Submodule.mem_iInf _).2 fun d x => by fin_cases d <;> simp [BoxF_val, sy_neg] <;> ring
def rfs (s : ℕ) (x : Space) : Space := WithLp.toLp 2 fun d : Fin 3 => (-1) ^ (s / 2 ^ (d : ℕ)) * x d
lemma rfs_mp (s) : MeasurePreserving (rfs s) := (PiLp.volume_preserving_toLp _).comp ((volume_preserving_pi (f := fun (d : Fin 3) (x : ℝ) => (-1) ^ (s / 2 ^ (d : ℕ)) * x) fun d => by
  --> ⊢ MeasurePreserving (fun x => (-1) ^ (s / 2 ^ ↑d) * x) volume volume
  rcases neg_one_pow_eq_or ℝ (s / 2 ^ (d : ℕ)) with h | h <;> simp only [h, one_mul, neg_one_mul]; exacts [.id _, Measure.measurePreserving_neg _]).comp (PiLp.volume_preserving_ofLp _))
lemma rfs_rfs (s x) : rfs s (rfs s x) = x := by ext d; /-> d : Fin 3  ⊢ (rfs s (rfs s x)).ofLp d = x.ofLp d -/ simp [rfs, ← mul_assoc, ← mul_pow]
lemma octants {U} (u : Continuous U) (ub : Bd U) (us : ∀ s x, U (rfs s x) = U x) {μ θ} (t : 0 ≤ θ) {l0 h0 c : ℕ → ℝ} {l h : ℕ → ℕ → ℝ} {nl} (z : ∀ d < 3, l0 d = 0)
    (far : ∀ (x : Space) (d : Fin 3), h0 d < |x d| → U x ≤ μ)
    (H : ∀ f, ContDiff ℝ 1 f → ∫ x, ind3 l0 h0 x * dens U μ θ f x ≤ ∑ k ∈ range nl, c k * (∫ x, ind3 (l k) (h k) x * f x) ^ 2) {q} (hq : q ∈ SM) :
    wf U q q - μ * dot q q - θ * kin q q ≤ ∑ s ∈ range 8, ∑ k ∈ range nl, c k / 8 * dot (BoxF s (l k) (h k)) q ^ 2 := by
  have D : HI (dens U μ θ q.1) (wf U q q - μ * dot q q - θ * kin q q) := (((ub.hi q q).sub ((dot_hi q q).mul μ)).sub ((kin_hi hq hq).mul θ)).congr (fun x => by simp only [dens, sq]; ring) rfl
  have sm : ∀ s, ContDiff ℝ 1 fun x => q.1 (rfs s x) := fun s => hq.1.comp (by unfold rfs; /-> s : ℕ  ⊢ ContDiff ℝ 1 fun x => WithLp.toLp 2 fun d => (-1) ^ (s / 2 ^ ↑d) * x.ofLp d -/ fun_prop)
  have i : ∀ s l h f, Continuous f → HI (fun x => ind3 l h (rfs s x) * f (rfs s x)) (∫ x, ind3 l h x * f x) := fun s l h f c => HI.comp ⟨ind3_int l h c, rfl⟩ (rfs_mp s)
  have de : ∀ s x, dens U μ θ (fun x => q.1 (rfs s x)) (rfs s x) = dens U μ θ q.1 x := fun s x => by
    --> s : ℕ;  x : Space  ⊢ dens U μ θ (fun x => ↑q (rfs s x)) (rfs s x) = dens U μ θ (↑q) x
    have : ∀ d, pd d (fun x => q.1 (rfs s x)) (rfs s x) = pd d q.1 x * (-1) ^ (s / 2 ^ (d : ℕ)) := fun d => pd_of (sm s).differentiable_one (by
      --> d : Fin 3
      --> ⊢ HasDerivAt (fun t => ↑q (rfs s (rfs s x + t • ax d))) (pd d (↑q) x * (-1) ^ (s / 2 ^ ↑d)) 0
      have e : ∀ t : ℝ, rfs s (rfs s x + t • ax d) = x + ((-1) ^ (s / 2 ^ (d : ℕ)) * t) • ax d := fun t => by
        --> t : ℝ  ⊢ rfs s (rfs s x + t • ax d) = x + ((-1) ^ (s / 2 ^ ↑d) * t) • ax d
        ext k; /-> k : Fin 3  ⊢ (rfs s (rfs s x + t • ax d)).ofLp k = (x + ((-1) ^ (s / 2 ^ ↑d) * t) • ax d).ofLp k -/ by_cases h : k = d <;> simp [rfs, ax, h, mul_add, ← mul_assoc, ← mul_pow]
      simpa [e, Function.comp_def] using (pd_line hq.1.differentiable_one d x _).comp 0 ((hasDerivAt_id' (0:ℝ)).const_mul ((-1 : ℝ) ^ (s / 2 ^ (d : ℕ)))))
    simp [dens, us, rfs_rfs, this, mul_pow, pow_right_comm _ _ 2]
  refine (HI.sum (range 8) fun s _ => i s l0 h0 _ (dens_cont u (sm s) μ θ)).elim fun a b => ?_
  --> a : Integrable (fun x => ∑ i ∈ range 8, ind3 l0 h0 (rfs i x) * dens U μ θ (fun x => ↑q (rfs i x)) (rfs i x)) volume
  --> b : ∫ (x : Space), (fun x => ∑ i ∈ range 8, ind3 l0 h0 (rfs i x) * dens U μ θ (fun x => ↑q (rfs i x)) (rfs i x)) x = ∑ i ∈ range 8, ∫ (x : Space), ind3 l0 h0 x * dens U μ θ (fun x => ↑q (rfs i x)) x
  refine le_trans ?_ ((sum_le_sum (s := range 8) fun s _ => H _ (sm s)).trans_eq ?_)
  --> ⊢ … ≤ ∑ i ∈ range 8, ∫ (x : Space), ind3 l0 h0 x * dens U μ θ (fun x => ↑q (rfs i x)) x
  · rw [← D.2, ← b]; refine integral_mono_ae D.1 a ?_
    --> ⊢ dens U μ θ ↑q ≤ᵐ[volume] fun x => ∑ i ∈ range 8, ind3 l0 h0 (rfs i x) * dens U μ θ (fun x => ↑q (rfs i x)) (rfs i x)
    have n : ∀ᵐ x : Space, ∀ d, x d ≠ 0 := ae_all_iff.2 fun d => (PiLp.volume_preserving_ofLp (Fin 3)).quasiMeasurePreserving.ae (Measure.ae_eval_ne (fun _ : Fin 3 => (volume : Measure ℝ)) d 0)
    filter_upwards [n] with x hx
    --> x : Space;  hx : ∀ (d : Fin 3), x.ofLp d ≠ 0
    --> ⊢ dens U μ θ (↑q) x ≤ ∑ i ∈ range 8, ind3 l0 h0 (rfs i x) * dens U μ θ (fun x => ↑q (rfs i x)) (rfs i x)
    have e : ∑ s ∈ range 8, ind3 l0 h0 (rfs s x) = ∏ d : Fin 3, if |x d| ≤ h0 d then (1:ℝ) else 0 := by
      have : ∀ d : Fin 3, (if |x d| ≤ h0 d then (1:ℝ) else 0) = ind (l0 d) (h0 d) (x d) + ind (l0 d) (h0 d) (-x d) := fun d => by have := hx d; rw [z d d.2]; unfold ind; generalize x d = y at *; clear * - this; /-> d : Fin 3;  y : ℝ;  this : y ≠ 0  ⊢ (if |y| ≤ h0 ↑d then 1 else 0) = (if 0 < y ∧ y ≤ h0 ↑d then 1 else 0) + if 0 < -y ∧ -y ≤ h0 ↑d then 1 else 0 -/ rcases this.lt_or_gt with h | h <;> grind
      simp only [this]; norm_num [Fin.prod_univ_three, sum_range_succ, ind3, rfs]; ring
    simp only [de, ← sum_mul, e, prod_boole]; split_ifs with w; /-> w : ∀ i ∈ univ, |x.ofLp i| ≤ h0 ↑i  ⊢ dens U μ θ (↑q) x ≤ 1 * dens U μ θ (↑q) x -/ simp
    --> w : ¬∀ i ∈ univ, |x.ofLp i| ≤ h0 ↑i  ⊢ dens U μ θ (↑q) x ≤ 0 * dens U μ θ (↑q) x
    simp at w; obtain ⟨d, w⟩ := w
    --> d : Fin 3;  w : h0 ↑d < |x.ofLp d|
    have := far x d w
    --> this : U x ≤ μ
    have : 0 ≤ θ * ∑ d, pd d q.1 x ^ 2 := by positivity
    unfold dens; /-> ⊢ (U x - μ) * ↑q x ^ 2 - θ * ∑ d, pd d (↑q) x ^ 2 ≤ 0 * ((U x - μ) * ↑q x ^ 2 - θ * ∑ d, pd d (↑q) x ^ 2) -/ nlinarith [sq_nonneg (q.1 x)]
  --> ⊢ ∑ i ∈ range 8, ∑ k ∈ range nl, c k * (∫ (x : Space), ind3 (l k) (h k) x * ↑q (rfs i x)) ^ 2 = …
  · rw [sum_comm, sum_comm (s := range 8)]; refine sum_congr rfl fun k _ => ?_
    --> k : ℕ;  x✝ : k ∈ range nl
    --> ⊢ ∑ x ∈ range 8, c k * (∫ (x_1 : Space), ind3 (l k) (h k) x_1 * ↑q (rfs x x_1)) ^ 2 = ∑ x ∈ range 8, c k / 8 * (dot (BoxF x (l k) (h k))) q ^ 2
    have e : ∀ r, dot (BoxF r (l k) (h k)) q = ∑ s ∈ range 8, (((-1) ^ r) ^ (s % 2) * ((-1) ^ (r / 2)) ^ (s / 2 % 2) * ((-1) ^ (r / 4)) ^ (s / 4)) * ∫ x, ind3 (l k) (h k) x * q.1 (rfs s x) := fun r =>
      (dot_hi _ _).eq (HI.sum _ fun s _ => (i s _ _ _ (sm s).continuous).mul _) fun x => by simp only [rfs_rfs]; norm_num [BoxF_val, sy, sum_range_succ, ind3, rfs]; /-> r : ℕ;  x : Space  ⊢ (long) -/ ring
    obtain ⟨J, hJ⟩ : ∃ J : ℕ → ℝ, ∀ s, ∫ x, ind3 (l k) (h k) x * q.1 (rfs s x) = J s := ⟨_, fun _ => rfl⟩
    simp only [e, hJ]; norm_num [sum_range_succ]; ring
lemma q1_eq (M A x) : q1 M A x x = ∑ i ∈ range M, ∑ j ∈ range M, x i * A i j * x j := by unfold q1 d2; congr! 2; /-> a✝¹ : x✝¹ ∈ range M;  a✝ : x✝ ∈ range M  ⊢ A x✝¹ x✝ * (fun p q => x p * x q) x✝¹ x✝ = x x✝¹ * A x✝¹ x✝ * x x✝ -/ ring
lemma boxes_final {n w τ} (H : ∀ k < n, 0 ≤ w k ∧ 0 ≤ τ k) {nl} {c : ℕ → ℝ} {b : ℕ → ℕ → F1} (hb : ∀ s < 8, ∀ k, b s k ∈ Par s)
    (P : ∀ s < 8, Psd nl fun i j => dl i j * (8 / c i) - RF n w τ (b s i) (b s j)) (q) :
    ∃ f, ∑ s ∈ range 8, ∑ k ∈ range nl, c k / 8 * dot (b s k) q ^ 2 ≤ 2 * dot f q - RF n w τ f f := by
  let f := fun s => lc nl (fun k => c k / 8 * dot (b s k) q) (b s)
  have p : ∀ s < 8, ∀ d : Fin 3, f s ∈ Eig (rf d) (s / 2 ^ (d : ℕ)) := fun s hs => (Submodule.mem_iInf _).1 (sum_mem fun k _ => Submodule.smul_mem _ _ (hb s hs k))
  refine ⟨∑ s ∈ range 8, f s, ?_⟩
  --> ⊢ … ≤ 2 * (dot (∑ s ∈ range 8, f s)) q - ((RF n w τ) (∑ s ∈ range 8, f s)) (∑ s ∈ range 8, f s)
  rw [LinearMap.BilinForm.sum_left, LinearMap.BilinForm.sum_left, mul_sum, ← sum_sub_distrib]
  --> ⊢ … ≤ ∑ x ∈ range 8, (2 * (dot (f x)) q - ((RF n w τ) (f x)) (∑ s ∈ range 8, f s))
  refine sum_le_sum fun s hs => ?_
  --> s : ℕ;  hs : s ∈ range 8
  --> ⊢ ∑ k ∈ range nl, c k / 8 * (dot (b s k)) q ^ 2 ≤ 2 * (dot (f s)) q - ((RF n w τ) (f s)) (∑ s ∈ range 8, f s)
  rw [map_sum, sum_eq_single_of_mem s hs]
  --> ⊢ ∑ k ∈ range nl, c k / 8 * (dot (b s k)) q ^ 2 ≤ 2 * (dot (f s)) q - ((RF n w τ) (f s)) (f s)
  · have := P s (mem_range.1 hs) fun k => c k / 8 * dot (b s k) q
    --> this : 0 ≤ q1 nl (fun i j => dl i j * (8 / c i) - ((RF n w τ) (b s i)) (b s j)) (fun k => c k / 8 * (dot (b s k)) q) fun k => c k / 8 * (dot (b s k)) q
    have e : q1 nl (fun i j => dl i j * (8 / c i)) (fun k => c k / 8 * dot (b s k) q) (fun k => c k / 8 * dot (b s k) q) = ∑ k ∈ range nl, c k / 8 * dot (b s k) q ^ 2 :=
      by unfold q1 d2; refine sum_congr rfl fun k hk => ?_; simp [dl, mem_range.1 hk]; by_cases z : c k = 0; simp [z]; /-> k : ℕ;  hk : k ∈ range nl;  z : ¬c k = 0  ⊢ 8 / c k * (c k / 8 * (dot (b s k)) q * (c k / 8 * (dot (b s k)) q)) = c k / 8 * (dot (b s k)) q ^ 2 -/ field_simp
    have e2 : dot (f s) q = ∑ k ∈ range nl, c k / 8 * dot (b s k) q ^ 2 := by simp [f, lc, sq, mul_assoc]
    rw [e2, bil_lc]; simp only [q1, d2, sub_mul, sum_sub_distrib] at this e ⊢; linarith
  --> ⊢ ∀ b ∈ range 8, b ≠ s → ((RF n w τ) (f s)) (f b) = 0
  · intro r hr ne; simp only [mem_range] at hr hs
    --> r : ℕ;  ne : r ≠ s;  hr : r < 8;  hs : s < 8  ⊢ ((RF n w τ) (f s)) (f r) = 0
    obtain ⟨d, hd⟩ : ∃ d : Fin 3, s / 2 ^ (d : ℕ) % 2 ≠ r / 2 ^ (d : ℕ) % 2 := by simp [Fin.exists_fin_succ]; /-> ⊢ ¬s % 2 = r % 2 ∨ ¬s / 2 % 2 = r / 2 % 2 ∨ ¬s / 4 % 2 = r / 4 % 2 -/ omega
    exact RF_eig H (p s hs d) (p r hr d) hd

/-! ## Integrals over boxes -/
def erf (x : ℝ) : ℝ := … (left out)
lemma erf_der {f : ℝ → ℝ} {c x} (h : HasDerivAt f c x) : HasDerivAt (fun x => erf (f x)) (2 / √Real.pi * Real.exp (-f x ^ 2) * c) x :=
  (((Continuous.integral_hasStrictDerivAt (f := fun t => Real.exp (-t ^ 2)) (by fun_prop) 0 _).hasDerivAt).const_mul _).comp x h
def AG : ℕ → ℝ → ℝ → ℝ → ℝ
  | 0, a, b, x => pref a b / 2 * erf (√a * (x - b / (2 * a)))
  | n + 1, a, b, x => (b * AG n a b x + n * AG (n - 1) a b x - G1 n a b x) / (2 * a)
lemma AG_der {a} (h : 0 < a) (n b x) : HasDerivAt (AG n a b) (G1 n a b x) x := by
  induction n using Nat.strong_induction_on with | _ n ih =>
  --> ih : ∀ m < n, HasDerivAt (AG m a b) (G1 m a b x) x
  change HasDerivAt (fun x => AG n a b x) _ _
  --> ⊢ HasDerivAt (fun x => AG n a b x) (G1 n a b x) x
  rcases n with _ | n <;> simp only [AG]
  --> ih : ∀ m < 0, HasDerivAt (AG m a b) (G1 m a b x) x
  --> ⊢ HasDerivAt (fun x => pref a b / 2 * erf (√a * (x - b / (2 * a)))) (G1 0 a b x) x
  · refine ((erf_der (((hasDerivAt_id' x).sub_const _).const_mul _)).const_mul _).congr_deriv ?_
    --> ⊢ pref a b / 2 * (2 / √Real.pi * Real.exp (-(√a * (x - b / (2 * a))) ^ 2) * (√a * 1)) = G1 0 a b x
    rw [G1, show -a * x ^ 2 + b * x = b * b / (4 * a) + -(√a * (x - b / (2 * a))) ^ 2 by rw [mul_pow, Real.sq_sqrt h.le]; field_simp; ring, Real.exp_add, pref, Real.sqrt_div' _ h.le]; /-> ⊢ √Real.pi / √a * Real.exp (b * b / (4 * a)) / 2 * … = x ^ 0 * (Real.exp (b * b / (4 * a)) * Real.exp (-(√a * (x - b / (2 * a))) ^ 2)) -/ field_simp
  --> ih : ∀ m < n + 1, HasDerivAt (AG m a b) (G1 m a b x) x
  --> ⊢ HasDerivAt (fun x => (b * AG n a b x + ↑n * AG (n - 1) a b x - G1 n a b x) / (2 * a)) (G1 (n + 1) a b x) x
  · exact (((((ih n (by omega)).const_mul b).fun_add ((ih (n - 1) (by omega)).const_mul _)).fun_sub (G1_der n a b x)).div_const _).congr_deriv (by field_simp; /-> ⊢ b * G1 n a b x + ↑n * G1 (n - 1) a b x - (↑n * G1 (n - 1) a b x + b * G1 n a b x - 2 * a * G1 (n + 1) a b x) = 2 * a * G1 (n + 1) a b x -/ ring)
lemma ind_der {l h} (o : l ≤ h) {f F} (c : Continuous f) (d : ∀ x, HasDerivAt F (f x) x) : HI (fun x => ind l h x * f x) (F h - F l) :=
  (ind_hi o c).congr (fun _ => rfl) (intervalIntegral.integral_eq_sub_of_hasDerivAt (fun x _ => d x) (c.intervalIntegrable _ _))
lemma ind_G1 {l h a} (o : l ≤ h) (p : 0 < a) (n b) : HI (fun x => ind l h x * G1 n a b x) (AG n a b h - AG n a b l) := ind_der o (G1_cont ..) (AG_der p n b)
def AS (n : ℕ) (a b τ x : ℝ) : ℝ := ∑ k ∈ range (n + 1), cv n k a b τ * AG k (a * be a τ) (b * be a τ) x
lemma b1_indG {l h a τ} (o : l ≤ h) (p : 0 < a) (t : 0 ≤ τ) (n b) : b1 τ (ind l h) (G1 n a b) = AS n a b τ h - AS n a b τ l :=
  ((HI.sum (range (n + 1)) fun k _ => (ind_G1 o (mul_pos p (be_pos p t)) k (b * be a τ)).mul (cv n k a b τ)).congr (fun x => by simp only [sm1_G1 p t, mul_sum, mul_left_comm]) (by simp only [AS, mul_sub, sum_sub_distrib])).2
def Ph (τ x : ℝ) : ℝ := if τ = 0 then |x| / 2 else (x * erf (x / √τ) + √τ / √Real.pi * Real.exp (-(x / √τ) ^ 2)) / 2
lemma b1_ind {l h l' h' τ} (o : l ≤ h) (o' : l' ≤ h') (t : 0 ≤ τ) : b1 τ (ind l h) (ind l' h') = Ph τ (h - l') - Ph τ (h - h') - (Ph τ (l - l') - Ph τ (l - h')) := by
  by_cases z : τ = 0
  --> z : τ = 0
  · simp only [b1, sm1, Ph, z, if_true]
    --> ⊢ ∫ (x : ℝ), ind l h x * ind l' h' x = |h - l'| / 2 - |h - h'| / 2 - (|l - l'| / 2 - |l - h'| / 2)
    have : (fun x => ind l h x * ind l' h' x) = (Set.Ioc (max l l') (min h h')).indicator 1 := by ext x; simp [ind, Set.indicator]; /-> x : ℝ  ⊢ (if l' < x ∧ x ≤ h' then if l < x ∧ x ≤ h then 1 else 0 else 0) = if (l < x ∧ l' < x) ∧ x ≤ h ∧ x ≤ h' then 1 else 0 -/ grind
    rw [this, integral_indicator_one measurableSet_Ioc, Real.volume_real_Ioc]; /-> ⊢ max (min h h' - max l l') 0 = |h - l'| / 2 - |h - h'| / 2 - (|l - l'| / 2 - |l - h'| / 2) -/ grind
  --> z : ¬τ = 0
  have s := Real.sqrt_pos.2 (t.lt_of_ne' z)
  --> s : 0 < √τ
  have d : ∀ x, HasDerivAt (Ph τ) (erf (x / √τ) / 2) x := fun x => by
    --> x : ℝ  ⊢ HasDerivAt (Ph τ) (erf (x / √τ) / 2) x
    unfold Ph; simp only [z, if_false]
    --> ⊢ HasDerivAt (fun x => (x * erf (x / √τ) + √τ / √Real.pi * Real.exp (-(x / √τ) ^ 2)) / 2) (erf (x / √τ) / 2) x
    exact ((((hasDerivAt_id' x).fun_mul (erf_der ((hasDerivAt_id' x).div_const _))).fun_add ((((hasDerivAt_id' x).div_const _).fun_pow 2).fun_neg.exp.const_mul _)).div_const 2).congr_deriv (by norm_num; field_simp; /-> ⊢ √τ * erf (x / √τ) * √Real.pi + x * 2 * Real.exp (-(x ^ 2 / √τ ^ 2)) + -(x * 2 * Real.exp (-(x ^ 2 / √τ ^ 2))) = √τ * erf (x / √τ) * √Real.pi -/ ring)
  have c : Continuous erf := continuous_iff_continuousAt.2 fun x => (erf_der (hasDerivAt_id' x)).continuousAt
  have e : ∀ x, sm1 τ (ind l' h') x = erf ((x - l') / √τ) / 2 - erf ((x - h') / √τ) / 2 := fun x => by
    --> x : ℝ  ⊢ sm1 τ (ind l' h') x = erf ((x - l') / √τ) / 2 - erf ((x - h') / √τ) / 2
    rw [sm1, if_neg z]
    --> ⊢ ∫ (y : ℝ), ind l' h' y * hk τ (x - y) = erf ((x - l') / √τ) / 2 - erf ((x - h') / √τ) / 2
    refine (ind_der o' (f := fun y => hk τ (x - y)) (by unfold hk; fun_prop) fun y => ((erf_der (((hasDerivAt_id' y).const_sub x).div_const √τ)).div_const (-2)).congr_deriv ?_).2.trans (by ring)
    --> y : ℝ  ⊢ 2 / √Real.pi * Real.exp (-((x - y) / √τ) ^ 2) * (-1 / √τ) / -2 = hk τ (x - y)
    rw [hk, div_pow, Real.sq_sqrt t, Real.sqrt_mul' _ t]; /-> ⊢ 2 / √Real.pi * Real.exp (-((x - y) ^ 2 / τ)) * (-1 / √τ) / -2 = (√Real.pi * √τ)⁻¹ * Real.exp (-τ⁻¹ * (x - y) ^ 2) -/ field_simp
  simp only [b1, e]
  --> ⊢ ∫ (x : ℝ), ind l h x * (erf ((x - l') / √τ) / 2 - erf ((x - h') / √τ) / 2) = …
  exact (ind_der o (by fun_prop) fun x => ((d _).comp_sub_const x l').fun_sub ((d _).comp_sub_const x h')).2
def Ps (s : ℕ) (τ x y : ℝ) : ℝ := 2 * ((-1) ^ s * Ph τ (x + y) - Ph τ (x - y))
lemma b1_sind {l h l' h' τ} (o : l ≤ h) (o' : l' ≤ h') (t : 0 ≤ τ) (s) : b1 τ (sy s (ind l h)) (sy s (ind l' h')) = Ps (s % 2) τ h h' - Ps (s % 2) τ h l' - Ps (s % 2) τ l h' + Ps (s % 2) τ l l' := by
  have a : ∀ᵐ x : ℝ, ind l' h' (-x) = ind (-h') (-l') x := by filter_upwards [volume.ae_ne (-h'), volume.ae_ne (-l')] with x a b; unfold ind; /-> x : ℝ;  a : x ≠ -h';  b : x ≠ -l'  ⊢ (if l' < -x ∧ -x ≤ h' then 1 else 0) = if -h' < x ∧ x ≤ -l' then 1 else 0 -/ grind
  have : b1 τ (ind l h) (fun x => ind l' h' (-x)) = b1 τ (ind l h) (ind (-h') (-l')) := integral_congr_ae (a.mono fun x hx => by
    --> x : ℝ;  hx : ind l' h' (-x) = ind (-h') (-l') x
    --> ⊢ (fun x => ind l h x * sm1 τ (fun x => ind l' h' (-x)) x) x = (fun x => ind l h x * sm1 τ (ind (-h') (-l')) x) x
    simp only [sm1, hx]; congr 2; /-> ⊢ ∫ (y : ℝ), ind l' h' (-y) * hk τ (x - y) = ∫ (y : ℝ), ind (-h') (-l') y * hk τ (x - y) -/ exact integral_congr_ae (a.mono fun y hy => by simp only [hy]))
  rw [b1_sy t (ind_nc ..) (ind_nc ..), this, b1_ind o o' t, b1_ind o (neg_le_neg o') t]; simp [Ps, ← neg_one_pow_eq_pow_mod_two]; /-> ⊢ (1 + 1) * (Ph τ (h - l') - Ph τ (h - h') - (Ph τ (l - l') - Ph τ (l - h')) + (-1) ^ s * (Ph τ (h + h') - Ph τ (h + l') - (Ph τ (l + h') - Ph τ (l + l')))) = 2 * ((-1) ^ s * Ph τ (h + h') - Ph τ (h - h')) - 2 * ((-1) ^ s * Ph τ (h + l') - Ph τ (h - l')) - 2 * ((-1) ^ s * Ph τ (l + h') - Ph τ (l - h')) + 2 * ((-1) ^ s * Ph τ (l + l') - Ph τ (l - l')) -/ ring
def U2 (n : ℕ) (u g : ℕ → ℝ) (A : ℝ) (x : Space) : ℝ := gs n u g (ds x (nuc (-A))) + gs n u g (ds x (nuc A))
lemma U2_cont (n u g A) : Continuous (U2 n u g A) := by unfold U2 gs; /-> ⊢ Continuous fun x => ∑ k ∈ range n, u k * Real.exp (-g k * ds x (nuc (-A))) + ∑ k ∈ range n, u k * Real.exp (-g k * ds x (nuc A)) -/ fun_prop
lemma U2_bd {n g} (h : ∀ k < n, 0 < g k) (u A) : Bd (U2 n u g A) :=
  have := fun B => (bd_gs (c := u) fun k hk => (h k hk).le).comp (g := fun x : Space => (x, B)) (by fun_prop); (this _).add (this _)
lemma U2_rfs (n u g A s x) : U2 n u g A (rfs s x) = U2 n u g A x := by
  simp [U2, ds, nuc, rfs, Fin.sum_univ_three, mul_pow, pow_right_comm _ _ 2]
  --> ⊢ gs n u g (x.ofLp 0 ^ 2 + x.ofLp 1 ^ 2 + ((-1) ^ (s / 4) * x.ofLp 2 + A) ^ 2) + gs n u g (x.ofLp 0 ^ 2 + x.ofLp 1 ^ 2 + ((-1) ^ (s / 4) * x.ofLp 2 - A) ^ 2) = gs n u g (x.ofLp 0 ^ 2 + x.ofLp 1 ^ 2 + (x.ofLp 2 + A) ^ 2) + gs n u g (x.ofLp 0 ^ 2 + x.ofLp 1 ^ 2 + (x.ofLp 2 - A) ^ 2)
  rcases neg_one_pow_eq_or ℝ (s / 4) with h | h <;> rw [h] <;> ring_nf
lemma gs_anti {n u g} (h : ∀ k < n, 0 ≤ u k ∧ 0 ≤ g k) {s t} (o : s ≤ t) : gs n u g t ≤ gs n u g s :=
  sum_le_sum fun k hk => mul_le_mul_of_nonneg_left (Real.exp_le_exp.2 (by nlinarith [(h k (mem_range.1 hk)).2])) (h k (mem_range.1 hk)).1
def gap (l h a : ℝ) : ℝ := max 0 (max (l - a) (a - h)) ^ 2
lemma U2_box {n u g} (H : ∀ k < n, 0 ≤ u k ∧ 0 ≤ g k) (A) {l h : ℕ → ℝ} (x : Space) (e : ∀ d : Fin 3, l d < x d ∧ x d ≤ h d) :
    U2 n u g A x ≤ gs n u g (gap (l 0) (h 0) 0 + gap (l 1) (h 1) 0 + gap (l 2) (h 2) (-A)) + gs n u g (gap (l 0) (h 0) 0 + gap (l 1) (h 1) 0 + gap (l 2) (h 2) A) := by
  have k : ∀ (d : Fin 3) a, gap (l d) (h d) a ≤ (x d - a) ^ 2 := fun d a => by
    --> d : Fin 3;  a : ℝ  ⊢ gap (l ↑d) (h ↑d) a ≤ (x.ofLp d - a) ^ 2
    rw [← sq_abs]; refine pow_le_pow_left₀ (le_max_left ..) ?_ 2; have := e d; /-> this : l ↑d < x.ofLp d ∧ x.ofLp d ≤ h ↑d  ⊢ max 0 (max (l ↑d - a) (a - h ↑d)) ≤ |x.ofLp d - a| -/ grind
  refine add_le_add (gs_anti H ?_) (gs_anti H ?_) <;> rw [ds, Fin.sum_univ_three] <;> exact add_le_add (add_le_add (k 0 _) (k 1 _)) (k 2 _)
lemma U2_far {n u g} (H : ∀ k < n, 0 ≤ u k ∧ 0 ≤ g k) {A r : ℝ} (hr : 0 ≤ r) (x : Space) (d) (e : r + |A| ≤ |x d|) : U2 n u g A x ≤ 2 * gs n u g (r ^ 2) := by
  have k : ∀ B, |B| = |A| → r ^ 2 ≤ ds x (nuc B) := fun B hB => le_trans (by
    --> B : ℝ;  hB : |B| = |A|  ⊢ r ^ 2 ≤ (x.ofLp d - (nuc B).ofLp d) ^ 2
    have : |nuc B d| ≤ |B| := by fin_cases d <;> simp [nuc]
    rw [← sq_abs (_ - _)]; gcongr; linarith [abs_sub_abs_le_abs_sub (x d) (nuc B d)]) (single_le_sum (f := fun k => (x k - nuc B k) ^ 2) (fun _ _ => sq_nonneg _) (mem_univ d))
  rw [two_mul]; /-> ⊢ U2 n u g A x ≤ gs n u g (r ^ 2) + gs n u g (r ^ 2) -/ exact add_le_add (gs_anti H (k _ (abs_neg _))) (gs_anti H (k _ rfl))
def BI (l h : ℕ → ℝ) (a b : ℝ) : ℝ := (AG 0 a 0 (h 0) - AG 0 a 0 (l 0)) * (AG 0 a 0 (h 1) - AG 0 a 0 (l 1)) * (AG 0 a b (h 2) - AG 0 a b (l 2) + (AG 0 a (-b) (h 2) - AG 0 a (-b) (l 2)))
lemma BI_hi {l h : ℕ → ℝ} (o : ∀ d < 3, l d < h d) {a} (p : 0 < a) (b) : HI (fun x => ind3 l h x * rd 0 0 a b x) (BI l h a b) :=
  (HI.p3 (ind_G1 (o 0 (by simp)).le p 0 0) (ind_G1 (o 1 (by simp)).le p 0 0) ((ind_G1 (o 2 (by simp)).le p 0 b).add (ind_G1 (o 2 (by simp)).le p 0 (-b)))).congr (fun x => by simp [ind3, rd, sy, G1_neg]; ring) rfl
lemma U2_rd (n u g A x) : U2 n u g A x = ∑ k ∈ range n, u k * Real.exp (-g k * A * A) * rd 0 0 (g k) (2 * g k * A) x := by
  simp only [U2, gs, ← sum_add_distrib, ← mul_add, gauss_rd, ← mul_assoc]
lemma U2_hi {n g} (H : ∀ k < n, 0 < g k) (u A) {l h : ℕ → ℝ} (o : ∀ d < 3, l d < h d) :
    HI (fun x => ind3 l h x * U2 n u g A x) (∑ k ∈ range n, u k * Real.exp (-g k * A * A) * BI l h (g k) (2 * g k * A)) :=
  (HI.sum _ fun k hk => (BI_hi o (H k (mem_range.1 hk)) _).mul _).congr (fun x => by rw [U2_rd, mul_sum]; congr! 1; ring) rfl
lemma U2_hi2 {n g} (H : ∀ k < n, 0 < g k) (u A) {l h : ℕ → ℝ} (o : ∀ d < 3, l d < h d) : HI (fun x => ind3 l h x * (U2 n u g A x * U2 n u g A x))
    (∑ k ∈ range n, ∑ j ∈ range n, u k * Real.exp (-g k * A * A) * (u j * Real.exp (-g j * A * A)) * ∑ r ∈ range 2, BI l h (g k + g j) (2 * g k * A + (-1) ^ r * (2 * g j * A))) :=
  (HI.sum _ fun k hk => HI.sum _ fun j hj => (HI.sum _ fun r _ => BI_hi o (add_pos (H k (mem_range.1 hk)) (H j (mem_range.1 hj))) _).mul _).congr (fun x => by
    --> ⊢ ∑ i ∈ range n, ∑ i_1 ∈ range n, u i * Real.exp (-g i * A * A) * (u i_1 * Real.exp (-g i_1 * A * A)) * ∑ i_2 ∈ range 2, ind3 l h x * rd 0 0 (g i + g i_1) (2 * g i * A + (-1) ^ i_2 * (2 * g i_1 * A)) x = ind3 l h x * (U2 n u g A x * U2 n u g A x)
    rw [U2_rd, sum_mul_sum, mul_sum]; refine sum_congr rfl fun k _ => ?_
    --> k : ℕ;  x✝ : k ∈ range n
    --> ⊢ ∑ i ∈ range n, u k * Real.exp (-g k * A * A) * (u i * Real.exp (-g i * A * A)) * ∑ i_1 ∈ range 2, ind3 l h x * rd 0 0 (g k + g i) (2 * g k * A + (-1) ^ i_1 * (2 * g i * A)) x = ind3 l h x * ∑ j ∈ range n, u k * Real.exp (-g k * A * A) * rd 0 0 (g k) (2 * g k * A) x * (u j * Real.exp (-g j * A * A) * rd 0 0 (g j) (2 * g j * A) x)
    rw [mul_sum]; refine sum_congr rfl fun j _ => ?_
    --> j : ℕ;  x✝ : j ∈ range n
    --> ⊢ u k * Real.exp (-g k * A * A) * (u j * Real.exp (-g j * A * A)) * ∑ i ∈ range 2, ind3 l h x * rd 0 0 (g k + g j) (2 * g k * A + (-1) ^ i * (2 * g j * A)) x = ind3 l h x * (… * …)
    rw [mul_mul_mul_comm _ (rd ..), rd_mul]; simp [sum_range_succ]; ring) rfl
end Be
end
noncomputable section
namespace Be
open Finset MeasureTheory
/-! ## Correlated Gaussians -/
lemma con_int (f : F2) (q : F1) (x) : Integrable fun y => f.1 (x, y) * q.1 y := (f.2.1.comp measurable_prodMk_left).int q.2.2
lemma con_nc (f : F2) (q : F1) : (fun x => ∫ y, f.1 (x, y) * q.1 y) ∈ NC Space := by
  obtain ⟨m, C, b⟩ := f.2.1
  --> m : Measurable ↑f;  C : ℝ;  b : ∀ (x : Space × Space), |↑f x| ≤ C
  refine ⟨⟨(m.mul (q.2.1.1.comp measurable_snd)).stronglyMeasurable.integral_prod_right'.measurable, ∫ y, C * |q.1 y|, fun x => ?_⟩, ?_⟩
  --> x : Space  ⊢ |(fun x => ∫ (y : Space), ↑f (x, y) * ↑q y) x| ≤ ∫ (y : Space), C * |↑q y|
  · exact norm_integral_le_of_norm_le (f := fun y => f.1 (x, y) * q.1 y) (q.2.2.abs.const_mul C) (.of_forall fun y => by simp only [norm_mul, Real.norm_eq_abs]; /-> y : Space  ⊢ |↑f (x, y)| * |↑q y| ≤ C * |↑q y| -/ grw [b])
  --> ⊢ Integrable (fun x => ∫ (y : Space), ↑f (x, y) * ↑q y) volume
  · simpa only [mul_comm] using ((q.2.1.comp measurable_snd).int f.2.2).integral_prod_left
/-- The contraction of a two-electron function with an orbital. -/
def con (f : F2) (q : F1) : F1 := ⟨_, con_nc f q⟩
lemma con_hi (f q x) : HI (fun y => f.1 (x, y) * q.1 y) ((con f q).1 x) := ⟨con_int f q x, rfl⟩
lemma dot_con (p f q) : dot p (con f q) = dot (tens p q) f := by
  have H := dot_hi (tens p q) f
  --> H : HI (fun x => ↑((tens p) q) x * ↑f x) ((dot ((tens p) q)) f)
  rw [← H.2, ← (dot_hi _ _).2, Measure.volume_eq_prod, integral_prod _ H.1]; congr 1; ext x
  --> x : Space  ⊢ (fun x => ↑p x * ↑(con f q) x) x = ∫ (y : Space), ↑((tens p) q) (x, y) * ↑f (x, y)
  exact (((con_hi f q x).mul (p.1 x)).congr (fun y => by simp; ring) rfl).2.symm
attribute [irreducible] con
lemma bessel {nr w τ} (H : ∀ k < nr, 0 ≤ w k ∧ 0 ≤ τ k) {f : F2} {S : Space → F1} (hS : ∀ x y, (S y).1 x = f.1 (x, y)) {T} (hT : HI (fun y => RF nr w τ (S y) (S y)) T) {n e} (o : ON n e) :
    ∑ k ∈ range n, RF nr w τ (con f (e k)) (con f (e k)) ≤ T := by
  have a : ∀ (q g : F1), HI (fun y => q.1 y * RF nr w τ (S y) g) (RF nr w τ (con f q) g) := fun q g => by
    --> q g : ↥F1  ⊢ HI (fun y => ↑q y * ((RF nr w τ) (S y)) g) (((RF nr w τ) (con f q)) g)
    obtain ⟨r, hr⟩ := RF_rep H g
    --> r : ↥(NC Space);  hr : ∀ (f : ↥F1), ((RF nr w τ) f) g = (dot f) r
    have K := dot_hi (tens r q) f
    --> K : HI (fun x => ↑((tens r) q) x * ↑f x) ((dot ((tens r) q)) f)
    refine HI.congr ⟨K.1.integral_prod_right, (integral_prod_symm _ K.1).symm.trans K.2⟩ (fun y => ?_) (by rw [hr, ← dot_con, dot_comm])
    --> y : Space  ⊢ ∫ (x : Space), ↑((tens r) q) (x, y) * ↑f (x, y) = ↑q y * ((RF nr w τ) (S y)) g
    exact (((dot_hi (S y) r).mul (q.1 y)).congr (fun x => by simp [hS]; ring) (by rw [hr])).2
  have := ((hT.sub ((HI.sum (range n) fun k _ => a (e k) (con f (e k))).mul 2)).add (HI.sum (range n) fun k _ => HI.sum (range n) fun l _ => (dot_hi (e k) (e l)).mul (RF nr w τ (con f (e k)) (con f (e l))))).nonneg fun y => by
    --> y : Space
    --> ⊢ 0 ≤ ((RF nr w τ) (S y)) (S y) - 2 * ∑ i ∈ range n, ↑(e i) y * ((RF nr w τ) (S y)) (con f (e i)) + ∑ i ∈ range n, ∑ i_1 ∈ range n, ((RF nr w τ) (con f (e i))) (con f (e i_1)) * (↑(e i) y * ↑(e i_1) y)
    refine (RF_pos H (S y - lc n (fun k => (e k).1 y) fun k => con f (e k))).trans_eq ?_
    --> ⊢ ((RF nr w τ) (S y - lc n (fun k => ↑(e k) y) fun k => con f (e k))) (S y - lc n (fun k => ↑(e k) y) fun k => con f (e k)) = …
    simp only [map_sub, LinearMap.sub_apply, bil_lc, RF_comm _ _ _ (lc ..) (S y)]; simp only [lc, map_sum, map_smul, smul_eq_mul, q1, d2]; /-> ⊢ ((RF nr w τ) (S y)) (S y) - ∑ x ∈ range n, ↑(e x) y * ((RF nr w τ) (S y)) (con f (e x)) - (∑ x ∈ range n, ↑(e x) y * ((RF nr w τ) (S y)) (con f (e x)) - ∑ x ∈ range n, ∑ x_1 ∈ range n, ((RF nr w τ) (con f (e x))) (con f (e x_1)) * (↑(e x) y * ↑(e x_1) y)) = ((RF nr w τ) (S y)) (S y) - 2 * ∑ x ∈ range n, ↑(e x) y * ((RF nr w τ) (S y)) (con f (e x)) + … -/ ring
  --> this : 0 ≤ T - 2 * ∑ i ∈ range n, ((RF nr w τ) (con f (e i))) (con f (e i)) + ∑ i ∈ range n, ∑ i_1 ∈ range n, ((RF nr w τ) (con f (e i))) (con f (e i_1)) * (dot (e i)) (e i_1)
  rw [sum_congr rfl (f := fun k => ∑ l ∈ range n, _) (g := fun k => RF nr w τ (con f (e k)) (con f (e k)))] at this; /-> this : 0 ≤ … + ∑ k ∈ range n, ((RF nr w τ) (con f (e k))) (con f (e k)) -/ linarith
  --> ⊢ ∀ x ∈ range n, ∑ l ∈ range n, ((RF nr w τ) (con f (e x))) (con f (e l)) * (dot (e x)) (e l) = ((RF nr w τ) (con f (e x))) (con f (e x))
  intro k hk; rw [sum_congr rfl fun l hl => by rw [(o k (mem_range.1 hk)).2 l (mem_range.1 hl)]]; /-> k : ℕ;  hk : k ∈ range n  ⊢ ∑ l ∈ range n, ((RF nr w τ) (con f (e k))) (con f (e l)) * dl k l = ((RF nr w τ) (con f (e k))) (con f (e k)) -/ simp [dl, mem_range.1 hk]
def ecg (a γ A : ℝ) (x y : Space) : ℝ := Real.exp (-γ * ds x y) * (Real.exp (-a * ds x (nuc A)) * Real.exp (-a * ds y (nuc A)))
def gau (a b : ℝ) : F1 := P3 (G1 0 a 0) (G1 0 a 0) (G1 0 a b)
lemma gau_val {a} (h : 0 < a) (b x) : (gau a b).1 x = G1 0 a 0 (x 0) * G1 0 a 0 (x 1) * G1 0 a b (x 2) := P3_val (G1_nc h ..) (G1_nc h ..) (G1_nc h ..) x
def fE (a γ A : ℝ) : F2 := mk fun x => ecg a γ A x.1 x.2
lemma fE_val {a γ} (h : 0 < a) (g : 0 < γ) (A x) : (fE a γ A).1 x = ecg a γ A x.1 x.2 := by
  rw [fE, mk_val]; refine NC_mul (bd_gauss g.le) ?_
  --> ⊢ (fun x => Real.exp (-a * ds x.1 (nuc A)) * Real.exp (-a * ds x.2 (nuc A))) ∈ NC (Space × Space)
  convert (tens (Real.exp (-a * A * A) • gau a (2 * a * A)) (Real.exp (-a * A * A) • gau a (2 * a * A))).2 using 2
  --> ⊢ Real.exp (-a * ds x✝.1 (nuc A)) * Real.exp (-a * ds x✝.2 (nuc A)) = ↑((tens (Real.exp (-a * A * A) • gau a (2 * a * A))) (Real.exp (-a * A * A) • gau a (2 * a * A))) x✝
  simp only [tens_val, gauss_nuc, Submodule.coe_smul, Pi.smul_apply, gau_val h, smul_eq_mul]
def ff0 (a b γ : ℝ) : ℝ := √(Real.pi / γ) ^ 3 * (zz 0 a 0 0 a 0 (1 / γ) * zz 0 a 0 0 a 0 (1 / γ) * zz 0 a b 0 a b (1 / γ))
lemma ecg_ff {a γ a' γ' k} (h : 0 < a) (g : 0 < γ) (h' : 0 < a') (g' : 0 < γ') (hk : 0 ≤ k) (A A') : wf (fun x : Space × Space => Real.exp (-k * ds x.1 x.2)) (fE a γ A) (fE a' γ' A') =
    (Real.exp (-a * A * A) * Real.exp (-a' * A' * A')) ^ 2 * ff0 (a + a') (2 * a * A + 2 * a' * A') (γ + γ' + k) := by
  have p := add_pos h h'
  --> p : 0 < a + a'
  have G : 0 < γ + γ' + k := by positivity
  have m : mulF (gau a (2 * a * A)) (gau a' (2 * a' * A')) = gau (a + a') (2 * a * A + 2 * a' * A') := by
    ext x; simp [mulF, gau_val, h, h', p, G1, ← Real.exp_add]; /-> x : Space  ⊢ -(a * x.ofLp 0 ^ 2) + -(a * x.ofLp 1 ^ 2) + (-(a * x.ofLp 2 ^ 2) + 2 * a * A * x.ofLp 2) + (-(a' * x.ofLp 0 ^ 2) + -(a' * x.ofLp 1 ^ 2) + (-(a' * x.ofLp 2 ^ 2) + 2 * a' * A' * x.ofLp 2)) = (-a' + -a) * x.ofLp 0 ^ 2 + (-a' + -a) * x.ofLp 1 ^ 2 + ((-a' + -a) * x.ofLp 2 ^ 2 + (2 * a * A + 2 * a' * A') * x.ofLp 2) -/ ring
  have := wf_gauss G (gau a (2 * a * A)) (gau a (2 * a * A)) (gau a' (2 * a' * A')) (gau a' (2 * a' * A'))
  --> this : ((wf fun x => Real.exp (-(γ + γ' + k) * ds x.1 x.2)) ((tens (gau a (2 * a * A))) (gau a (2 * a * A)))) ((tens (gau a' (2 * a' * A'))) (gau a' (2 * a' * A'))) = √(Real.pi / (γ + γ' + k)) ^ 3 * ((BT (1 / (γ + γ' + k))) (mulF (gau a (2 * a * A)) (gau a' (2 * a' * A')))) (mulF (gau a (2 * a * A)) (gau a' (2 * a' * A')))
  have t : 0 ≤ 1 / (γ + γ' + k) := by positivity
  rw [m] at this; conv_rhs at this => simp only [gau, BT_P3 t, G1_nc p, b1_G1 p p t]
  --> this : … = √(Real.pi / (γ + γ' + k)) ^ 3 * (zz 0 (a + a') 0 0 (a + a') 0 (1 / (γ + γ' + k)) * zz 0 (a + a') 0 0 (a + a') 0 (1 / (γ + γ' + k)) * zz 0 (a + a') (2 * a * A + 2 * a' * A') 0 (a + a') (2 * a * A + 2 * a' * A') (1 / (γ + γ' + k)))
  rw [ff0, ← this]
  --> ⊢ … = … * ((wf fun x => Real.exp (-(γ + γ' + k) * ds x.1 x.2)) ((tens (gau a (2 * a * A))) (gau a (2 * a * A)))) ((tens (gau a' (2 * a' * A'))) (gau a' (2 * a' * A')))
  refine ((bd_gauss hk).hi _ _).eq (((bd_gauss G.le).hi _ _).mul _) fun x => ?_
  --> x : Space × Space
  --> ⊢ Real.exp (-k * ds x.1 x.2) * (↑(fE a γ A) x * ↑(fE a' γ' A') x) = … * (… * (↑… x * ↑… x))
  simp only [fE_val, h, g, h', g', ecg, gauss_nuc, tens_val, gau_val, neg_add, add_mul, Real.exp_add]; ring
def sl1 (a γ A y : ℝ) : ℝ := Real.exp (-(a + γ) * y ^ 2 + 2 * a * A * y - 2 * a * A * A)
def slice (a γ A : ℝ) (y : Space) : F1 := (sl1 a γ 0 (y 0) * sl1 a γ 0 (y 1) * sl1 a γ A (y 2)) •
  P3 (G1 0 (a + γ) (2 * a * 0 + 2 * γ * y 0)) (G1 0 (a + γ) (2 * a * 0 + 2 * γ * y 1)) (G1 0 (a + γ) (2 * a * A + 2 * γ * y 2))
lemma slice_val {a γ} (h : 0 < a) (g : 0 < γ) (A x y) : (slice a γ A y).1 x = ecg a γ A x y := by
  simp only [slice, Submodule.coe_smul, Pi.smul_apply, P3_val, G1_nc (add_pos h g)]
  --> ⊢ (sl1 a γ 0 (y.ofLp 0) * sl1 a γ 0 (y.ofLp 1) * sl1 a γ A (y.ofLp 2)) • (G1 0 (a + γ) (2 * a * 0 + 2 * γ * y.ofLp 0) (x.ofLp 0) * G1 0 (a + γ) (2 * a * 0 + 2 * γ * y.ofLp 1) (x.ofLp 1) * G1 0 (a + γ) (2 * a * A + 2 * γ * y.ofLp 2) (x.ofLp 2)) = ecg a γ A x y
  simp [sl1, G1, ecg, ← Real.exp_add, ds, nuc, Fin.sum_univ_three]; ring
def fra (a γ a' γ' τ : ℝ) : ℝ := a + γ + (a' + γ') - γ' * γ' * τ * be (a' + γ') τ - (γ + γ' * be (a' + γ') τ) ^ 2 / (a + γ + (a' + γ') * be (a' + γ') τ)
def fr1 (a γ A a' γ' A' τ : ℝ) : ℝ :=
  let β := be (a' + γ') τ; let P := a + γ + (a' + γ') * β; let B := a * A + a' * A' * β
  √β * √(Real.pi / P) * Real.exp ((a' * A') ^ 2 * τ * β + B ^ 2 / P - 2 * a * A * A - 2 * a' * A' * A') *
    pref (fra a γ a' γ' τ) (2 * (a * A + a' * A' * (1 + γ' * τ * β) + B * (γ + γ' * β) / P))
lemma slice_hi {a γ a' γ' τ} (h : 0 < a) (g : 0 < γ) (h' : 0 < a') (g' : 0 < γ') (t : 0 ≤ τ) (p : 0 < fra a γ a' γ' τ) (A A') :
    HI (fun y => BT τ (slice a γ A y) (slice a' γ' A' y)) (fr1 a γ 0 a' γ' 0 τ * fr1 a γ 0 a' γ' 0 τ * fr1 a γ A a' γ' A' τ) := by
  have k : ∀ A A', HI (fun y => sl1 a γ A y * sl1 a' γ' A' y * zz 0 (a + γ) (2 * a * A + 2 * γ * y) 0 (a' + γ') (2 * a' * A' + 2 * γ' * y) τ) (fr1 a γ A a' γ' A' τ) := fun A A' => by
    --> ⊢ HI (fun y => sl1 a γ A y * sl1 a' γ' A' y * zz 0 (a + γ) (2 * a * A + 2 * γ * y) 0 (a' + γ') (2 * a' * A' + 2 * γ' * y) τ) (fr1 a γ A a' γ' A' τ)
    refine ((G1_hi p 0 _).mul _).congr (fun y => ?_) (by rw [I1, mom, mul_one]; /-> ⊢ ?m.151 * pref (fra a γ a' γ' τ) ?b = fr1 a γ A a' γ' A' τ -/ rfl)
    --> y : ℝ  ⊢ (long)
    simp only [zz, sum_range_one, cv, I1, pref, sl1, G1, fra, zero_add, Nat.sub_self, mom, Nat.choose_self, Nat.cast_one, pow_zero, mul_one, one_mul]
    generalize be (a' + γ') τ = β; generalize a + γ + (a' + γ') * β = P
    --> β P : ℝ  ⊢ (long)
    have e : ∀ u v a b c d e f : ℝ, a + b = c + d + e + f → u * v * Real.exp a * Real.exp b = Real.exp c * Real.exp d * (u * Real.exp e * (v * Real.exp f)) := fun u v a b c d e f h => by
      --> h✝ : 0 < a✝;  p : 0 < fra a✝ γ a' γ' τ;  u v b c d e f : ℝ;  h : a + b = c + d + e + f
      --> ⊢ u * v * Real.exp a * Real.exp b = Real.exp c * Real.exp d * (u * Real.exp e * (v * Real.exp f))
      rw [mul_assoc, ← Real.exp_add, h]; simp only [Real.exp_add]; /-> ⊢ u * v * (Real.exp c * Real.exp d * Real.exp e * Real.exp f) = … -/ ring
    apply e; ring
  refine (HI.p3 (k 0 0) (k 0 0) (k A A')).congr (fun y => ?_) rfl
  --> y : Space  ⊢ (long)
  simp only [slice, map_smul, LinearMap.smul_apply, smul_eq_mul, BT_P3 t, G1_nc (add_pos h g), G1_nc (add_pos h' g'), b1_G1 (add_pos h g) (add_pos h' g') t]; ring
lemma mom_neg (n m v) : mom n (-m) v = (-1) ^ n * mom n m v := by
  induction n using Nat.twoStepInduction with
  --> ⊢ mom 0 (-m) v = (-1) ^ 0 * mom 0 m v
  | zero => simp [mom]
  --> ⊢ mom 1 (-m) v = (-1) ^ 1 * mom 1 m v
  | one => simp [mom]
  --> a : mom n (-m) v = (-1) ^ n * mom n m v;  b : mom (n + 1) (-m) v = (-1) ^ (n + 1) * mom (n + 1) m v
  --> ⊢ mom (n + 2) (-m) v = (-1) ^ (n + 2) * mom (n + 2) m v
  | more n a b => simp only [mom, a, b]; /-> ⊢ -m * ((-1) ^ (n + 1) * mom (n + 1) m v) + (↑n + 1) * v * ((-1) ^ n * mom n m v) = (-1) ^ (n + 2) * (m * mom (n + 1) m v + (↑n + 1) * v * mom n m v) -/ ring
lemma cv_neg {n k} (h : k ≤ n) (a b τ) : cv n k a (-b) τ = (-1) ^ n * (-1) ^ k * cv n k a b τ := by
  simp only [cv, neg_mul, mul_neg, neg_neg, mom_neg]; rw [neg_pow_mod (s := n - k) (t := n + k) (by omega)]; /-> ⊢ √(be a τ) * Real.exp (b * b * τ * be a τ / 4) * ↑(n.choose k) * be a τ ^ k * ((-1) ^ (n + k) * mom (n - k) (b * (τ * be a τ / 2)) (τ * be a τ / 2)) = (-1) ^ n * (-1) ^ k * (√(be a τ) * Real.exp (b * b * τ * be a τ / 4) * ↑(n.choose k) * be a τ ^ k * mom (n - k) (b * (τ * be a τ / 2)) (τ * be a τ / 2)) -/ ring
def fc (m n k : ℕ) (α b a γ A : ℝ) : ℝ := Real.exp (-a * A * A) ^ 2 * √(Real.pi / γ) ^ 3 * be (α + a) (1 / γ) ^ (m + 1) * cv n k (α + a) (b + 2 * a * A) (1 / γ)
def fa (α a γ : ℝ) : ℝ := a + (α + a) * be (α + a) (1 / γ)
def fb (α b a γ A : ℝ) : ℝ := 2 * a * A + (b + 2 * a * A) * be (α + a) (1 / γ)
lemma fa_pos {α a γ} (p : 0 < α) (h : 0 < a) (g : 0 < γ) : 0 < fa α a γ := by unfold fa be; /-> ⊢ 0 < a + (α + a) * (1 / (1 + (α + a) * (1 / γ))) -/ positivity
def ht (t n : ℕ) (a b : ℝ) (x : Space) : ℝ := (Yh t).ev (x 0) (x 1) * (G1 0 a 0 (x 0) * G1 0 a 0 (x 1) * G1 n a b (x 2))
lemma Tm_ht {a} (h : 0 < a) (t s n b x) : (Tm (Yh t) s n a b).1 x = ht t n a b x + (-1) ^ s * (-1) ^ n * ht t n a (-b) x := by simp only [Tm_val h, rd, sy, G1_neg, ht]; /-> ⊢ (Yh t).ev (x.ofLp 0) (x.ofLp 1) * (G1 0 a 0 (x.ofLp 0) * G1 0 a 0 (x.ofLp 1) * (G1 n a b (x.ofLp 2) + (-1) ^ s * ((-1) ^ n * G1 n a (-b) (x.ofLp 2)))) = (Yh t).ev (x.ofLp 0) (x.ofLp 1) * (G1 0 a 0 (x.ofLp 0) * G1 0 a 0 (x.ofLp 1) * G1 n a b (x.ofLp 2)) + (-1) ^ s * (-1) ^ n * ((Yh t).ev (x.ofLp 0) (x.ofLp 1) * (G1 0 a 0 (x.ofLp 0) * G1 0 a 0 (x.ofLp 1) * G1 n a (-b) (x.ofLp 2))) -/ ring
lemma ecg_ht {α a γ} (p : 0 < α) (h : 0 < a) (g : 0 < γ) {t} (t7 : t < 7) (n b A x) :
    HI (fun y => ecg a γ A x y * ht t n α b y) (∑ k ∈ range (n + 1), fc ((t + 1) / 2) n k α b a γ A * ht t k (fa α a γ) (fb α b a γ A) x) := by
  have P := add_pos p h
  --> P : 0 < α + a
  have T : 0 < 1 / γ := by positivity
  have e0 : ∀ a a' x, G1 0 (a + a') 0 x = G1 0 a 0 x * G1 0 a' 0 x := by simp [G1_mul]
  have z := G1_conv P T n (b + 2 * a * A) (x 2); rw [conv_eq P T.le] at z
  --> z : HI (fun y => G1 n (α + a) (b + 2 * a * A) y * hk (1 / γ) (x.ofLp 2 - y)) (∑ k ∈ range (n + 1), cv n k (α + a) (b + 2 * a * A) (1 / γ) * G1 k ((α + a) * be (α + a) (1 / γ)) ((b + 2 * a * A) * be (α + a) (1 / γ)) (x.ofLp 2))
  have k : ∀ Y : Po, HI (fun y : Space => Y.ev (y 0) (y 1) * (G1 0 (α + a) 0 (y 0) * G1 0 (α + a) 0 (y 1) * G1 n (α + a) (b + 2 * a * A) (y 2) * hk3 (1 / γ) (x - y)))
      ((Y.map fun m => m.1 * (mom m.2.1 (be (α + a) (1 / γ) * x 0) (1 / γ * be (α + a) (1 / γ) / 2) * mom m.2.2 (be (α + a) (1 / γ) * x 1) (1 / γ * be (α + a) (1 / γ) / 2))).sum *
      (√(be (α + a) (1 / γ)) ^ 2 * G1 0 ((α + a) * be (α + a) (1 / γ)) 0 (x 0) * G1 0 ((α + a) * be (α + a) (1 / γ)) 0 (x 1)) *
      ∑ k ∈ range (n + 1), cv n k (α + a) (b + 2 * a * A) (1 / γ) * G1 k ((α + a) * be (α + a) (1 / γ)) ((b + 2 * a * A) * be (α + a) (1 / γ)) (x 2)) := fun Y => by
    --> Y : Po  ⊢ (long)
    induction Y with
    | nil => simp [Po.ev, HI]
    | cons m Y ih =>
      --> m : ℝ × ℕ × ℕ;  Y : List (ℝ × ℕ × ℕ)  ⊢ (long)
      refine (((HI.p3 (G1_conv P T m.2.1 0 (x 0)) (G1_conv P T m.2.2 0 (x 1)) z).mul m.1).add ih).congr (fun y => ?_) ?_
      --> y : Space  ⊢ (long)
      · simp [Po.ev, hk3, Fin.prod_univ_three, G1]; ring
      · simp only [List.map_cons, List.sum_cons, zero_mul, zero_div, Real.exp_zero, add_zero]; ring
  have hm : ∀ β v, ((Yh t).map fun m => m.1 * (mom m.2.1 (β * x 0) v * mom m.2.2 (β * x 1) v)).sum = β ^ ((t + 1) / 2) * (Yh t).ev (x 0) (x 1) := fun β v => by
    --> β v : ℝ
    --> ⊢ (List.map (fun m => m.1 * (mom m.2.1 (β * x.ofLp 0) v * mom m.2.2 (β * x.ofLp 1) v)) (Yh t)).sum = β ^ ((t + 1) / 2) * (Yh t).ev (x.ofLp 0) (x.ofLp 1)
    interval_cases t <;> simp [Yh, Po.ev, mom] <;> ring
  refine ((k (Yh t)).mul (√(Real.pi / γ) ^ 3 * Real.exp (-a * A * A) * Real.exp (-a * ds x (nuc A)))).congr (fun y => ?_) ?_
  --> y : Space
  --> ⊢ √(Real.pi / γ) ^ 3 * Real.exp (-a * A * A) * Real.exp (-a * ds x (nuc A)) * ((Yh t).ev (y.ofLp 0) (y.ofLp 1) * (G1 0 (α + a) 0 (y.ofLp 0) * G1 0 (α + a) 0 (y.ofLp 1) * G1 n (α + a) (b + 2 * a * A) (y.ofLp 2) * hk3 (1 / γ) (x - y))) = ecg a γ A x y * ht t n α b y
  · rw [ecg, gauss_hk3 g, gauss_nuc a A y, ht, e0, e0, ← add_zero n, ← G1_mul, add_zero]; ring
  · rw [hm, Real.sq_sqrt (be_pos P T.le).le, mul_sum, mul_sum]; refine sum_congr rfl fun k _ => ?_
    --> k : ℕ;  x✝ : k ∈ range (n + 1)
    --> ⊢ √(Real.pi / γ) ^ 3 * Real.exp (-a * A * A) * Real.exp (-a * ds x (nuc A)) * (be (α + a) (1 / γ) ^ ((t + 1) / 2) * (Yh t).ev (x.ofLp 0) (x.ofLp 1) * (be (α + a) (1 / γ) * G1 0 ((α + a) * be (α + a) (1 / γ)) 0 (x.ofLp 0) * G1 0 ((α + a) * be (α + a) (1 / γ)) 0 (x.ofLp 1)) * (cv n k (α + a) (b + 2 * a * A) (1 / γ) * G1 k ((α + a) * be (α + a) (1 / γ)) ((b + 2 * a * A) * be (α + a) (1 / γ)) (x.ofLp 2))) = …
    rw [fc, ht, fa, fb, e0 a, e0 a, gauss_nuc, ← zero_add k, ← G1_mul 0 a, zero_add]; ring
lemma ecg_Tm {α a γ} (p : 0 < α) (h : 0 < a) (g : 0 < γ) {t} (t7 : t < 7) (s u n b A x) :
    HI (fun y => (∑ r ∈ range 2, (-1) ^ (r * u) * ecg a γ ((-1) ^ r * A) x y) * (Tm (Yh t) s n α b).1 y)
      (∑ r ∈ range 2, ∑ k ∈ range (n + 1), (-1) ^ (r * (s + n)) * fc ((t + 1) / 2) n k α ((-1) ^ r * b) a γ A * (Tm (Yh t) (s + u) k (fa α a γ) (fb α ((-1) ^ r * b) a γ A)).1 x) := by
  have K := ecg_ht p h g t7 n
  --> K : ∀ (b A : ℝ) (x : Space), HI (fun y => ecg a γ A x y * ht t n α b y) (∑ k ∈ range (n + 1), fc ((t + 1) / 2) n k α b a γ A * ht t k (fa α a γ) (fb α b a γ A) x)
  refine (((K b A x).add ((K (-b) A x).mul ((-1) ^ s * (-1) ^ n))).add (((K (- -b) (-A) x).add ((K (-b) (-A) x).mul ((-1) ^ s * (-1) ^ n))).mul ((-1) ^ u))).congr (fun y => ?_) ?_
  --> y : Space
  --> ⊢ ecg a γ A x y * ht t n α b y + (-1) ^ s * (-1) ^ n * (ecg a γ A x y * ht t n α (-b) y) + (-1) ^ u * (ecg a γ (-A) x y * ht t n α (- -b) y + (-1) ^ s * (-1) ^ n * (ecg a γ (-A) x y * ht t n α (-b) y)) = …
  · simp [sum_range_succ, Tm_ht p]; /-> ⊢ … + (-1) ^ u * (ecg a γ (-A) x y * ht t n α b y + …) = (ecg a γ A x y + (-1) ^ u * ecg a γ (-A) x y) * (ht t n α b y + (-1) ^ s * (-1) ^ n * ht t n α (-b) y) -/ ring
  · rw [sum_comm]; simp only [mul_sum, ← sum_add_distrib]; refine sum_congr rfl fun k hk => ?_
    --> k : ℕ;  hk : k ∈ range (n + 1)  ⊢ (long)
    have e1 : ∀ b, fb α (-b) a γ (-A) = -fb α b a γ A := fun b => by unfold fb; /-> ⊢ 2 * a * -A + (-b + 2 * a * -A) * be (α + a) (1 / γ) = -(2 * a * A + (b + 2 * a * A) * be (α + a) (1 / γ)) -/ ring
    have e2 : ∀ m b, fc m n k α (-b) a γ (-A) = (-1) ^ n * (-1) ^ k * fc m n k α b a γ A := fun m b => by
      --> m : ℕ  ⊢ fc m n k α (-b) a γ (-A) = (-1) ^ n * (-1) ^ k * fc m n k α b a γ A
      rw [fc, fc, show -b + 2 * a * -A = -(b + 2 * a * A) by ring, cv_neg (mem_range_succ_iff.1 hk), show -a * -A * -A = -a * A * A by ring]; /-> ⊢ Real.exp (-a * A * A) ^ 2 * √(Real.pi / γ) ^ 3 * be (α + a) (1 / γ) ^ (m + 1) * ((-1) ^ n * (-1) ^ k * cv n k (α + a) (b + 2 * a * A) (1 / γ)) = (-1) ^ n * (-1) ^ k * (Real.exp (-a * A * A) ^ 2 * √(Real.pi / γ) ^ 3 * be (α + a) (1 / γ) ^ (m + 1) * cv n k (α + a) (b + 2 * a * A) (1 / γ)) -/ ring
    simp only [e1, e2]; simp [sum_range_succ, Tm_ht (fa_pos p h g), pow_add]
    rcases neg_one_pow_eq_or ℝ n with h | h <;> rcases neg_one_pow_eq_or ℝ s with h' | h' <;> rw [h, h'] <;> ring
end Be
end
noncomputable section
namespace Be
open Finset MeasureTheory
/-! ## Abstract fermions -/
abbrev N1 := ℕ → ℕ
abbrev N2 := ℕ → ℕ → ℕ
abbrev N3 := ℕ → ℕ → ℕ → ℕ
abbrev N4 := ℕ → ℕ → ℕ → ℕ → ℕ
def sc (c x : ℝ) : ℝ := c * x
lemma sum_dl {M x} (h : x ∈ range M) (f : ℕ → ℝ) : ∑ y ∈ range M, dl x y * f y = f x := by simp [dl, mem_range.1 h]
lemma d4_add (M) (F G H : T4) : d4 M (fun a b c d => F a b c d + G a b c d) H = d4 M F H + d4 M G H := by simp only [d4, add_mul, sum_add_distrib]
lemma d2_add (M) (F G H : T2) : d2 M (fun a b => F a b + G a b) H = d2 M F H + d2 M G H := by simp only [d2, add_mul, sum_add_distrib]
lemma d4_sc (M k) (F H : T4) : d4 M (fun a b c d => sc k (F a b c d)) H = k * d4 M F H := by simp only [d4, sc, mul_sum, mul_assoc]
lemma d2_sc (M k) (F H : T2) : d2 M (fun a b => sc k (F a b)) H = k * d2 M F H := by simp only [d2, sc, mul_sum, mul_assoc]
lemma psd_pair {ι : Type} (s : Finset ι) {A F : ι → ι → ℝ} (hA : ∀ x : ι → ℝ, 0 ≤ ∑ i ∈ s, ∑ j ∈ s, A i j * (x i * x j))
    (hF : ∀ x : ι → ℝ, 0 ≤ ∑ i ∈ s, ∑ j ∈ s, F i j * (x i * x j)) (sy : ∀ i j, F i j = F j i) : 0 ≤ ∑ i ∈ s, ∑ j ∈ s, A i j * F i j := by
  classical
  have k : ∀ {A : ι → ι → ℝ}, (∀ x : ι → ℝ, 0 ≤ ∑ i ∈ s, ∑ j ∈ s, A i j * (x i * x j)) → ∀ x : s → ℝ, 0 ≤ ∑ i : s, ∑ j : s, A i j * (x i * x j) := fun h x => by
    --> h : ∀ (x : ι → ℝ), 0 ≤ ∑ i ∈ s, ∑ j ∈ s, A✝ i j * (x i * x j);  x : ↥s → ℝ
    --> ⊢ 0 ≤ ∑ i, ∑ j, A✝ ↑i ↑j * (x i * x j)
    have := h fun i => if h : i ∈ s then x ⟨i, h⟩ else 0
    --> this : 0 ≤ ∑ i ∈ s, ∑ j ∈ s, A✝ i j * ((if h : i ∈ s then x ⟨i, h⟩ else 0) * if h : j ∈ s then x ⟨j, h⟩ else 0)
    simpa only [← sum_coe_sort s, coe_mem, dite_true] using this
  obtain ⟨m, v, e⟩ := Matrix.posSemidef_iff_eq_sum_vecMulVec.1 (Matrix.PosSemidef.of_dotProduct_mulVec_nonneg (M := Matrix.of fun i j : s => F i j) (by ext i j; exact sy _ _) fun x =>
    (k hF x).trans_eq (by simp only [dotProduct, Matrix.mulVec, mul_sum, star_trivial, Matrix.of_apply, mul_left_comm]))
  --> m : ℕ;  v : Fin m → ↥s → ℝ
  --> e : (Matrix.of fun i j => F ↑i ↑j) = ∑ i, Matrix.vecMulVec (v i) (star (v i))
  have e : ∀ i j : s, F i j = ∑ k, v k i * v k j := fun i j => by simpa [Matrix.sum_apply, Matrix.vecMulVec] using congrFun₂ e i j
  simp only [← sum_coe_sort s, e, mul_sum]
  --> ⊢ 0 ≤ ∑ x, ∑ x_1, ∑ i, A ↑x ↑x_1 * (v i x * v i x_1)
  rw [sum_congr rfl fun _ _ => sum_comm, sum_comm]; /-> ⊢ 0 ≤ ∑ y, ∑ x, ∑ x_1, A ↑x ↑x_1 * (v y x * v y x_1) -/ exact sum_nonneg fun _ _ => k hA _
def PsdZ (Z : T2) : Prop := ∀ (ι : Type) (s : Finset ι) (f : ι → ℕ) (x : ι → ℝ), 0 ≤ ∑ i ∈ s, ∑ j ∈ s, Z (f i) (f j) * (x i * x j)
/-- A symmetric matrix's lower triangle, with the same quadratic form. -/
def tri (i j : ℕ) (x : ℝ) : ℝ := if i < j then 0 else if i = j then x else 2 * x
lemma tri_add (i j x) : tri i j x + tri j i x = 2 * x := by unfold tri; /-> ⊢ ((if i < j then 0 else if i = j then x else 2 * x) + if j < i then 0 else if j = i then x else 2 * x) = 2 * x -/ split_ifs <;> first | omega | ring
lemma tri_sum {ι} (s : Finset ι) (f : ι → ℕ) {A : ι → ι → ℝ} (h : ∀ i ∈ s, ∀ j ∈ s, A i j = A j i) (x : ι → ℝ) :
    ∑ i ∈ s, ∑ j ∈ s, tri (f i) (f j) (A i j) * (x i * x j) = ∑ i ∈ s, ∑ j ∈ s, A i j * (x i * x j) := by
  apply mul_left_cancel₀ (two_ne_zero' ℝ); rw [two_mul]; nth_rw 2 [sum_comm]; simp only [← sum_add_distrib, mul_sum]
  --> ⊢ ∑ x_1 ∈ s, ∑ x_2 ∈ s, (tri (f x_1) (f x_2) (A x_1 x_2) * (x x_1 * x x_2) + tri (f x_2) (f x_1) (A x_2 x_1) * (x x_2 * x x_1)) = ∑ x_1 ∈ s, ∑ i ∈ s, 2 * (A x_1 i * (x x_1 * x i))
  exact sum_congr rfl fun i hi => sum_congr rfl fun j hj => by rw [h j hj i hi]; /-> i : ι;  hi : i ∈ s;  j : ι;  hj : j ∈ s  ⊢ tri (f i) (f j) (A i j) * (x i * x j) + tri (f j) (f i) (A i j) * (x j * x i) = 2 * (A i j * (x i * x j)) -/ linear_combination x i * x j * tri_add (f i) (f j) (A i j)
lemma psdZ_gram (bl rk : N1) (L : T2) : PsdZ fun i j => tri i j (if bl i = bl j then ∑ k ∈ range (rk (bl i)), L i k * L j k else 0) := fun ι s f x => by
  --> ⊢ 0 ≤ ∑ i ∈ s, ∑ j ∈ s, (fun i j => tri i j (if bl i = bl j then ∑ k ∈ range (rk (bl i)), L i k * L j k else 0)) (f i) (f j) * (x i * x j)
  rw [tri_sum s f fun i _ j _ => by by_cases h : bl (f i) = bl (f j); simp [h, mul_comm]; /-> i : ι;  x✝¹ : i ∈ s;  j : ι;  x✝ : j ∈ s;  h : ¬bl (f i) = bl (f j)  ⊢ (if bl (f i) = bl (f j) then ∑ k ∈ range (rk (bl (f i))), L (f i) k * L (f j) k else 0) = if bl (f j) = bl (f i) then ∑ k ∈ range (rk (bl (f j))), L (f j) k * L (f i) k else 0 -/ simp [h, Ne.symm h]]
  --> ⊢ 0 ≤ ∑ i ∈ s, ∑ j ∈ s, (if bl (f i) = bl (f j) then ∑ k ∈ range (rk (bl (f i))), L (f i) k * L (f j) k else 0) * (x i * x j)
  rw [← sum_fiberwise_of_maps_to (g := fun i => bl (f i)) fun i hi => mem_image_of_mem (fun i => bl (f i)) hi]
  --> ⊢ 0 ≤ ∑ j ∈ image (fun i => bl (f i)) s, ∑ i ∈ s with bl (f i) = j, …
  refine sum_nonneg fun b _ => (sum_nonneg fun k (_ : k ∈ range (rk b)) => mul_self_nonneg (∑ i ∈ s with bl (f i) = b, L (f i) k * x i)).trans_eq ?_
  --> b : ℕ;  x✝ : b ∈ image (fun i => bl (f i)) s
  --> ⊢ ∑ i ∈ range (rk b), (∑ i_1 ∈ s with bl (f i_1) = b, L (f i_1) i * x i_1) * ∑ i_1 ∈ s with bl (f i_1) = b, L (f i_1) i * x i_1 = ∑ i ∈ s with bl (f i) = b, …
  simp only [sum_mul_sum]; rw [sum_comm]; refine sum_congr rfl fun i hi => ?_
  --> i : ι;  hi : i ∈ {i ∈ s | bl (f i) = b}
  --> ⊢ ∑ x_1 ∈ range (rk b), ∑ j ∈ s with bl (f j) = b, L (f i) x_1 * x i * (L (f j) x_1 * x j) = …
  rw [sum_comm, sum_filter, (mem_filter.1 hi).2]; refine sum_congr rfl fun j _ => ?_
  --> j : ι;  x✝ : j ∈ s
  --> ⊢ (if bl (f j) = b then ∑ x_1 ∈ range (rk b), … else 0) = (if b = bl (f j) then ∑ k ∈ range (rk b), L (f i) k * L (f j) k else 0) * (x i * x j)
  simp only [@eq_comm _ b]; split_ifs; rw [sum_mul]; congr! 1; ring; /-> h✝ : ¬bl (f j) = b  ⊢ 0 = 0 * (x i * x j) -/ simp
section
variable {W : Type} [AddCommGroup W] [Module ℝ W] {M : ℕ}
lemma PsdZ.gram {Z} (h : PsdZ Z) (B : LinearMap.BilinForm ℝ W) (sy : ∀ a b, B a b = B b a) (p : ∀ a, 0 ≤ B a a) {ι : Type} (s : Finset ι) (f : ι → ℕ) (x : ι → W) :
    0 ≤ ∑ i ∈ s, ∑ j ∈ s, Z (f i) (f j) * B (x i) (x j) := psd_pair s (h ι s f) (fun c => (p (∑ i ∈ s, c i • x i)).trans_eq (by
      --> ⊢ (B (∑ i ∈ s, c i • x i)) (∑ i ∈ s, c i • x i) = ∑ i ∈ s, ∑ j ∈ s, (B (x i)) (x j) * (c i * c j)
      rw [LinearMap.BilinForm.sum_left]; simp only [map_sum]; congr! 2; simp; ring)) fun _ _ => sy _ _
structure Car (W : Type) [AddCommGroup W] [Module ℝ W] (M : ℕ) where
  B : LinearMap.BilinForm ℝ W
  a : Fin 2 → ℕ → W →ₗ[ℝ] W
  c : Fin 2 → ℕ → W →ₗ[ℝ] W
  symm : ∀ u v, B u v = B v u
  pos : ∀ u, 0 ≤ B u u
  aa : ∀ σ p τ q u, a σ p (a τ q u) = - a τ q (a σ p u)
  cc : ∀ σ p τ q u, c σ p (c τ q u) = - c τ q (c σ p u)
  ac : ∀ {p q}, p < M → q < M → ∀ σ τ u, a σ p (c τ q u) = (if σ = τ then dl p q else 0) • u - c τ q (a σ p u)
  adj : ∀ σ p u v, B (a σ p u) v = B u (c σ p v)
variable (C : Car W M)
lemma Car.adj' (σ p u v) : C.B (C.c σ p u) v = C.B u (C.a σ p v) := by rw [C.symm, ← C.adj, C.symm]
def Car.g1 (w : W) (p q : ℕ) : ℝ := ∑ σ, C.B w (C.c σ p (C.a σ q w))
def Car.g2 (w : W) (p q r s : ℕ) : ℝ := ∑ σ, ∑ τ, C.B w (C.c σ p (C.c τ q (C.a τ s (C.a σ r w))))
def Car.N (w : W) : W := ∑ x ∈ range M, ∑ σ, C.c σ x (C.a σ x w)
lemma Car.Fa (N : ℝ) (w p s) : ∑ σ, C.B (C.a σ p w) ((N + -1) • C.a σ s w - C.N (C.a σ s w)) = (N - 1) * C.g1 w p s - ∑ x ∈ range M, C.g2 w p x s x := by
  simp only [Car.N, Car.g1, Car.g2, C.adj, map_sub, map_smul, map_sum]; simp [sum_add_distrib]; /-> ⊢ (N + -1) * (C.B w) ((C.c 0 p) ((C.a 0 s) w)) + (N + -1) * (C.B w) ((C.c 1 p) ((C.a 1 s) w)) = (N - 1) * ((C.B w) ((C.c 0 p) ((C.a 0 s) w)) + (C.B w) ((C.c 1 p) ((C.a 1 s) w))) -/ ring
lemma Car.Fh (N : ℝ) (w) {p s} (hp : p < M) (hs : s < M) : ∑ σ, C.B (C.c σ s w) ((N + 1) • C.c σ p w - C.N (C.c σ p w)) =
    2 * dl p s * (N * C.B w w - ∑ x ∈ range M, C.g1 w x x) - ((N - 1) * C.g1 w p s - ∑ x ∈ range M, C.g2 w p x s x) := by
  have a : ∀ σ, C.N (C.c σ p w) = C.c σ p w + C.c σ p (C.N w) := fun σ => by
    --> σ : Fin 2  ⊢ C.N ((C.c σ p) w) = (C.c σ p) w + (C.c σ p) (C.N w)
    rw [Car.N, sum_congr rfl fun x hx => by simp only [C.ac (mem_range.1 hx) hp]; /-> x : ℕ;  hx : x ∈ range M  ⊢ ∑ x_1, (C.c x_1 x) ((if x_1 = σ then dl x p else 0) • w - (C.c σ p) ((C.a x_1 x) w)) = ?m.170 x -/ rfl]
    --> ⊢ ∑ x ∈ range M, ∑ x_1, (C.c x_1 x) ((if x_1 = σ then dl x p else 0) • w - (C.c σ p) ((C.a x_1 x) w)) = (C.c σ p) w + (C.c σ p) (C.N w)
    fin_cases σ <;> simp [Car.N, C.cc _ _ _ p, sum_add_distrib, dl, hp, apply_ite (C.c _ _)] <;> abel
  have b : ∀ σ, C.a σ s (C.N w) = C.a σ s w + C.N (C.a σ s w) := fun σ => by
    --> σ : Fin 2  ⊢ (C.a σ s) (C.N w) = (C.a σ s) w + C.N ((C.a σ s) w)
    rw [Car.N, map_sum, sum_congr rfl fun x hx => by simp only [map_sum, C.ac hs (mem_range.1 hx)]; /-> x : ℕ;  hx : x ∈ range M  ⊢ ∑ x_1, ((if σ = x_1 then dl s x else 0) • (C.a x_1 x) w - (C.c x_1 x) ((C.a σ s) ((C.a x_1 x) w))) = ?m.485 x -/ rfl]
    --> ⊢ ∑ x ∈ range M, ∑ x_1, ((if σ = x_1 then dl s x else 0) • (C.a x_1 x) w - (C.c x_1 x) ((C.a σ s) ((C.a x_1 x) w))) = (C.a σ s) w + C.N ((C.a σ s) w)
    fin_cases σ <;> simp [Car.N, C.aa _ s, sum_add_distrib, dl, hs] <;> abel
  rw [← C.Fa, show ∑ x ∈ range M, C.g1 w x x = C.B w (C.N w) by simp only [Car.N, Car.g1, map_sum]]
  --> ⊢ … = 2 * dl p s * (N * (C.B w) w - (C.B w) (C.N w)) - ∑ σ, (C.B ((C.a σ p) w)) ((N + -1) • (C.a σ s) w - C.N ((C.a σ s) w))
  simp [a, C.adj, C.adj', C.ac hs hp, b, dl_comm s]; ring
structure Labels (M : ℕ) (Z : T2) (i1 : N2) (i2 : N3) (i3 : N4) (bl m z : N1) : Prop where
  nz : ∀ i j, Z i j ≠ 0 → i ≠ 0 ∧ j ≠ 0 ∧ bl i = bl j
  l1 : ∀ k < 2, ∀ p < M, i1 k p = 0 ∨ bl (i1 k p) = 20 + 2 * m p + z p % 2
  l2q : ∀ k < 1, ∀ p < M, ∀ q < M, i2 k p q = 0 ∨ bl (i2 k p q) = 2 * (m p + m q) + (z p + z q) % 2
  l2 : ∀ k, 0 < k ∧ k < 3 → ∀ p < M, ∀ q < M, i2 k p q = 0 ∨ bl (i2 k p q) + 2 * m p = 20 + 2 * m q + (z p + z q) % 2
  l3 : ∀ k < 2, ∀ p < M, ∀ q < M, ∀ r < M, i3 k p q r = 0 ∨ bl (i3 k p q r) + 2 * m p = 20 + 2 * (m q + m r) + (z p + z q + z r) % 2
  l3q : ∀ k, k = 2 → ∀ p < M, ∀ q < M, ∀ r < M, i3 k p q r = 0 ∨ bl (i3 k p q r) = 2 * (m p + m q + m r) + (z p + z q + z r) % 2
lemma Car.number (N : ℝ) (w) (Xa Xh : T2) :
    d2 M Xa (fun p s => ∑ σ, C.B (C.a σ p w) ((N + -1) • C.a σ s w - C.N (C.a σ s w))) + d2 M Xh (fun p s => ∑ σ, C.B (C.c σ s w) ((N + 1) • C.c σ p w - C.N (C.c σ p w))) =
    d4 M (fun a b c d => dl b d * (Xh a c - Xa a c)) (C.g2 w) + d2 M (fun a b => (N - 1) * (Xa a b - Xh a b) - dl a b * (2 * ∑ x ∈ range M, Xh x x)) (C.g1 w) + 2 * N * (∑ x ∈ range M, Xh x x) * C.B w w := by
  have a : d4 M (fun a b c d => dl b d * (Xh a c - Xa a c)) (C.g2 w) = ∑ p ∈ range M, ∑ s ∈ range M, (Xh p s - Xa p s) * ∑ x ∈ range M, C.g2 w p x s x :=
    sum_congr rfl fun p _ => by rw [sum_comm]; /-> p : ℕ;  x✝ : p ∈ range M  ⊢ ∑ y ∈ range M, ∑ x ∈ range M, ∑ s ∈ range M, … p x y s * C.g2 w p x y s = ∑ s ∈ range M, (Xh p s - Xa p s) * ∑ x ∈ range M, C.g2 w p x s x -/ exact sum_congr rfl fun s _ => by rw [mul_sum]; /-> s : ℕ;  x✝ : s ∈ range M  ⊢ ∑ x ∈ range M, ∑ s_1 ∈ range M, … p x s s_1 * C.g2 w p x s s_1 = ∑ i ∈ range M, (Xh p s - Xa p s) * C.g2 w p i s i -/ exact sum_congr rfl fun x hx => by simp only [mul_assoc, sum_dl hx]
  have b : ∀ (F : T2) c, ∑ p ∈ range M, ∑ s ∈ range M, dl p s * (F p s * c) = (∑ x ∈ range M, F x x) * c := fun F c => by rw [sum_mul]; /-> F : T2;  c : ℝ  ⊢ ∑ p ∈ range M, ∑ s ∈ range M, dl p s * (F p s * c) = ∑ i ∈ range M, F i i * c -/ exact sum_congr rfl fun p hp => sum_dl hp _
  rw [a, show 2 * N * (∑ x ∈ range M, Xh x x) * C.B w w = (∑ x ∈ range M, Xh x x) * (2 * (N * C.B w w - ∑ x ∈ range M, C.g1 w x x)) + (∑ x ∈ range M, C.g1 w x x) * (2 * ∑ x ∈ range M, Xh x x) by ring, ← b, ← b]
  --> ⊢ … = ∑ p ∈ range M, ∑ s ∈ range M, (Xh p s - Xa p s) * ∑ x ∈ range M, C.g2 w p x s x + … + (∑ p ∈ range M, ∑ s ∈ range M, dl p s * (Xh p s * (2 * (N * (C.B w) w - ∑ x ∈ range M, C.g1 w x x))) + ∑ p ∈ range M, ∑ s ∈ range M, dl p s * (C.g1 w p s * (2 * ∑ x ∈ range M, Xh x x)))
  simp only [d2, ← sum_add_distrib]
  exact sum_congr rfl fun p hp => sum_congr rfl fun s hs => by rw [C.Fa, C.Fh N w (mem_range.1 hp) (mem_range.1 hs)]; /-> p : ℕ;  hp : p ∈ range M;  s : ℕ;  hs : s ∈ range M  ⊢ Xa p s * ((N - 1) * C.g1 w p s - ∑ x ∈ range M, C.g2 w p x s x) + Xh p s * (2 * dl p s * … - ((N - 1) * C.g1 w p s - ∑ x ∈ range M, C.g2 w p x s x)) = (Xh p s - Xa p s) * ∑ x ∈ range M, C.g2 w p x s x + ((N - 1) * (Xa p s - Xh p s) - dl p s * (2 * ∑ x ∈ range M, Xh x x)) * C.g1 w p s + (dl p s * (Xh p s * (2 * (N * (C.B w) w - ∑ x ∈ range M, C.g1 w x x))) + …) -/ ring
end

/-! ## Fermions in complex orbitals -/
structure Unit2 (M : ℕ) (A B : T2) : Prop where
  r1 : ∀ p < M, ∀ q < M, ∑ a ∈ range M, (A p a * A q a + B p a * B q a) = dl p q
  r2 : ∀ p < M, ∀ q < M, ∑ a ∈ range M, (B p a * A q a - A p a * B q a) = 0
  c1 : ∀ a < M, ∀ b < M, ∑ p ∈ range M, (A p a * A p b + B p a * B p b) = dl a b
  c2 : ∀ a < M, ∀ b < M, ∑ p ∈ range M, (B p a * A p b - A p a * B p b) = 0
def LO (M : ℕ) (o : ℕ → Fo →ₗ[ℝ] Fo) (x : ℕ → ℝ) : Fo →ₗ[ℝ] Fo := ∑ a ∈ range M, x a • o a
lemma LO_one (M o x u) : LO M o x u = lc M x fun a => o a u := by simp [LO, lc]
lemma LO_two (M o o' x y u S) : LO M o x (LO M o' y u) S = q1 M (fun a b => o a (o' b u) S) x y := by
  simp only [LO_one, lc, map_sum, Finset.sum_apply, Pi.smul_apply, map_smul, smul_eq_mul, mul_sum, q1, d2]
  --> ⊢ ∑ x_1 ∈ range M, ∑ i ∈ range M, y x_1 * (x i * (o i) ((o' x_1) u) S) = ∑ x_1 ∈ range M, ∑ x_2 ∈ range M, (o x_1) ((o' x_2) u) S * (x x_1 * y x_2)
  first | (congr! 2; ring1) | (rw [sum_comm]; congr! 2; ring)
lemma q1_tr (M A x y) : q1 M A x y = q1 M (fun a b => A b a) y x := by unfold q1 d2; rw [sum_comm]; /-> ⊢ ∑ y_1 ∈ range M, ∑ x_1 ∈ range M, A x_1 y_1 * (fun p q => x p * y q) x_1 y_1 = ∑ p ∈ range M, ∑ q ∈ range M, (fun a b => A b a) p q * (fun p q => y p * x q) p q -/ simp only [mul_comm]
attribute [irreducible] LO
lemma LO_anti (M) {o o' : ℕ → Fo →ₗ[ℝ] Fo} (h : ∀ a b u, o a (o' b u) = - o' b (o a u)) (x y u) : LO M o x (LO M o' y u) = - LO M o' y (LO M o x u) := by
  ext S; rw [Pi.neg_apply, LO_two, LO_two, q1_tr]; /-> S : Finset ℕ  ⊢ q1 M (fun a b => (o b) ((o' a) u) S) y x = -q1 M (fun a b => (o' a) ((o b) u) S) y x -/ simp [h, q1, d2]
lemma LO_ac (M σ τ x y u) : LO M (an σ) x (LO M (cr τ) y u) = ((if σ = τ then 1 else 0) * ∑ a ∈ range M, x a * y a) • u - LO M (cr τ) y (LO M (an σ) x u) := by
  ext S; rw [Pi.sub_apply, LO_two, LO_two, q1_tr _ _ y]; simp only [an_cr, q1, d2, Pi.sub_apply, sub_mul, sum_sub_distrib]; congr 1
  --> S : Finset ℕ
  --> ⊢ ∑ x_1 ∈ range M, ∑ x_2 ∈ range M, ((if σ = τ then dl x_1 x_2 else 0) • u) S * (x x_1 * y x_2) = (… • u) S
  split_ifs; swap; /-> h✝ : ¬σ = τ  ⊢ ∑ x_1 ∈ range M, ∑ x_2 ∈ range M, (0 • u) S * (x x_1 * y x_2) = ((0 * ∑ a ∈ range M, x a * y a) • u) S -/ simp
  --> h✝ : σ = τ
  --> ⊢ ∑ x_1 ∈ range M, ∑ x_2 ∈ range M, (dl x_1 x_2 • u) S * (x x_1 * y x_2) = ((1 * ∑ a ∈ range M, x a * y a) • u) S
  simp only [Pi.smul_apply, smul_eq_mul, one_mul, sum_mul, mul_assoc]; /-> ⊢ ∑ x_1 ∈ range M, ∑ x_2 ∈ range M, dl x_1 x_2 * (u S * (x x_1 * y x_2)) = ∑ x_1 ∈ range M, x x_1 * (y x_1 * u S) -/ exact sum_congr rfl fun a ha => by rw [sum_dl ha]; /-> a : ℕ;  ha : a ∈ range M  ⊢ u S * (x a * y a) = x a * (y a * u S) -/ ring
def cx (A B : Fo →ₗ[ℝ] Fo) : Fo × Fo →ₗ[ℝ] Fo × Fo := (A.coprod (-B)).prod (B.coprod A)
lemma cx_apply (A B w) : cx A B w = (A w.1 - B w.2, B w.1 + A w.2) := by simp [cx, sub_eq_add_neg]
def hat {n M A B} (hn : M ≤ n) (U : Unit2 M A B) : Car (Fo × Fo) M where
  B := (ip n).compl₁₂ (.fst ..) (.fst ..) + (ip n).compl₁₂ (.snd ..) (.snd ..)
  a σ p := cx (LO M (an σ) (A p)) (LO M (an σ) (B p))
  c σ p := cx (LO M (cr σ) (A p)) (-LO M (cr σ) (B p))
  symm u v := congrArg₂ (· + ·) (ip_comm n u.1 v.1) (ip_comm n u.2 v.2)
  pos u := add_nonneg (ip_nonneg n u.1) (ip_nonneg n u.2)
  aa σ p τ q u := by simp [cx_apply, LO_anti M (an_an σ · τ)]; constructor <;> abel
  cc σ p τ q u := by simp [cx_apply, LO_anti M (cr_cr σ · τ)]; constructor <;> abel
  ac {p q} hp hq σ τ u := by
    --> ⊢ (cx (LO M (an σ) (A p)) (LO M (an σ) (B p))) ((cx (LO M (cr τ) (A q)) (-LO M (cr τ) (B q))) u) = (if σ = τ then dl p q else 0) • u - (cx (LO M (cr τ) (A q)) (-LO M (cr τ) (B q))) ((cx (LO M (an σ) (A p)) (LO M (an σ) (B p))) u)
    have a := U.r1 p hp q hq; have b := U.r2 p hp q hq
    --> a : ∑ a ∈ range M, (A p a * A q a + B p a * B q a) = dl p q
    --> b : ∑ a ∈ range M, (B p a * A q a - A p a * B q a) = 0
    rw [sum_add_distrib] at a; rw [sum_sub_distrib, sub_eq_zero] at b
    --> a : ∑ x ∈ range M, A p x * A q x + ∑ x ∈ range M, B p x * B q x = dl p q
    --> b : ∑ x ∈ range M, B p x * A q x = ∑ x ∈ range M, A p x * B q x
    rw [← boole_mul, ← a]; /-> ⊢ … = ((if σ = τ then 1 else 0) * (∑ x ∈ range M, A p x * A q x + ∑ x ∈ range M, B p x * B q x)) • u - … -/ apply Prod.ext <;> simp only [cx_apply, map_add, map_sub, map_neg, LinearMap.neg_apply, LO_ac, b, Prod.fst_sub, Prod.snd_sub, Prod.smul_fst, Prod.smul_snd] <;> module
  adj σ p u v := by
    --> ⊢ ((LinearMap.compl₁₂ (ip n) (LinearMap.fst ℝ Fo Fo) (LinearMap.fst ℝ Fo Fo) + LinearMap.compl₁₂ (ip n) (LinearMap.snd ℝ Fo Fo) (LinearMap.snd ℝ Fo Fo)) ((cx (LO M (an σ) (A p)) (LO M (an σ) (B p))) u)) v = ((LinearMap.compl₁₂ (ip n) (LinearMap.fst ℝ Fo Fo) (LinearMap.fst ℝ Fo Fo) + LinearMap.compl₁₂ (ip n) (LinearMap.snd ℝ Fo Fo) (LinearMap.snd ℝ Fo Fo)) u) ((cx (LO M (cr σ) (A p)) (-LO M (cr σ) (B p))) v)
    have : ∀ x u v, ip n (LO M (an σ) x u) v = ip n u (LO M (cr σ) x v) := fun x u v => by
      --> x : ℕ → ℝ;  u v : Fo  ⊢ ((ip n) ((LO M (an σ) x) u)) v = ((ip n) u) ((LO M (cr σ) x) v)
      simp [LO_one, lc]; /-> ⊢ ∑ x_1 ∈ range M, x x_1 * ((ip n) ((an σ x_1) u)) v = ∑ x_1 ∈ range M, x x_1 * ((ip n) u) ((cr σ x_1) v) -/ exact sum_congr rfl fun a ha => by rw [adj (by simp at ha; /-> a : ℕ;  ha : a < M  ⊢ a < n -/ omega)]
    simp [cx_apply, this]; /-> ⊢ ((ip n) u.1) ((LO M (cr σ) (A p)) v.1) - ((ip n) u.2) ((LO M (cr σ) (B p)) v.1) + (((ip n) u.1) ((LO M (cr σ) (B p)) v.2) + ((ip n) u.2) ((LO M (cr σ) (A p)) v.2)) = ((ip n) u.1) ((LO M (cr σ) (A p)) v.1) + ((ip n) u.1) ((LO M (cr σ) (B p)) v.2) + (-((ip n) u.2) ((LO M (cr σ) (B p)) v.1) + ((ip n) u.2) ((LO M (cr σ) (A p)) v.2)) -/ ring
/-- The real (`c = 0`) and imaginary parts of a pair amplitude in the complex orbitals. -/
def hz (M : ℕ) (A B : T2) (c : ℕ) (χ : T2) : T2 := fun p q =>
  if c = 0 then q1 M χ (A p) (A q) - q1 M χ (B p) (B q) else q1 M χ (A p) (B q) + q1 M χ (B p) (A q)
def Yf (M : ℕ) (A B : T2) (Y : T4) (χ : T2) : ℝ := ∑ c ∈ range 2, q2 M Y (hz M A B c χ) (hz M A B c χ)
section
variable {n M : ℕ} {A B : T2} (hn : M ≤ n) (U : Unit2 M A B)
lemma hat_B (u v) : (hat hn U).B u v = ip n u.1 v.1 + ip n u.2 v.2 := rfl
lemma hat_a (σ p) : (hat hn U).a σ p = cx (LO M (an σ) (A p)) (LO M (an σ) (B p)) := rfl
lemma hat_c (σ p) : (hat hn U).c σ p = cx (LO M (cr σ) (A p)) (-LO M (cr σ) (B p)) := rfl
attribute [irreducible] hat
lemma hat_g2 (Y u) : d4 M Y ((hat hn U).g2 (u, 0)) = ∑ σ, ∑ τ, Ex n fun S => Yf M A B Y fun p q => an τ q (an σ p u) S := by
  have e : ∀ σ τ S x y, q1 M (fun p q => an τ q (an σ p u) S) x y = LO M (an τ) y (LO M (an σ) x u) S := fun σ τ S x y => by rw [LO_two, q1_tr]
  have k : ∀ σ τ, (Ex n fun S => Yf M A B Y fun p q => an τ q (an σ p u) S) = d4 M Y fun p q r s => (hat hn U).B ((hat hn U).a τ q ((hat hn U).a σ p (u, 0))) ((hat hn U).a τ s ((hat hn U).a σ r (u, 0))) := fun σ τ => by
    --> σ τ : Fin 2
    --> ⊢ (Ex n …) = d4 M Y fun p q r s => ((hat hn U).B (((hat hn U).a τ q) (((hat hn U).a σ p) (u, 0)))) (((hat hn U).a τ s) (((hat hn U).a σ r) (u, 0)))
    have d : ∀ F G : T4, d4 M Y (fun p q r s => F p q r s + G p q r s) = d4 M Y F + d4 M Y G := fun F G => by simp only [d4, mul_add, sum_add_distrib]
    simp only [hat_B]; rw [d, ← Ex_q2, ← Ex_q2, ← Ex_add]; congr 1; ext S
    --> S : Finset ℕ
    --> ⊢ (Yf M A B Y fun p q => (an τ q) ((an σ p) u) S) = (q2 M Y (fun p q => ….1 S) fun p q => (((hat hn U).a τ q) (((hat hn U).a σ p) (u, 0))).1 S) + q2 M Y (fun p q => (((hat hn U).a τ q) (((hat hn U).a σ p) (u, 0))).2 S) fun p q => (((hat hn U).a τ q) (((hat hn U).a σ p) (u, 0))).2 S
    unfold Yf hz; simp [sum_range_succ, e, hat_a, cx_apply]
  simp only [k, Car.adj, d4, Car.g2, Fin.sum_univ_two, mul_add, sum_add_distrib]
lemma d2_q1 (M K G) (A : T2) : d2 M K (fun p q => q1 M G (A p) (A q)) = d2 M (fun a b => q1 M K (A · a) (A · b)) G := by
  simp only [q1, d2, ← sum_product']; simp only [mul_sum, sum_mul]; rw [sum_comm]; congr! 2; /-> x✝¹ : ℕ × ℕ;  a✝¹ : x✝¹ ∈ range M ×ˢ range M;  x✝ : ℕ × ℕ;  a✝ : x✝ ∈ range M ×ˢ range M  ⊢ K x✝.1 x✝.2 * (G x✝¹.1 x✝¹.2 * (A x✝.1 x✝¹.1 * A x✝.2 x✝¹.2)) = K x✝.1 x✝.2 * (A x✝.1 x✝¹.1 * A x✝.2 x✝¹.2) * G x✝¹.1 x✝¹.2 -/ ring
lemma hat_g1 (K u) : d2 M K ((hat hn U).g1 (u, 0)) = d2 M (fun a b => q1 M K (A · a) (A · b) + q1 M K (B · a) (B · b)) (g1 n u) := by
  rw [d2_add, ← d2_q1, ← d2_q1]; simp only [d2, ← sum_add_distrib, ← mul_add]; congr! 3
  --> a✝¹ : x✝¹ ∈ range M;  a✝ : x✝ ∈ range M
  --> ⊢ (hat hn U).g1 (u, 0) x✝¹ x✝ = q1 M (g1 n u) (A x✝¹) (A x✝) + q1 M (g1 n u) (B x✝¹) (B x✝)
  simp only [Car.g1, ← Car.adj, hat_B, hat_a, cx_apply, map_zero, sub_zero, add_zero]
  --> ⊢ ∑ σ, (((ip n) ((LO M (an σ) (A x✝¹)) u)) ((LO M (an σ) (A x✝)) u) + ((ip n) ((LO M (an σ) (B x✝¹)) u)) ((LO M (an σ) (B x✝)) u)) = …
  simp only [LO_one, bil_lc, g1, q1, d2, Fin.sum_univ_two, add_mul, sum_add_distrib]; try ring
lemma hat_N (w) : (hat hn U).N w = (Nop M w.1, Nop M w.2) := by
  have k : ∀ σ u v, ∑ p ∈ range M, (LO M (cr σ) (A p) (LO M (an σ) (A p) u - LO M (an σ) (B p) v) + LO M (cr σ) (B p) (LO M (an σ) (B p) u + LO M (an σ) (A p) v)) = ∑ a ∈ range M, cr σ a (an σ a u) := fun σ u v => by
    --> σ : Fin 2;  u v : Fo
    --> ⊢ ∑ p ∈ range M, ((LO M (cr σ) (A p)) ((LO M (an σ) (A p)) u - (LO M (an σ) (B p)) v) + (LO M (cr σ) (B p)) ((LO M (an σ) (B p)) u + (LO M (an σ) (A p)) v)) = ∑ a ∈ range M, (cr σ a) ((an σ a) u)
    ext S; simp only [Finset.sum_apply, map_add, map_sub, Pi.add_apply, Pi.sub_apply, LO_two, q1, d2, ← sum_add_distrib, ← sum_sub_distrib]
    --> S : Finset ℕ
    --> ⊢ ∑ x ∈ range M, ∑ x_1 ∈ range M, ∑ x_2 ∈ range M, ((cr σ x_1) ((an σ x_2) u) S * (A x x_1 * A x x_2) - (cr σ x_1) ((an σ x_2) v) S * (A x x_1 * B x x_2) + ((cr σ x_1) ((an σ x_2) u) S * (B x x_1 * B x x_2) + (cr σ x_1) ((an σ x_2) v) S * (B x x_1 * A x x_2))) = ∑ c ∈ range M, (cr σ c) ((an σ c) u) S
    rw [sum_comm]; refine sum_congr rfl fun a ha => ?_
    --> a : ℕ;  ha : a ∈ range M
    --> ⊢ ∑ x ∈ range M, ∑ x_1 ∈ range M, ((cr σ a) ((an σ x_1) u) S * (A x a * A x x_1) - (cr σ a) ((an σ x_1) v) S * (A x a * B x x_1) + ((cr σ a) ((an σ x_1) u) S * (B x a * B x x_1) + (cr σ a) ((an σ x_1) v) S * (B x a * A x x_1))) = (cr σ a) ((an σ a) u) S
    rw [sum_comm, ← sum_dl ha fun b => cr σ a (an σ b u) S]; refine sum_congr rfl fun b hb => ?_
    --> b : ℕ;  hb : b ∈ range M
    --> ⊢ ∑ x ∈ range M, ((cr σ a) ((an σ b) u) S * (A x a * A x b) - (cr σ a) ((an σ b) v) S * (A x a * B x b) + ((cr σ a) ((an σ b) u) S * (B x a * B x b) + (cr σ a) ((an σ b) v) S * (B x a * A x b))) = dl a b * (cr σ a) ((an σ b) u) S
    rw [← add_zero (dl a b * _), ← zero_mul (cr σ a (an σ b v) S), ← U.c1 a (mem_range.1 ha) b (mem_range.1 hb), ← U.c2 a (mem_range.1 ha) b (mem_range.1 hb), sum_mul, sum_mul, ← sum_add_distrib]; congr! 1; /-> a✝ : x✝ ∈ range M  ⊢ (cr σ a) ((an σ b) u) S * (A x✝ a * A x✝ b) - (cr σ a) ((an σ b) v) S * (A x✝ a * B x✝ b) + ((cr σ a) ((an σ b) u) S * (B x✝ a * B x✝ b) + (cr σ a) ((an σ b) v) S * (B x✝ a * A x✝ b)) = (A x✝ a * A x✝ b + B x✝ a * B x✝ b) * (cr σ a) ((an σ b) u) S + (B x✝ a * A x✝ b - A x✝ a * B x✝ b) * (cr σ a) ((an σ b) v) S -/ ring
  simp only [Car.N, Nop, Eo, LinearMap.sum_apply, LinearMap.comp_apply, sum_comm (s := range M) (t := univ)]
  --> ⊢ ∑ y, ∑ x ∈ range M, ((hat hn U).c y x) (((hat hn U).a y x) w) = (∑ x, ∑ x_1 ∈ range M, (cr x x_1) ((an x x_1) w.1), ∑ x, ∑ x_1 ∈ range M, (cr x x_1) ((an x x_1) w.2))
  apply Prod.ext <;> simp only [Prod.fst_sum, Prod.snd_sum] <;> refine sum_congr rfl fun σ _ => ?_
  --> σ : Fin 2;  x✝ : σ ∈ univ
  --> ⊢ ∑ c ∈ range M, (((hat hn U).c σ c) (((hat hn U).a σ c) w)).1 = ∑ x ∈ range M, (cr σ x) ((an σ x) w.1)
  · rw [← k σ w.1 w.2]; refine sum_congr rfl fun p _ => ?_; simp [hat_a, hat_c, cx_apply]; /-> p : ℕ;  x✝ : p ∈ range M  ⊢ (LO M (cr σ) (A p)) ((LO M (an σ) (A p)) w.1) - (LO M (cr σ) (A p)) ((LO M (an σ) (B p)) w.2) - (-(LO M (cr σ) (B p)) ((LO M (an σ) (A p)) w.2) + -(LO M (cr σ) (B p)) ((LO M (an σ) (B p)) w.1)) = (LO M (cr σ) (A p)) ((LO M (an σ) (A p)) w.1) - (LO M (cr σ) (A p)) ((LO M (an σ) (B p)) w.2) + ((LO M (cr σ) (B p)) ((LO M (an σ) (B p)) w.1) + (LO M (cr σ) (B p)) ((LO M (an σ) (A p)) w.2)) -/ try abel
  --> σ : Fin 2;  x✝ : σ ∈ univ
  --> ⊢ ∑ c ∈ range M, (((hat hn U).c σ c) (((hat hn U).a σ c) w)).2 = ∑ x ∈ range M, (cr σ x) ((an σ x) w.2)
  · rw [← k σ w.2 (-w.1)]; refine sum_congr rfl fun p _ => ?_; simp [hat_a, hat_c, cx_apply]; /-> p : ℕ;  x✝ : p ∈ range M  ⊢ (LO M (cr σ) (B p)) ((LO M (an σ) (B p)) w.2) - (LO M (cr σ) (B p)) ((LO M (an σ) (A p)) w.1) + ((LO M (cr σ) (A p)) ((LO M (an σ) (B p)) w.1) + (LO M (cr σ) (A p)) ((LO M (an σ) (A p)) w.2)) = (LO M (cr σ) (A p)) ((LO M (an σ) (A p)) w.2) + (LO M (cr σ) (A p)) ((LO M (an σ) (B p)) w.1) + ((LO M (cr σ) (B p)) ((LO M (an σ) (B p)) w.2) + -(LO M (cr σ) (B p)) ((LO M (an σ) (A p)) w.1)) -/ abel
set_option maxHeartbeats 1000000 in
lemma hat_number {N : ℝ} {u} {Xa Xh : T2} (h : Nop M u = N • u ∨ AtMost n M N u ∧ Psd M Xa ∧ Psd M Xh) :
    0 ≤ d2 M Xa (fun p s => ∑ σ, (hat hn U).B ((hat hn U).a σ p (u, 0)) ((N + -1) • (hat hn U).a σ s (u, 0) - (hat hn U).N ((hat hn U).a σ s (u, 0)))) +
      d2 M Xh (fun p s => ∑ σ, (hat hn U).B ((hat hn U).c σ s (u, 0)) ((N + 1) • (hat hn U).c σ p (u, 0) - (hat hn U).N ((hat hn U).c σ p (u, 0)))) := by
  have k : ∀ (o : ℕ → Fo →ₗ[ℝ] Fo) (d : ℝ) (X A : T2), (∀ a < M, ∀ u, Nop M (o a u) = o a (Nop M u) + d • o a u) → (Nop M u = N • u ∨ AtMost n M N u ∧ Psd M X) →
      0 ≤ d2 M X fun p s => ip n (LO M o (A p) u) ((N + d) • LO M o (A s) u - Nop M (LO M o (A s) u)) := by
    intro o d X A ho h
    --> U : Unit2 M A✝ B;  o : ℕ → Fo →ₗ[ℝ] Fo;  d : ℝ;  X : T2
    --> ho : ∀ a < M, ∀ (u : Fo), (Nop M) ((o a) u) = (o a) ((Nop M) u) + d • (o a) u
    --> h : (Nop M) u = N • u ∨ AtMost n M N u ∧ Psd M X
    have c : ∀ x u, Nop M (LO M o x u) = LO M o x (Nop M u) + d • LO M o x u := fun x u => by
      --> h✝ : (Nop M) u✝ = N • u✝ ∨ AtMost n M N u✝ ∧ Psd M Xa ∧ Psd M Xh
      --> h : (Nop M) u✝ = N • u✝ ∨ AtMost n M N u✝ ∧ Psd M X;  x : ℕ → ℝ
      --> ⊢ (Nop M) ((LO M o x) u) = (LO M o x) ((Nop M) u) + d • (LO M o x) u
      simp only [LO_one, lc, map_sum, smul_sum, ← sum_add_distrib]; /-> ⊢ ∑ x_1 ∈ range M, (Nop M) (x x_1 • (o x_1) u) = ∑ x_1 ∈ range M, (x x_1 • (o x_1) ((Nop M) u) + d • x x_1 • (o x_1) u) -/ exact sum_congr rfl fun a ha => by rw [map_smul, ho a (mem_range.1 ha)]; /-> a : ℕ;  ha : a ∈ range M  ⊢ x a • ((o a) ((Nop M) u) + d • (o a) u) = x a • (o a) ((Nop M) u) + d • x a • (o a) u -/ module
    rcases h with h | ⟨h, P⟩
    --> h : (Nop M) u = N • u
    · simp [c, h, add_smul, d2]
    --> h : AtMost n M N u;  P : Psd M X
    refine psd_pair _ P (fun x => ?_) fun p s => by simp only [map_sub, map_smul]; /-> p s : ℕ  ⊢ (N + d) • ((ip n) ((LO M o (A p)) u)) ((LO M o (A s)) u) - ((ip n) ((LO M o (A p)) u)) ((Nop M) ((LO M o (A s)) u)) = (N + d) • ((ip n) ((LO M o (A s)) u)) ((LO M o (A p)) u) - ((ip n) ((LO M o (A s)) u)) ((Nop M) ((LO M o (A p)) u)) -/ rw [← Nop_symm hn, ip_comm, ip_comm n (Nop M _)]
    --> x : ℕ → ℝ
    --> ⊢ 0 ≤ ∑ i ∈ range M, ∑ j ∈ range M, ((ip n) ((LO M o (A i)) u)) ((N + d) • (LO M o (A j)) u - (Nop M) ((LO M o (A j)) u)) * (x i * x j)
    have := (h.map (∑ p ∈ range M, x p • LO M o (A p)) d fun u => by simp [c, sum_add_distrib, smul_sum, smul_comm d]).le hn
    --> this : 0 ≤ ((ip n) ((∑ p ∈ range M, x p • LO M o (A p)) u)) ((N + d) • (∑ p ∈ range M, x p • LO M o (A p)) u - (Nop M) ((∑ p ∈ range M, x p • LO M o (A p)) u))
    refine this.trans_eq ?_
    --> ⊢ ((ip n) ((∑ p ∈ range M, x p • LO M o (A p)) u)) ((N + d) • (∑ p ∈ range M, x p • LO M o (A p)) u - (Nop M) ((∑ p ∈ range M, x p • LO M o (A p)) u)) = …
    rw [LinearMap.sum_apply, smul_sum, map_sum (Nop M), ← sum_sub_distrib, LinearMap.BilinForm.sum_left]; refine sum_congr rfl fun p _ => ?_
    --> p : ℕ;  x✝ : p ∈ range M
    --> ⊢ ((ip n) ((x p • LO M o (A p)) u)) (∑ x_1 ∈ range M, ((N + d) • (x x_1 • LO M o (A x_1)) u - (Nop M) ((x x_1 • LO M o (A x_1)) u))) = ∑ j ∈ range M, ((ip n) ((LO M o (A p)) u)) … * (x p * x j)
    rw [map_sum]; refine sum_congr rfl fun q _ => ?_
    --> q : ℕ;  x✝ : q ∈ range M
    --> ⊢ ((ip n) ((x p • LO M o (A p)) u)) ((N + d) • (x q • LO M o (A q)) u - (Nop M) ((x q • LO M o (A q)) u)) = ((ip n) ((LO M o (A p)) u)) ((N + d) • (LO M o (A q)) u - (Nop M) ((LO M o (A q)) u)) * (x p * x q)
    simp only [LinearMap.smul_apply, map_smul, map_sub, smul_eq_mul]; /-> ⊢ (N + d) * (x q * (x p * ((ip n) ((LO M o (A p)) u)) ((LO M o (A q)) u))) - x q * (x p * ((ip n) ((LO M o (A p)) u)) ((Nop M) ((LO M o (A q)) u))) = ((N + d) * ((ip n) ((LO M o (A p)) u)) ((LO M o (A q)) u) - ((ip n) ((LO M o (A p)) u)) ((Nop M) ((LO M o (A q)) u))) * (x p * x q) -/ ring
  have a := fun σ A => k (an σ) (-1) Xa A (fun a ha u => by simp [Nop_an, ha, sub_eq_add_neg]) (h.imp_right fun h => ⟨h.1, h.2.1⟩)
  --> a : ∀ (σ : Fin 2) (A : T2), 0 ≤ d2 M Xa fun p s => ((ip n) ((LO M (an σ) (A p)) u)) ((N + -1) • (LO M (an σ) (A s)) u - (Nop M) ((LO M (an σ) (A s)) u))
  have b := fun σ A => k (cr σ) 1 Xh A (fun a ha u => by simp [Nop_cr, ha, add_comm]) (h.imp_right fun h => ⟨h.1, h.2.2⟩)
  --> b : ∀ (σ : Fin 2) (A : T2), 0 ≤ d2 M Xh fun p s => ((ip n) ((LO M (cr σ) (A p)) u)) ((N + 1) • (LO M (cr σ) (A s)) u - (Nop M) ((LO M (cr σ) (A s)) u))
  refine (add_nonneg (add_nonneg (add_nonneg (a 0 A) (a 0 B)) (add_nonneg (a 1 A) (a 1 B))) (add_nonneg (add_nonneg (b 0 A) (b 0 B)) (add_nonneg (b 1 A) (b 1 B)))).trans_eq ?_
  simp only [d2, ← sum_add_distrib]; refine sum_congr rfl fun p _ => sum_congr rfl fun s _ => ?_
  --> p : ℕ;  x✝¹ : p ∈ range M;  s : ℕ;  x✝ : s ∈ range M  ⊢ (long)
  have e : ∀ u v, ip n u (Nop M v) = ip n v (Nop M u) := fun u v => by rw [← Nop_symm hn, ip_comm]
  simp [hat_N, hat_B, hat_a, hat_c, cx_apply, e (LO M (cr _) (A s) u), e (LO M (cr _) (B s) u), ip_comm n (LO M (cr _) (A s) u) (LO M _ _ u), ip_comm n (LO M (cr _) (B s) u) (LO M _ _ u)]; ring
end
end Be
end
noncomputable section
namespace Be
open Finset MeasureTheory
/-! ## The N-representability conditions -/
variable {W : Type} [AddCommGroup W] [Module ℝ W] {M : ℕ}
def S2 (M : ℕ) (F : ℕ → ℕ → ℝ) : ℝ := ∑ p ∈ range M, ∑ q ∈ range M, F p q
lemma S2_add (M) (F G : ℕ → ℕ → ℝ) : S2 M (fun p q => F p q + G p q) = S2 M F + S2 M G := by simp only [S2, sum_add_distrib]
lemma S2_mul (M c) (F : ℕ → ℕ → ℝ) : S2 M (fun p q => sc c (F p q)) = c * S2 M F := by simp only [S2, sc, mul_sum]
lemma S2_congr {M} {F G : ℕ → ℕ → ℝ} (h : ∀ p < M, ∀ q < M, F p q = G p q) : S2 M F = S2 M G := sum_congr rfl fun p hp => sum_congr rfl fun q hq => h p (mem_range.1 hp) q (mem_range.1 hq)
lemma re_ps_ps_ (M) (Z : ℕ → ℕ → ℝ) (G : ℝ) : S2 M (fun p s => dl p s * (Z p s * G)) = (∑ x ∈ range M, Z x x) * G := by
  unfold S2
  --> ⊢ ∑ p ∈ range M, ∑ q ∈ range M, (fun p s => dl p s * (Z p s * G)) p q = (∑ x ∈ range M, Z x x) * G
  simp only [d2, d4, sum_mul]
  --> ⊢ ∑ x ∈ range M, ∑ x_1 ∈ range M, dl x x_1 * (Z x x_1 * G) = ∑ i ∈ range M, Z i i * G
  refine sum_congr rfl fun _ h0 => ?_
  --> h0 : x✝ ∈ range M  ⊢ ∑ x ∈ range M, dl x✝ x * (Z x✝ x * G) = Z x✝ x✝ * G
  simp only [sum_dl h0]
lemma re_ps__ps (M) (Z : ℕ → ℕ → ℝ) (G : ℕ → ℕ → ℝ) : S2 M (fun p s => Z p s * G p s) = d2 M (fun a b => Z a b) G := by
  unfold S2
  --> ⊢ ∑ p ∈ range M, ∑ q ∈ range M, (fun p s => Z p s * G p s) p q = d2 M (fun a b => Z a b) G
  try rfl
set_option maxHeartbeats 2000000 in
lemma gram_H_h_h (C : Car W M) (w : W) (Z : T2) (i0 : N1) (i1 : N2) (i2 : N3) (i3 : N4) : 1 * S2 M (fun p s => Z (i1 2 p) (i1 2 s) * C.B ((C.c 0 p w)) ((C.c 0 s w))) + 1 * S2 M (fun p s => Z (i1 2 p) (i1 2 s) * C.B ((C.c 1 p w)) ((C.c 1 s w))) =
    (2) * ((∑ x ∈ range M, Z (i1 2 x) (i1 2 x)) * C.B w w) + (-1) * d2 M (fun a b => Z (i1 2 a) (i1 2 b)) (C.g1 w) := by
  have h : ∀ p < M, ∀ s < M, sc 1 (Z (i1 2 p) (i1 2 s) * C.B ((C.c 0 p w)) ((C.c 0 s w))) + sc 1 (Z (i1 2 p) (i1 2 s) * C.B ((C.c 1 p w)) ((C.c 1 s w))) = sc (2) (dl p s * (Z (i1 2 p) (i1 2 s) * C.B w w)) + sc (-1) (Z (i1 2 p) (i1 2 s) * C.g1 w p s) := by
    intro p hp s hs
    --> p : ℕ;  hp : p < M;  s : ℕ;  hs : s < M
    rw [C.symm ((C.c 0 p w)) ((C.c 0 s w)), C.symm ((C.c 1 p w)) ((C.c 1 s w))]
    --> ⊢ sc 1 (Z (i1 2 p) (i1 2 s) * (C.B ((C.c 0 s) w)) ((C.c 0 p) w)) + sc 1 (Z (i1 2 p) (i1 2 s) * (C.B ((C.c 1 s) w)) ((C.c 1 p) w)) = …
    simp only [sc, Car.g1, Car.g2, Fin.sum_univ_two, map_add, map_sub, map_neg, map_smul, LinearMap.add_apply, LinearMap.sub_apply, C.adj, C.adj']
    --> ⊢ 1 * (Z (i1 2 p) (i1 2 s) * (C.B w) ((C.a 0 s) ((C.c 0 p) w))) + 1 * (Z (i1 2 p) (i1 2 s) * (C.B w) ((C.a 1 s) ((C.c 1 p) w))) = 2 * … + -1 * (Z (i1 2 p) (i1 2 s) * ((C.B w) ((C.c 0 p) ((C.a 0 s) w)) + (C.B w) ((C.c 1 p) ((C.a 1 s) w))))
    try simp only [C.ac hp hs, C.ac hs hp, C.aa _ s _ p, C.cc _ s _ p, dl_comm s p, map_add, map_sub, map_neg, map_smul, map_zero, smul_eq_mul, if_true, if_false, Fin.reduceEq, zero_smul, zero_sub]
    --> ⊢ 1 * (Z (i1 2 p) (i1 2 s) * (dl p s * (C.B w) w - (C.B w) ((C.c 0 p) ((C.a 0 s) w)))) + 1 * (Z (i1 2 p) (i1 2 s) * (dl p s * (C.B w) w - (C.B w) ((C.c 1 p) ((C.a 1 s) w)))) = …
    try ring
  have h := S2_congr (M := M) h
  --> h : (S2 M fun p q => sc 1 (Z (i1 2 p) (i1 2 q) * (C.B ((C.c 0 p) w)) ((C.c 0 q) w)) + sc 1 (Z (i1 2 p) (i1 2 q) * (C.B ((C.c 1 p) w)) ((C.c 1 q) w))) = S2 M fun p q => sc 2 (dl p q * (Z (i1 2 p) (i1 2 q) * (C.B w) w)) + sc (-1) (Z (i1 2 p) (i1 2 q) * C.g1 w p q)
  simp only [S2_add, S2_mul] at h
  --> h : ((1 * S2 M fun p q => Z (i1 2 p) (i1 2 q) * (C.B ((C.c 0 p) w)) ((C.c 0 q) w)) + 1 * S2 M fun p q => Z (i1 2 p) (i1 2 q) * (C.B ((C.c 1 p) w)) ((C.c 1 q) w)) = (2 * S2 M fun p q => dl p q * (Z (i1 2 p) (i1 2 q) * (C.B w) w)) + -1 * S2 M fun p q => Z (i1 2 p) (i1 2 q) * C.g1 w p q
  linear_combination h + (2) * re_ps_ps_ M (fun p s => Z (i1 2 p) (i1 2 s)) (C.B w w) + (-1) * re_ps__ps M (fun p s => Z (i1 2 p) (i1 2 s)) (C.g1 w)
def K4_H (M : ℕ) (Z : T2) (i0 : N1) (i1 : N2) (i2 : N3) (i3 : N4) : ℕ → ℕ → ℕ → ℕ → ℝ := (fun a b c d => sc 0 0)
def K2_H (M : ℕ) (Z : T2) (i0 : N1) (i1 : N2) (i2 : N3) (i3 : N4) : ℕ → ℕ → ℝ := (fun a b => sc (-1) (Z (i1 2 a) (i1 2 b)))
def K0_H (M : ℕ) (Z : T2) (i0 : N1) (i1 : N2) (i2 : N3) (i3 : N4) : ℝ := (sc (2) (∑ x ∈ range M, Z (i1 2 x) (i1 2 x)))
set_option maxHeartbeats 2000000 in
theorem cond_H (C : Car W M) (w : W) {Z} (hZ : PsdZ Z) (i0 i1 i2 i3) : 0 ≤ d4 M (K4_H M Z i0 i1 i2 i3) (C.g2 w) + d2 M (K2_H M Z i0 i1 i2 i3) (C.g1 w) + K0_H M Z i0 i1 i2 i3 * C.B w w := by
  have h0 := hZ.gram C.B C.symm C.pos (range M) (fun (i : ℕ) => (i1 2 i)) (fun (i : ℕ) => ((C.c 0 i w)))
  --> h0 : 0 ≤ ∑ i ∈ range M, ∑ j ∈ range M, Z (i1 2 i) (i1 2 j) * (C.B ((C.c 0 i) w)) ((C.c 0 j) w)
  have h1 := hZ.gram C.B C.symm C.pos (range M) (fun (i : ℕ) => (i1 2 i)) (fun (i : ℕ) => ((C.c 1 i w)))
  --> h1 : 0 ≤ ∑ i ∈ range M, ∑ j ∈ range M, Z (i1 2 i) (i1 2 j) * (C.B ((C.c 1 i) w)) ((C.c 1 j) w)
  have e0 := gram_H_h_h C w Z i0 i1 i2 i3
  --> e0 : ((1 * S2 M fun p s => Z (i1 2 p) (i1 2 s) * (C.B ((C.c 0 p) w)) ((C.c 0 s) w)) + 1 * S2 M fun p s => Z (i1 2 p) (i1 2 s) * (C.B ((C.c 1 p) w)) ((C.c 1 s) w)) = 2 * ((∑ x ∈ range M, Z (i1 2 x) (i1 2 x)) * (C.B w) w) + -1 * d2 M (fun a b => Z (i1 2 a) (i1 2 b)) (C.g1 w)
  simp only [sum_disjSum, sum_product, sum_add_distrib, Sum.elim_inl, Sum.elim_inr, sum_range_one, map_zero, LinearMap.zero_apply, mul_zero, sum_const_zero, S2] at h0 h1 e0
  --> e0 : 1 * ∑ x ∈ range M, ∑ x_1 ∈ range M, Z (i1 2 x) (i1 2 x_1) * (C.B ((C.c 0 x) w)) ((C.c 0 x_1) w) + 1 * ∑ x ∈ range M, ∑ x_1 ∈ range M, Z (i1 2 x) (i1 2 x_1) * (C.B ((C.c 1 x) w)) ((C.c 1 x_1) w) = …
  unfold K4_H K2_H K0_H; simp only [d4_add, d4_sc, d2_add, d2_sc]; unfold sc
  --> ⊢ 0 ≤ 0 * d4 M (fun a b c d => 0) (C.g2 w) + -1 * d2 M (fun a b => Z (i1 2 a) (i1 2 b)) (C.g1 w) + (2 * ∑ x ∈ range M, Z (i1 2 x) (i1 2 x)) * (C.B w) w
  linear_combination 1 * h0 + 1 * h1 + e0
lemma zero_H {Z i0 i1 i2 i3 bl m z} (h : Labels M Z i1 i2 i3 bl m z) {a b c d} (ha : a < M) (hb : b < M) (hc : c < M) (hd : d < M)
    (ne : 2 * (m a + m b) + (z a + z b) % 2 ≠ 2 * (m c + m d) + (z c + z d) % 2) : K4_H M Z i0 i1 i2 i3 a b c d = 0 := by
  unfold K4_H
  --> ⊢ sc 0 0 = 0
  simp only [sc, mul_zero, add_zero]
def S4 (M : ℕ) (F : ℕ → ℕ → ℕ → ℕ → ℝ) : ℝ := ∑ p ∈ range M, ∑ q ∈ range M, ∑ r ∈ range M, ∑ s ∈ range M, F p q r s
lemma S4_add (M) (F G : ℕ → ℕ → ℕ → ℕ → ℝ) : S4 M (fun p q r s => F p q r s + G p q r s) = S4 M F + S4 M G := by simp only [S4, sum_add_distrib]
lemma S4_mul (M c) (F : ℕ → ℕ → ℕ → ℕ → ℝ) : S4 M (fun p q r s => sc c (F p q r s)) = c * S4 M F := by simp only [S4, sc, mul_sum]
lemma S4_congr {M} {F G : ℕ → ℕ → ℕ → ℕ → ℝ} (h : ∀ p < M, ∀ q < M, ∀ r < M, ∀ s < M, F p q r s = G p q r s) : S4 M F = S4 M G := sum_congr rfl fun p hp => sum_congr rfl fun q hq => sum_congr rfl fun r hr => sum_congr rfl fun s hs => h p (mem_range.1 hp) q (mem_range.1 hq) r (mem_range.1 hr) s (mem_range.1 hs)
lemma re_pqst__stpq (M) (Z : ℕ → ℕ → ℕ → ℕ → ℝ) (G : ℕ → ℕ → ℕ → ℕ → ℝ) : S4 M (fun p q s t => Z p q s t * G s t p q) = d4 M (fun a b c d => Z c d a b) G := by
  unfold S4
  --> ⊢ ∑ p ∈ range M, ∑ q ∈ range M, ∑ r ∈ range M, ∑ s ∈ range M, (fun p q s t => Z p q s t * G s t p q) p q r s = d4 M (fun a b c d => Z c d a b) G
  conv_lhs => enter [2, _]; rw [sum_comm]
  --> ⊢ ∑ x ∈ range M, ∑ y ∈ range M, ∑ x_1 ∈ range M, ∑ s ∈ range M, … x x_1 y s = d4 M (fun a b c d => Z c d a b) G
  conv_lhs => enter [2, _, 2, _]; rw [sum_comm]
  --> ⊢ ∑ x ∈ range M, ∑ x_1 ∈ range M, ∑ y ∈ range M, ∑ x_2 ∈ range M, … x x_2 x_1 y = d4 M (fun a b c d => Z c d a b) G
  conv_lhs => rw [sum_comm]
  --> ⊢ ∑ y ∈ range M, ∑ x ∈ range M, ∑ y_1 ∈ range M, ∑ x_1 ∈ range M, … x x_1 y y_1 = d4 M (fun a b c d => Z c d a b) G
  conv_lhs => enter [2, _]; rw [sum_comm]
  --> ⊢ ∑ x ∈ range M, ∑ y ∈ range M, ∑ x_1 ∈ range M, ∑ x_2 ∈ range M, … x_1 x_2 x y = d4 M (fun a b c d => Z c d a b) G
  try rfl
lemma re_pqst_psqt_ (M) (Z : ℕ → ℕ → ℕ → ℕ → ℝ) (G : ℝ) : S4 M (fun p q s t => dl q t * (dl p s * (Z p q s t * G))) = (∑ x ∈ range M, ∑ y ∈ range M, Z x y x y) * G := by
  unfold S4
  --> ⊢ ∑ p ∈ range M, ∑ q ∈ range M, ∑ r ∈ range M, ∑ s ∈ range M, (fun p q s t => dl q t * (dl p s * (Z p q s t * G))) p q r s = …
  simp only [d2, d4, sum_mul]
  --> ⊢ ∑ x ∈ range M, ∑ x_1 ∈ range M, ∑ x_2 ∈ range M, ∑ x_3 ∈ range M, dl x_1 x_3 * (dl x x_2 * (Z x x_1 x_2 x_3 * G)) = ∑ x ∈ range M, ∑ i ∈ range M, Z x i x i * G
  refine sum_congr rfl fun _ h0 => sum_congr rfl fun _ h1 => ?_
  --> h0 : x✝¹ ∈ range M;  h1 : x✝ ∈ range M
  --> ⊢ ∑ x ∈ range M, ∑ x_1 ∈ range M, dl x✝ x_1 * (dl x✝¹ x * (Z x✝¹ x✝ x x_1 * G)) = Z x✝¹ x✝ x✝¹ x✝ * G
  simp only [sum_dl h0, sum_dl h1]
lemma re_pqst_ptqs_ (M) (Z : ℕ → ℕ → ℕ → ℕ → ℝ) (G : ℝ) : S4 M (fun p q s t => dl q s * (dl p t * (Z p q s t * G))) = (∑ x ∈ range M, ∑ y ∈ range M, Z x y y x) * G := by
  unfold S4
  --> ⊢ ∑ p ∈ range M, ∑ q ∈ range M, ∑ r ∈ range M, ∑ s ∈ range M, (fun p q s t => dl q s * (dl p t * (Z p q s t * G))) p q r s = …
  conv_lhs => enter [2, _, 2, _]; rw [sum_comm]
  --> ⊢ ∑ x ∈ range M, ∑ x_1 ∈ range M, ∑ y ∈ range M, ∑ x_2 ∈ range M, … x x_1 x_2 y = …
  simp only [d2, d4, sum_mul]
  --> ⊢ ∑ x ∈ range M, ∑ x_1 ∈ range M, ∑ x_2 ∈ range M, ∑ x_3 ∈ range M, dl x_1 x_3 * (dl x x_2 * (Z x x_1 x_3 x_2 * G)) = ∑ x ∈ range M, ∑ i ∈ range M, Z x i i x * G
  refine sum_congr rfl fun _ h0 => sum_congr rfl fun _ h1 => ?_
  --> h0 : x✝¹ ∈ range M;  h1 : x✝ ∈ range M
  --> ⊢ ∑ x ∈ range M, ∑ x_1 ∈ range M, dl x✝ x_1 * (dl x✝¹ x * (Z x✝¹ x✝ x_1 x * G)) = Z x✝¹ x✝ x✝ x✝¹ * G
  simp only [sum_dl h0, sum_dl h1]
lemma re_pqst_ps_tq (M) (Z : ℕ → ℕ → ℕ → ℕ → ℝ) (G : ℕ → ℕ → ℝ) : S4 M (fun p q s t => dl p s * (Z p q s t * G t q)) = d2 M (fun a b => ∑ x ∈ range M, Z x b x a) G := by
  unfold S4
  --> ⊢ ∑ p ∈ range M, ∑ q ∈ range M, ∑ r ∈ range M, ∑ s ∈ range M, (fun p q s t => dl p s * (Z p q s t * G t q)) p q r s = …
  conv_lhs => rw [sum_comm]
  --> ⊢ ∑ y ∈ range M, ∑ x ∈ range M, ∑ r ∈ range M, ∑ s ∈ range M, … x y r s = …
  conv_lhs => enter [2, _, 2, _]; rw [sum_comm]
  --> ⊢ ∑ x ∈ range M, ∑ x_1 ∈ range M, ∑ y ∈ range M, ∑ x_2 ∈ range M, … x_1 x x_2 y = …
  conv_lhs => enter [2, _]; rw [sum_comm]
  --> ⊢ ∑ x ∈ range M, ∑ y ∈ range M, ∑ x_1 ∈ range M, … = …
  conv_lhs => rw [sum_comm]
  --> ⊢ ∑ y ∈ range M, ∑ x ∈ range M, … = …
  simp only [d2, d4, sum_mul]
  --> ⊢ ∑ x ∈ range M, ∑ x_1 ∈ range M, ∑ x_2 ∈ range M, ∑ x_3 ∈ range M, dl x_2 x_3 * (Z x_2 x_1 x_3 x * G x x_1) = ∑ x ∈ range M, ∑ x_1 ∈ range M, ∑ i ∈ range M, Z i x_1 i x * G x x_1
  refine sum_congr rfl fun _ h0 => sum_congr rfl fun _ h1 => sum_congr rfl fun _ h2 => ?_
  --> h0 : x✝² ∈ range M;  h1 : x✝¹ ∈ range M;  h2 : x✝ ∈ range M
  --> ⊢ ∑ x ∈ range M, dl x✝ x * (Z x✝ x✝¹ x x✝² * G x✝² x✝¹) = Z x✝ x✝¹ x✝ x✝² * G x✝² x✝¹
  simp only [sum_dl h2]
lemma re_pqst_qt_sp (M) (Z : ℕ → ℕ → ℕ → ℕ → ℝ) (G : ℕ → ℕ → ℝ) : S4 M (fun p q s t => dl q t * (Z p q s t * G s p)) = d2 M (fun a b => ∑ x ∈ range M, Z b x a x) G := by
  unfold S4
  --> ⊢ ∑ p ∈ range M, ∑ q ∈ range M, ∑ r ∈ range M, ∑ s ∈ range M, (fun p q s t => dl q t * (Z p q s t * G s p)) p q r s = …
  conv_lhs => enter [2, _]; rw [sum_comm]
  --> ⊢ ∑ x ∈ range M, ∑ y ∈ range M, ∑ x_1 ∈ range M, ∑ s ∈ range M, … x x_1 y s = …
  conv_lhs => rw [sum_comm]
  --> ⊢ ∑ y ∈ range M, ∑ x ∈ range M, … = …
  simp only [d2, d4, sum_mul]
  --> ⊢ ∑ x ∈ range M, ∑ x_1 ∈ range M, ∑ x_2 ∈ range M, ∑ x_3 ∈ range M, dl x_2 x_3 * (Z x_1 x_2 x x_3 * G x x_1) = ∑ x ∈ range M, ∑ x_1 ∈ range M, ∑ i ∈ range M, Z x_1 i x i * G x x_1
  refine sum_congr rfl fun _ h0 => sum_congr rfl fun _ h1 => sum_congr rfl fun _ h2 => ?_
  --> h0 : x✝² ∈ range M;  h1 : x✝¹ ∈ range M;  h2 : x✝ ∈ range M
  --> ⊢ ∑ x ∈ range M, dl x✝ x * (Z x✝¹ x✝ x✝² x * G x✝² x✝¹) = Z x✝¹ x✝ x✝² x✝ * G x✝² x✝¹
  simp only [sum_dl h2]
lemma re_pqst_pt_sq (M) (Z : ℕ → ℕ → ℕ → ℕ → ℝ) (G : ℕ → ℕ → ℝ) : S4 M (fun p q s t => dl p t * (Z p q s t * G s q)) = d2 M (fun a b => ∑ x ∈ range M, Z x b a x) G := by
  unfold S4
  --> ⊢ ∑ p ∈ range M, ∑ q ∈ range M, ∑ r ∈ range M, ∑ s ∈ range M, (fun p q s t => dl p t * (Z p q s t * G s q)) p q r s = …
  conv_lhs => rw [sum_comm]
  --> ⊢ ∑ y ∈ range M, ∑ x ∈ range M, ∑ r ∈ range M, ∑ s ∈ range M, … x y r s = …
  conv_lhs => enter [2, _]; rw [sum_comm]
  --> ⊢ ∑ x ∈ range M, ∑ y ∈ range M, ∑ x_1 ∈ range M, ∑ s ∈ range M, … x_1 x y s = …
  conv_lhs => rw [sum_comm]
  --> ⊢ ∑ y ∈ range M, ∑ x ∈ range M, … = …
  simp only [d2, d4, sum_mul]
  --> ⊢ ∑ x ∈ range M, ∑ x_1 ∈ range M, ∑ x_2 ∈ range M, ∑ x_3 ∈ range M, dl x_2 x_3 * (Z x_2 x_1 x x_3 * G x x_1) = ∑ x ∈ range M, ∑ x_1 ∈ range M, ∑ i ∈ range M, Z i x_1 x i * G x x_1
  refine sum_congr rfl fun _ h0 => sum_congr rfl fun _ h1 => sum_congr rfl fun _ h2 => ?_
  --> h0 : x✝² ∈ range M;  h1 : x✝¹ ∈ range M;  h2 : x✝ ∈ range M
  --> ⊢ ∑ x ∈ range M, dl x✝ x * (Z x✝ x✝¹ x✝² x * G x✝² x✝¹) = Z x✝ x✝¹ x✝² x✝ * G x✝² x✝¹
  simp only [sum_dl h2]
lemma re_pqst_qs_tp (M) (Z : ℕ → ℕ → ℕ → ℕ → ℝ) (G : ℕ → ℕ → ℝ) : S4 M (fun p q s t => dl q s * (Z p q s t * G t p)) = d2 M (fun a b => ∑ x ∈ range M, Z b x x a) G := by
  unfold S4
  --> ⊢ ∑ p ∈ range M, ∑ q ∈ range M, ∑ r ∈ range M, ∑ s ∈ range M, (fun p q s t => dl q s * (Z p q s t * G t p)) p q r s = …
  conv_lhs => enter [2, _, 2, _]; rw [sum_comm]
  --> ⊢ ∑ x ∈ range M, ∑ x_1 ∈ range M, ∑ y ∈ range M, ∑ x_2 ∈ range M, … x x_1 x_2 y = …
  conv_lhs => enter [2, _]; rw [sum_comm]
  --> ⊢ ∑ x ∈ range M, ∑ y ∈ range M, ∑ x_1 ∈ range M, … = …
  conv_lhs => rw [sum_comm]
  --> ⊢ ∑ y ∈ range M, ∑ x ∈ range M, … = …
  simp only [d2, d4, sum_mul]
  --> ⊢ ∑ x ∈ range M, ∑ x_1 ∈ range M, ∑ x_2 ∈ range M, ∑ x_3 ∈ range M, dl x_2 x_3 * (Z x_1 x_2 x_3 x * G x x_1) = ∑ x ∈ range M, ∑ x_1 ∈ range M, ∑ i ∈ range M, Z x_1 i i x * G x x_1
  refine sum_congr rfl fun _ h0 => sum_congr rfl fun _ h1 => sum_congr rfl fun _ h2 => ?_
  --> h0 : x✝² ∈ range M;  h1 : x✝¹ ∈ range M;  h2 : x✝ ∈ range M
  --> ⊢ ∑ x ∈ range M, dl x✝ x * (Z x✝¹ x✝ x x✝² * G x✝² x✝¹) = Z x✝¹ x✝ x✝ x✝² * G x✝² x✝¹
  simp only [sum_dl h2]
set_option maxHeartbeats 2000000 in
lemma gram_Q_Q_Q (C : Car W M) (w : W) (Z : T2) (i0 : N1) (i1 : N2) (i2 : N3) (i3 : N4) : 1 * S4 M (fun p q s t => Z (i2 0 p q) (i2 0 s t) * C.B ((C.c 0 q (C.c 0 p w))) ((C.c 0 t (C.c 0 s w)))) + 1 * S4 M (fun p q s t => Z (i2 0 p q) (i2 0 s t) * C.B ((C.c 1 q (C.c 0 p w))) ((C.c 1 t (C.c 0 s w)))) + 1 * S4 M (fun p q s t => Z (i2 0 p q) (i2 0 s t) * C.B ((C.c 0 q (C.c 1 p w))) ((C.c 0 t (C.c 1 s w)))) + 1 * S4 M (fun p q s t => Z (i2 0 p q) (i2 0 s t) * C.B ((C.c 1 q (C.c 1 p w))) ((C.c 1 t (C.c 1 s w)))) =
    (1) * d4 M (fun a b c d => Z (i2 0 c d) (i2 0 a b)) (C.g2 w) + (4) * ((∑ x ∈ range M, ∑ y ∈ range M, Z (i2 0 x y) (i2 0 x y)) * C.B w w) + (-2) * ((∑ x ∈ range M, ∑ y ∈ range M, Z (i2 0 x y) (i2 0 y x)) * C.B w w) + (-2) * d2 M (fun a b => ∑ x ∈ range M, Z (i2 0 x b) (i2 0 x a)) (C.g1 w) + (-2) * d2 M (fun a b => ∑ x ∈ range M, Z (i2 0 b x) (i2 0 a x)) (C.g1 w) + (1) * d2 M (fun a b => ∑ x ∈ range M, Z (i2 0 x b) (i2 0 a x)) (C.g1 w) + (1) * d2 M (fun a b => ∑ x ∈ range M, Z (i2 0 b x) (i2 0 x a)) (C.g1 w) := by
  have h : ∀ p < M, ∀ q < M, ∀ s < M, ∀ t < M, sc 1 (Z (i2 0 p q) (i2 0 s t) * C.B ((C.c 0 q (C.c 0 p w))) ((C.c 0 t (C.c 0 s w)))) + sc 1 (Z (i2 0 p q) (i2 0 s t) * C.B ((C.c 1 q (C.c 0 p w))) ((C.c 1 t (C.c 0 s w)))) + sc 1 (Z (i2 0 p q) (i2 0 s t) * C.B ((C.c 0 q (C.c 1 p w))) ((C.c 0 t (C.c 1 s w)))) + sc 1 (Z (i2 0 p q) (i2 0 s t) * C.B ((C.c 1 q (C.c 1 p w))) ((C.c 1 t (C.c 1 s w)))) = sc (1) (Z (i2 0 p q) (i2 0 s t) * C.g2 w s t p q) + sc (4) (dl q t * (dl p s * (Z (i2 0 p q) (i2 0 s t) * C.B w w))) + sc (-2) (dl q s * (dl p t * (Z (i2 0 p q) (i2 0 s t) * C.B w w))) + sc (-2) (dl p s * (Z (i2 0 p q) (i2 0 s t) * C.g1 w t q)) + sc (-2) (dl q t * (Z (i2 0 p q) (i2 0 s t) * C.g1 w s p)) + sc (1) (dl p t * (Z (i2 0 p q) (i2 0 s t) * C.g1 w s q)) + sc (1) (dl q s * (Z (i2 0 p q) (i2 0 s t) * C.g1 w t p)) := by
    intro p hp q hq s hs t ht
    --> p : ℕ;  hp : p < M;  q : ℕ;  hq : q < M;  s : ℕ;  hs : s < M;  t : ℕ;  ht : t < M
    skip
    simp only [sc, Car.g1, Car.g2, Fin.sum_univ_two, map_add, map_sub, map_neg, map_smul, LinearMap.add_apply, LinearMap.sub_apply, C.adj, C.adj']
    try simp only [C.ac hp hq, C.ac hp hs, C.ac hp ht, C.ac hq hp, C.ac hq hs, C.ac hq ht, C.ac hs hp, C.ac hs hq, C.ac hs ht, C.ac ht hp, C.ac ht hq, C.ac ht hs, C.aa _ q _ p, C.aa _ s _ p, C.aa _ t _ p, C.aa _ s _ q, C.aa _ t _ q, C.aa _ t _ s, C.cc _ q _ p, C.cc _ s _ p, C.cc _ t _ p, C.cc _ s _ q, C.cc _ t _ q, C.cc _ t _ s, dl_comm q p, dl_comm s p, dl_comm t p, dl_comm s q, dl_comm t q, dl_comm t s, map_add, map_sub, map_neg, map_smul, map_zero, smul_eq_mul, if_true, if_false, Fin.reduceEq, zero_smul, zero_sub]
    try ring
  have h := S4_congr (M := M) h
  simp only [S4_add, S4_mul] at h
  linear_combination h + (1) * re_pqst__stpq M (fun p q s t => Z (i2 0 p q) (i2 0 s t)) (C.g2 w) + (4) * re_pqst_psqt_ M (fun p q s t => Z (i2 0 p q) (i2 0 s t)) (C.B w w) + (-2) * re_pqst_ptqs_ M (fun p q s t => Z (i2 0 p q) (i2 0 s t)) (C.B w w) + (-2) * re_pqst_ps_tq M (fun p q s t => Z (i2 0 p q) (i2 0 s t)) (C.g1 w) + (-2) * re_pqst_qt_sp M (fun p q s t => Z (i2 0 p q) (i2 0 s t)) (C.g1 w) + (1) * re_pqst_pt_sq M (fun p q s t => Z (i2 0 p q) (i2 0 s t)) (C.g1 w) + (1) * re_pqst_qs_tp M (fun p q s t => Z (i2 0 p q) (i2 0 s t)) (C.g1 w)
def K4_Q (M : ℕ) (Z : T2) (i0 : N1) (i1 : N2) (i2 : N3) (i3 : N4) : ℕ → ℕ → ℕ → ℕ → ℝ := (fun a b c d => sc (1) (Z (i2 0 c d) (i2 0 a b)))
def K2_Q (M : ℕ) (Z : T2) (i0 : N1) (i1 : N2) (i2 : N3) (i3 : N4) : ℕ → ℕ → ℝ := (fun a b => sc (-2) (∑ x ∈ range M, Z (i2 0 x b) (i2 0 x a)) + sc (-2) (∑ x ∈ range M, Z (i2 0 b x) (i2 0 a x)) + sc (1) (∑ x ∈ range M, Z (i2 0 x b) (i2 0 a x)) + sc (1) (∑ x ∈ range M, Z (i2 0 b x) (i2 0 x a)))
def K0_Q (M : ℕ) (Z : T2) (i0 : N1) (i1 : N2) (i2 : N3) (i3 : N4) : ℝ := (sc (4) (∑ x ∈ range M, ∑ y ∈ range M, Z (i2 0 x y) (i2 0 x y)) + sc (-2) (∑ x ∈ range M, ∑ y ∈ range M, Z (i2 0 x y) (i2 0 y x)))
set_option maxHeartbeats 2000000 in
theorem cond_Q (C : Car W M) (w : W) {Z} (hZ : PsdZ Z) (i0 i1 i2 i3) : 0 ≤ d4 M (K4_Q M Z i0 i1 i2 i3) (C.g2 w) + d2 M (K2_Q M Z i0 i1 i2 i3) (C.g1 w) + K0_Q M Z i0 i1 i2 i3 * C.B w w := by
  have h0 := hZ.gram C.B C.symm C.pos (range M ×ˢ range M) (fun (i : ℕ × ℕ) => (i2 0 i.1 i.2)) (fun (i : ℕ × ℕ) => ((C.c 0 i.2 (C.c 0 i.1 w))))
  --> h0 : 0 ≤ ∑ i ∈ range M ×ˢ range M, ∑ j ∈ range M ×ˢ range M, Z (i2 0 i.1 i.2) (i2 0 j.1 j.2) * (C.B ((C.c 0 i.2) ((C.c 0 i.1) w))) ((C.c 0 j.2) ((C.c 0 j.1) w))
  have h1 := hZ.gram C.B C.symm C.pos (range M ×ˢ range M) (fun (i : ℕ × ℕ) => (i2 0 i.1 i.2)) (fun (i : ℕ × ℕ) => ((C.c 1 i.2 (C.c 0 i.1 w))))
  --> h1 : 0 ≤ ∑ i ∈ range M ×ˢ range M, ∑ j ∈ range M ×ˢ range M, Z (i2 0 i.1 i.2) (i2 0 j.1 j.2) * (C.B ((C.c 1 i.2) ((C.c 0 i.1) w))) ((C.c 1 j.2) ((C.c 0 j.1) w))
  have h2 := hZ.gram C.B C.symm C.pos (range M ×ˢ range M) (fun (i : ℕ × ℕ) => (i2 0 i.1 i.2)) (fun (i : ℕ × ℕ) => ((C.c 0 i.2 (C.c 1 i.1 w))))
  --> h2 : 0 ≤ ∑ i ∈ range M ×ˢ range M, ∑ j ∈ range M ×ˢ range M, Z (i2 0 i.1 i.2) (i2 0 j.1 j.2) * (C.B ((C.c 0 i.2) ((C.c 1 i.1) w))) ((C.c 0 j.2) ((C.c 1 j.1) w))
  have h3 := hZ.gram C.B C.symm C.pos (range M ×ˢ range M) (fun (i : ℕ × ℕ) => (i2 0 i.1 i.2)) (fun (i : ℕ × ℕ) => ((C.c 1 i.2 (C.c 1 i.1 w))))
  --> h3 : 0 ≤ ∑ i ∈ range M ×ˢ range M, ∑ j ∈ range M ×ˢ range M, Z (i2 0 i.1 i.2) (i2 0 j.1 j.2) * (C.B ((C.c 1 i.2) ((C.c 1 i.1) w))) ((C.c 1 j.2) ((C.c 1 j.1) w))
  have e0 := gram_Q_Q_Q C w Z i0 i1 i2 i3
  simp only [sum_disjSum, sum_product, sum_add_distrib, Sum.elim_inl, Sum.elim_inr, sum_range_one, map_zero, LinearMap.zero_apply, mul_zero, sum_const_zero, S4] at h0 h1 h2 h3 e0
  --> h0 : 0 ≤ ∑ x ∈ range M, ∑ x_1 ∈ range M, ∑ x_2 ∈ range M, ∑ x_3 ∈ range M, Z (i2 0 x x_1) (i2 0 x_2 x_3) * (C.B ((C.c 0 x_1) ((C.c 0 x) w))) ((C.c 0 x_3) ((C.c 0 x_2) w))
  --> h1 : 0 ≤ ∑ x ∈ range M, ∑ x_1 ∈ range M, ∑ x_2 ∈ range M, ∑ x_3 ∈ range M, Z (i2 0 x x_1) (i2 0 x_2 x_3) * (C.B ((C.c 1 x_1) ((C.c 0 x) w))) ((C.c 1 x_3) ((C.c 0 x_2) w))
  --> h2 : 0 ≤ ∑ x ∈ range M, ∑ x_1 ∈ range M, ∑ x_2 ∈ range M, ∑ x_3 ∈ range M, Z (i2 0 x x_1) (i2 0 x_2 x_3) * (C.B ((C.c 0 x_1) ((C.c 1 x) w))) ((C.c 0 x_3) ((C.c 1 x_2) w))
  --> h3 : 0 ≤ ∑ x ∈ range M, ∑ x_1 ∈ range M, ∑ x_2 ∈ range M, ∑ x_3 ∈ range M, Z (i2 0 x x_1) (i2 0 x_2 x_3) * (C.B ((C.c 1 x_1) ((C.c 1 x) w))) ((C.c 1 x_3) ((C.c 1 x_2) w))
  unfold K4_Q K2_Q K0_Q; simp only [d4_add, d4_sc, d2_add, d2_sc]; unfold sc
  linear_combination 1 * h0 + 1 * h1 + 1 * h2 + 1 * h3 + e0
lemma zero_Q {Z i0 i1 i2 i3 bl m z} (h : Labels M Z i1 i2 i3 bl m z) {a b c d} (ha : a < M) (hb : b < M) (hc : c < M) (hd : d < M)
    (ne : 2 * (m a + m b) + (z a + z b) % 2 ≠ 2 * (m c + m d) + (z c + z d) % 2) : K4_Q M Z i0 i1 i2 i3 a b c d = 0 := by
  unfold K4_Q
  --> ⊢ sc 1 (Z (i2 0 c d) (i2 0 a b)) = 0
  have e0 : Z (i2 0 c d) (i2 0 a b) = 0 := by
    by_contra k; obtain ⟨u, v, k⟩ := h.nz _ _ k; have u := (h.l2q 0 (by simp) c hc d hd).resolve_left u; have v := (h.l2q 0 (by simp) a ha b hb).resolve_left v; /-> k✝ : ¬Z (i2 0 c d) (i2 0 a b) = 0;  u✝ : i2 0 c d ≠ 0;  v✝ : i2 0 a b ≠ 0;  k : bl (i2 0 c d) = bl (i2 0 a b);  u : bl (i2 0 c d) = 2 * (m c + m d) + (z c + z d) % 2;  v : bl (i2 0 a b) = 2 * (m a + m b) + (z a + z b) % 2  ⊢ False -/ omega
  simp only [e0, sc, mul_zero, add_zero]
lemma re_pqst_ps_qt (M) (Z : ℕ → ℕ → ℕ → ℕ → ℝ) (G : ℕ → ℕ → ℝ) : S4 M (fun p q s t => dl p s * (Z p q s t * G q t)) = d2 M (fun a b => ∑ x ∈ range M, Z x a x b) G := by
  unfold S4
  --> ⊢ ∑ p ∈ range M, ∑ q ∈ range M, ∑ r ∈ range M, ∑ s ∈ range M, (fun p q s t => dl p s * (Z p q s t * G q t)) p q r s = …
  conv_lhs => rw [sum_comm]
  --> ⊢ ∑ y ∈ range M, ∑ x ∈ range M, ∑ r ∈ range M, ∑ s ∈ range M, … x y r s = …
  conv_lhs => enter [2, _, 2, _]; rw [sum_comm]
  --> ⊢ ∑ x ∈ range M, ∑ x_1 ∈ range M, ∑ y ∈ range M, ∑ x_2 ∈ range M, … x_1 x x_2 y = …
  conv_lhs => enter [2, _]; rw [sum_comm]
  --> ⊢ ∑ x ∈ range M, ∑ y ∈ range M, ∑ x_1 ∈ range M, … = …
  simp only [d2, d4, sum_mul]
  --> ⊢ ∑ x ∈ range M, ∑ x_1 ∈ range M, ∑ x_2 ∈ range M, ∑ x_3 ∈ range M, dl x_2 x_3 * (Z x_2 x x_3 x_1 * G x x_1) = ∑ x ∈ range M, ∑ x_1 ∈ range M, ∑ i ∈ range M, Z i x i x_1 * G x x_1
  refine sum_congr rfl fun _ h0 => sum_congr rfl fun _ h1 => sum_congr rfl fun _ h2 => ?_
  --> h0 : x✝² ∈ range M;  h1 : x✝¹ ∈ range M;  h2 : x✝ ∈ range M
  --> ⊢ ∑ x ∈ range M, dl x✝ x * (Z x✝ x✝² x x✝¹ * G x✝² x✝¹) = Z x✝ x✝² x✝ x✝¹ * G x✝² x✝¹
  simp only [sum_dl h2]
lemma re_pqst__qspt (M) (Z : ℕ → ℕ → ℕ → ℕ → ℝ) (G : ℕ → ℕ → ℕ → ℕ → ℝ) : S4 M (fun p q s t => Z p q s t * G q s p t) = d4 M (fun a b c d => Z c a b d) G := by
  unfold S4
  --> ⊢ ∑ p ∈ range M, ∑ q ∈ range M, ∑ r ∈ range M, ∑ s ∈ range M, (fun p q s t => Z p q s t * G q s p t) p q r s = d4 M (fun a b c d => Z c a b d) G
  conv_lhs => rw [sum_comm]
  --> ⊢ ∑ y ∈ range M, ∑ x ∈ range M, ∑ r ∈ range M, ∑ s ∈ range M, … x y r s = d4 M (fun a b c d => Z c a b d) G
  conv_lhs => enter [2, _]; rw [sum_comm]
  --> ⊢ ∑ x ∈ range M, ∑ y ∈ range M, ∑ x_1 ∈ range M, ∑ s ∈ range M, … x_1 x y s = d4 M (fun a b c d => Z c a b d) G
  try rfl
set_option maxHeartbeats 2000000 in
lemma gram_GS_GS_GS (C : Car W M) (w : W) (Z : T2) (i0 : N1) (i1 : N2) (i2 : N3) (i3 : N4) : 1 * S4 M (fun p q s t => Z (i2 1 p q) (i2 1 s t) * C.B ((C.c 0 p (C.a 0 q w)) + (C.c 1 p (C.a 1 q w))) ((C.c 0 s (C.a 0 t w)) + (C.c 1 s (C.a 1 t w)))) =
    (1) * d2 M (fun a b => ∑ x ∈ range M, Z (i2 1 x a) (i2 1 x b)) (C.g1 w) + (1) * d4 M (fun a b c d => Z (i2 1 c a) (i2 1 b d)) (C.g2 w) := by
  have h : ∀ p < M, ∀ q < M, ∀ s < M, ∀ t < M, sc 1 (Z (i2 1 p q) (i2 1 s t) * C.B ((C.c 0 p (C.a 0 q w)) + (C.c 1 p (C.a 1 q w))) ((C.c 0 s (C.a 0 t w)) + (C.c 1 s (C.a 1 t w)))) = sc (1) (dl p s * (Z (i2 1 p q) (i2 1 s t) * C.g1 w q t)) + sc (1) (Z (i2 1 p q) (i2 1 s t) * C.g2 w q s p t) := by
    intro p hp q hq s hs t ht
    --> p : ℕ;  hp : p < M;  q : ℕ;  hq : q < M;  s : ℕ;  hs : s < M;  t : ℕ;  ht : t < M
    skip
    simp only [sc, Car.g1, Car.g2, Fin.sum_univ_two, map_add, map_sub, map_neg, map_smul, LinearMap.add_apply, LinearMap.sub_apply, C.adj, C.adj']
    try simp only [C.ac hp hq, C.ac hp hs, C.ac hp ht, C.ac hq hp, C.ac hq hs, C.ac hq ht, C.ac hs hp, C.ac hs hq, C.ac hs ht, C.ac ht hp, C.ac ht hq, C.ac ht hs, C.aa _ q _ p, C.aa _ s _ p, C.aa _ t _ p, C.aa _ s _ q, C.aa _ t _ q, C.aa _ t _ s, C.cc _ q _ p, C.cc _ s _ p, C.cc _ t _ p, C.cc _ s _ q, C.cc _ t _ q, C.cc _ t _ s, dl_comm q p, dl_comm s p, dl_comm t p, dl_comm s q, dl_comm t q, dl_comm t s, map_add, map_sub, map_neg, map_smul, map_zero, smul_eq_mul, if_true, if_false, Fin.reduceEq, zero_smul, zero_sub]
    try ring
  have h := S4_congr (M := M) h
  --> h : (S4 M fun p q r s => sc 1 (Z (i2 1 p q) (i2 1 r s) * … ((C.c 0 r) ((C.a 0 s) w) + (C.c 1 r) ((C.a 1 s) w)))) = S4 M fun p q r s => sc 1 (dl p r * (Z (i2 1 p q) (i2 1 r s) * C.g1 w q s)) + sc 1 (Z (i2 1 p q) (i2 1 r s) * C.g2 w q r p s)
  simp only [S4_add, S4_mul] at h
  --> h : (1 * S4 M fun p q r s => Z (i2 1 p q) (i2 1 r s) * …) = (1 * S4 M fun p q r s => dl p r * …) + 1 * S4 M fun p q r s => Z (i2 1 p q) (i2 1 r s) * C.g2 w q r p s
  linear_combination h + (1) * re_pqst_ps_qt M (fun p q s t => Z (i2 1 p q) (i2 1 s t)) (C.g1 w) + (1) * re_pqst__qspt M (fun p q s t => Z (i2 1 p q) (i2 1 s t)) (C.g2 w)
lemma re_pq__pq (M) (Z : ℕ → ℕ → ℝ) (G : ℕ → ℕ → ℝ) : S2 M (fun p q => Z p q * G p q) = d2 M (fun a b => Z a b) G := by
  unfold S2
  try rfl
set_option maxHeartbeats 2000000 in
lemma gram_GS_GS_I (C : Car W M) (w : W) (Z : T2) (i0 : N1) (i1 : N2) (i2 : N3) (i3 : N4) : 1 * S2 M (fun p q => Z (i2 1 p q) (i0 0) * C.B ((C.c 0 p (C.a 0 q w)) + (C.c 1 p (C.a 1 q w))) (w)) =
    (1) * d2 M (fun a b => Z (i2 1 a b) (i0 0)) (C.g1 w) := by
  have h : ∀ p < M, ∀ q < M, sc 1 (Z (i2 1 p q) (i0 0) * C.B ((C.c 0 p (C.a 0 q w)) + (C.c 1 p (C.a 1 q w))) (w)) = sc (1) (Z (i2 1 p q) (i0 0) * C.g1 w p q) := by
    intro p hp q hq
    --> p : ℕ;  hp : p < M;  q : ℕ;  hq : q < M
    rw [C.symm ((C.c 0 p (C.a 0 q w)) + (C.c 1 p (C.a 1 q w))) (w)]
    --> ⊢ sc 1 (Z (i2 1 p q) (i0 0) * (C.B w) …) = …
    simp only [sc, Car.g1, Car.g2, Fin.sum_univ_two, map_add, map_sub, map_neg, map_smul, LinearMap.add_apply, LinearMap.sub_apply, C.adj, C.adj']
    try simp only [C.ac hp hq, C.ac hq hp, C.aa _ q _ p, C.cc _ q _ p, dl_comm q p, map_add, map_sub, map_neg, map_smul, map_zero, smul_eq_mul, if_true, if_false, Fin.reduceEq, zero_smul, zero_sub]
    try ring
  have h := S2_congr (M := M) h
  --> h : (S2 M fun p q => …) = S2 M fun p q => …
  simp only [S2_add, S2_mul] at h
  --> h : (1 * S2 M fun p q => Z (i2 1 p q) (i0 0) * …) = 1 * S2 M fun p q => Z (i2 1 p q) (i0 0) * C.g1 w p q
  linear_combination h + (1) * re_pq__pq M (fun p q => Z (i2 1 p q) (i0 0)) (C.g1 w)
lemma re_st__st (M) (Z : ℕ → ℕ → ℝ) (G : ℕ → ℕ → ℝ) : S2 M (fun s t => Z s t * G s t) = d2 M (fun a b => Z a b) G := by
  unfold S2
  try rfl
set_option maxHeartbeats 2000000 in
lemma gram_GS_I_GS (C : Car W M) (w : W) (Z : T2) (i0 : N1) (i1 : N2) (i2 : N3) (i3 : N4) : 1 * S2 M (fun s t => Z (i0 0) (i2 1 s t) * C.B (w) ((C.c 0 s (C.a 0 t w)) + (C.c 1 s (C.a 1 t w)))) =
    (1) * d2 M (fun a b => Z (i0 0) (i2 1 a b)) (C.g1 w) := by
  have h : ∀ s < M, ∀ t < M, sc 1 (Z (i0 0) (i2 1 s t) * C.B (w) ((C.c 0 s (C.a 0 t w)) + (C.c 1 s (C.a 1 t w)))) = sc (1) (Z (i0 0) (i2 1 s t) * C.g1 w s t) := by
    intro s hs t ht
    --> s : ℕ;  hs : s < M;  t : ℕ;  ht : t < M
    skip
    simp only [sc, Car.g1, Car.g2, Fin.sum_univ_two, map_add, map_sub, map_neg, map_smul, LinearMap.add_apply, LinearMap.sub_apply, C.adj, C.adj']
    try simp only [C.ac hs ht, C.ac ht hs, C.aa _ t _ s, C.cc _ t _ s, dl_comm t s, map_add, map_sub, map_neg, map_smul, map_zero, smul_eq_mul, if_true, if_false, Fin.reduceEq, zero_smul, zero_sub]
    try ring
  have h := S2_congr (M := M) h
  --> h : (S2 M fun p q => sc 1 (Z (i0 0) (i2 1 p q) * (C.B w) ((C.c 0 p) ((C.a 0 q) w) + (C.c 1 p) ((C.a 1 q) w)))) = S2 M fun p q => sc 1 (Z (i0 0) (i2 1 p q) * C.g1 w p q)
  simp only [S2_add, S2_mul] at h
  --> h : (1 * S2 M fun p q => Z (i0 0) (i2 1 p q) * …) = 1 * S2 M fun p q => Z (i0 0) (i2 1 p q) * C.g1 w p q
  linear_combination h + (1) * re_st__st M (fun s t => Z (i0 0) (i2 1 s t)) (C.g1 w)
def S0 (M : ℕ) (F : ℝ) : ℝ := F
lemma S0_add (M) (F G : ℝ) : S0 M (F + G) = S0 M F + S0 M G := by simp only [S0, sum_add_distrib]
lemma S0_mul (M c) (F : ℝ) : S0 M (sc c (F)) = c * S0 M F := by simp only [S0, sc, mul_sum]
lemma S0_congr {M} {F G : ℝ} (h : F = G) : S0 M F = S0 M G := h 
lemma re___ (M) (Z : ℝ) (G : ℝ) : S0 M (Z * G) = (Z) * G := by
  unfold S0
  --> ⊢ Z * G = Z * G
  try rfl
set_option maxHeartbeats 2000000 in
lemma gram_GS_I_I (C : Car W M) (w : W) (Z : T2) (i0 : N1) (i1 : N2) (i2 : N3) (i3 : N4) : 1 * S0 M (Z (i0 0) (i0 0) * C.B (w) (w)) =
    (1) * ((Z (i0 0) (i0 0)) * C.B w w) := by
  have h : sc 1 (Z (i0 0) (i0 0) * C.B (w) (w)) = sc (1) (Z (i0 0) (i0 0) * C.B w w) := by
    skip
    skip
    simp only [sc, Car.g1, Car.g2, Fin.sum_univ_two, map_add, map_sub, map_neg, map_smul, LinearMap.add_apply, LinearMap.sub_apply, C.adj, C.adj']
    try simp only [map_add, map_sub, map_neg, map_smul, map_zero, smul_eq_mul, if_true, if_false, Fin.reduceEq, zero_smul, zero_sub]
    try ring
  have h := S0_congr (M := M) h
  --> h : S0 M (sc 1 (Z (i0 0) (i0 0) * (C.B w) w)) = S0 M (sc 1 (Z (i0 0) (i0 0) * (C.B w) w))
  simp only [S0_add, S0_mul] at h
  --> h : True
  linear_combination h + (1) * re___ M (Z (i0 0) (i0 0)) (C.B w w)
def K4_GS (M : ℕ) (Z : T2) (i0 : N1) (i1 : N2) (i2 : N3) (i3 : N4) : ℕ → ℕ → ℕ → ℕ → ℝ := (fun a b c d => sc (1) (Z (i2 1 c a) (i2 1 b d)))
def K2_GS (M : ℕ) (Z : T2) (i0 : N1) (i1 : N2) (i2 : N3) (i3 : N4) : ℕ → ℕ → ℝ := (fun a b => sc (1) (∑ x ∈ range M, Z (i2 1 x a) (i2 1 x b)) + sc (1) (Z (i2 1 a b) (i0 0)) + sc (1) (Z (i0 0) (i2 1 a b)))
def K0_GS (M : ℕ) (Z : T2) (i0 : N1) (i1 : N2) (i2 : N3) (i3 : N4) : ℝ := (sc (1) (Z (i0 0) (i0 0)))
set_option maxHeartbeats 2000000 in
theorem cond_GS (C : Car W M) (w : W) {Z} (hZ : PsdZ Z) (i0 i1 i2 i3) : 0 ≤ d4 M (K4_GS M Z i0 i1 i2 i3) (C.g2 w) + d2 M (K2_GS M Z i0 i1 i2 i3) (C.g1 w) + K0_GS M Z i0 i1 i2 i3 * C.B w w := by
  have h0 := hZ.gram C.B C.symm C.pos ((range M ×ˢ range M).disjSum (range 1)) (Sum.elim (fun (i : ℕ × ℕ) => (i2 1 i.1 i.2)) (fun (i : ℕ) => (i0 0))) (Sum.elim (fun (i : ℕ × ℕ) => ((C.c 0 i.1 (C.a 0 i.2 w)) + (C.c 1 i.1 (C.a 1 i.2 w)))) (fun (i : ℕ) => (w)))
  --> h0 : 0 ≤ ∑ i ∈ (range M ×ˢ range M).disjSum (range 1), ∑ j ∈ (range M ×ˢ range M).disjSum (range 1), Z (Sum.elim (fun i => i2 1 i.1 i.2) (fun i => i0 0) i) (Sum.elim (fun i => i2 1 i.1 i.2) (fun i => i0 0) j) * (C.B (Sum.elim (fun i => (C.c 0 i.1) ((C.a 0 i.2) w) + (C.c 1 i.1) ((C.a 1 i.2) w)) (fun i => w) i)) (Sum.elim (fun i => (C.c 0 i.1) ((C.a 0 i.2) w) + (C.c 1 i.1) ((C.a 1 i.2) w)) (fun i => w) j)
  have e0 := gram_GS_GS_GS C w Z i0 i1 i2 i3
  --> e0 : (1 * S4 M fun p q s t => Z (i2 1 p q) (i2 1 s t) * (C.B ((C.c 0 p) ((C.a 0 q) w) + (C.c 1 p) ((C.a 1 q) w))) ((C.c 0 s) ((C.a 0 t) w) + (C.c 1 s) ((C.a 1 t) w))) = 1 * d2 M (fun a b => ∑ x ∈ range M, Z (i2 1 x a) (i2 1 x b)) (C.g1 w) + 1 * d4 M (fun a b c d => Z (i2 1 c a) (i2 1 b d)) (C.g2 w)
  have e1 := gram_GS_GS_I C w Z i0 i1 i2 i3
  --> e1 : (1 * S2 M fun p q => Z (i2 1 p q) (i0 0) * (C.B ((C.c 0 p) ((C.a 0 q) w) + (C.c 1 p) ((C.a 1 q) w))) w) = 1 * d2 M (fun a b => Z (i2 1 a b) (i0 0)) (C.g1 w)
  have e2 := gram_GS_I_GS C w Z i0 i1 i2 i3
  --> e2 : (1 * S2 M fun s t => Z (i0 0) (i2 1 s t) * (C.B w) ((C.c 0 s) ((C.a 0 t) w) + (C.c 1 s) ((C.a 1 t) w))) = 1 * d2 M (fun a b => Z (i0 0) (i2 1 a b)) (C.g1 w)
  have e3 := gram_GS_I_I C w Z i0 i1 i2 i3
  --> e3 : 1 * S0 M (Z (i0 0) (i0 0) * (C.B w) w) = 1 * (Z (i0 0) (i0 0) * (C.B w) w)
  simp only [sum_disjSum, sum_product, sum_add_distrib, Sum.elim_inl, Sum.elim_inr, sum_range_one, map_zero, LinearMap.zero_apply, mul_zero, sum_const_zero, S0, S2, S4] at h0 e0 e1 e2 e3
  --> e0 : 1 * ∑ x ∈ range M, ∑ x_1 ∈ range M, ∑ x_2 ∈ range M, ∑ x_3 ∈ range M, Z (i2 1 x x_1) (i2 1 x_2 x_3) * (C.B ((C.c 0 x) ((C.a 0 x_1) w) + (C.c 1 x) ((C.a 1 x_1) w))) ((C.c 0 x_2) ((C.a 0 x_3) w) + (C.c 1 x_2) ((C.a 1 x_3) w)) = …
  --> e1 : 1 * ∑ x ∈ range M, ∑ x_1 ∈ range M, Z (i2 1 x x_1) (i0 0) * (C.B ((C.c 0 x) ((C.a 0 x_1) w) + (C.c 1 x) ((C.a 1 x_1) w))) w = …
  --> e2 : 1 * ∑ x ∈ range M, ∑ x_1 ∈ range M, Z (i0 0) (i2 1 x x_1) * (C.B w) ((C.c 0 x) ((C.a 0 x_1) w) + (C.c 1 x) ((C.a 1 x_1) w)) = …
  --> e3 : True
  unfold K4_GS K2_GS K0_GS; simp only [d4_add, d4_sc, d2_add, d2_sc]; unfold sc
  --> ⊢ 0 ≤ 1 * d4 M (fun a b c d => Z (i2 1 c a) (i2 1 b d)) (C.g2 w) + (1 * d2 M (fun a b => ∑ x ∈ range M, Z (i2 1 x a) (i2 1 x b)) (C.g1 w) + 1 * d2 M (fun a b => Z (i2 1 a b) (i0 0)) (C.g1 w) + 1 * d2 M (fun a b => Z (i0 0) (i2 1 a b)) (C.g1 w)) + 1 * Z (i0 0) (i0 0) * (C.B w) w
  linear_combination 1 * h0 + e0 + e1 + e2 + e3
lemma zero_GS {Z i0 i1 i2 i3 bl m z} (h : Labels M Z i1 i2 i3 bl m z) {a b c d} (ha : a < M) (hb : b < M) (hc : c < M) (hd : d < M)
    (ne : 2 * (m a + m b) + (z a + z b) % 2 ≠ 2 * (m c + m d) + (z c + z d) % 2) : K4_GS M Z i0 i1 i2 i3 a b c d = 0 := by
  unfold K4_GS
  --> ⊢ sc 1 (Z (i2 1 c a) (i2 1 b d)) = 0
  have e0 : Z (i2 1 c a) (i2 1 b d) = 0 := by
    by_contra k; obtain ⟨u, v, k⟩ := h.nz _ _ k; have u := (h.l2 1 (by simp) c hc a ha).resolve_left u; have v := (h.l2 1 (by simp) b hb d hd).resolve_left v; /-> k✝ : ¬Z (i2 1 c a) (i2 1 b d) = 0;  u✝ : i2 1 c a ≠ 0;  v✝ : i2 1 b d ≠ 0;  k : bl (i2 1 c a) = bl (i2 1 b d);  u : bl (i2 1 c a) + 2 * m c = 20 + 2 * m a + (z c + z a) % 2;  v : bl (i2 1 b d) + 2 * m b = 20 + 2 * m d + (z b + z d) % 2  ⊢ False -/ omega
  simp only [e0, sc, mul_zero, add_zero]
lemma re_pqst__qstp (M) (Z : ℕ → ℕ → ℕ → ℕ → ℝ) (G : ℕ → ℕ → ℕ → ℕ → ℝ) : S4 M (fun p q s t => Z p q s t * G q s t p) = d4 M (fun a b c d => Z d a b c) G := by
  unfold S4
  --> ⊢ ∑ p ∈ range M, ∑ q ∈ range M, ∑ r ∈ range M, ∑ s ∈ range M, (fun p q s t => Z p q s t * G q s t p) p q r s = d4 M (fun a b c d => Z d a b c) G
  conv_lhs => rw [sum_comm]
  --> ⊢ ∑ y ∈ range M, ∑ x ∈ range M, ∑ r ∈ range M, ∑ s ∈ range M, … x y r s = d4 M (fun a b c d => Z d a b c) G
  conv_lhs => enter [2, _]; rw [sum_comm]
  --> ⊢ ∑ x ∈ range M, ∑ y ∈ range M, ∑ x_1 ∈ range M, ∑ s ∈ range M, … x_1 x y s = d4 M (fun a b c d => Z d a b c) G
  conv_lhs => enter [2, _, 2, _]; rw [sum_comm]
  --> ⊢ ∑ x ∈ range M, ∑ x_1 ∈ range M, ∑ y ∈ range M, ∑ x_2 ∈ range M, … x_2 x x_1 y = d4 M (fun a b c d => Z d a b c) G
  try rfl
set_option maxHeartbeats 2000000 in
lemma gram_GT_GT_GT (C : Car W M) (w : W) (Z : T2) (i0 : N1) (i1 : N2) (i2 : N3) (i3 : N4) : 2 * S4 M (fun p q s t => Z (i2 2 p q) (i2 2 s t) * C.B ((C.c 0 p (C.a 1 q w))) ((C.c 0 s (C.a 1 t w)))) + 2 * S4 M (fun p q s t => Z (i2 2 p q) (i2 2 s t) * C.B ((C.c 1 p (C.a 0 q w))) ((C.c 1 s (C.a 0 t w)))) + 1 * S4 M (fun p q s t => Z (i2 2 p q) (i2 2 s t) * C.B ((C.c 0 p (C.a 0 q w)) - (C.c 1 p (C.a 1 q w))) ((C.c 0 s (C.a 0 t w)) - (C.c 1 s (C.a 1 t w)))) =
    (3) * d2 M (fun a b => ∑ x ∈ range M, Z (i2 2 x a) (i2 2 x b)) (C.g1 w) + (-2) * d4 M (fun a b c d => Z (i2 2 d a) (i2 2 b c)) (C.g2 w) + (-1) * d4 M (fun a b c d => Z (i2 2 c a) (i2 2 b d)) (C.g2 w) := …  -- left out, as it's much like another proof
def K4_GT (M : ℕ) (Z : T2) (i0 : N1) (i1 : N2) (i2 : N3) (i3 : N4) : ℕ → ℕ → ℕ → ℕ → ℝ := (fun a b c d => sc (-2) (Z (i2 2 d a) (i2 2 b c)) + sc (-1) (Z (i2 2 c a) (i2 2 b d)))
def K2_GT (M : ℕ) (Z : T2) (i0 : N1) (i1 : N2) (i2 : N3) (i3 : N4) : ℕ → ℕ → ℝ := (fun a b => sc (3) (∑ x ∈ range M, Z (i2 2 x a) (i2 2 x b)))
def K0_GT (M : ℕ) (Z : T2) (i0 : N1) (i1 : N2) (i2 : N3) (i3 : N4) : ℝ := (sc 0 0)
set_option maxHeartbeats 2000000 in
theorem cond_GT (C : Car W M) (w : W) {Z} (hZ : PsdZ Z) (i0 i1 i2 i3) : 0 ≤ d4 M (K4_GT M Z i0 i1 i2 i3) (C.g2 w) + d2 M (K2_GT M Z i0 i1 i2 i3) (C.g1 w) + K0_GT M Z i0 i1 i2 i3 * C.B w w := by
  have h0 := hZ.gram C.B C.symm C.pos (range M ×ˢ range M) (fun (i : ℕ × ℕ) => (i2 2 i.1 i.2)) (fun (i : ℕ × ℕ) => ((C.c 0 i.1 (C.a 1 i.2 w))))
  --> h0 : 0 ≤ ∑ i ∈ range M ×ˢ range M, ∑ j ∈ range M ×ˢ range M, Z (i2 2 i.1 i.2) (i2 2 j.1 j.2) * (C.B ((C.c 0 i.1) ((C.a 1 i.2) w))) ((C.c 0 j.1) ((C.a 1 j.2) w))
  have h1 := hZ.gram C.B C.symm C.pos (range M ×ˢ range M) (fun (i : ℕ × ℕ) => (i2 2 i.1 i.2)) (fun (i : ℕ × ℕ) => ((C.c 1 i.1 (C.a 0 i.2 w))))
  --> h1 : 0 ≤ ∑ i ∈ range M ×ˢ range M, ∑ j ∈ range M ×ˢ range M, Z (i2 2 i.1 i.2) (i2 2 j.1 j.2) * (C.B ((C.c 1 i.1) ((C.a 0 i.2) w))) ((C.c 1 j.1) ((C.a 0 j.2) w))
  have h2 := hZ.gram C.B C.symm C.pos (range M ×ˢ range M) (fun (i : ℕ × ℕ) => (i2 2 i.1 i.2)) (fun (i : ℕ × ℕ) => ((C.c 0 i.1 (C.a 0 i.2 w)) - (C.c 1 i.1 (C.a 1 i.2 w))))
  --> h2 : 0 ≤ ∑ i ∈ range M ×ˢ range M, ∑ j ∈ range M ×ˢ range M, Z (i2 2 i.1 i.2) (i2 2 j.1 j.2) * (C.B ((C.c 0 i.1) ((C.a 0 i.2) w) - (C.c 1 i.1) ((C.a 1 i.2) w))) ((C.c 0 j.1) ((C.a 0 j.2) w) - (C.c 1 j.1) ((C.a 1 j.2) w))
  have e0 := gram_GT_GT_GT C w Z i0 i1 i2 i3
  simp only [sum_disjSum, sum_product, sum_add_distrib, Sum.elim_inl, Sum.elim_inr, sum_range_one, map_zero, LinearMap.zero_apply, mul_zero, sum_const_zero, S4] at h0 h1 h2 e0
  --> h0 : 0 ≤ ∑ x ∈ range M, ∑ x_1 ∈ range M, ∑ x_2 ∈ range M, ∑ x_3 ∈ range M, Z (i2 2 x x_1) (i2 2 x_2 x_3) * (C.B ((C.c 0 x) ((C.a 1 x_1) w))) ((C.c 0 x_2) ((C.a 1 x_3) w))
  --> h1 : 0 ≤ ∑ x ∈ range M, ∑ x_1 ∈ range M, ∑ x_2 ∈ range M, ∑ x_3 ∈ range M, Z (i2 2 x x_1) (i2 2 x_2 x_3) * (C.B ((C.c 1 x) ((C.a 0 x_1) w))) ((C.c 1 x_2) ((C.a 0 x_3) w))
  --> h2 : 0 ≤ ∑ x ∈ range M, ∑ x_1 ∈ range M, ∑ x_2 ∈ range M, ∑ x_3 ∈ range M, Z (i2 2 x x_1) (i2 2 x_2 x_3) * (C.B ((C.c 0 x) ((C.a 0 x_1) w) - (C.c 1 x) ((C.a 1 x_1) w))) ((C.c 0 x_2) ((C.a 0 x_3) w) - (C.c 1 x_2) ((C.a 1 x_3) w))
  unfold K4_GT K2_GT K0_GT; simp only [d4_add, d4_sc, d2_add, d2_sc]; unfold sc
  --> ⊢ 0 ≤ -2 * d4 M (fun a b c d => Z (i2 2 d a) (i2 2 b c)) (C.g2 w) + -1 * d4 M (fun a b c d => Z (i2 2 c a) (i2 2 b d)) (C.g2 w) + 3 * d2 M (fun a b => ∑ x ∈ range M, Z (i2 2 x a) (i2 2 x b)) (C.g1 w) + 0 * 0 * (C.B w) w
  linear_combination 2 * h0 + 2 * h1 + 1 * h2 + e0
lemma zero_GT {Z i0 i1 i2 i3 bl m z} (h : Labels M Z i1 i2 i3 bl m z) {a b c d} (ha : a < M) (hb : b < M) (hc : c < M) (hd : d < M)
    (ne : 2 * (m a + m b) + (z a + z b) % 2 ≠ 2 * (m c + m d) + (z c + z d) % 2) : K4_GT M Z i0 i1 i2 i3 a b c d = 0 := by
  unfold K4_GT
  --> ⊢ sc (-2) (Z (i2 2 d a) (i2 2 b c)) + sc (-1) (Z (i2 2 c a) (i2 2 b d)) = 0
  have e0 : Z (i2 2 d a) (i2 2 b c) = 0 := by
    by_contra k; obtain ⟨u, v, k⟩ := h.nz _ _ k; have u := (h.l2 2 (by simp) d hd a ha).resolve_left u; have v := (h.l2 2 (by simp) b hb c hc).resolve_left v; /-> k✝ : ¬Z (i2 2 d a) (i2 2 b c) = 0;  u✝ : i2 2 d a ≠ 0;  v✝ : i2 2 b c ≠ 0;  k : bl (i2 2 d a) = bl (i2 2 b c);  u : bl (i2 2 d a) + 2 * m d = 20 + 2 * m a + (z d + z a) % 2;  v : bl (i2 2 b c) + 2 * m b = 20 + 2 * m c + (z b + z c) % 2  ⊢ False -/ omega
  have e1 : Z (i2 2 c a) (i2 2 b d) = 0 := by
    by_contra k; obtain ⟨u, v, k⟩ := h.nz _ _ k; have u := (h.l2 2 (by simp) c hc a ha).resolve_left u; have v := (h.l2 2 (by simp) b hb d hd).resolve_left v; /-> k✝ : ¬Z (i2 2 c a) (i2 2 b d) = 0;  u✝ : i2 2 c a ≠ 0;  v✝ : i2 2 b d ≠ 0;  k : bl (i2 2 c a) = bl (i2 2 b d);  u : bl (i2 2 c a) + 2 * m c = 20 + 2 * m a + (z c + z a) % 2;  v : bl (i2 2 b d) + 2 * m b = 20 + 2 * m d + (z b + z d) % 2  ⊢ False -/ omega
  simp only [e0, e1, sc, mul_zero, add_zero]
def S6 (M : ℕ) (F : ℕ → ℕ → ℕ → ℕ → ℕ → ℕ → ℝ) : ℝ := ∑ p ∈ range M, ∑ q ∈ range M, ∑ r ∈ range M, ∑ s ∈ range M, ∑ t ∈ range M, ∑ u ∈ range M, F p q r s t u
lemma S6_add (M) (F G : ℕ → ℕ → ℕ → ℕ → ℕ → ℕ → ℝ) : S6 M (fun p q r s t u => F p q r s t u + G p q r s t u) = S6 M F + S6 M G := by simp only [S6, sum_add_distrib]
lemma S6_mul (M c) (F : ℕ → ℕ → ℕ → ℕ → ℕ → ℕ → ℝ) : S6 M (fun p q r s t u => sc c (F p q r s t u)) = c * S6 M F := by simp only [S6, sc, mul_sum]
lemma S6_congr {M} {F G : ℕ → ℕ → ℕ → ℕ → ℕ → ℕ → ℝ} (h : ∀ p < M, ∀ q < M, ∀ r < M, ∀ s < M, ∀ t < M, ∀ u < M, F p q r s t u = G p q r s t u) : S6 M F = S6 M G := sum_congr rfl fun p hp => sum_congr rfl fun q hq => sum_congr rfl fun r hr => sum_congr rfl fun s hs => sum_congr rfl fun t ht => sum_congr rfl fun u hu => h p (mem_range.1 hp) q (mem_range.1 hq) r (mem_range.1 hr) s (mem_range.1 hs) t (mem_range.1 ht) u (mem_range.1 hu)
lemma re_pqrstu_ps_rqut (M) (Z : ℕ → ℕ → ℕ → ℕ → ℕ → ℕ → ℝ) (G : ℕ → ℕ → ℕ → ℕ → ℝ) : S6 M (fun p q r s t u => dl p s * (Z p q r s t u * G r q u t)) = d4 M (fun a b c d => ∑ x ∈ range M, Z x b a x d c) G := by
  unfold S6
  --> ⊢ ∑ p ∈ range M, ∑ q ∈ range M, ∑ r ∈ range M, ∑ s ∈ range M, ∑ t ∈ range M, ∑ u ∈ range M, (fun p q r s t u => …) p q r s t u = …
  conv_lhs => rw [sum_comm]
  --> ⊢ ∑ y ∈ range M, ∑ x ∈ range M, ∑ r ∈ range M, ∑ s ∈ range M, ∑ t ∈ range M, ∑ u ∈ range M, … x y r s t u = …
  conv_lhs => enter [2, _]; rw [sum_comm]
  --> ⊢ ∑ x ∈ range M, ∑ y ∈ range M, ∑ x_1 ∈ range M, ∑ s ∈ range M, ∑ t ∈ range M, ∑ u ∈ range M, … x_1 x y s t u = …
  conv_lhs => enter [2, _, 2, _, 2, _]; rw [sum_comm]
  --> ⊢ ∑ x ∈ range M, ∑ x_1 ∈ range M, ∑ x_2 ∈ range M, ∑ y ∈ range M, ∑ x_3 ∈ range M, ∑ u ∈ range M, … x_2 x x_1 x_3 y u = …
  conv_lhs => enter [2, _, 2, _, 2, _, 2, _]; rw [sum_comm]
  --> ⊢ ∑ x ∈ range M, ∑ x_1 ∈ range M, ∑ x_2 ∈ range M, ∑ x_3 ∈ range M, ∑ y ∈ range M, ∑ x_4 ∈ range M, … x_2 x x_1 x_4 x_3 y = …
  conv_lhs => rw [sum_comm]
  --> ⊢ ∑ y ∈ range M, ∑ x ∈ range M, ∑ x_1 ∈ range M, ∑ x_2 ∈ range M, ∑ y_1 ∈ range M, ∑ x_3 ∈ range M, … x_1 x y x_3 x_2 y_1 = …
  conv_lhs => enter [2, _, 2, _]; rw [sum_comm]
  --> ⊢ ∑ x ∈ range M, ∑ x_1 ∈ range M, ∑ y ∈ range M, ∑ x_2 ∈ range M, ∑ y_1 ∈ range M, ∑ x_3 ∈ range M, … x_2 x_1 x x_3 y y_1 = …
  conv_lhs => enter [2, _, 2, _, 2, _]; rw [sum_comm]
  --> ⊢ ∑ x ∈ range M, ∑ x_1 ∈ range M, ∑ x_2 ∈ range M, ∑ y ∈ range M, ∑ x_3 ∈ range M, ∑ x_4 ∈ range M, … x_3 x_1 x x_4 x_2 y = …
  conv_lhs => enter [2, _, 2, _]; rw [sum_comm]
  --> ⊢ ∑ x ∈ range M, ∑ x_1 ∈ range M, ∑ y ∈ range M, ∑ x_2 ∈ range M, … = …
  simp only [d2, d4, sum_mul]
  --> ⊢ ∑ x ∈ range M, ∑ x_1 ∈ range M, ∑ x_2 ∈ range M, ∑ x_3 ∈ range M, ∑ x_4 ∈ range M, ∑ x_5 ∈ range M, dl x_4 x_5 * (Z x_4 x_1 x x_5 x_3 x_2 * G x x_1 x_2 x_3) = ∑ x ∈ range M, ∑ x_1 ∈ range M, ∑ x_2 ∈ range M, ∑ x_3 ∈ range M, ∑ i ∈ range M, Z i x_1 x i x_3 x_2 * G x x_1 x_2 x_3
  refine sum_congr rfl fun _ h0 => sum_congr rfl fun _ h1 => sum_congr rfl fun _ h2 => sum_congr rfl fun _ h3 => sum_congr rfl fun _ h4 => ?_
  --> h0 : x✝⁴ ∈ range M;  h1 : x✝³ ∈ range M;  h2 : x✝² ∈ range M;  h3 : x✝¹ ∈ range M;  h4 : x✝ ∈ range M
  --> ⊢ ∑ x ∈ range M, dl x✝ x * (Z x✝ x✝³ x✝⁴ x x✝¹ x✝² * G x✝⁴ x✝³ x✝² x✝¹) = Z x✝ x✝³ x✝⁴ x✝ x✝¹ x✝² * G x✝⁴ x✝³ x✝² x✝¹
  simp only [sum_dl h4]
lemma re_pqrstu_ruqt_sp (M) (Z : ℕ → ℕ → ℕ → ℕ → ℕ → ℕ → ℝ) (G : ℕ → ℕ → ℝ) : S6 M (fun p q r s t u => dl q t * (dl r u * (Z p q r s t u * G s p))) = d2 M (fun a b => ∑ x ∈ range M, ∑ y ∈ range M, Z b y x a y x) G := by
  unfold S6
  --> ⊢ ∑ p ∈ range M, ∑ q ∈ range M, ∑ r ∈ range M, ∑ s ∈ range M, ∑ t ∈ range M, ∑ u ∈ range M, (fun p q r s t u => …) p q r s t u = …
  conv_lhs => enter [2, _]; rw [sum_comm]
  --> ⊢ ∑ x ∈ range M, ∑ y ∈ range M, ∑ x_1 ∈ range M, ∑ s ∈ range M, ∑ t ∈ range M, ∑ u ∈ range M, … x x_1 y s t u = …
  conv_lhs => enter [2, _, 2, _]; rw [sum_comm]
  --> ⊢ ∑ x ∈ range M, ∑ x_1 ∈ range M, ∑ y ∈ range M, ∑ x_2 ∈ range M, ∑ t ∈ range M, ∑ u ∈ range M, … x x_2 x_1 y t u = …
  conv_lhs => enter [2, _, 2, _, 2, _, 2, _]; rw [sum_comm]
  --> ⊢ ∑ x ∈ range M, ∑ x_1 ∈ range M, ∑ x_2 ∈ range M, ∑ x_3 ∈ range M, ∑ y ∈ range M, ∑ x_4 ∈ range M, … x x_3 x_1 x_2 x_4 y = …
  conv_lhs => enter [2, _]; rw [sum_comm]
  --> ⊢ ∑ x ∈ range M, ∑ y ∈ range M, ∑ x_1 ∈ range M, ∑ x_2 ∈ range M, ∑ y_1 ∈ range M, ∑ x_3 ∈ range M, … x x_2 x_1 y x_3 y_1 = …
  conv_lhs => rw [sum_comm]
  --> ⊢ ∑ y ∈ range M, ∑ x ∈ range M, … = …
  simp only [d2, d4, sum_mul]
  --> ⊢ ∑ x ∈ range M, ∑ x_1 ∈ range M, ∑ x_2 ∈ range M, ∑ x_3 ∈ range M, ∑ x_4 ∈ range M, ∑ x_5 ∈ range M, dl x_3 x_5 * (dl x_2 x_4 * (Z x_1 x_3 x_2 x x_5 x_4 * G x x_1)) = ∑ x ∈ range M, ∑ x_1 ∈ range M, ∑ x_2 ∈ range M, ∑ i ∈ range M, Z x_1 i x_2 x i x_2 * G x x_1
  refine sum_congr rfl fun _ h0 => sum_congr rfl fun _ h1 => sum_congr rfl fun _ h2 => sum_congr rfl fun _ h3 => ?_
  --> h0 : x✝³ ∈ range M;  h1 : x✝² ∈ range M;  h2 : x✝¹ ∈ range M;  h3 : x✝ ∈ range M
  --> ⊢ ∑ x ∈ range M, ∑ x_1 ∈ range M, dl x✝ x_1 * (dl x✝¹ x * (Z x✝² x✝ x✝¹ x✝³ x_1 x * G x✝³ x✝²)) = Z x✝² x✝ x✝¹ x✝³ x✝ x✝¹ * G x✝³ x✝²
  simp only [sum_dl h2, sum_dl h3]
lemma re_pqrstu_qurt_sp (M) (Z : ℕ → ℕ → ℕ → ℕ → ℕ → ℕ → ℝ) (G : ℕ → ℕ → ℝ) : S6 M (fun p q r s t u => dl r t * (dl q u * (Z p q r s t u * G s p))) = d2 M (fun a b => ∑ x ∈ range M, ∑ y ∈ range M, Z b x y a y x) G := by
  unfold S6
  --> ⊢ ∑ p ∈ range M, ∑ q ∈ range M, ∑ r ∈ range M, ∑ s ∈ range M, ∑ t ∈ range M, ∑ u ∈ range M, (fun p q r s t u => …) p q r s t u = …
  conv_lhs => enter [2, _, 2, _]; rw [sum_comm]
  --> ⊢ ∑ x ∈ range M, ∑ x_1 ∈ range M, ∑ y ∈ range M, ∑ x_2 ∈ range M, ∑ t ∈ range M, ∑ u ∈ range M, … x x_1 x_2 y t u = …
  conv_lhs => enter [2, _, 2, _, 2, _, 2, _]; rw [sum_comm]
  --> ⊢ ∑ x ∈ range M, ∑ x_1 ∈ range M, ∑ x_2 ∈ range M, ∑ x_3 ∈ range M, ∑ y ∈ range M, ∑ x_4 ∈ range M, … x x_1 x_3 x_2 x_4 y = …
  conv_lhs => enter [2, _]; rw [sum_comm]
  --> ⊢ ∑ x ∈ range M, ∑ y ∈ range M, ∑ x_1 ∈ range M, ∑ x_2 ∈ range M, ∑ y_1 ∈ range M, ∑ x_3 ∈ range M, … x x_1 x_2 y x_3 y_1 = …
  conv_lhs => rw [sum_comm]
  --> ⊢ ∑ y ∈ range M, ∑ x ∈ range M, … = …
  simp only [d2, d4, sum_mul]
  --> ⊢ ∑ x ∈ range M, ∑ x_1 ∈ range M, ∑ x_2 ∈ range M, ∑ x_3 ∈ range M, ∑ x_4 ∈ range M, ∑ x_5 ∈ range M, dl x_3 x_5 * (dl x_2 x_4 * (Z x_1 x_2 x_3 x x_5 x_4 * G x x_1)) = ∑ x ∈ range M, ∑ x_1 ∈ range M, ∑ x_2 ∈ range M, ∑ i ∈ range M, Z x_1 x_2 i x i x_2 * G x x_1
  refine sum_congr rfl fun _ h0 => sum_congr rfl fun _ h1 => sum_congr rfl fun _ h2 => sum_congr rfl fun _ h3 => ?_
  --> h0 : x✝³ ∈ range M;  h1 : x✝² ∈ range M;  h2 : x✝¹ ∈ range M;  h3 : x✝ ∈ range M
  --> ⊢ ∑ x ∈ range M, ∑ x_1 ∈ range M, dl x✝ x_1 * (dl x✝¹ x * (Z x✝² x✝¹ x✝ x✝³ x_1 x * G x✝³ x✝²)) = Z x✝² x✝¹ x✝ x✝³ x✝ x✝¹ * G x✝³ x✝²
  simp only [sum_dl h2, sum_dl h3]
lemma re_pqrstu_ru_sqtp (M) (Z : ℕ → ℕ → ℕ → ℕ → ℕ → ℕ → ℝ) (G : ℕ → ℕ → ℕ → ℕ → ℝ) : S6 M (fun p q r s t u => dl r u * (Z p q r s t u * G s q t p)) = d4 M (fun a b c d => ∑ x ∈ range M, Z d b x a c x) G := by
  unfold S6
  --> ⊢ ∑ p ∈ range M, ∑ q ∈ range M, ∑ r ∈ range M, ∑ s ∈ range M, ∑ t ∈ range M, ∑ u ∈ range M, (fun p q r s t u => …) p q r s t u = …
  conv_lhs => rw [sum_comm]
  --> ⊢ ∑ y ∈ range M, ∑ x ∈ range M, ∑ r ∈ range M, ∑ s ∈ range M, ∑ t ∈ range M, ∑ u ∈ range M, … x y r s t u = …
  conv_lhs => enter [2, _, 2, _]; rw [sum_comm]
  --> ⊢ ∑ x ∈ range M, ∑ x_1 ∈ range M, ∑ y ∈ range M, ∑ x_2 ∈ range M, ∑ t ∈ range M, ∑ u ∈ range M, … x_1 x x_2 y t u = …
  conv_lhs => enter [2, _, 2, _, 2, _]; rw [sum_comm]
  --> ⊢ ∑ x ∈ range M, ∑ x_1 ∈ range M, ∑ x_2 ∈ range M, ∑ y ∈ range M, ∑ x_3 ∈ range M, ∑ u ∈ range M, … x_1 x x_3 x_2 y u = …
  conv_lhs => enter [2, _]; rw [sum_comm]
  --> ⊢ ∑ x ∈ range M, ∑ y ∈ range M, ∑ x_1 ∈ range M, ∑ y_1 ∈ range M, ∑ x_2 ∈ range M, ∑ u ∈ range M, … x_1 x x_2 y y_1 u = …
  conv_lhs => enter [2, _, 2, _]; rw [sum_comm]
  --> ⊢ ∑ x ∈ range M, ∑ x_1 ∈ range M, ∑ y ∈ range M, ∑ x_2 ∈ range M, ∑ x_3 ∈ range M, ∑ u ∈ range M, … x_2 x x_3 x_1 y u = …
  conv_lhs => rw [sum_comm]
  --> ⊢ ∑ y ∈ range M, ∑ x ∈ range M, ∑ y_1 ∈ range M, ∑ x_1 ∈ range M, ∑ x_2 ∈ range M, ∑ u ∈ range M, … x_1 x x_2 y y_1 u = …
  simp only [d2, d4, sum_mul]
  --> ⊢ ∑ x ∈ range M, ∑ x_1 ∈ range M, ∑ x_2 ∈ range M, ∑ x_3 ∈ range M, ∑ x_4 ∈ range M, ∑ x_5 ∈ range M, dl x_4 x_5 * (Z x_3 x_1 x_4 x x_2 x_5 * G x x_1 x_2 x_3) = ∑ x ∈ range M, ∑ x_1 ∈ range M, ∑ x_2 ∈ range M, ∑ x_3 ∈ range M, ∑ i ∈ range M, Z x_3 x_1 i x x_2 i * G x x_1 x_2 x_3
  refine sum_congr rfl fun _ h0 => sum_congr rfl fun _ h1 => sum_congr rfl fun _ h2 => sum_congr rfl fun _ h3 => sum_congr rfl fun _ h4 => ?_
  --> h0 : x✝⁴ ∈ range M;  h1 : x✝³ ∈ range M;  h2 : x✝² ∈ range M;  h3 : x✝¹ ∈ range M;  h4 : x✝ ∈ range M
  --> ⊢ ∑ x ∈ range M, dl x✝ x * (Z x✝¹ x✝³ x✝ x✝⁴ x✝² x * G x✝⁴ x✝³ x✝² x✝¹) = Z x✝¹ x✝³ x✝ x✝⁴ x✝² x✝ * G x✝⁴ x✝³ x✝² x✝¹
  simp only [sum_dl h4]
lemma re_pqrstu_qu_srtp (M) (Z : ℕ → ℕ → ℕ → ℕ → ℕ → ℕ → ℝ) (G : ℕ → ℕ → ℕ → ℕ → ℝ) : S6 M (fun p q r s t u => dl q u * (Z p q r s t u * G s r t p)) = d4 M (fun a b c d => ∑ x ∈ range M, Z d x b a c x) G := by
  unfold S6
  --> ⊢ ∑ p ∈ range M, ∑ q ∈ range M, ∑ r ∈ range M, ∑ s ∈ range M, ∑ t ∈ range M, ∑ u ∈ range M, (fun p q r s t u => …) p q r s t u = …
  conv_lhs => enter [2, _]; rw [sum_comm]
  --> ⊢ ∑ x ∈ range M, ∑ y ∈ range M, ∑ x_1 ∈ range M, ∑ s ∈ range M, ∑ t ∈ range M, ∑ u ∈ range M, … x x_1 y s t u = …
  conv_lhs => enter [2, _, 2, _]; rw [sum_comm]
  --> ⊢ ∑ x ∈ range M, ∑ x_1 ∈ range M, ∑ y ∈ range M, ∑ x_2 ∈ range M, ∑ t ∈ range M, ∑ u ∈ range M, … x x_2 x_1 y t u = …
  conv_lhs => enter [2, _, 2, _, 2, _]; rw [sum_comm]
  --> ⊢ ∑ x ∈ range M, ∑ x_1 ∈ range M, ∑ x_2 ∈ range M, ∑ y ∈ range M, ∑ x_3 ∈ range M, ∑ u ∈ range M, … x x_3 x_1 x_2 y u = …
  conv_lhs => rw [sum_comm]
  --> ⊢ ∑ y ∈ range M, ∑ x ∈ range M, ∑ x_1 ∈ range M, ∑ y_1 ∈ range M, ∑ x_2 ∈ range M, ∑ u ∈ range M, … x x_2 y x_1 y_1 u = …
  conv_lhs => enter [2, _]; rw [sum_comm]
  --> ⊢ ∑ x ∈ range M, ∑ y ∈ range M, ∑ x_1 ∈ range M, ∑ y_1 ∈ range M, ∑ x_2 ∈ range M, ∑ u ∈ range M, … x_1 x_2 x y y_1 u = …
  conv_lhs => enter [2, _, 2, _]; rw [sum_comm]
  --> ⊢ ∑ x ∈ range M, ∑ x_1 ∈ range M, ∑ y ∈ range M, ∑ x_2 ∈ range M, ∑ x_3 ∈ range M, ∑ u ∈ range M, … x_2 x_3 x x_1 y u = …
  conv_lhs => rw [sum_comm]
  --> ⊢ ∑ y ∈ range M, ∑ x ∈ range M, ∑ y_1 ∈ range M, ∑ x_1 ∈ range M, ∑ x_2 ∈ range M, ∑ u ∈ range M, … x_1 x_2 x y y_1 u = …
  simp only [d2, d4, sum_mul]
  --> ⊢ ∑ x ∈ range M, ∑ x_1 ∈ range M, ∑ x_2 ∈ range M, ∑ x_3 ∈ range M, ∑ x_4 ∈ range M, ∑ x_5 ∈ range M, dl x_4 x_5 * (Z x_3 x_4 x_1 x x_2 x_5 * G x x_1 x_2 x_3) = ∑ x ∈ range M, ∑ x_1 ∈ range M, ∑ x_2 ∈ range M, ∑ x_3 ∈ range M, ∑ i ∈ range M, Z x_3 i x_1 x x_2 i * G x x_1 x_2 x_3
  refine sum_congr rfl fun _ h0 => sum_congr rfl fun _ h1 => sum_congr rfl fun _ h2 => sum_congr rfl fun _ h3 => sum_congr rfl fun _ h4 => ?_
  --> h0 : x✝⁴ ∈ range M;  h1 : x✝³ ∈ range M;  h2 : x✝² ∈ range M;  h3 : x✝¹ ∈ range M;  h4 : x✝ ∈ range M
  --> ⊢ ∑ x ∈ range M, dl x✝ x * (Z x✝¹ x✝ x✝³ x✝⁴ x✝² x * G x✝⁴ x✝³ x✝² x✝¹) = Z x✝¹ x✝ x✝³ x✝⁴ x✝² x✝ * G x✝⁴ x✝³ x✝² x✝¹
  simp only [sum_dl h4]
lemma re_pqrstu_rt_squp (M) (Z : ℕ → ℕ → ℕ → ℕ → ℕ → ℕ → ℝ) (G : ℕ → ℕ → ℕ → ℕ → ℝ) : S6 M (fun p q r s t u => dl r t * (Z p q r s t u * G s q u p)) = d4 M (fun a b c d => ∑ x ∈ range M, Z d b x a x c) G := …  -- left out, as it's much like another proof
lemma re_pqrstu_qt_srpu (M) (Z : ℕ → ℕ → ℕ → ℕ → ℕ → ℕ → ℝ) (G : ℕ → ℕ → ℕ → ℕ → ℝ) : S6 M (fun p q r s t u => dl q t * (Z p q r s t u * G s r p u)) = d4 M (fun a b c d => ∑ x ∈ range M, Z c x b a x d) G := …  -- left out, as it's much like another proof
set_option maxHeartbeats 2000000 in
lemma gram_T2d_T2_T2 (C : Car W M) (w : W) (Z : T2) (i0 : N1) (i1 : N2) (i2 : N3) (i3 : N4) : 1 * S6 M (fun p q r s t u => Z (i3 0 p q r) (i3 0 s t u) * C.B ((C.c 0 p (C.a 0 q (C.a 0 r w))) + (C.c 1 p (C.a 1 q (C.a 0 r w)))) ((C.c 0 s (C.a 0 t (C.a 0 u w))) + (C.c 1 s (C.a 1 t (C.a 0 u w))))) + 1 * S6 M (fun p q r s t u => Z (i3 0 p q r) (i3 0 s t u) * C.B ((C.c 0 p (C.a 0 q (C.a 1 r w))) + (C.c 1 p (C.a 1 q (C.a 1 r w)))) ((C.c 0 s (C.a 0 t (C.a 1 u w))) + (C.c 1 s (C.a 1 t (C.a 1 u w))))) + 1 * S6 M (fun p q r s t u => Z (i3 0 p q r) (i3 0 s t u) * C.B ((C.c 0 r (C.c 0 q (C.a 0 p w))) + (C.c 0 r (C.c 1 q (C.a 1 p w)))) ((C.c 0 u (C.c 0 t (C.a 0 s w))) + (C.c 0 u (C.c 1 t (C.a 1 s w))))) + 1 * S6 M (fun p q r s t u => Z (i3 0 p q r) (i3 0 s t u) * C.B ((C.c 1 r (C.c 0 q (C.a 0 p w))) + (C.c 1 r (C.c 1 q (C.a 1 p w)))) ((C.c 1 u (C.c 0 t (C.a 0 s w))) + (C.c 1 u (C.c 1 t (C.a 1 s w))))) =
    (1) * d4 M (fun a b c d => ∑ x ∈ range M, Z (i3 0 x b a) (i3 0 x d c)) (C.g2 w) + (2) * d2 M (fun a b => ∑ x ∈ range M, ∑ y ∈ range M, Z (i3 0 b y x) (i3 0 a y x)) (C.g1 w) + (-1) * d2 M (fun a b => ∑ x ∈ range M, ∑ y ∈ range M, Z (i3 0 b x y) (i3 0 a y x)) (C.g1 w) + (2) * d4 M (fun a b c d => ∑ x ∈ range M, Z (i3 0 d b x) (i3 0 a c x)) (C.g2 w) + (-1) * d4 M (fun a b c d => ∑ x ∈ range M, Z (i3 0 d x b) (i3 0 a c x)) (C.g2 w) + (-1) * d4 M (fun a b c d => ∑ x ∈ range M, Z (i3 0 d b x) (i3 0 a x c)) (C.g2 w) + (-1) * d4 M (fun a b c d => ∑ x ∈ range M, Z (i3 0 c x b) (i3 0 a x d)) (C.g2 w) := by
  have h : ∀ p < M, ∀ q < M, ∀ r < M, ∀ s < M, ∀ t < M, ∀ u < M, sc 1 (Z (i3 0 p q r) (i3 0 s t u) * C.B ((C.c 0 p (C.a 0 q (C.a 0 r w))) + (C.c 1 p (C.a 1 q (C.a 0 r w)))) ((C.c 0 s (C.a 0 t (C.a 0 u w))) + (C.c 1 s (C.a 1 t (C.a 0 u w))))) + sc 1 (Z (i3 0 p q r) (i3 0 s t u) * C.B ((C.c 0 p (C.a 0 q (C.a 1 r w))) + (C.c 1 p (C.a 1 q (C.a 1 r w)))) ((C.c 0 s (C.a 0 t (C.a 1 u w))) + (C.c 1 s (C.a 1 t (C.a 1 u w))))) + sc 1 (Z (i3 0 p q r) (i3 0 s t u) * C.B ((C.c 0 r (C.c 0 q (C.a 0 p w))) + (C.c 0 r (C.c 1 q (C.a 1 p w)))) ((C.c 0 u (C.c 0 t (C.a 0 s w))) + (C.c 0 u (C.c 1 t (C.a 1 s w))))) + sc 1 (Z (i3 0 p q r) (i3 0 s t u) * C.B ((C.c 1 r (C.c 0 q (C.a 0 p w))) + (C.c 1 r (C.c 1 q (C.a 1 p w)))) ((C.c 1 u (C.c 0 t (C.a 0 s w))) + (C.c 1 u (C.c 1 t (C.a 1 s w))))) = sc (1) (dl p s * (Z (i3 0 p q r) (i3 0 s t u) * C.g2 w r q u t)) + sc (2) (dl q t * (dl r u * (Z (i3 0 p q r) (i3 0 s t u) * C.g1 w s p))) + sc (-1) (dl r t * (dl q u * (Z (i3 0 p q r) (i3 0 s t u) * C.g1 w s p))) + sc (2) (dl r u * (Z (i3 0 p q r) (i3 0 s t u) * C.g2 w s q t p)) + sc (-1) (dl q u * (Z (i3 0 p q r) (i3 0 s t u) * C.g2 w s r t p)) + sc (-1) (dl r t * (Z (i3 0 p q r) (i3 0 s t u) * C.g2 w s q u p)) + sc (-1) (dl q t * (Z (i3 0 p q r) (i3 0 s t u) * C.g2 w s r p u)) := by
    intro p hp q hq r hr s hs t ht u hu
    --> p : ℕ;  hp : p < M;  q : ℕ;  hq : q < M;  r : ℕ;  hr : r < M;  s : ℕ;  hs : s < M;  t : ℕ;  ht : t < M
    --> u : ℕ;  hu : u < M
    rw [C.symm ((C.c 0 r (C.c 0 q (C.a 0 p w))) + (C.c 0 r (C.c 1 q (C.a 1 p w)))) ((C.c 0 u (C.c 0 t (C.a 0 s w))) + (C.c 0 u (C.c 1 t (C.a 1 s w)))), C.symm ((C.c 1 r (C.c 0 q (C.a 0 p w))) + (C.c 1 r (C.c 1 q (C.a 1 p w)))) ((C.c 1 u (C.c 0 t (C.a 0 s w))) + (C.c 1 u (C.c 1 t (C.a 1 s w))))]
    --> ⊢ … + sc 1 (Z (i3 0 p q r) (i3 0 s t u) * (C.B …) ((C.c 0 r) ((C.c 0 q) ((C.a 0 p) w)) + (C.c 0 r) ((C.c 1 q) ((C.a 1 p) w)))) + sc 1 (Z (i3 0 p q r) (i3 0 s t u) * (C.B …) ((C.c 1 r) ((C.c 0 q) ((C.a 0 p) w)) + (C.c 1 r) ((C.c 1 q) ((C.a 1 p) w)))) = …
    simp only [sc, Car.g1, Car.g2, Fin.sum_univ_two, map_add, map_sub, map_neg, map_smul, LinearMap.add_apply, LinearMap.sub_apply, C.adj, C.adj']
    try simp only [C.ac hp hq, C.ac hp hr, C.ac hp hs, C.ac hp ht, C.ac hp hu, C.ac hq hp, C.ac hq hr, C.ac hq hs, C.ac hq ht, C.ac hq hu, C.ac hr hp, C.ac hr hq, C.ac hr hs, C.ac hr ht, C.ac hr hu, C.ac hs hp, C.ac hs hq, C.ac hs hr, C.ac hs ht, C.ac hs hu, C.ac ht hp, C.ac ht hq, C.ac ht hr, C.ac ht hs, C.ac ht hu, C.ac hu hp, C.ac hu hq, C.ac hu hr, C.ac hu hs, C.ac hu ht, C.aa _ q _ p, C.aa _ r _ p, C.aa _ s _ p, C.aa _ t _ p, C.aa _ u _ p, C.aa _ r _ q, C.aa _ s _ q, C.aa _ t _ q, C.aa _ u _ q, C.aa _ s _ r, C.aa _ t _ r, C.aa _ u _ r, C.aa _ t _ s, C.aa _ u _ s, C.aa _ u _ t, C.cc _ q _ p, C.cc _ r _ p, C.cc _ s _ p, C.cc _ t _ p, C.cc _ u _ p, C.cc _ r _ q, C.cc _ s _ q, C.cc _ t _ q, C.cc _ u _ q, C.cc _ s _ r, C.cc _ t _ r, C.cc _ u _ r, C.cc _ t _ s, C.cc _ u _ s, C.cc _ u _ t, dl_comm q p, dl_comm r p, dl_comm s p, dl_comm t p, dl_comm u p, dl_comm r q, dl_comm s q, dl_comm t q, dl_comm u q, dl_comm s r, dl_comm t r, dl_comm u r, dl_comm t s, dl_comm u s, dl_comm u t, map_add, map_sub, map_neg, map_smul, map_zero, smul_eq_mul, if_true, if_false, Fin.reduceEq, zero_smul, zero_sub]
    try ring
  have h := S6_congr (M := M) h
  --> h : (S6 M fun p q r s t u => …) = S6 M fun p q r s t u => …
  simp only [S6_add, S6_mul] at h
  linear_combination h + (1) * re_pqrstu_ps_rqut M (fun p q r s t u => Z (i3 0 p q r) (i3 0 s t u)) (C.g2 w) + (2) * re_pqrstu_ruqt_sp M (fun p q r s t u => Z (i3 0 p q r) (i3 0 s t u)) (C.g1 w) + (-1) * re_pqrstu_qurt_sp M (fun p q r s t u => Z (i3 0 p q r) (i3 0 s t u)) (C.g1 w) + (2) * re_pqrstu_ru_sqtp M (fun p q r s t u => Z (i3 0 p q r) (i3 0 s t u)) (C.g2 w) + (-1) * re_pqrstu_qu_srtp M (fun p q r s t u => Z (i3 0 p q r) (i3 0 s t u)) (C.g2 w) + (-1) * re_pqrstu_rt_squp M (fun p q r s t u => Z (i3 0 p q r) (i3 0 s t u)) (C.g2 w) + (-1) * re_pqrstu_qt_srpu M (fun p q r s t u => Z (i3 0 p q r) (i3 0 s t u)) (C.g2 w)
lemma re_pqrs__sprq (M) (Z : ℕ → ℕ → ℕ → ℕ → ℝ) (G : ℕ → ℕ → ℕ → ℕ → ℝ) : S4 M (fun p q r s => Z p q r s * G s p r q) = d4 M (fun a b c d => Z b d c a) G := by
  unfold S4
  --> ⊢ ∑ p ∈ range M, ∑ q ∈ range M, ∑ r ∈ range M, ∑ s ∈ range M, (fun p q r s => Z p q r s * G s p r q) p q r s = d4 M (fun a b c d => Z b d c a) G
  conv_lhs => enter [2, _]; rw [sum_comm]
  --> ⊢ ∑ x ∈ range M, ∑ y ∈ range M, ∑ x_1 ∈ range M, ∑ s ∈ range M, … x x_1 y s = d4 M (fun a b c d => Z b d c a) G
  conv_lhs => enter [2, _, 2, _]; rw [sum_comm]
  --> ⊢ ∑ x ∈ range M, ∑ x_1 ∈ range M, ∑ y ∈ range M, ∑ x_2 ∈ range M, … x x_2 x_1 y = d4 M (fun a b c d => Z b d c a) G
  conv_lhs => enter [2, _]; rw [sum_comm]
  --> ⊢ ∑ x ∈ range M, ∑ y ∈ range M, ∑ x_1 ∈ range M, … = d4 M (fun a b c d => Z b d c a) G
  conv_lhs => rw [sum_comm]
  --> ⊢ ∑ y ∈ range M, ∑ x ∈ range M, … = d4 M (fun a b c d => Z b d c a) G
  try rfl
set_option maxHeartbeats 2000000 in
lemma gram_T2d_T2_a (C : Car W M) (w : W) (Z : T2) (i0 : N1) (i1 : N2) (i2 : N3) (i3 : N4) : 1 * S4 M (fun p q r s => Z (i3 0 p q r) (i1 0 s) * C.B ((C.c 0 p (C.a 0 q (C.a 0 r w))) + (C.c 1 p (C.a 1 q (C.a 0 r w)))) ((C.a 0 s w))) + 1 * S4 M (fun p q r s => Z (i3 0 p q r) (i1 0 s) * C.B ((C.c 0 p (C.a 0 q (C.a 1 r w))) + (C.c 1 p (C.a 1 q (C.a 1 r w)))) ((C.a 1 s w))) =
    (1) * d4 M (fun a b c d => Z (i3 0 b d c) (i1 0 a)) (C.g2 w) := by
  have h : ∀ p < M, ∀ q < M, ∀ r < M, ∀ s < M, sc 1 (Z (i3 0 p q r) (i1 0 s) * C.B ((C.c 0 p (C.a 0 q (C.a 0 r w))) + (C.c 1 p (C.a 1 q (C.a 0 r w)))) ((C.a 0 s w))) + sc 1 (Z (i3 0 p q r) (i1 0 s) * C.B ((C.c 0 p (C.a 0 q (C.a 1 r w))) + (C.c 1 p (C.a 1 q (C.a 1 r w)))) ((C.a 1 s w))) = sc (1) (Z (i3 0 p q r) (i1 0 s) * C.g2 w s p r q) := by
    intro p hp q hq r hr s hs
    --> p : ℕ;  hp : p < M;  q : ℕ;  hq : q < M;  r : ℕ;  hr : r < M;  s : ℕ;  hs : s < M
    rw [C.symm ((C.c 0 p (C.a 0 q (C.a 0 r w))) + (C.c 1 p (C.a 1 q (C.a 0 r w)))) ((C.a 0 s w)), C.symm ((C.c 0 p (C.a 0 q (C.a 1 r w))) + (C.c 1 p (C.a 1 q (C.a 1 r w)))) ((C.a 1 s w))]
    --> ⊢ sc 1 (Z (i3 0 p q r) (i1 0 s) * (C.B ((C.a 0 s) w)) …) + sc 1 (Z (i3 0 p q r) (i1 0 s) * (C.B ((C.a 1 s) w)) …) = …
    simp only [sc, Car.g1, Car.g2, Fin.sum_univ_two, map_add, map_sub, map_neg, map_smul, LinearMap.add_apply, LinearMap.sub_apply, C.adj, C.adj']
    try simp only [C.ac hp hq, C.ac hp hr, C.ac hp hs, C.ac hq hp, C.ac hq hr, C.ac hq hs, C.ac hr hp, C.ac hr hq, C.ac hr hs, C.ac hs hp, C.ac hs hq, C.ac hs hr, C.aa _ q _ p, C.aa _ r _ p, C.aa _ s _ p, C.aa _ r _ q, C.aa _ s _ q, C.aa _ s _ r, C.cc _ q _ p, C.cc _ r _ p, C.cc _ s _ p, C.cc _ r _ q, C.cc _ s _ q, C.cc _ s _ r, dl_comm q p, dl_comm r p, dl_comm s p, dl_comm r q, dl_comm s q, dl_comm s r, map_add, map_sub, map_neg, map_smul, map_zero, smul_eq_mul, if_true, if_false, Fin.reduceEq, zero_smul, zero_sub]
    try ring
  have h := S4_congr (M := M) h
  --> h : (S4 M fun p q r s => …) = S4 M fun p q r s => …
  simp only [S4_add, S4_mul] at h
  --> h : ((1 * S4 M fun p q r s => Z (i3 0 p q r) (i1 0 s) * …) + 1 * S4 M fun p q r s => Z (i3 0 p q r) (i1 0 s) * …) = 1 * S4 M fun p q r s => Z (i3 0 p q r) (i1 0 s) * C.g2 w s p r q
  linear_combination h + (1) * re_pqrs__sprq M (fun p q r s => Z (i3 0 p q r) (i1 0 s)) (C.g2 w)
lemma re_pqrs_rs_pq (M) (Z : ℕ → ℕ → ℕ → ℕ → ℝ) (G : ℕ → ℕ → ℝ) : S4 M (fun p q r s => dl r s * (Z p q r s * G p q)) = d2 M (fun a b => ∑ x ∈ range M, Z a b x x) G := by
  unfold S4
  --> ⊢ ∑ p ∈ range M, ∑ q ∈ range M, ∑ r ∈ range M, ∑ s ∈ range M, (fun p q r s => dl r s * (Z p q r s * G p q)) p q r s = …
  simp only [d2, d4, sum_mul]
  --> ⊢ ∑ x ∈ range M, ∑ x_1 ∈ range M, ∑ x_2 ∈ range M, ∑ x_3 ∈ range M, dl x_2 x_3 * (Z x x_1 x_2 x_3 * G x x_1) = ∑ x ∈ range M, ∑ x_1 ∈ range M, ∑ i ∈ range M, Z x x_1 i i * G x x_1
  refine sum_congr rfl fun _ h0 => sum_congr rfl fun _ h1 => sum_congr rfl fun _ h2 => ?_
  --> h0 : x✝² ∈ range M;  h1 : x✝¹ ∈ range M;  h2 : x✝ ∈ range M
  --> ⊢ ∑ x ∈ range M, dl x✝ x * (Z x✝² x✝¹ x✝ x * G x✝² x✝¹) = Z x✝² x✝¹ x✝ x✝ * G x✝² x✝¹
  simp only [sum_dl h2]
lemma re_pqrs_qs_pr (M) (Z : ℕ → ℕ → ℕ → ℕ → ℝ) (G : ℕ → ℕ → ℝ) : S4 M (fun p q r s => dl q s * (Z p q r s * G p r)) = d2 M (fun a b => ∑ x ∈ range M, Z a x b x) G := by
  unfold S4
  --> ⊢ ∑ p ∈ range M, ∑ q ∈ range M, ∑ r ∈ range M, ∑ s ∈ range M, (fun p q r s => dl q s * (Z p q r s * G p r)) p q r s = …
  conv_lhs => enter [2, _]; rw [sum_comm]
  --> ⊢ ∑ x ∈ range M, ∑ y ∈ range M, ∑ x_1 ∈ range M, ∑ s ∈ range M, … x x_1 y s = …
  simp only [d2, d4, sum_mul]
  --> ⊢ ∑ x ∈ range M, ∑ x_1 ∈ range M, ∑ x_2 ∈ range M, ∑ x_3 ∈ range M, dl x_2 x_3 * (Z x x_2 x_1 x_3 * G x x_1) = ∑ x ∈ range M, ∑ x_1 ∈ range M, ∑ i ∈ range M, Z x i x_1 i * G x x_1
  refine sum_congr rfl fun _ h0 => sum_congr rfl fun _ h1 => sum_congr rfl fun _ h2 => ?_
  --> h0 : x✝² ∈ range M;  h1 : x✝¹ ∈ range M;  h2 : x✝ ∈ range M
  --> ⊢ ∑ x ∈ range M, dl x✝ x * (Z x✝² x✝ x✝¹ x * G x✝² x✝¹) = Z x✝² x✝ x✝¹ x✝ * G x✝² x✝¹
  simp only [sum_dl h2]
set_option maxHeartbeats 2000000 in
lemma gram_T2d_T2_h (C : Car W M) (w : W) (Z : T2) (i0 : N1) (i1 : N2) (i2 : N3) (i3 : N4) : 1 * S4 M (fun p q r s => Z (i3 0 p q r) (i1 1 s) * C.B ((C.c 0 r (C.c 0 q (C.a 0 p w))) + (C.c 0 r (C.c 1 q (C.a 1 p w)))) ((C.c 0 s w))) + 1 * S4 M (fun p q r s => Z (i3 0 p q r) (i1 1 s) * C.B ((C.c 1 r (C.c 0 q (C.a 0 p w))) + (C.c 1 r (C.c 1 q (C.a 1 p w)))) ((C.c 1 s w))) =
    (2) * d2 M (fun a b => ∑ x ∈ range M, Z (i3 0 a b x) (i1 1 x)) (C.g1 w) + (-1) * d2 M (fun a b => ∑ x ∈ range M, Z (i3 0 a x b) (i1 1 x)) (C.g1 w) + (-1) * d4 M (fun a b c d => Z (i3 0 b d c) (i1 1 a)) (C.g2 w) := by
  have h : ∀ p < M, ∀ q < M, ∀ r < M, ∀ s < M, sc 1 (Z (i3 0 p q r) (i1 1 s) * C.B ((C.c 0 r (C.c 0 q (C.a 0 p w))) + (C.c 0 r (C.c 1 q (C.a 1 p w)))) ((C.c 0 s w))) + sc 1 (Z (i3 0 p q r) (i1 1 s) * C.B ((C.c 1 r (C.c 0 q (C.a 0 p w))) + (C.c 1 r (C.c 1 q (C.a 1 p w)))) ((C.c 1 s w))) = sc (2) (dl r s * (Z (i3 0 p q r) (i1 1 s) * C.g1 w p q)) + sc (-1) (dl q s * (Z (i3 0 p q r) (i1 1 s) * C.g1 w p r)) + sc (-1) (Z (i3 0 p q r) (i1 1 s) * C.g2 w s p r q) := by
    intro p hp q hq r hr s hs
    --> p : ℕ;  hp : p < M;  q : ℕ;  hq : q < M;  r : ℕ;  hr : r < M;  s : ℕ;  hs : s < M
    skip
    simp only [sc, Car.g1, Car.g2, Fin.sum_univ_two, map_add, map_sub, map_neg, map_smul, LinearMap.add_apply, LinearMap.sub_apply, C.adj, C.adj']
    try simp only [C.ac hp hq, C.ac hp hr, C.ac hp hs, C.ac hq hp, C.ac hq hr, C.ac hq hs, C.ac hr hp, C.ac hr hq, C.ac hr hs, C.ac hs hp, C.ac hs hq, C.ac hs hr, C.aa _ q _ p, C.aa _ r _ p, C.aa _ s _ p, C.aa _ r _ q, C.aa _ s _ q, C.aa _ s _ r, C.cc _ q _ p, C.cc _ r _ p, C.cc _ s _ p, C.cc _ r _ q, C.cc _ s _ q, C.cc _ s _ r, dl_comm q p, dl_comm r p, dl_comm s p, dl_comm r q, dl_comm s q, dl_comm s r, map_add, map_sub, map_neg, map_smul, map_zero, smul_eq_mul, if_true, if_false, Fin.reduceEq, zero_smul, zero_sub]
    try ring
  have h := S4_congr (M := M) h
  --> h : (S4 M fun p q r s => …) = S4 M fun p q r s => …
  simp only [S4_add, S4_mul] at h
  --> h : ((1 * S4 M fun p q r s => Z (i3 0 p q r) (i1 1 s) * …) + 1 * S4 M fun p q r s => Z (i3 0 p q r) (i1 1 s) * …) = ((2 * S4 M fun p q r s => dl r s * …) + -1 * S4 M fun p q r s => dl q s * …) + -1 * S4 M fun p q r s => Z (i3 0 p q r) (i1 1 s) * C.g2 w s p r q
  linear_combination h + (2) * re_pqrs_rs_pq M (fun p q r s => Z (i3 0 p q r) (i1 1 s)) (C.g1 w) + (-1) * re_pqrs_qs_pr M (fun p q r s => Z (i3 0 p q r) (i1 1 s)) (C.g1 w) + (-1) * re_pqrs__sprq M (fun p q r s => Z (i3 0 p q r) (i1 1 s)) (C.g2 w)
lemma re_pstu__psut (M) (Z : ℕ → ℕ → ℕ → ℕ → ℝ) (G : ℕ → ℕ → ℕ → ℕ → ℝ) : S4 M (fun p s t u => Z p s t u * G p s u t) = d4 M (fun a b c d => Z a b d c) G := by
  unfold S4
  --> ⊢ ∑ p ∈ range M, ∑ q ∈ range M, ∑ r ∈ range M, ∑ s ∈ range M, (fun p s t u => Z p s t u * G p s u t) p q r s = d4 M (fun a b c d => Z a b d c) G
  conv_lhs => enter [2, _, 2, _]; rw [sum_comm]
  --> ⊢ ∑ x ∈ range M, ∑ x_1 ∈ range M, ∑ y ∈ range M, ∑ x_2 ∈ range M, … x x_1 x_2 y = d4 M (fun a b c d => Z a b d c) G
  try rfl
set_option maxHeartbeats 2000000 in
lemma gram_T2d_a_T2 (C : Car W M) (w : W) (Z : T2) (i0 : N1) (i1 : N2) (i2 : N3) (i3 : N4) : 1 * S4 M (fun p s t u => Z (i1 0 p) (i3 0 s t u) * C.B ((C.a 0 p w)) ((C.c 0 s (C.a 0 t (C.a 0 u w))) + (C.c 1 s (C.a 1 t (C.a 0 u w))))) + 1 * S4 M (fun p s t u => Z (i1 0 p) (i3 0 s t u) * C.B ((C.a 1 p w)) ((C.c 0 s (C.a 0 t (C.a 1 u w))) + (C.c 1 s (C.a 1 t (C.a 1 u w))))) =
    (1) * d4 M (fun a b c d => Z (i1 0 a) (i3 0 b d c)) (C.g2 w) := by
  have h : ∀ p < M, ∀ s < M, ∀ t < M, ∀ u < M, sc 1 (Z (i1 0 p) (i3 0 s t u) * C.B ((C.a 0 p w)) ((C.c 0 s (C.a 0 t (C.a 0 u w))) + (C.c 1 s (C.a 1 t (C.a 0 u w))))) + sc 1 (Z (i1 0 p) (i3 0 s t u) * C.B ((C.a 1 p w)) ((C.c 0 s (C.a 0 t (C.a 1 u w))) + (C.c 1 s (C.a 1 t (C.a 1 u w))))) = sc (1) (Z (i1 0 p) (i3 0 s t u) * C.g2 w p s u t) := by
    intro p hp s hs t ht u hu
    --> p : ℕ;  hp : p < M;  s : ℕ;  hs : s < M;  t : ℕ;  ht : t < M;  u : ℕ;  hu : u < M
    skip
    simp only [sc, Car.g1, Car.g2, Fin.sum_univ_two, map_add, map_sub, map_neg, map_smul, LinearMap.add_apply, LinearMap.sub_apply, C.adj, C.adj']
    try simp only [C.ac hp hs, C.ac hp ht, C.ac hp hu, C.ac hs hp, C.ac hs ht, C.ac hs hu, C.ac ht hp, C.ac ht hs, C.ac ht hu, C.ac hu hp, C.ac hu hs, C.ac hu ht, C.aa _ s _ p, C.aa _ t _ p, C.aa _ u _ p, C.aa _ t _ s, C.aa _ u _ s, C.aa _ u _ t, C.cc _ s _ p, C.cc _ t _ p, C.cc _ u _ p, C.cc _ t _ s, C.cc _ u _ s, C.cc _ u _ t, dl_comm s p, dl_comm t p, dl_comm u p, dl_comm t s, dl_comm u s, dl_comm u t, map_add, map_sub, map_neg, map_smul, map_zero, smul_eq_mul, if_true, if_false, Fin.reduceEq, zero_smul, zero_sub]
    try ring
  have h := S4_congr (M := M) h
  --> h : (S4 M fun p q r s => sc 1 (Z (i1 0 p) (i3 0 q r s) * (C.B ((C.a 0 p) w)) ((C.c 0 q) ((C.a 0 r) ((C.a 0 s) w)) + (C.c 1 q) ((C.a 1 r) ((C.a 0 s) w)))) + sc 1 (Z (i1 0 p) (i3 0 q r s) * (C.B ((C.a 1 p) w)) ((C.c 0 q) ((C.a 0 r) ((C.a 1 s) w)) + (C.c 1 q) ((C.a 1 r) ((C.a 1 s) w))))) = S4 M fun p q r s => sc 1 (Z (i1 0 p) (i3 0 q r s) * C.g2 w p q s r)
  simp only [S4_add, S4_mul] at h
  --> h : ((1 * S4 M fun p q r s => Z (i1 0 p) (i3 0 q r s) * …) + 1 * S4 M fun p q r s => Z (i1 0 p) (i3 0 q r s) * …) = 1 * S4 M fun p q r s => Z (i1 0 p) (i3 0 q r s) * C.g2 w p q s r
  linear_combination h + (1) * re_pstu__psut M (fun p s t u => Z (i1 0 p) (i3 0 s t u)) (C.g2 w)
set_option maxHeartbeats 2000000 in
lemma gram_T2d_a_a (C : Car W M) (w : W) (Z : T2) (i0 : N1) (i1 : N2) (i2 : N3) (i3 : N4) : 1 * S2 M (fun p s => Z (i1 0 p) (i1 0 s) * C.B ((C.a 0 p w)) ((C.a 0 s w))) + 1 * S2 M (fun p s => Z (i1 0 p) (i1 0 s) * C.B ((C.a 1 p w)) ((C.a 1 s w))) =
    (1) * d2 M (fun a b => Z (i1 0 a) (i1 0 b)) (C.g1 w) := …  -- left out, as it's much like another proof
lemma re_pstu_pu_st (M) (Z : ℕ → ℕ → ℕ → ℕ → ℝ) (G : ℕ → ℕ → ℝ) : S4 M (fun p s t u => dl p u * (Z p s t u * G s t)) = d2 M (fun a b => ∑ x ∈ range M, Z x a b x) G := by
  unfold S4
  --> ⊢ ∑ p ∈ range M, ∑ q ∈ range M, ∑ r ∈ range M, ∑ s ∈ range M, (fun p s t u => dl p u * (Z p s t u * G s t)) p q r s = …
  conv_lhs => rw [sum_comm]
  --> ⊢ ∑ y ∈ range M, ∑ x ∈ range M, ∑ r ∈ range M, ∑ s ∈ range M, … x y r s = …
  conv_lhs => enter [2, _]; rw [sum_comm]
  --> ⊢ ∑ x ∈ range M, ∑ y ∈ range M, ∑ x_1 ∈ range M, ∑ s ∈ range M, … x_1 x y s = …
  simp only [d2, d4, sum_mul]
  --> ⊢ ∑ x ∈ range M, ∑ x_1 ∈ range M, ∑ x_2 ∈ range M, ∑ x_3 ∈ range M, dl x_2 x_3 * (Z x_2 x x_1 x_3 * G x x_1) = ∑ x ∈ range M, ∑ x_1 ∈ range M, ∑ i ∈ range M, Z i x x_1 i * G x x_1
  refine sum_congr rfl fun _ h0 => sum_congr rfl fun _ h1 => sum_congr rfl fun _ h2 => ?_
  --> h0 : x✝² ∈ range M;  h1 : x✝¹ ∈ range M;  h2 : x✝ ∈ range M
  --> ⊢ ∑ x ∈ range M, dl x✝ x * (Z x✝ x✝² x✝¹ x * G x✝² x✝¹) = Z x✝ x✝² x✝¹ x✝ * G x✝² x✝¹
  simp only [sum_dl h2]
lemma re_pstu_pt_su (M) (Z : ℕ → ℕ → ℕ → ℕ → ℝ) (G : ℕ → ℕ → ℝ) : S4 M (fun p s t u => dl p t * (Z p s t u * G s u)) = d2 M (fun a b => ∑ x ∈ range M, Z x a x b) G := by
  unfold S4
  conv_lhs => rw [sum_comm]
  conv_lhs => enter [2, _, 2, _]; rw [sum_comm]
  conv_lhs => enter [2, _]; rw [sum_comm]
  simp only [d2, d4, sum_mul]
  refine sum_congr rfl fun _ h0 => sum_congr rfl fun _ h1 => sum_congr rfl fun _ h2 => ?_
  simp only [sum_dl h2]
set_option maxHeartbeats 2000000 in
lemma gram_T2d_h_T2 (C : Car W M) (w : W) (Z : T2) (i0 : N1) (i1 : N2) (i2 : N3) (i3 : N4) : 1 * S4 M (fun p s t u => Z (i1 1 p) (i3 0 s t u) * C.B ((C.c 0 p w)) ((C.c 0 u (C.c 0 t (C.a 0 s w))) + (C.c 0 u (C.c 1 t (C.a 1 s w))))) + 1 * S4 M (fun p s t u => Z (i1 1 p) (i3 0 s t u) * C.B ((C.c 1 p w)) ((C.c 1 u (C.c 0 t (C.a 0 s w))) + (C.c 1 u (C.c 1 t (C.a 1 s w))))) =
    (2) * d2 M (fun a b => ∑ x ∈ range M, Z (i1 1 x) (i3 0 a b x)) (C.g1 w) + (-1) * d2 M (fun a b => ∑ x ∈ range M, Z (i1 1 x) (i3 0 a x b)) (C.g1 w) + (-1) * d4 M (fun a b c d => Z (i1 1 a) (i3 0 b d c)) (C.g2 w) := by
  have h : ∀ p < M, ∀ s < M, ∀ t < M, ∀ u < M, sc 1 (Z (i1 1 p) (i3 0 s t u) * C.B ((C.c 0 p w)) ((C.c 0 u (C.c 0 t (C.a 0 s w))) + (C.c 0 u (C.c 1 t (C.a 1 s w))))) + sc 1 (Z (i1 1 p) (i3 0 s t u) * C.B ((C.c 1 p w)) ((C.c 1 u (C.c 0 t (C.a 0 s w))) + (C.c 1 u (C.c 1 t (C.a 1 s w))))) = sc (2) (dl p u * (Z (i1 1 p) (i3 0 s t u) * C.g1 w s t)) + sc (-1) (dl p t * (Z (i1 1 p) (i3 0 s t u) * C.g1 w s u)) + sc (-1) (Z (i1 1 p) (i3 0 s t u) * C.g2 w p s u t) := by
    intro p hp s hs t ht u hu
    --> p : ℕ;  hp : p < M;  s : ℕ;  hs : s < M;  t : ℕ;  ht : t < M;  u : ℕ;  hu : u < M
    rw [C.symm ((C.c 0 p w)) ((C.c 0 u (C.c 0 t (C.a 0 s w))) + (C.c 0 u (C.c 1 t (C.a 1 s w)))), C.symm ((C.c 1 p w)) ((C.c 1 u (C.c 0 t (C.a 0 s w))) + (C.c 1 u (C.c 1 t (C.a 1 s w))))]
    --> ⊢ sc 1 (Z (i1 1 p) (i3 0 s t u) * (C.B …) ((C.c 0 p) w)) + sc 1 (Z (i1 1 p) (i3 0 s t u) * (C.B …) ((C.c 1 p) w)) = …
    simp only [sc, Car.g1, Car.g2, Fin.sum_univ_two, map_add, map_sub, map_neg, map_smul, LinearMap.add_apply, LinearMap.sub_apply, C.adj, C.adj']
    try simp only [C.ac hp hs, C.ac hp ht, C.ac hp hu, C.ac hs hp, C.ac hs ht, C.ac hs hu, C.ac ht hp, C.ac ht hs, C.ac ht hu, C.ac hu hp, C.ac hu hs, C.ac hu ht, C.aa _ s _ p, C.aa _ t _ p, C.aa _ u _ p, C.aa _ t _ s, C.aa _ u _ s, C.aa _ u _ t, C.cc _ s _ p, C.cc _ t _ p, C.cc _ u _ p, C.cc _ t _ s, C.cc _ u _ s, C.cc _ u _ t, dl_comm s p, dl_comm t p, dl_comm u p, dl_comm t s, dl_comm u s, dl_comm u t, map_add, map_sub, map_neg, map_smul, map_zero, smul_eq_mul, if_true, if_false, Fin.reduceEq, zero_smul, zero_sub]
    try ring
  have h := S4_congr (M := M) h
  simp only [S4_add, S4_mul] at h
  linear_combination h + (2) * re_pstu_pu_st M (fun p s t u => Z (i1 1 p) (i3 0 s t u)) (C.g1 w) + (-1) * re_pstu_pt_su M (fun p s t u => Z (i1 1 p) (i3 0 s t u)) (C.g1 w) + (-1) * re_pstu__psut M (fun p s t u => Z (i1 1 p) (i3 0 s t u)) (C.g2 w)
set_option maxHeartbeats 2000000 in
lemma gram_T2d_h_h (C : Car W M) (w : W) (Z : T2) (i0 : N1) (i1 : N2) (i2 : N3) (i3 : N4) : 1 * S2 M (fun p s => Z (i1 1 p) (i1 1 s) * C.B ((C.c 0 p w)) ((C.c 0 s w))) + 1 * S2 M (fun p s => Z (i1 1 p) (i1 1 s) * C.B ((C.c 1 p w)) ((C.c 1 s w))) =
    (2) * ((∑ x ∈ range M, Z (i1 1 x) (i1 1 x)) * C.B w w) + (-1) * d2 M (fun a b => Z (i1 1 a) (i1 1 b)) (C.g1 w) := …  -- left out, as it's much like another proof
def K4_T2d (M : ℕ) (Z : T2) (i0 : N1) (i1 : N2) (i2 : N3) (i3 : N4) : ℕ → ℕ → ℕ → ℕ → ℝ := (fun a b c d => sc (1) (∑ x ∈ range M, Z (i3 0 x b a) (i3 0 x d c)) + sc (2) (∑ x ∈ range M, Z (i3 0 d b x) (i3 0 a c x)) + sc (-1) (∑ x ∈ range M, Z (i3 0 d x b) (i3 0 a c x)) + sc (-1) (∑ x ∈ range M, Z (i3 0 d b x) (i3 0 a x c)) + sc (-1) (∑ x ∈ range M, Z (i3 0 c x b) (i3 0 a x d)) + sc (1) (Z (i3 0 b d c) (i1 0 a)) + sc (-1) (Z (i3 0 b d c) (i1 1 a)) + sc (1) (Z (i1 0 a) (i3 0 b d c)) + sc (-1) (Z (i1 1 a) (i3 0 b d c)))
def K2_T2d (M : ℕ) (Z : T2) (i0 : N1) (i1 : N2) (i2 : N3) (i3 : N4) : ℕ → ℕ → ℝ := (fun a b => sc (2) (∑ x ∈ range M, ∑ y ∈ range M, Z (i3 0 b y x) (i3 0 a y x)) + sc (-1) (∑ x ∈ range M, ∑ y ∈ range M, Z (i3 0 b x y) (i3 0 a y x)) + sc (2) (∑ x ∈ range M, Z (i3 0 a b x) (i1 1 x)) + sc (-1) (∑ x ∈ range M, Z (i3 0 a x b) (i1 1 x)) + sc (1) (Z (i1 0 a) (i1 0 b)) + sc (2) (∑ x ∈ range M, Z (i1 1 x) (i3 0 a b x)) + sc (-1) (∑ x ∈ range M, Z (i1 1 x) (i3 0 a x b)) + sc (-1) (Z (i1 1 a) (i1 1 b)))
def K0_T2d (M : ℕ) (Z : T2) (i0 : N1) (i1 : N2) (i2 : N3) (i3 : N4) : ℝ := (sc (2) (∑ x ∈ range M, Z (i1 1 x) (i1 1 x)))
set_option maxHeartbeats 2000000 in
theorem cond_T2d (C : Car W M) (w : W) {Z} (hZ : PsdZ Z) (i0 i1 i2 i3) : 0 ≤ d4 M (K4_T2d M Z i0 i1 i2 i3) (C.g2 w) + d2 M (K2_T2d M Z i0 i1 i2 i3) (C.g1 w) + K0_T2d M Z i0 i1 i2 i3 * C.B w w := by
  have h0 := hZ.gram C.B C.symm C.pos ((range M ×ˢ range M ×ˢ range M).disjSum ((range M).disjSum (range M))) (Sum.elim (fun (i : ℕ × ℕ × ℕ) => (i3 0 i.1 i.2.1 i.2.2)) (Sum.elim (fun (i : ℕ) => (i1 0 i)) (fun (i : ℕ) => (i1 1 i)))) (Sum.elim (fun (i : ℕ × ℕ × ℕ) => ((C.c 0 i.1 (C.a 0 i.2.1 (C.a 0 i.2.2 w))) + (C.c 1 i.1 (C.a 1 i.2.1 (C.a 0 i.2.2 w))))) (Sum.elim (fun (i : ℕ) => ((C.a 0 i w))) (fun (i : ℕ) => 0)))
  have h1 := hZ.gram C.B C.symm C.pos ((range M ×ˢ range M ×ˢ range M).disjSum ((range M).disjSum (range M))) (Sum.elim (fun (i : ℕ × ℕ × ℕ) => (i3 0 i.1 i.2.1 i.2.2)) (Sum.elim (fun (i : ℕ) => (i1 0 i)) (fun (i : ℕ) => (i1 1 i)))) (Sum.elim (fun (i : ℕ × ℕ × ℕ) => ((C.c 0 i.1 (C.a 0 i.2.1 (C.a 1 i.2.2 w))) + (C.c 1 i.1 (C.a 1 i.2.1 (C.a 1 i.2.2 w))))) (Sum.elim (fun (i : ℕ) => ((C.a 1 i w))) (fun (i : ℕ) => 0)))
  have h2 := hZ.gram C.B C.symm C.pos ((range M ×ˢ range M ×ˢ range M).disjSum ((range M).disjSum (range M))) (Sum.elim (fun (i : ℕ × ℕ × ℕ) => (i3 0 i.1 i.2.1 i.2.2)) (Sum.elim (fun (i : ℕ) => (i1 0 i)) (fun (i : ℕ) => (i1 1 i)))) (Sum.elim (fun (i : ℕ × ℕ × ℕ) => ((C.c 0 i.2.2 (C.c 0 i.2.1 (C.a 0 i.1 w))) + (C.c 0 i.2.2 (C.c 1 i.2.1 (C.a 1 i.1 w))))) (Sum.elim (fun (i : ℕ) => 0) (fun (i : ℕ) => ((C.c 0 i w)))))
  have h3 := hZ.gram C.B C.symm C.pos ((range M ×ˢ range M ×ˢ range M).disjSum ((range M).disjSum (range M))) (Sum.elim (fun (i : ℕ × ℕ × ℕ) => (i3 0 i.1 i.2.1 i.2.2)) (Sum.elim (fun (i : ℕ) => (i1 0 i)) (fun (i : ℕ) => (i1 1 i)))) (Sum.elim (fun (i : ℕ × ℕ × ℕ) => ((C.c 1 i.2.2 (C.c 0 i.2.1 (C.a 0 i.1 w))) + (C.c 1 i.2.2 (C.c 1 i.2.1 (C.a 1 i.1 w))))) (Sum.elim (fun (i : ℕ) => 0) (fun (i : ℕ) => ((C.c 1 i w)))))
  have e0 := gram_T2d_T2_T2 C w Z i0 i1 i2 i3
  have e1 := gram_T2d_T2_a C w Z i0 i1 i2 i3
  --> e1 : ((1 * S4 M fun p q r s => Z (i3 0 p q r) (i1 0 s) * (C.B ((C.c 0 p) ((C.a 0 q) ((C.a 0 r) w)) + (C.c 1 p) ((C.a 1 q) ((C.a 0 r) w)))) ((C.a 0 s) w)) + 1 * S4 M fun p q r s => Z (i3 0 p q r) (i1 0 s) * (C.B ((C.c 0 p) ((C.a 0 q) ((C.a 1 r) w)) + (C.c 1 p) ((C.a 1 q) ((C.a 1 r) w)))) ((C.a 1 s) w)) = 1 * d4 M (fun a b c d => Z (i3 0 b d c) (i1 0 a)) (C.g2 w)
  have e2 := gram_T2d_T2_h C w Z i0 i1 i2 i3
  have e3 := gram_T2d_a_T2 C w Z i0 i1 i2 i3
  --> e3 : ((1 * S4 M fun p s t u => Z (i1 0 p) (i3 0 s t u) * (C.B ((C.a 0 p) w)) ((C.c 0 s) ((C.a 0 t) ((C.a 0 u) w)) + (C.c 1 s) ((C.a 1 t) ((C.a 0 u) w)))) + 1 * S4 M fun p s t u => Z (i1 0 p) (i3 0 s t u) * (C.B ((C.a 1 p) w)) ((C.c 0 s) ((C.a 0 t) ((C.a 1 u) w)) + (C.c 1 s) ((C.a 1 t) ((C.a 1 u) w)))) = 1 * d4 M (fun a b c d => Z (i1 0 a) (i3 0 b d c)) (C.g2 w)
  have e4 := gram_T2d_a_a C w Z i0 i1 i2 i3
  --> e4 : ((1 * S2 M fun p s => Z (i1 0 p) (i1 0 s) * (C.B ((C.a 0 p) w)) ((C.a 0 s) w)) + 1 * S2 M fun p s => Z (i1 0 p) (i1 0 s) * (C.B ((C.a 1 p) w)) ((C.a 1 s) w)) = 1 * d2 M (fun a b => Z (i1 0 a) (i1 0 b)) (C.g1 w)
  have e5 := gram_T2d_h_T2 C w Z i0 i1 i2 i3
  have e6 := gram_T2d_h_h C w Z i0 i1 i2 i3
  --> e6 : ((1 * S2 M fun p s => Z (i1 1 p) (i1 1 s) * (C.B ((C.c 0 p) w)) ((C.c 0 s) w)) + 1 * S2 M fun p s => Z (i1 1 p) (i1 1 s) * (C.B ((C.c 1 p) w)) ((C.c 1 s) w)) = 2 * ((∑ x ∈ range M, Z (i1 1 x) (i1 1 x)) * (C.B w) w) + -1 * d2 M (fun a b => Z (i1 1 a) (i1 1 b)) (C.g1 w)
  simp only [sum_disjSum, sum_product, sum_add_distrib, Sum.elim_inl, Sum.elim_inr, sum_range_one, map_zero, LinearMap.zero_apply, mul_zero, sum_const_zero, S2, S4, S6] at h0 h1 h2 h3 e0 e1 e2 e3 e4 e5 e6
  --> e4 : 1 * ∑ x ∈ range M, ∑ x_1 ∈ range M, Z (i1 0 x) (i1 0 x_1) * (C.B ((C.a 0 x) w)) ((C.a 0 x_1) w) + 1 * ∑ x ∈ range M, ∑ x_1 ∈ range M, Z (i1 0 x) (i1 0 x_1) * (C.B ((C.a 1 x) w)) ((C.a 1 x_1) w) = …
  --> e6 : 1 * ∑ x ∈ range M, ∑ x_1 ∈ range M, Z (i1 1 x) (i1 1 x_1) * (C.B ((C.c 0 x) w)) ((C.c 0 x_1) w) + 1 * ∑ x ∈ range M, ∑ x_1 ∈ range M, Z (i1 1 x) (i1 1 x_1) * (C.B ((C.c 1 x) w)) ((C.c 1 x_1) w) = …
  unfold K4_T2d K2_T2d K0_T2d; simp only [d4_add, d4_sc, d2_add, d2_sc]; unfold sc
  linear_combination 1 * h0 + 1 * h1 + 1 * h2 + 1 * h3 + e0 + e1 + e2 + e3 + e4 + e5 + e6
lemma zero_T2d {Z i0 i1 i2 i3 bl m z} (h : Labels M Z i1 i2 i3 bl m z) {a b c d} (ha : a < M) (hb : b < M) (hc : c < M) (hd : d < M)
    (ne : 2 * (m a + m b) + (z a + z b) % 2 ≠ 2 * (m c + m d) + (z c + z d) % 2) : K4_T2d M Z i0 i1 i2 i3 a b c d = 0 := by
  unfold K4_T2d
  --> ⊢ sc 1 (∑ x ∈ range M, Z (i3 0 x b a) (i3 0 x d c)) + sc 2 (∑ x ∈ range M, Z (i3 0 d b x) (i3 0 a c x)) + sc (-1) (∑ x ∈ range M, Z (i3 0 d x b) (i3 0 a c x)) + sc (-1) (∑ x ∈ range M, Z (i3 0 d b x) (i3 0 a x c)) + sc (-1) (∑ x ∈ range M, Z (i3 0 c x b) (i3 0 a x d)) + sc 1 (Z (i3 0 b d c) (i1 0 a)) + sc (-1) (Z (i3 0 b d c) (i1 1 a)) + sc 1 (Z (i1 0 a) (i3 0 b d c)) + sc (-1) (Z (i1 1 a) (i3 0 b d c)) = 0
  have e0 : ∑ x ∈ range M, Z (i3 0 x b a) (i3 0 x d c) = 0 := by
    refine sum_eq_zero fun x hx => ?_; rw [mem_range] at hx; by_contra k; obtain ⟨u, v, k⟩ := h.nz _ _ k; have u := (h.l3 0 (by simp) x hx b hb a ha).resolve_left u; have v := (h.l3 0 (by simp) x hx d hd c hc).resolve_left v; /-> x : ℕ;  hx : x < M;  k✝ : ¬Z (i3 0 x b a) (i3 0 x d c) = 0;  u✝ : i3 0 x b a ≠ 0;  v✝ : i3 0 x d c ≠ 0;  k : bl (i3 0 x b a) = bl (i3 0 x d c);  u : bl (i3 0 x b a) + 2 * m x = 20 + 2 * (m b + m a) + (z x + z b + z a) % 2;  v : bl (i3 0 x d c) + 2 * m x = 20 + 2 * (m d + m c) + (z x + z d + z c) % 2  ⊢ False -/ omega
  have e1 : ∑ x ∈ range M, Z (i3 0 d b x) (i3 0 a c x) = 0 := by
    refine sum_eq_zero fun x hx => ?_; rw [mem_range] at hx; by_contra k; obtain ⟨u, v, k⟩ := h.nz _ _ k; have u := (h.l3 0 (by simp) d hd b hb x hx).resolve_left u; have v := (h.l3 0 (by simp) a ha c hc x hx).resolve_left v; /-> x : ℕ;  hx : x < M;  k✝ : ¬Z (i3 0 d b x) (i3 0 a c x) = 0;  u✝ : i3 0 d b x ≠ 0;  v✝ : i3 0 a c x ≠ 0;  k : bl (i3 0 d b x) = bl (i3 0 a c x);  u : bl (i3 0 d b x) + 2 * m d = 20 + 2 * (m b + m x) + (z d + z b + z x) % 2;  v : bl (i3 0 a c x) + 2 * m a = 20 + 2 * (m c + m x) + (z a + z c + z x) % 2  ⊢ False -/ omega
  have e2 : ∑ x ∈ range M, Z (i3 0 d x b) (i3 0 a c x) = 0 := by
    refine sum_eq_zero fun x hx => ?_; rw [mem_range] at hx; by_contra k; obtain ⟨u, v, k⟩ := h.nz _ _ k; have u := (h.l3 0 (by simp) d hd x hx b hb).resolve_left u; have v := (h.l3 0 (by simp) a ha c hc x hx).resolve_left v; /-> x : ℕ;  hx : x < M;  k✝ : ¬Z (i3 0 d x b) (i3 0 a c x) = 0;  u✝ : i3 0 d x b ≠ 0;  v✝ : i3 0 a c x ≠ 0;  k : bl (i3 0 d x b) = bl (i3 0 a c x);  u : bl (i3 0 d x b) + 2 * m d = 20 + 2 * (m x + m b) + (z d + z x + z b) % 2;  v : bl (i3 0 a c x) + 2 * m a = 20 + 2 * (m c + m x) + (z a + z c + z x) % 2  ⊢ False -/ omega
  have e3 : ∑ x ∈ range M, Z (i3 0 d b x) (i3 0 a x c) = 0 := by
    refine sum_eq_zero fun x hx => ?_; rw [mem_range] at hx; by_contra k; obtain ⟨u, v, k⟩ := h.nz _ _ k; have u := (h.l3 0 (by simp) d hd b hb x hx).resolve_left u; have v := (h.l3 0 (by simp) a ha x hx c hc).resolve_left v; /-> x : ℕ;  hx : x < M;  k✝ : ¬Z (i3 0 d b x) (i3 0 a x c) = 0;  u✝ : i3 0 d b x ≠ 0;  v✝ : i3 0 a x c ≠ 0;  k : bl (i3 0 d b x) = bl (i3 0 a x c);  u : bl (i3 0 d b x) + 2 * m d = 20 + 2 * (m b + m x) + (z d + z b + z x) % 2;  v : bl (i3 0 a x c) + 2 * m a = 20 + 2 * (m x + m c) + (z a + z x + z c) % 2  ⊢ False -/ omega
  have e4 : ∑ x ∈ range M, Z (i3 0 c x b) (i3 0 a x d) = 0 := by
    refine sum_eq_zero fun x hx => ?_; rw [mem_range] at hx; by_contra k; obtain ⟨u, v, k⟩ := h.nz _ _ k; have u := (h.l3 0 (by simp) c hc x hx b hb).resolve_left u; have v := (h.l3 0 (by simp) a ha x hx d hd).resolve_left v; /-> x : ℕ;  hx : x < M;  k✝ : ¬Z (i3 0 c x b) (i3 0 a x d) = 0;  u✝ : i3 0 c x b ≠ 0;  v✝ : i3 0 a x d ≠ 0;  k : bl (i3 0 c x b) = bl (i3 0 a x d);  u : bl (i3 0 c x b) + 2 * m c = 20 + 2 * (m x + m b) + (z c + z x + z b) % 2;  v : bl (i3 0 a x d) + 2 * m a = 20 + 2 * (m x + m d) + (z a + z x + z d) % 2  ⊢ False -/ omega
  have e5 : Z (i3 0 b d c) (i1 0 a) = 0 := by
    by_contra k; obtain ⟨u, v, k⟩ := h.nz _ _ k; have u := (h.l3 0 (by simp) b hb d hd c hc).resolve_left u; have v := (h.l1 0 (by simp) a ha).resolve_left v; /-> k✝ : ¬Z (i3 0 b d c) (i1 0 a) = 0;  u✝ : i3 0 b d c ≠ 0;  v✝ : i1 0 a ≠ 0;  k : bl (i3 0 b d c) = bl (i1 0 a);  u : bl (i3 0 b d c) + 2 * m b = 20 + 2 * (m d + m c) + (z b + z d + z c) % 2;  v : bl (i1 0 a) = 20 + 2 * m a + z a % 2  ⊢ False -/ omega
  have e6 : Z (i3 0 b d c) (i1 1 a) = 0 := by
    by_contra k; obtain ⟨u, v, k⟩ := h.nz _ _ k; have u := (h.l3 0 (by simp) b hb d hd c hc).resolve_left u; have v := (h.l1 1 (by simp) a ha).resolve_left v; /-> k✝ : ¬Z (i3 0 b d c) (i1 1 a) = 0;  u✝ : i3 0 b d c ≠ 0;  v✝ : i1 1 a ≠ 0;  k : bl (i3 0 b d c) = bl (i1 1 a);  u : bl (i3 0 b d c) + 2 * m b = 20 + 2 * (m d + m c) + (z b + z d + z c) % 2;  v : bl (i1 1 a) = 20 + 2 * m a + z a % 2  ⊢ False -/ omega
  have e7 : Z (i1 0 a) (i3 0 b d c) = 0 := by
    by_contra k; obtain ⟨u, v, k⟩ := h.nz _ _ k; have u := (h.l1 0 (by simp) a ha).resolve_left u; have v := (h.l3 0 (by simp) b hb d hd c hc).resolve_left v; /-> k✝ : ¬Z (i1 0 a) (i3 0 b d c) = 0;  u✝ : i1 0 a ≠ 0;  v✝ : i3 0 b d c ≠ 0;  k : bl (i1 0 a) = bl (i3 0 b d c);  u : bl (i1 0 a) = 20 + 2 * m a + z a % 2;  v : bl (i3 0 b d c) + 2 * m b = 20 + 2 * (m d + m c) + (z b + z d + z c) % 2  ⊢ False -/ omega
  have e8 : Z (i1 1 a) (i3 0 b d c) = 0 := by
    by_contra k; obtain ⟨u, v, k⟩ := h.nz _ _ k; have u := (h.l1 1 (by simp) a ha).resolve_left u; have v := (h.l3 0 (by simp) b hb d hd c hc).resolve_left v; /-> k✝ : ¬Z (i1 1 a) (i3 0 b d c) = 0;  u✝ : i1 1 a ≠ 0;  v✝ : i3 0 b d c ≠ 0;  k : bl (i1 1 a) = bl (i3 0 b d c);  u : bl (i1 1 a) = 20 + 2 * m a + z a % 2;  v : bl (i3 0 b d c) + 2 * m b = 20 + 2 * (m d + m c) + (z b + z d + z c) % 2  ⊢ False -/ omega
  simp only [e0, e1, e2, e3, e4, e5, e6, e7, e8, sc, mul_zero, add_zero]
lemma re_pqrstu_ps_rqtu (M) (Z : ℕ → ℕ → ℕ → ℕ → ℕ → ℕ → ℝ) (G : ℕ → ℕ → ℕ → ℕ → ℝ) : S6 M (fun p q r s t u => dl p s * (Z p q r s t u * G r q t u)) = d4 M (fun a b c d => ∑ x ∈ range M, Z x b a x c d) G := by
  unfold S6
  --> ⊢ ∑ p ∈ range M, ∑ q ∈ range M, ∑ r ∈ range M, ∑ s ∈ range M, ∑ t ∈ range M, ∑ u ∈ range M, (fun p q r s t u => …) p q r s t u = …
  conv_lhs => rw [sum_comm]
  --> ⊢ ∑ y ∈ range M, ∑ x ∈ range M, ∑ r ∈ range M, ∑ s ∈ range M, ∑ t ∈ range M, ∑ u ∈ range M, … x y r s t u = …
  conv_lhs => enter [2, _]; rw [sum_comm]
  --> ⊢ ∑ x ∈ range M, ∑ y ∈ range M, ∑ x_1 ∈ range M, ∑ s ∈ range M, ∑ t ∈ range M, ∑ u ∈ range M, … x_1 x y s t u = …
  conv_lhs => enter [2, _, 2, _, 2, _]; rw [sum_comm]
  --> ⊢ ∑ x ∈ range M, ∑ x_1 ∈ range M, ∑ x_2 ∈ range M, ∑ y ∈ range M, ∑ x_3 ∈ range M, ∑ u ∈ range M, … x_2 x x_1 x_3 y u = …
  conv_lhs => enter [2, _, 2, _, 2, _, 2, _]; rw [sum_comm]
  --> ⊢ ∑ x ∈ range M, ∑ x_1 ∈ range M, ∑ x_2 ∈ range M, ∑ x_3 ∈ range M, ∑ y ∈ range M, ∑ x_4 ∈ range M, … x_2 x x_1 x_4 x_3 y = …
  conv_lhs => rw [sum_comm]
  --> ⊢ ∑ y ∈ range M, ∑ x ∈ range M, ∑ x_1 ∈ range M, ∑ x_2 ∈ range M, ∑ y_1 ∈ range M, ∑ x_3 ∈ range M, … x_1 x y x_3 x_2 y_1 = …
  conv_lhs => enter [2, _, 2, _]; rw [sum_comm]
  --> ⊢ ∑ x ∈ range M, ∑ x_1 ∈ range M, ∑ y ∈ range M, ∑ x_2 ∈ range M, ∑ y_1 ∈ range M, ∑ x_3 ∈ range M, … x_2 x_1 x x_3 y y_1 = …
  conv_lhs => enter [2, _, 2, _, 2, _]; rw [sum_comm]
  --> ⊢ ∑ x ∈ range M, ∑ x_1 ∈ range M, ∑ x_2 ∈ range M, ∑ y ∈ range M, ∑ x_3 ∈ range M, ∑ x_4 ∈ range M, … x_3 x_1 x x_4 x_2 y = …
  simp only [d2, d4, sum_mul]
  --> ⊢ ∑ x ∈ range M, ∑ x_1 ∈ range M, ∑ x_2 ∈ range M, ∑ x_3 ∈ range M, ∑ x_4 ∈ range M, ∑ x_5 ∈ range M, dl x_4 x_5 * (Z x_4 x_1 x x_5 x_2 x_3 * G x x_1 x_2 x_3) = ∑ x ∈ range M, ∑ x_1 ∈ range M, ∑ x_2 ∈ range M, ∑ x_3 ∈ range M, ∑ i ∈ range M, Z i x_1 x i x_2 x_3 * G x x_1 x_2 x_3
  refine sum_congr rfl fun _ h0 => sum_congr rfl fun _ h1 => sum_congr rfl fun _ h2 => sum_congr rfl fun _ h3 => sum_congr rfl fun _ h4 => ?_
  --> h0 : x✝⁴ ∈ range M;  h1 : x✝³ ∈ range M;  h2 : x✝² ∈ range M;  h3 : x✝¹ ∈ range M;  h4 : x✝ ∈ range M
  --> ⊢ ∑ x ∈ range M, dl x✝ x * (Z x✝ x✝³ x✝⁴ x x✝² x✝¹ * G x✝⁴ x✝³ x✝² x✝¹) = Z x✝ x✝³ x✝⁴ x✝ x✝² x✝¹ * G x✝⁴ x✝³ x✝² x✝¹
  simp only [sum_dl h4]
lemma re_pqrstu_ru_sqpt (M) (Z : ℕ → ℕ → ℕ → ℕ → ℕ → ℕ → ℝ) (G : ℕ → ℕ → ℕ → ℕ → ℝ) : S6 M (fun p q r s t u => dl r u * (Z p q r s t u * G s q p t)) = d4 M (fun a b c d => ∑ x ∈ range M, Z c b x a d x) G := by
  unfold S6
  --> ⊢ ∑ p ∈ range M, ∑ q ∈ range M, ∑ r ∈ range M, ∑ s ∈ range M, ∑ t ∈ range M, ∑ u ∈ range M, (fun p q r s t u => …) p q r s t u = …
  conv_lhs => rw [sum_comm]
  --> ⊢ ∑ y ∈ range M, ∑ x ∈ range M, ∑ r ∈ range M, ∑ s ∈ range M, ∑ t ∈ range M, ∑ u ∈ range M, … x y r s t u = …
  conv_lhs => enter [2, _, 2, _]; rw [sum_comm]
  --> ⊢ ∑ x ∈ range M, ∑ x_1 ∈ range M, ∑ y ∈ range M, ∑ x_2 ∈ range M, ∑ t ∈ range M, ∑ u ∈ range M, … x_1 x x_2 y t u = …
  conv_lhs => enter [2, _, 2, _, 2, _]; rw [sum_comm]
  --> ⊢ ∑ x ∈ range M, ∑ x_1 ∈ range M, ∑ x_2 ∈ range M, ∑ y ∈ range M, ∑ x_3 ∈ range M, ∑ u ∈ range M, … x_1 x x_3 x_2 y u = …
  conv_lhs => enter [2, _]; rw [sum_comm]
  --> ⊢ ∑ x ∈ range M, ∑ y ∈ range M, ∑ x_1 ∈ range M, ∑ y_1 ∈ range M, ∑ x_2 ∈ range M, ∑ u ∈ range M, … x_1 x x_2 y y_1 u = …
  conv_lhs => rw [sum_comm]
  --> ⊢ ∑ y ∈ range M, ∑ x ∈ range M, … = …
  simp only [d2, d4, sum_mul]
  --> ⊢ ∑ x ∈ range M, ∑ x_1 ∈ range M, ∑ x_2 ∈ range M, ∑ x_3 ∈ range M, ∑ x_4 ∈ range M, ∑ x_5 ∈ range M, dl x_4 x_5 * (Z x_2 x_1 x_4 x x_3 x_5 * G x x_1 x_2 x_3) = ∑ x ∈ range M, ∑ x_1 ∈ range M, ∑ x_2 ∈ range M, ∑ x_3 ∈ range M, ∑ i ∈ range M, Z x_2 x_1 i x x_3 i * G x x_1 x_2 x_3
  refine sum_congr rfl fun _ h0 => sum_congr rfl fun _ h1 => sum_congr rfl fun _ h2 => sum_congr rfl fun _ h3 => sum_congr rfl fun _ h4 => ?_
  --> h0 : x✝⁴ ∈ range M;  h1 : x✝³ ∈ range M;  h2 : x✝² ∈ range M;  h3 : x✝¹ ∈ range M;  h4 : x✝ ∈ range M
  --> ⊢ ∑ x ∈ range M, dl x✝ x * (Z x✝² x✝³ x✝ x✝⁴ x✝¹ x * G x✝⁴ x✝³ x✝² x✝¹) = Z x✝² x✝³ x✝ x✝⁴ x✝¹ x✝ * G x✝⁴ x✝³ x✝² x✝¹
  simp only [sum_dl h4]
lemma re_pqrstu_qu_srpt (M) (Z : ℕ → ℕ → ℕ → ℕ → ℕ → ℕ → ℝ) (G : ℕ → ℕ → ℕ → ℕ → ℝ) : S6 M (fun p q r s t u => dl q u * (Z p q r s t u * G s r p t)) = d4 M (fun a b c d => ∑ x ∈ range M, Z c x b a d x) G := by
  unfold S6
  --> ⊢ ∑ p ∈ range M, ∑ q ∈ range M, ∑ r ∈ range M, ∑ s ∈ range M, ∑ t ∈ range M, ∑ u ∈ range M, (fun p q r s t u => …) p q r s t u = …
  conv_lhs => enter [2, _]; rw [sum_comm]
  --> ⊢ ∑ x ∈ range M, ∑ y ∈ range M, ∑ x_1 ∈ range M, ∑ s ∈ range M, ∑ t ∈ range M, ∑ u ∈ range M, … x x_1 y s t u = …
  conv_lhs => enter [2, _, 2, _]; rw [sum_comm]
  --> ⊢ ∑ x ∈ range M, ∑ x_1 ∈ range M, ∑ y ∈ range M, ∑ x_2 ∈ range M, ∑ t ∈ range M, ∑ u ∈ range M, … x x_2 x_1 y t u = …
  conv_lhs => enter [2, _, 2, _, 2, _]; rw [sum_comm]
  --> ⊢ ∑ x ∈ range M, ∑ x_1 ∈ range M, ∑ x_2 ∈ range M, ∑ y ∈ range M, ∑ x_3 ∈ range M, ∑ u ∈ range M, … x x_3 x_1 x_2 y u = …
  conv_lhs => rw [sum_comm]
  --> ⊢ ∑ y ∈ range M, ∑ x ∈ range M, ∑ x_1 ∈ range M, ∑ y_1 ∈ range M, ∑ x_2 ∈ range M, ∑ u ∈ range M, … x x_2 y x_1 y_1 u = …
  conv_lhs => enter [2, _]; rw [sum_comm]
  --> ⊢ ∑ x ∈ range M, ∑ y ∈ range M, ∑ x_1 ∈ range M, ∑ y_1 ∈ range M, ∑ x_2 ∈ range M, ∑ u ∈ range M, … x_1 x_2 x y y_1 u = …
  conv_lhs => rw [sum_comm]
  --> ⊢ ∑ y ∈ range M, ∑ x ∈ range M, … = …
  simp only [d2, d4, sum_mul]
  --> ⊢ ∑ x ∈ range M, ∑ x_1 ∈ range M, ∑ x_2 ∈ range M, ∑ x_3 ∈ range M, ∑ x_4 ∈ range M, ∑ x_5 ∈ range M, dl x_4 x_5 * (Z x_2 x_4 x_1 x x_3 x_5 * G x x_1 x_2 x_3) = ∑ x ∈ range M, ∑ x_1 ∈ range M, ∑ x_2 ∈ range M, ∑ x_3 ∈ range M, ∑ i ∈ range M, Z x_2 i x_1 x x_3 i * G x x_1 x_2 x_3
  refine sum_congr rfl fun _ h0 => sum_congr rfl fun _ h1 => sum_congr rfl fun _ h2 => sum_congr rfl fun _ h3 => sum_congr rfl fun _ h4 => ?_
  --> h0 : x✝⁴ ∈ range M;  h1 : x✝³ ∈ range M;  h2 : x✝² ∈ range M;  h3 : x✝¹ ∈ range M;  h4 : x✝ ∈ range M
  --> ⊢ ∑ x ∈ range M, dl x✝ x * (Z x✝² x✝ x✝³ x✝⁴ x✝¹ x * G x✝⁴ x✝³ x✝² x✝¹) = Z x✝² x✝ x✝³ x✝⁴ x✝¹ x✝ * G x✝⁴ x✝³ x✝² x✝¹
  simp only [sum_dl h4]
lemma re_pqrstu_rt_sqpu (M) (Z : ℕ → ℕ → ℕ → ℕ → ℕ → ℕ → ℝ) (G : ℕ → ℕ → ℕ → ℕ → ℝ) : S6 M (fun p q r s t u => dl r t * (Z p q r s t u * G s q p u)) = d4 M (fun a b c d => ∑ x ∈ range M, Z c b x a x d) G := …  -- left out, as it's much like another proof
lemma re_pqrstu_qt_srup (M) (Z : ℕ → ℕ → ℕ → ℕ → ℕ → ℕ → ℝ) (G : ℕ → ℕ → ℕ → ℕ → ℝ) : S6 M (fun p q r s t u => dl q t * (Z p q r s t u * G s r u p)) = d4 M (fun a b c d => ∑ x ∈ range M, Z d x b a x c) G := by
  unfold S6
  --> ⊢ ∑ p ∈ range M, ∑ q ∈ range M, ∑ r ∈ range M, ∑ s ∈ range M, ∑ t ∈ range M, ∑ u ∈ range M, (fun p q r s t u => …) p q r s t u = …
  conv_lhs => enter [2, _]; rw [sum_comm]
  --> ⊢ ∑ x ∈ range M, ∑ y ∈ range M, ∑ x_1 ∈ range M, ∑ s ∈ range M, ∑ t ∈ range M, ∑ u ∈ range M, … x x_1 y s t u = …
  conv_lhs => enter [2, _, 2, _]; rw [sum_comm]
  --> ⊢ ∑ x ∈ range M, ∑ x_1 ∈ range M, ∑ y ∈ range M, ∑ x_2 ∈ range M, ∑ t ∈ range M, ∑ u ∈ range M, … x x_2 x_1 y t u = …
  conv_lhs => enter [2, _, 2, _, 2, _, 2, _]; rw [sum_comm]
  --> ⊢ ∑ x ∈ range M, ∑ x_1 ∈ range M, ∑ x_2 ∈ range M, ∑ x_3 ∈ range M, ∑ y ∈ range M, ∑ x_4 ∈ range M, … x x_3 x_1 x_2 x_4 y = …
  conv_lhs => rw [sum_comm]
  --> ⊢ ∑ y ∈ range M, ∑ x ∈ range M, ∑ x_1 ∈ range M, ∑ x_2 ∈ range M, ∑ y_1 ∈ range M, ∑ x_3 ∈ range M, … x x_2 y x_1 x_3 y_1 = …
  conv_lhs => enter [2, _]; rw [sum_comm]
  --> ⊢ ∑ x ∈ range M, ∑ y ∈ range M, ∑ x_1 ∈ range M, ∑ x_2 ∈ range M, ∑ y_1 ∈ range M, ∑ x_3 ∈ range M, … x_1 x_2 x y x_3 y_1 = …
  conv_lhs => enter [2, _, 2, _, 2, _]; rw [sum_comm]
  --> ⊢ ∑ x ∈ range M, ∑ x_1 ∈ range M, ∑ x_2 ∈ range M, ∑ y ∈ range M, ∑ x_3 ∈ range M, ∑ x_4 ∈ range M, … x_2 x_3 x x_1 x_4 y = …
  conv_lhs => rw [sum_comm]
  --> ⊢ ∑ y ∈ range M, ∑ x ∈ range M, ∑ x_1 ∈ range M, ∑ y_1 ∈ range M, ∑ x_2 ∈ range M, ∑ x_3 ∈ range M, … x_1 x_2 x y x_3 y_1 = …
  conv_lhs => enter [2, _, 2, _]; rw [sum_comm]
  --> ⊢ ∑ x ∈ range M, ∑ x_1 ∈ range M, ∑ y ∈ range M, ∑ x_2 ∈ range M, ∑ x_3 ∈ range M, ∑ x_4 ∈ range M, … x_2 x_3 x_1 x x_4 y = …
  simp only [d2, d4, sum_mul]
  --> ⊢ ∑ x ∈ range M, ∑ x_1 ∈ range M, ∑ x_2 ∈ range M, ∑ x_3 ∈ range M, ∑ x_4 ∈ range M, ∑ x_5 ∈ range M, dl x_4 x_5 * (Z x_3 x_4 x_1 x x_5 x_2 * G x x_1 x_2 x_3) = ∑ x ∈ range M, ∑ x_1 ∈ range M, ∑ x_2 ∈ range M, ∑ x_3 ∈ range M, ∑ i ∈ range M, Z x_3 i x_1 x i x_2 * G x x_1 x_2 x_3
  refine sum_congr rfl fun _ h0 => sum_congr rfl fun _ h1 => sum_congr rfl fun _ h2 => sum_congr rfl fun _ h3 => sum_congr rfl fun _ h4 => ?_
  --> h0 : x✝⁴ ∈ range M;  h1 : x✝³ ∈ range M;  h2 : x✝² ∈ range M;  h3 : x✝¹ ∈ range M;  h4 : x✝ ∈ range M
  --> ⊢ ∑ x ∈ range M, dl x✝ x * (Z x✝¹ x✝ x✝³ x✝⁴ x x✝² * G x✝⁴ x✝³ x✝² x✝¹) = Z x✝¹ x✝ x✝³ x✝⁴ x✝ x✝² * G x✝⁴ x✝³ x✝² x✝¹
  simp only [sum_dl h4]
set_option maxHeartbeats 2000000 in
lemma gram_T2q_T4_T4 (C : Car W M) (w : W) (Z : T2) (i0 : N1) (i1 : N2) (i2 : N3) (i3 : N4) : (3/2) * S6 M (fun p q r s t u => Z (i3 1 p q r) (i3 1 s t u) * C.B ((C.c 1 p (C.a 0 q (C.a 0 r w)))) ((C.c 1 s (C.a 0 t (C.a 0 u w))))) + (3/2) * S6 M (fun p q r s t u => Z (i3 1 p q r) (i3 1 s t u) * C.B ((C.c 0 p (C.a 1 q (C.a 1 r w)))) ((C.c 0 s (C.a 1 t (C.a 1 u w))))) + (1/2) * S6 M (fun p q r s t u => Z (i3 1 p q r) (i3 1 s t u) * C.B ((C.c 1 p (C.a 0 q (C.a 1 r w))) + (C.c 1 p (C.a 1 q (C.a 0 r w))) - (C.c 0 p (C.a 0 q (C.a 0 r w)))) ((C.c 1 s (C.a 0 t (C.a 1 u w))) + (C.c 1 s (C.a 1 t (C.a 0 u w))) - (C.c 0 s (C.a 0 t (C.a 0 u w))))) + (1/2) * S6 M (fun p q r s t u => Z (i3 1 p q r) (i3 1 s t u) * C.B ((C.c 0 p (C.a 0 q (C.a 1 r w))) + (C.c 0 p (C.a 1 q (C.a 0 r w))) - (C.c 1 p (C.a 1 q (C.a 1 r w)))) ((C.c 0 s (C.a 0 t (C.a 1 u w))) + (C.c 0 s (C.a 1 t (C.a 0 u w))) - (C.c 1 s (C.a 1 t (C.a 1 u w))))) + (3/2) * S6 M (fun p q r s t u => Z (i3 1 p q r) (i3 1 s t u) * C.B ((C.c 0 r (C.c 0 q (C.a 1 p w)))) ((C.c 0 u (C.c 0 t (C.a 1 s w))))) + (3/2) * S6 M (fun p q r s t u => Z (i3 1 p q r) (i3 1 s t u) * C.B ((C.c 1 r (C.c 1 q (C.a 0 p w)))) ((C.c 1 u (C.c 1 t (C.a 0 s w))))) + (1/2) * S6 M (fun p q r s t u => Z (i3 1 p q r) (i3 1 s t u) * C.B ((C.c 1 r (C.c 0 q (C.a 1 p w))) + (C.c 0 r (C.c 1 q (C.a 1 p w))) - (C.c 0 r (C.c 0 q (C.a 0 p w)))) ((C.c 1 u (C.c 0 t (C.a 1 s w))) + (C.c 0 u (C.c 1 t (C.a 1 s w))) - (C.c 0 u (C.c 0 t (C.a 0 s w))))) + (1/2) * S6 M (fun p q r s t u => Z (i3 1 p q r) (i3 1 s t u) * C.B ((C.c 1 r (C.c 0 q (C.a 0 p w))) + (C.c 0 r (C.c 1 q (C.a 0 p w))) - (C.c 1 r (C.c 1 q (C.a 1 p w)))) ((C.c 1 u (C.c 0 t (C.a 0 s w))) + (C.c 0 u (C.c 1 t (C.a 0 s w))) - (C.c 1 u (C.c 1 t (C.a 1 s w))))) =
    (1) * d4 M (fun a b c d => ∑ x ∈ range M, Z (i3 1 x b a) (i3 1 x d c)) (C.g2 w) + (-1) * d4 M (fun a b c d => ∑ x ∈ range M, Z (i3 1 x b a) (i3 1 x c d)) (C.g2 w) + (3) * d2 M (fun a b => ∑ x ∈ range M, ∑ y ∈ range M, Z (i3 1 b y x) (i3 1 a y x)) (C.g1 w) + (-3) * d2 M (fun a b => ∑ x ∈ range M, ∑ y ∈ range M, Z (i3 1 b x y) (i3 1 a y x)) (C.g1 w) + (-2) * d4 M (fun a b c d => ∑ x ∈ range M, Z (i3 1 c b x) (i3 1 a d x)) (C.g2 w) + (-1) * d4 M (fun a b c d => ∑ x ∈ range M, Z (i3 1 d b x) (i3 1 a c x)) (C.g2 w) + (2) * d4 M (fun a b c d => ∑ x ∈ range M, Z (i3 1 c x b) (i3 1 a d x)) (C.g2 w) + (1) * d4 M (fun a b c d => ∑ x ∈ range M, Z (i3 1 d x b) (i3 1 a c x)) (C.g2 w) + (2) * d4 M (fun a b c d => ∑ x ∈ range M, Z (i3 1 c b x) (i3 1 a x d)) (C.g2 w) + (1) * d4 M (fun a b c d => ∑ x ∈ range M, Z (i3 1 d b x) (i3 1 a x c)) (C.g2 w) + (-2) * d4 M (fun a b c d => ∑ x ∈ range M, Z (i3 1 c x b) (i3 1 a x d)) (C.g2 w) + (-1) * d4 M (fun a b c d => ∑ x ∈ range M, Z (i3 1 d x b) (i3 1 a x c)) (C.g2 w) := by
  have h : ∀ p < M, ∀ q < M, ∀ r < M, ∀ s < M, ∀ t < M, ∀ u < M, sc (3/2) (Z (i3 1 p q r) (i3 1 s t u) * C.B ((C.c 1 p (C.a 0 q (C.a 0 r w)))) ((C.c 1 s (C.a 0 t (C.a 0 u w))))) + sc (3/2) (Z (i3 1 p q r) (i3 1 s t u) * C.B ((C.c 0 p (C.a 1 q (C.a 1 r w)))) ((C.c 0 s (C.a 1 t (C.a 1 u w))))) + sc (1/2) (Z (i3 1 p q r) (i3 1 s t u) * C.B ((C.c 1 p (C.a 0 q (C.a 1 r w))) + (C.c 1 p (C.a 1 q (C.a 0 r w))) - (C.c 0 p (C.a 0 q (C.a 0 r w)))) ((C.c 1 s (C.a 0 t (C.a 1 u w))) + (C.c 1 s (C.a 1 t (C.a 0 u w))) - (C.c 0 s (C.a 0 t (C.a 0 u w))))) + sc (1/2) (Z (i3 1 p q r) (i3 1 s t u) * C.B ((C.c 0 p (C.a 0 q (C.a 1 r w))) + (C.c 0 p (C.a 1 q (C.a 0 r w))) - (C.c 1 p (C.a 1 q (C.a 1 r w)))) ((C.c 0 s (C.a 0 t (C.a 1 u w))) + (C.c 0 s (C.a 1 t (C.a 0 u w))) - (C.c 1 s (C.a 1 t (C.a 1 u w))))) + sc (3/2) (Z (i3 1 p q r) (i3 1 s t u) * C.B ((C.c 0 r (C.c 0 q (C.a 1 p w)))) ((C.c 0 u (C.c 0 t (C.a 1 s w))))) + sc (3/2) (Z (i3 1 p q r) (i3 1 s t u) * C.B ((C.c 1 r (C.c 1 q (C.a 0 p w)))) ((C.c 1 u (C.c 1 t (C.a 0 s w))))) + sc (1/2) (Z (i3 1 p q r) (i3 1 s t u) * C.B ((C.c 1 r (C.c 0 q (C.a 1 p w))) + (C.c 0 r (C.c 1 q (C.a 1 p w))) - (C.c 0 r (C.c 0 q (C.a 0 p w)))) ((C.c 1 u (C.c 0 t (C.a 1 s w))) + (C.c 0 u (C.c 1 t (C.a 1 s w))) - (C.c 0 u (C.c 0 t (C.a 0 s w))))) + sc (1/2) (Z (i3 1 p q r) (i3 1 s t u) * C.B ((C.c 1 r (C.c 0 q (C.a 0 p w))) + (C.c 0 r (C.c 1 q (C.a 0 p w))) - (C.c 1 r (C.c 1 q (C.a 1 p w)))) ((C.c 1 u (C.c 0 t (C.a 0 s w))) + (C.c 0 u (C.c 1 t (C.a 0 s w))) - (C.c 1 u (C.c 1 t (C.a 1 s w))))) = sc (1) (dl p s * (Z (i3 1 p q r) (i3 1 s t u) * C.g2 w r q u t)) + sc (-1) (dl p s * (Z (i3 1 p q r) (i3 1 s t u) * C.g2 w r q t u)) + sc (3) (dl q t * (dl r u * (Z (i3 1 p q r) (i3 1 s t u) * C.g1 w s p))) + sc (-3) (dl r t * (dl q u * (Z (i3 1 p q r) (i3 1 s t u) * C.g1 w s p))) + sc (-2) (dl r u * (Z (i3 1 p q r) (i3 1 s t u) * C.g2 w s q p t)) + sc (-1) (dl r u * (Z (i3 1 p q r) (i3 1 s t u) * C.g2 w s q t p)) + sc (2) (dl q u * (Z (i3 1 p q r) (i3 1 s t u) * C.g2 w s r p t)) + sc (1) (dl q u * (Z (i3 1 p q r) (i3 1 s t u) * C.g2 w s r t p)) + sc (2) (dl r t * (Z (i3 1 p q r) (i3 1 s t u) * C.g2 w s q p u)) + sc (1) (dl r t * (Z (i3 1 p q r) (i3 1 s t u) * C.g2 w s q u p)) + sc (-2) (dl q t * (Z (i3 1 p q r) (i3 1 s t u) * C.g2 w s r p u)) + sc (-1) (dl q t * (Z (i3 1 p q r) (i3 1 s t u) * C.g2 w s r u p)) := by
    intro p hp q hq r hr s hs t ht u hu
    --> p : ℕ;  hp : p < M;  q : ℕ;  hq : q < M;  r : ℕ;  hr : r < M;  s : ℕ;  hs : s < M;  t : ℕ;  ht : t < M
    --> u : ℕ;  hu : u < M
    rw [C.symm ((C.c 0 r (C.c 0 q (C.a 1 p w)))) ((C.c 0 u (C.c 0 t (C.a 1 s w)))), C.symm ((C.c 1 r (C.c 1 q (C.a 0 p w)))) ((C.c 1 u (C.c 1 t (C.a 0 s w)))), C.symm ((C.c 1 r (C.c 0 q (C.a 1 p w))) + (C.c 0 r (C.c 1 q (C.a 1 p w))) - (C.c 0 r (C.c 0 q (C.a 0 p w)))) ((C.c 1 u (C.c 0 t (C.a 1 s w))) + (C.c 0 u (C.c 1 t (C.a 1 s w))) - (C.c 0 u (C.c 0 t (C.a 0 s w)))), C.symm ((C.c 1 r (C.c 0 q (C.a 0 p w))) + (C.c 0 r (C.c 1 q (C.a 0 p w))) - (C.c 1 r (C.c 1 q (C.a 1 p w)))) ((C.c 1 u (C.c 0 t (C.a 0 s w))) + (C.c 0 u (C.c 1 t (C.a 0 s w))) - (C.c 1 u (C.c 1 t (C.a 1 s w))))]
    simp only [sc, Car.g1, Car.g2, Fin.sum_univ_two, map_add, map_sub, map_neg, map_smul, LinearMap.add_apply, LinearMap.sub_apply, C.adj, C.adj']
    try simp only [C.ac hp hq, C.ac hp hr, C.ac hp hs, C.ac hp ht, C.ac hp hu, C.ac hq hp, C.ac hq hr, C.ac hq hs, C.ac hq ht, C.ac hq hu, C.ac hr hp, C.ac hr hq, C.ac hr hs, C.ac hr ht, C.ac hr hu, C.ac hs hp, C.ac hs hq, C.ac hs hr, C.ac hs ht, C.ac hs hu, C.ac ht hp, C.ac ht hq, C.ac ht hr, C.ac ht hs, C.ac ht hu, C.ac hu hp, C.ac hu hq, C.ac hu hr, C.ac hu hs, C.ac hu ht, C.aa _ q _ p, C.aa _ r _ p, C.aa _ s _ p, C.aa _ t _ p, C.aa _ u _ p, C.aa _ r _ q, C.aa _ s _ q, C.aa _ t _ q, C.aa _ u _ q, C.aa _ s _ r, C.aa _ t _ r, C.aa _ u _ r, C.aa _ t _ s, C.aa _ u _ s, C.aa _ u _ t, C.cc _ q _ p, C.cc _ r _ p, C.cc _ s _ p, C.cc _ t _ p, C.cc _ u _ p, C.cc _ r _ q, C.cc _ s _ q, C.cc _ t _ q, C.cc _ u _ q, C.cc _ s _ r, C.cc _ t _ r, C.cc _ u _ r, C.cc _ t _ s, C.cc _ u _ s, C.cc _ u _ t, dl_comm q p, dl_comm r p, dl_comm s p, dl_comm t p, dl_comm u p, dl_comm r q, dl_comm s q, dl_comm t q, dl_comm u q, dl_comm s r, dl_comm t r, dl_comm u r, dl_comm t s, dl_comm u s, dl_comm u t, map_add, map_sub, map_neg, map_smul, map_zero, smul_eq_mul, if_true, if_false, Fin.reduceEq, zero_smul, zero_sub]
    try ring
  have h := S6_congr (M := M) h
  --> h : (S6 M fun p q r s t u => …) = S6 M fun p q r s t u => …
  simp only [S6_add, S6_mul] at h
  linear_combination h + (1) * re_pqrstu_ps_rqut M (fun p q r s t u => Z (i3 1 p q r) (i3 1 s t u)) (C.g2 w) + (-1) * re_pqrstu_ps_rqtu M (fun p q r s t u => Z (i3 1 p q r) (i3 1 s t u)) (C.g2 w) + (3) * re_pqrstu_ruqt_sp M (fun p q r s t u => Z (i3 1 p q r) (i3 1 s t u)) (C.g1 w) + (-3) * re_pqrstu_qurt_sp M (fun p q r s t u => Z (i3 1 p q r) (i3 1 s t u)) (C.g1 w) + (-2) * re_pqrstu_ru_sqpt M (fun p q r s t u => Z (i3 1 p q r) (i3 1 s t u)) (C.g2 w) + (-1) * re_pqrstu_ru_sqtp M (fun p q r s t u => Z (i3 1 p q r) (i3 1 s t u)) (C.g2 w) + (2) * re_pqrstu_qu_srpt M (fun p q r s t u => Z (i3 1 p q r) (i3 1 s t u)) (C.g2 w) + (1) * re_pqrstu_qu_srtp M (fun p q r s t u => Z (i3 1 p q r) (i3 1 s t u)) (C.g2 w) + (2) * re_pqrstu_rt_sqpu M (fun p q r s t u => Z (i3 1 p q r) (i3 1 s t u)) (C.g2 w) + (1) * re_pqrstu_rt_squp M (fun p q r s t u => Z (i3 1 p q r) (i3 1 s t u)) (C.g2 w) + (-2) * re_pqrstu_qt_srpu M (fun p q r s t u => Z (i3 1 p q r) (i3 1 s t u)) (C.g2 w) + (-1) * re_pqrstu_qt_srup M (fun p q r s t u => Z (i3 1 p q r) (i3 1 s t u)) (C.g2 w)
def K4_T2q (M : ℕ) (Z : T2) (i0 : N1) (i1 : N2) (i2 : N3) (i3 : N4) : ℕ → ℕ → ℕ → ℕ → ℝ := (fun a b c d => sc (1) (∑ x ∈ range M, Z (i3 1 x b a) (i3 1 x d c)) + sc (-1) (∑ x ∈ range M, Z (i3 1 x b a) (i3 1 x c d)) + sc (-2) (∑ x ∈ range M, Z (i3 1 c b x) (i3 1 a d x)) + sc (-1) (∑ x ∈ range M, Z (i3 1 d b x) (i3 1 a c x)) + sc (2) (∑ x ∈ range M, Z (i3 1 c x b) (i3 1 a d x)) + sc (1) (∑ x ∈ range M, Z (i3 1 d x b) (i3 1 a c x)) + sc (2) (∑ x ∈ range M, Z (i3 1 c b x) (i3 1 a x d)) + sc (1) (∑ x ∈ range M, Z (i3 1 d b x) (i3 1 a x c)) + sc (-2) (∑ x ∈ range M, Z (i3 1 c x b) (i3 1 a x d)) + sc (-1) (∑ x ∈ range M, Z (i3 1 d x b) (i3 1 a x c)))
def K2_T2q (M : ℕ) (Z : T2) (i0 : N1) (i1 : N2) (i2 : N3) (i3 : N4) : ℕ → ℕ → ℝ := (fun a b => sc (3) (∑ x ∈ range M, ∑ y ∈ range M, Z (i3 1 b y x) (i3 1 a y x)) + sc (-3) (∑ x ∈ range M, ∑ y ∈ range M, Z (i3 1 b x y) (i3 1 a y x)))
def K0_T2q (M : ℕ) (Z : T2) (i0 : N1) (i1 : N2) (i2 : N3) (i3 : N4) : ℝ := (sc 0 0)
set_option maxHeartbeats 2000000 in
theorem cond_T2q (C : Car W M) (w : W) {Z} (hZ : PsdZ Z) (i0 i1 i2 i3) : 0 ≤ d4 M (K4_T2q M Z i0 i1 i2 i3) (C.g2 w) + d2 M (K2_T2q M Z i0 i1 i2 i3) (C.g1 w) + K0_T2q M Z i0 i1 i2 i3 * C.B w w := by
  have h0 := hZ.gram C.B C.symm C.pos (range M ×ˢ range M ×ˢ range M) (fun (i : ℕ × ℕ × ℕ) => (i3 1 i.1 i.2.1 i.2.2)) (fun (i : ℕ × ℕ × ℕ) => ((C.c 1 i.1 (C.a 0 i.2.1 (C.a 0 i.2.2 w)))))
  --> h0 : 0 ≤ ∑ i ∈ range M ×ˢ range M ×ˢ range M, ∑ j ∈ range M ×ˢ range M ×ˢ range M, Z (i3 1 i.1 i.2.1 i.2.2) (i3 1 j.1 j.2.1 j.2.2) * (C.B ((C.c 1 i.1) ((C.a 0 i.2.1) ((C.a 0 i.2.2) w)))) ((C.c 1 j.1) ((C.a 0 j.2.1) ((C.a 0 j.2.2) w)))
  have h1 := hZ.gram C.B C.symm C.pos (range M ×ˢ range M ×ˢ range M) (fun (i : ℕ × ℕ × ℕ) => (i3 1 i.1 i.2.1 i.2.2)) (fun (i : ℕ × ℕ × ℕ) => ((C.c 0 i.1 (C.a 1 i.2.1 (C.a 1 i.2.2 w)))))
  --> h1 : 0 ≤ ∑ i ∈ range M ×ˢ range M ×ˢ range M, ∑ j ∈ range M ×ˢ range M ×ˢ range M, Z (i3 1 i.1 i.2.1 i.2.2) (i3 1 j.1 j.2.1 j.2.2) * (C.B ((C.c 0 i.1) ((C.a 1 i.2.1) ((C.a 1 i.2.2) w)))) ((C.c 0 j.1) ((C.a 1 j.2.1) ((C.a 1 j.2.2) w)))
  have h2 := hZ.gram C.B C.symm C.pos (range M ×ˢ range M ×ˢ range M) (fun (i : ℕ × ℕ × ℕ) => (i3 1 i.1 i.2.1 i.2.2)) (fun (i : ℕ × ℕ × ℕ) => ((C.c 1 i.1 (C.a 0 i.2.1 (C.a 1 i.2.2 w))) + (C.c 1 i.1 (C.a 1 i.2.1 (C.a 0 i.2.2 w))) - (C.c 0 i.1 (C.a 0 i.2.1 (C.a 0 i.2.2 w)))))
  have h3 := hZ.gram C.B C.symm C.pos (range M ×ˢ range M ×ˢ range M) (fun (i : ℕ × ℕ × ℕ) => (i3 1 i.1 i.2.1 i.2.2)) (fun (i : ℕ × ℕ × ℕ) => ((C.c 0 i.1 (C.a 0 i.2.1 (C.a 1 i.2.2 w))) + (C.c 0 i.1 (C.a 1 i.2.1 (C.a 0 i.2.2 w))) - (C.c 1 i.1 (C.a 1 i.2.1 (C.a 1 i.2.2 w)))))
  have h4 := hZ.gram C.B C.symm C.pos (range M ×ˢ range M ×ˢ range M) (fun (i : ℕ × ℕ × ℕ) => (i3 1 i.1 i.2.1 i.2.2)) (fun (i : ℕ × ℕ × ℕ) => ((C.c 0 i.2.2 (C.c 0 i.2.1 (C.a 1 i.1 w)))))
  --> h4 : 0 ≤ ∑ i ∈ range M ×ˢ range M ×ˢ range M, ∑ j ∈ range M ×ˢ range M ×ˢ range M, Z (i3 1 i.1 i.2.1 i.2.2) (i3 1 j.1 j.2.1 j.2.2) * (C.B ((C.c 0 i.2.2) ((C.c 0 i.2.1) ((C.a 1 i.1) w)))) ((C.c 0 j.2.2) ((C.c 0 j.2.1) ((C.a 1 j.1) w)))
  have h5 := hZ.gram C.B C.symm C.pos (range M ×ˢ range M ×ˢ range M) (fun (i : ℕ × ℕ × ℕ) => (i3 1 i.1 i.2.1 i.2.2)) (fun (i : ℕ × ℕ × ℕ) => ((C.c 1 i.2.2 (C.c 1 i.2.1 (C.a 0 i.1 w)))))
  --> h5 : 0 ≤ ∑ i ∈ range M ×ˢ range M ×ˢ range M, ∑ j ∈ range M ×ˢ range M ×ˢ range M, Z (i3 1 i.1 i.2.1 i.2.2) (i3 1 j.1 j.2.1 j.2.2) * (C.B ((C.c 1 i.2.2) ((C.c 1 i.2.1) ((C.a 0 i.1) w)))) ((C.c 1 j.2.2) ((C.c 1 j.2.1) ((C.a 0 j.1) w)))
  have h6 := hZ.gram C.B C.symm C.pos (range M ×ˢ range M ×ˢ range M) (fun (i : ℕ × ℕ × ℕ) => (i3 1 i.1 i.2.1 i.2.2)) (fun (i : ℕ × ℕ × ℕ) => ((C.c 1 i.2.2 (C.c 0 i.2.1 (C.a 1 i.1 w))) + (C.c 0 i.2.2 (C.c 1 i.2.1 (C.a 1 i.1 w))) - (C.c 0 i.2.2 (C.c 0 i.2.1 (C.a 0 i.1 w)))))
  have h7 := hZ.gram C.B C.symm C.pos (range M ×ˢ range M ×ˢ range M) (fun (i : ℕ × ℕ × ℕ) => (i3 1 i.1 i.2.1 i.2.2)) (fun (i : ℕ × ℕ × ℕ) => ((C.c 1 i.2.2 (C.c 0 i.2.1 (C.a 0 i.1 w))) + (C.c 0 i.2.2 (C.c 1 i.2.1 (C.a 0 i.1 w))) - (C.c 1 i.2.2 (C.c 1 i.2.1 (C.a 1 i.1 w)))))
  have e0 := gram_T2q_T4_T4 C w Z i0 i1 i2 i3
  simp only [sum_disjSum, sum_product, sum_add_distrib, Sum.elim_inl, Sum.elim_inr, sum_range_one, map_zero, LinearMap.zero_apply, mul_zero, sum_const_zero, S6] at h0 h1 h2 h3 h4 h5 h6 h7 e0
  --> h0 : 0 ≤ ∑ x ∈ range M, ∑ x_1 ∈ range M, ∑ x_2 ∈ range M, ∑ x_3 ∈ range M, ∑ x_4 ∈ range M, ∑ x_5 ∈ range M, Z (i3 1 x x_1 x_2) (i3 1 x_3 x_4 x_5) * (C.B ((C.c 1 x) ((C.a 0 x_1) ((C.a 0 x_2) w)))) ((C.c 1 x_3) ((C.a 0 x_4) ((C.a 0 x_5) w)))
  --> h1 : 0 ≤ ∑ x ∈ range M, ∑ x_1 ∈ range M, ∑ x_2 ∈ range M, ∑ x_3 ∈ range M, ∑ x_4 ∈ range M, ∑ x_5 ∈ range M, Z (i3 1 x x_1 x_2) (i3 1 x_3 x_4 x_5) * (C.B ((C.c 0 x) ((C.a 1 x_1) ((C.a 1 x_2) w)))) ((C.c 0 x_3) ((C.a 1 x_4) ((C.a 1 x_5) w)))
  --> h2 : 0 ≤ ∑ x ∈ range M, ∑ x_1 ∈ range M, ∑ x_2 ∈ range M, ∑ x_3 ∈ range M, ∑ x_4 ∈ range M, ∑ x_5 ∈ range M, Z (i3 1 x x_1 x_2) (i3 1 x_3 x_4 x_5) * (C.B ((C.c 1 x) ((C.a 0 x_1) ((C.a 1 x_2) w)) + (C.c 1 x) ((C.a 1 x_1) ((C.a 0 x_2) w)) - (C.c 0 x) ((C.a 0 x_1) ((C.a 0 x_2) w)))) ((C.c 1 x_3) ((C.a 0 x_4) ((C.a 1 x_5) w)) + (C.c 1 x_3) ((C.a 1 x_4) ((C.a 0 x_5) w)) - (C.c 0 x_3) ((C.a 0 x_4) ((C.a 0 x_5) w)))
  --> h3 : 0 ≤ ∑ x ∈ range M, ∑ x_1 ∈ range M, ∑ x_2 ∈ range M, ∑ x_3 ∈ range M, ∑ x_4 ∈ range M, ∑ x_5 ∈ range M, Z (i3 1 x x_1 x_2) (i3 1 x_3 x_4 x_5) * (C.B ((C.c 0 x) ((C.a 0 x_1) ((C.a 1 x_2) w)) + (C.c 0 x) ((C.a 1 x_1) ((C.a 0 x_2) w)) - (C.c 1 x) ((C.a 1 x_1) ((C.a 1 x_2) w)))) ((C.c 0 x_3) ((C.a 0 x_4) ((C.a 1 x_5) w)) + (C.c 0 x_3) ((C.a 1 x_4) ((C.a 0 x_5) w)) - (C.c 1 x_3) ((C.a 1 x_4) ((C.a 1 x_5) w)))
  --> h4 : 0 ≤ ∑ x ∈ range M, ∑ x_1 ∈ range M, ∑ x_2 ∈ range M, ∑ x_3 ∈ range M, ∑ x_4 ∈ range M, ∑ x_5 ∈ range M, Z (i3 1 x x_1 x_2) (i3 1 x_3 x_4 x_5) * (C.B ((C.c 0 x_2) ((C.c 0 x_1) ((C.a 1 x) w)))) ((C.c 0 x_5) ((C.c 0 x_4) ((C.a 1 x_3) w)))
  --> h5 : 0 ≤ ∑ x ∈ range M, ∑ x_1 ∈ range M, ∑ x_2 ∈ range M, ∑ x_3 ∈ range M, ∑ x_4 ∈ range M, ∑ x_5 ∈ range M, Z (i3 1 x x_1 x_2) (i3 1 x_3 x_4 x_5) * (C.B ((C.c 1 x_2) ((C.c 1 x_1) ((C.a 0 x) w)))) ((C.c 1 x_5) ((C.c 1 x_4) ((C.a 0 x_3) w)))
  --> h6 : 0 ≤ ∑ x ∈ range M, ∑ x_1 ∈ range M, ∑ x_2 ∈ range M, ∑ x_3 ∈ range M, ∑ x_4 ∈ range M, ∑ x_5 ∈ range M, Z (i3 1 x x_1 x_2) (i3 1 x_3 x_4 x_5) * (C.B ((C.c 1 x_2) ((C.c 0 x_1) ((C.a 1 x) w)) + (C.c 0 x_2) ((C.c 1 x_1) ((C.a 1 x) w)) - (C.c 0 x_2) ((C.c 0 x_1) ((C.a 0 x) w)))) ((C.c 1 x_5) ((C.c 0 x_4) ((C.a 1 x_3) w)) + (C.c 0 x_5) ((C.c 1 x_4) ((C.a 1 x_3) w)) - (C.c 0 x_5) ((C.c 0 x_4) ((C.a 0 x_3) w)))
  --> h7 : 0 ≤ ∑ x ∈ range M, ∑ x_1 ∈ range M, ∑ x_2 ∈ range M, ∑ x_3 ∈ range M, ∑ x_4 ∈ range M, ∑ x_5 ∈ range M, Z (i3 1 x x_1 x_2) (i3 1 x_3 x_4 x_5) * (C.B ((C.c 1 x_2) ((C.c 0 x_1) ((C.a 0 x) w)) + (C.c 0 x_2) ((C.c 1 x_1) ((C.a 0 x) w)) - (C.c 1 x_2) ((C.c 1 x_1) ((C.a 1 x) w)))) ((C.c 1 x_5) ((C.c 0 x_4) ((C.a 0 x_3) w)) + (C.c 0 x_5) ((C.c 1 x_4) ((C.a 0 x_3) w)) - (C.c 1 x_5) ((C.c 1 x_4) ((C.a 1 x_3) w)))
  unfold K4_T2q K2_T2q K0_T2q; simp only [d4_add, d4_sc, d2_add, d2_sc]; unfold sc
  linear_combination (3/2) * h0 + (3/2) * h1 + (1/2) * h2 + (1/2) * h3 + (3/2) * h4 + (3/2) * h5 + (1/2) * h6 + (1/2) * h7 + e0
lemma zero_T2q {Z i0 i1 i2 i3 bl m z} (h : Labels M Z i1 i2 i3 bl m z) {a b c d} (ha : a < M) (hb : b < M) (hc : c < M) (hd : d < M)
    (ne : 2 * (m a + m b) + (z a + z b) % 2 ≠ 2 * (m c + m d) + (z c + z d) % 2) : K4_T2q M Z i0 i1 i2 i3 a b c d = 0 := by
  unfold K4_T2q
  have e0 : ∑ x ∈ range M, Z (i3 1 x b a) (i3 1 x d c) = 0 := by
    refine sum_eq_zero fun x hx => ?_; rw [mem_range] at hx; by_contra k; obtain ⟨u, v, k⟩ := h.nz _ _ k; have u := (h.l3 1 (by simp) x hx b hb a ha).resolve_left u; have v := (h.l3 1 (by simp) x hx d hd c hc).resolve_left v; /-> x : ℕ;  hx : x < M;  k✝ : ¬Z (i3 1 x b a) (i3 1 x d c) = 0;  u✝ : i3 1 x b a ≠ 0;  v✝ : i3 1 x d c ≠ 0;  k : bl (i3 1 x b a) = bl (i3 1 x d c);  u : bl (i3 1 x b a) + 2 * m x = 20 + 2 * (m b + m a) + (z x + z b + z a) % 2;  v : bl (i3 1 x d c) + 2 * m x = 20 + 2 * (m d + m c) + (z x + z d + z c) % 2  ⊢ False -/ omega
  have e1 : ∑ x ∈ range M, Z (i3 1 x b a) (i3 1 x c d) = 0 := by
    refine sum_eq_zero fun x hx => ?_; rw [mem_range] at hx; by_contra k; obtain ⟨u, v, k⟩ := h.nz _ _ k; have u := (h.l3 1 (by simp) x hx b hb a ha).resolve_left u; have v := (h.l3 1 (by simp) x hx c hc d hd).resolve_left v; /-> x : ℕ;  hx : x < M;  k✝ : ¬Z (i3 1 x b a) (i3 1 x c d) = 0;  u✝ : i3 1 x b a ≠ 0;  v✝ : i3 1 x c d ≠ 0;  k : bl (i3 1 x b a) = bl (i3 1 x c d);  u : bl (i3 1 x b a) + 2 * m x = 20 + 2 * (m b + m a) + (z x + z b + z a) % 2;  v : bl (i3 1 x c d) + 2 * m x = 20 + 2 * (m c + m d) + (z x + z c + z d) % 2  ⊢ False -/ omega
  have e2 : ∑ x ∈ range M, Z (i3 1 c b x) (i3 1 a d x) = 0 := by
    refine sum_eq_zero fun x hx => ?_; rw [mem_range] at hx; by_contra k; obtain ⟨u, v, k⟩ := h.nz _ _ k; have u := (h.l3 1 (by simp) c hc b hb x hx).resolve_left u; have v := (h.l3 1 (by simp) a ha d hd x hx).resolve_left v; /-> x : ℕ;  hx : x < M;  k✝ : ¬Z (i3 1 c b x) (i3 1 a d x) = 0;  u✝ : i3 1 c b x ≠ 0;  v✝ : i3 1 a d x ≠ 0;  k : bl (i3 1 c b x) = bl (i3 1 a d x);  u : bl (i3 1 c b x) + 2 * m c = 20 + 2 * (m b + m x) + (z c + z b + z x) % 2;  v : bl (i3 1 a d x) + 2 * m a = 20 + 2 * (m d + m x) + (z a + z d + z x) % 2  ⊢ False -/ omega
  have e3 : ∑ x ∈ range M, Z (i3 1 d b x) (i3 1 a c x) = 0 := by
    refine sum_eq_zero fun x hx => ?_; rw [mem_range] at hx; by_contra k; obtain ⟨u, v, k⟩ := h.nz _ _ k; have u := (h.l3 1 (by simp) d hd b hb x hx).resolve_left u; have v := (h.l3 1 (by simp) a ha c hc x hx).resolve_left v; /-> x : ℕ;  hx : x < M;  k✝ : ¬Z (i3 1 d b x) (i3 1 a c x) = 0;  u✝ : i3 1 d b x ≠ 0;  v✝ : i3 1 a c x ≠ 0;  k : bl (i3 1 d b x) = bl (i3 1 a c x);  u : bl (i3 1 d b x) + 2 * m d = 20 + 2 * (m b + m x) + (z d + z b + z x) % 2;  v : bl (i3 1 a c x) + 2 * m a = 20 + 2 * (m c + m x) + (z a + z c + z x) % 2  ⊢ False -/ omega
  have e4 : ∑ x ∈ range M, Z (i3 1 c x b) (i3 1 a d x) = 0 := by
    refine sum_eq_zero fun x hx => ?_; rw [mem_range] at hx; by_contra k; obtain ⟨u, v, k⟩ := h.nz _ _ k; have u := (h.l3 1 (by simp) c hc x hx b hb).resolve_left u; have v := (h.l3 1 (by simp) a ha d hd x hx).resolve_left v; /-> x : ℕ;  hx : x < M;  k✝ : ¬Z (i3 1 c x b) (i3 1 a d x) = 0;  u✝ : i3 1 c x b ≠ 0;  v✝ : i3 1 a d x ≠ 0;  k : bl (i3 1 c x b) = bl (i3 1 a d x);  u : bl (i3 1 c x b) + 2 * m c = 20 + 2 * (m x + m b) + (z c + z x + z b) % 2;  v : bl (i3 1 a d x) + 2 * m a = 20 + 2 * (m d + m x) + (z a + z d + z x) % 2  ⊢ False -/ omega
  have e5 : ∑ x ∈ range M, Z (i3 1 d x b) (i3 1 a c x) = 0 := by
    refine sum_eq_zero fun x hx => ?_; rw [mem_range] at hx; by_contra k; obtain ⟨u, v, k⟩ := h.nz _ _ k; have u := (h.l3 1 (by simp) d hd x hx b hb).resolve_left u; have v := (h.l3 1 (by simp) a ha c hc x hx).resolve_left v; /-> x : ℕ;  hx : x < M;  k✝ : ¬Z (i3 1 d x b) (i3 1 a c x) = 0;  u✝ : i3 1 d x b ≠ 0;  v✝ : i3 1 a c x ≠ 0;  k : bl (i3 1 d x b) = bl (i3 1 a c x);  u : bl (i3 1 d x b) + 2 * m d = 20 + 2 * (m x + m b) + (z d + z x + z b) % 2;  v : bl (i3 1 a c x) + 2 * m a = 20 + 2 * (m c + m x) + (z a + z c + z x) % 2  ⊢ False -/ omega
  have e6 : ∑ x ∈ range M, Z (i3 1 c b x) (i3 1 a x d) = 0 := by
    refine sum_eq_zero fun x hx => ?_; rw [mem_range] at hx; by_contra k; obtain ⟨u, v, k⟩ := h.nz _ _ k; have u := (h.l3 1 (by simp) c hc b hb x hx).resolve_left u; have v := (h.l3 1 (by simp) a ha x hx d hd).resolve_left v; /-> x : ℕ;  hx : x < M;  k✝ : ¬Z (i3 1 c b x) (i3 1 a x d) = 0;  u✝ : i3 1 c b x ≠ 0;  v✝ : i3 1 a x d ≠ 0;  k : bl (i3 1 c b x) = bl (i3 1 a x d);  u : bl (i3 1 c b x) + 2 * m c = 20 + 2 * (m b + m x) + (z c + z b + z x) % 2;  v : bl (i3 1 a x d) + 2 * m a = 20 + 2 * (m x + m d) + (z a + z x + z d) % 2  ⊢ False -/ omega
  have e7 : ∑ x ∈ range M, Z (i3 1 d b x) (i3 1 a x c) = 0 := by
    refine sum_eq_zero fun x hx => ?_; rw [mem_range] at hx; by_contra k; obtain ⟨u, v, k⟩ := h.nz _ _ k; have u := (h.l3 1 (by simp) d hd b hb x hx).resolve_left u; have v := (h.l3 1 (by simp) a ha x hx c hc).resolve_left v; /-> x : ℕ;  hx : x < M;  k✝ : ¬Z (i3 1 d b x) (i3 1 a x c) = 0;  u✝ : i3 1 d b x ≠ 0;  v✝ : i3 1 a x c ≠ 0;  k : bl (i3 1 d b x) = bl (i3 1 a x c);  u : bl (i3 1 d b x) + 2 * m d = 20 + 2 * (m b + m x) + (z d + z b + z x) % 2;  v : bl (i3 1 a x c) + 2 * m a = 20 + 2 * (m x + m c) + (z a + z x + z c) % 2  ⊢ False -/ omega
  have e8 : ∑ x ∈ range M, Z (i3 1 c x b) (i3 1 a x d) = 0 := by
    refine sum_eq_zero fun x hx => ?_; rw [mem_range] at hx; by_contra k; obtain ⟨u, v, k⟩ := h.nz _ _ k; have u := (h.l3 1 (by simp) c hc x hx b hb).resolve_left u; have v := (h.l3 1 (by simp) a ha x hx d hd).resolve_left v; /-> x : ℕ;  hx : x < M;  k✝ : ¬Z (i3 1 c x b) (i3 1 a x d) = 0;  u✝ : i3 1 c x b ≠ 0;  v✝ : i3 1 a x d ≠ 0;  k : bl (i3 1 c x b) = bl (i3 1 a x d);  u : bl (i3 1 c x b) + 2 * m c = 20 + 2 * (m x + m b) + (z c + z x + z b) % 2;  v : bl (i3 1 a x d) + 2 * m a = 20 + 2 * (m x + m d) + (z a + z x + z d) % 2  ⊢ False -/ omega
  have e9 : ∑ x ∈ range M, Z (i3 1 d x b) (i3 1 a x c) = 0 := by
    refine sum_eq_zero fun x hx => ?_; rw [mem_range] at hx; by_contra k; obtain ⟨u, v, k⟩ := h.nz _ _ k; have u := (h.l3 1 (by simp) d hd x hx b hb).resolve_left u; have v := (h.l3 1 (by simp) a ha x hx c hc).resolve_left v; /-> x : ℕ;  hx : x < M;  k✝ : ¬Z (i3 1 d x b) (i3 1 a x c) = 0;  u✝ : i3 1 d x b ≠ 0;  v✝ : i3 1 a x c ≠ 0;  k : bl (i3 1 d x b) = bl (i3 1 a x c);  u : bl (i3 1 d x b) + 2 * m d = 20 + 2 * (m x + m b) + (z d + z x + z b) % 2;  v : bl (i3 1 a x c) + 2 * m a = 20 + 2 * (m x + m c) + (z a + z x + z c) % 2  ⊢ False -/ omega
  simp only [e0, e1, e2, e3, e4, e5, e6, e7, e8, e9, sc, mul_zero, add_zero]
lemma re_pqrstu_psqtru_ (M) (Z : ℕ → ℕ → ℕ → ℕ → ℕ → ℕ → ℝ) (G : ℝ) : S6 M (fun p q r s t u => dl r u * (dl q t * (dl p s * (Z p q r s t u * G)))) = (∑ x ∈ range M, ∑ y ∈ range M, ∑ z ∈ range M, Z x y z x y z) * G := by
  unfold S6
  --> ⊢ ∑ p ∈ range M, ∑ q ∈ range M, ∑ r ∈ range M, ∑ s ∈ range M, ∑ t ∈ range M, ∑ u ∈ range M, (fun p q r s t u => …) p q r s t u = …
  simp only [d2, d4, sum_mul]
  --> ⊢ ∑ x ∈ range M, ∑ x_1 ∈ range M, ∑ x_2 ∈ range M, ∑ x_3 ∈ range M, ∑ x_4 ∈ range M, ∑ x_5 ∈ range M, dl x_2 x_5 * (dl x_1 x_4 * (dl x x_3 * (Z x x_1 x_2 x_3 x_4 x_5 * G))) = ∑ x ∈ range M, ∑ x_1 ∈ range M, ∑ i ∈ range M, Z x x_1 i x x_1 i * G
  refine sum_congr rfl fun _ h0 => sum_congr rfl fun _ h1 => sum_congr rfl fun _ h2 => ?_
  --> h0 : x✝² ∈ range M;  h1 : x✝¹ ∈ range M;  h2 : x✝ ∈ range M
  --> ⊢ ∑ x ∈ range M, ∑ x_1 ∈ range M, ∑ x_2 ∈ range M, dl x✝ x_2 * (dl x✝¹ x_1 * (dl x✝² x * (Z x✝² x✝¹ x✝ x x_1 x_2 * G))) = Z x✝² x✝¹ x✝ x✝² x✝¹ x✝ * G
  simp only [sum_dl h0, sum_dl h1, sum_dl h2]
lemma re_pqrstu_qtru_ps (M) (Z : ℕ → ℕ → ℕ → ℕ → ℕ → ℕ → ℝ) (G : ℕ → ℕ → ℝ) : S6 M (fun p q r s t u => dl r u * (dl q t * (Z p q r s t u * G p s))) = d2 M (fun a b => ∑ x ∈ range M, ∑ y ∈ range M, Z a x y b x y) G := by
  unfold S6
  --> ⊢ ∑ p ∈ range M, ∑ q ∈ range M, ∑ r ∈ range M, ∑ s ∈ range M, ∑ t ∈ range M, ∑ u ∈ range M, (fun p q r s t u => …) p q r s t u = …
  conv_lhs => enter [2, _, 2, _]; rw [sum_comm]
  --> ⊢ ∑ x ∈ range M, ∑ x_1 ∈ range M, ∑ y ∈ range M, ∑ x_2 ∈ range M, ∑ t ∈ range M, ∑ u ∈ range M, … x x_1 x_2 y t u = …
  conv_lhs => enter [2, _]; rw [sum_comm]
  --> ⊢ ∑ x ∈ range M, ∑ y ∈ range M, ∑ x_1 ∈ range M, … = …
  simp only [d2, d4, sum_mul]
  --> ⊢ ∑ x ∈ range M, ∑ x_1 ∈ range M, ∑ x_2 ∈ range M, ∑ x_3 ∈ range M, ∑ x_4 ∈ range M, ∑ x_5 ∈ range M, dl x_3 x_5 * (dl x_2 x_4 * (Z x x_2 x_3 x_1 x_4 x_5 * G x x_1)) = ∑ x ∈ range M, ∑ x_1 ∈ range M, ∑ x_2 ∈ range M, ∑ i ∈ range M, Z x x_2 i x_1 x_2 i * G x x_1
  refine sum_congr rfl fun _ h0 => sum_congr rfl fun _ h1 => sum_congr rfl fun _ h2 => sum_congr rfl fun _ h3 => ?_
  --> h0 : x✝³ ∈ range M;  h1 : x✝² ∈ range M;  h2 : x✝¹ ∈ range M;  h3 : x✝ ∈ range M
  --> ⊢ ∑ x ∈ range M, ∑ x_1 ∈ range M, dl x✝ x_1 * (dl x✝¹ x * (Z x✝³ x✝¹ x✝ x✝² x x_1 * G x✝³ x✝²)) = Z x✝³ x✝¹ x✝ x✝² x✝¹ x✝ * G x✝³ x✝²
  simp only [sum_dl h2, sum_dl h3]
lemma re_pqrstu_ps_qrtu (M) (Z : ℕ → ℕ → ℕ → ℕ → ℕ → ℕ → ℝ) (G : ℕ → ℕ → ℕ → ℕ → ℝ) : S6 M (fun p q r s t u => dl p s * (Z p q r s t u * G q r t u)) = d4 M (fun a b c d => ∑ x ∈ range M, Z x a b x c d) G := by
  unfold S6
  --> ⊢ ∑ p ∈ range M, ∑ q ∈ range M, ∑ r ∈ range M, ∑ s ∈ range M, ∑ t ∈ range M, ∑ u ∈ range M, (fun p q r s t u => …) p q r s t u = …
  conv_lhs => rw [sum_comm]
  --> ⊢ ∑ y ∈ range M, ∑ x ∈ range M, ∑ r ∈ range M, ∑ s ∈ range M, ∑ t ∈ range M, ∑ u ∈ range M, … x y r s t u = …
  conv_lhs => enter [2, _]; rw [sum_comm]
  --> ⊢ ∑ x ∈ range M, ∑ y ∈ range M, ∑ x_1 ∈ range M, ∑ s ∈ range M, ∑ t ∈ range M, ∑ u ∈ range M, … x_1 x y s t u = …
  conv_lhs => enter [2, _, 2, _, 2, _]; rw [sum_comm]
  --> ⊢ ∑ x ∈ range M, ∑ x_1 ∈ range M, ∑ x_2 ∈ range M, ∑ y ∈ range M, ∑ x_3 ∈ range M, ∑ u ∈ range M, … x_2 x x_1 x_3 y u = …
  conv_lhs => enter [2, _, 2, _, 2, _, 2, _]; rw [sum_comm]
  --> ⊢ ∑ x ∈ range M, ∑ x_1 ∈ range M, ∑ x_2 ∈ range M, ∑ x_3 ∈ range M, ∑ y ∈ range M, ∑ x_4 ∈ range M, … x_2 x x_1 x_4 x_3 y = …
  conv_lhs => enter [2, _, 2, _]; rw [sum_comm]
  --> ⊢ ∑ x ∈ range M, ∑ x_1 ∈ range M, ∑ y ∈ range M, ∑ x_2 ∈ range M, ∑ y_1 ∈ range M, ∑ x_3 ∈ range M, … x_2 x x_1 x_3 y y_1 = …
  conv_lhs => enter [2, _, 2, _, 2, _]; rw [sum_comm]
  --> ⊢ ∑ x ∈ range M, ∑ x_1 ∈ range M, ∑ x_2 ∈ range M, ∑ y ∈ range M, ∑ x_3 ∈ range M, ∑ x_4 ∈ range M, … x_3 x x_1 x_4 x_2 y = …
  simp only [d2, d4, sum_mul]
  --> ⊢ ∑ x ∈ range M, ∑ x_1 ∈ range M, ∑ x_2 ∈ range M, ∑ x_3 ∈ range M, ∑ x_4 ∈ range M, ∑ x_5 ∈ range M, dl x_4 x_5 * (Z x_4 x x_1 x_5 x_2 x_3 * G x x_1 x_2 x_3) = ∑ x ∈ range M, ∑ x_1 ∈ range M, ∑ x_2 ∈ range M, ∑ x_3 ∈ range M, ∑ i ∈ range M, Z i x x_1 i x_2 x_3 * G x x_1 x_2 x_3
  refine sum_congr rfl fun _ h0 => sum_congr rfl fun _ h1 => sum_congr rfl fun _ h2 => sum_congr rfl fun _ h3 => sum_congr rfl fun _ h4 => ?_
  --> h0 : x✝⁴ ∈ range M;  h1 : x✝³ ∈ range M;  h2 : x✝² ∈ range M;  h3 : x✝¹ ∈ range M;  h4 : x✝ ∈ range M
  --> ⊢ ∑ x ∈ range M, dl x✝ x * (Z x✝ x✝⁴ x✝³ x x✝² x✝¹ * G x✝⁴ x✝³ x✝² x✝¹) = Z x✝ x✝⁴ x✝³ x✝ x✝² x✝¹ * G x✝⁴ x✝³ x✝² x✝¹
  simp only [sum_dl h4]
lemma re_pqrstu_psru_qt (M) (Z : ℕ → ℕ → ℕ → ℕ → ℕ → ℕ → ℝ) (G : ℕ → ℕ → ℝ) : S6 M (fun p q r s t u => dl r u * (dl p s * (Z p q r s t u * G q t))) = d2 M (fun a b => ∑ x ∈ range M, ∑ y ∈ range M, Z x a y x b y) G := by
  unfold S6
  --> ⊢ ∑ p ∈ range M, ∑ q ∈ range M, ∑ r ∈ range M, ∑ s ∈ range M, ∑ t ∈ range M, ∑ u ∈ range M, (fun p q r s t u => …) p q r s t u = …
  conv_lhs => rw [sum_comm]
  --> ⊢ ∑ y ∈ range M, ∑ x ∈ range M, ∑ r ∈ range M, ∑ s ∈ range M, ∑ t ∈ range M, ∑ u ∈ range M, … x y r s t u = …
  conv_lhs => enter [2, _, 2, _, 2, _]; rw [sum_comm]
  --> ⊢ ∑ x ∈ range M, ∑ x_1 ∈ range M, ∑ x_2 ∈ range M, ∑ y ∈ range M, ∑ x_3 ∈ range M, ∑ u ∈ range M, … x_1 x x_2 x_3 y u = …
  conv_lhs => enter [2, _, 2, _]; rw [sum_comm]
  --> ⊢ ∑ x ∈ range M, ∑ x_1 ∈ range M, ∑ y ∈ range M, ∑ x_2 ∈ range M, … = …
  conv_lhs => enter [2, _]; rw [sum_comm]
  --> ⊢ ∑ x ∈ range M, ∑ y ∈ range M, ∑ x_1 ∈ range M, … = …
  simp only [d2, d4, sum_mul]
  --> ⊢ ∑ x ∈ range M, ∑ x_1 ∈ range M, ∑ x_2 ∈ range M, ∑ x_3 ∈ range M, ∑ x_4 ∈ range M, ∑ x_5 ∈ range M, dl x_3 x_5 * (dl x_2 x_4 * (Z x_2 x x_3 x_4 x_1 x_5 * G x x_1)) = ∑ x ∈ range M, ∑ x_1 ∈ range M, ∑ x_2 ∈ range M, ∑ i ∈ range M, Z x_2 x i x_2 x_1 i * G x x_1
  refine sum_congr rfl fun _ h0 => sum_congr rfl fun _ h1 => sum_congr rfl fun _ h2 => sum_congr rfl fun _ h3 => ?_
  --> h0 : x✝³ ∈ range M;  h1 : x✝² ∈ range M;  h2 : x✝¹ ∈ range M;  h3 : x✝ ∈ range M
  --> ⊢ ∑ x ∈ range M, ∑ x_1 ∈ range M, dl x✝ x_1 * (dl x✝¹ x * (Z x✝¹ x✝³ x✝ x x✝² x_1 * G x✝³ x✝²)) = Z x✝¹ x✝³ x✝ x✝¹ x✝² x✝ * G x✝³ x✝²
  simp only [sum_dl h2, sum_dl h3]
lemma re_pqrstu_qt_prsu (M) (Z : ℕ → ℕ → ℕ → ℕ → ℕ → ℕ → ℝ) (G : ℕ → ℕ → ℕ → ℕ → ℝ) : S6 M (fun p q r s t u => dl q t * (Z p q r s t u * G p r s u)) = d4 M (fun a b c d => ∑ x ∈ range M, Z a x b c x d) G := …  -- left out, as it's much like another proof
lemma re_pqrstu_psqt_ru (M) (Z : ℕ → ℕ → ℕ → ℕ → ℕ → ℕ → ℝ) (G : ℕ → ℕ → ℝ) : S6 M (fun p q r s t u => dl q t * (dl p s * (Z p q r s t u * G r u))) = d2 M (fun a b => ∑ x ∈ range M, ∑ y ∈ range M, Z x y a x y b) G := by
  unfold S6
  --> ⊢ ∑ p ∈ range M, ∑ q ∈ range M, ∑ r ∈ range M, ∑ s ∈ range M, ∑ t ∈ range M, ∑ u ∈ range M, (fun p q r s t u => …) p q r s t u = …
  conv_lhs => enter [2, _]; rw [sum_comm]
  --> ⊢ ∑ x ∈ range M, ∑ y ∈ range M, ∑ x_1 ∈ range M, ∑ s ∈ range M, ∑ t ∈ range M, ∑ u ∈ range M, … x x_1 y s t u = …
  conv_lhs => enter [2, _, 2, _, 2, _, 2, _]; rw [sum_comm]
  --> ⊢ ∑ x ∈ range M, ∑ x_1 ∈ range M, ∑ x_2 ∈ range M, ∑ x_3 ∈ range M, ∑ y ∈ range M, ∑ x_4 ∈ range M, … x x_2 x_1 x_3 x_4 y = …
  conv_lhs => rw [sum_comm]
  --> ⊢ ∑ y ∈ range M, ∑ x ∈ range M, ∑ x_1 ∈ range M, ∑ x_2 ∈ range M, ∑ y_1 ∈ range M, ∑ x_3 ∈ range M, … x x_1 y x_2 x_3 y_1 = …
  conv_lhs => enter [2, _, 2, _, 2, _]; rw [sum_comm]
  --> ⊢ ∑ x ∈ range M, ∑ x_1 ∈ range M, ∑ x_2 ∈ range M, ∑ y ∈ range M, ∑ x_3 ∈ range M, ∑ x_4 ∈ range M, … x_1 x_2 x x_3 x_4 y = …
  conv_lhs => enter [2, _, 2, _]; rw [sum_comm]
  --> ⊢ ∑ x ∈ range M, ∑ x_1 ∈ range M, ∑ y ∈ range M, ∑ x_2 ∈ range M, … = …
  conv_lhs => enter [2, _]; rw [sum_comm]
  --> ⊢ ∑ x ∈ range M, ∑ y ∈ range M, ∑ x_1 ∈ range M, … = …
  simp only [d2, d4, sum_mul]
  --> ⊢ ∑ x ∈ range M, ∑ x_1 ∈ range M, ∑ x_2 ∈ range M, ∑ x_3 ∈ range M, ∑ x_4 ∈ range M, ∑ x_5 ∈ range M, dl x_3 x_5 * (dl x_2 x_4 * (Z x_2 x_3 x x_4 x_5 x_1 * G x x_1)) = ∑ x ∈ range M, ∑ x_1 ∈ range M, ∑ x_2 ∈ range M, ∑ i ∈ range M, Z x_2 i x x_2 i x_1 * G x x_1
  refine sum_congr rfl fun _ h0 => sum_congr rfl fun _ h1 => sum_congr rfl fun _ h2 => sum_congr rfl fun _ h3 => ?_
  --> h0 : x✝³ ∈ range M;  h1 : x✝² ∈ range M;  h2 : x✝¹ ∈ range M;  h3 : x✝ ∈ range M
  --> ⊢ ∑ x ∈ range M, ∑ x_1 ∈ range M, dl x✝ x_1 * (dl x✝¹ x * (Z x✝¹ x✝ x✝³ x x_1 x✝² * G x✝³ x✝²)) = Z x✝¹ x✝ x✝³ x✝¹ x✝ x✝² * G x✝³ x✝²
  simp only [sum_dl h2, sum_dl h3]
lemma re_pqrstu_ru_pqst (M) (Z : ℕ → ℕ → ℕ → ℕ → ℕ → ℕ → ℝ) (G : ℕ → ℕ → ℕ → ℕ → ℝ) : S6 M (fun p q r s t u => dl r u * (Z p q r s t u * G p q s t)) = d4 M (fun a b c d => ∑ x ∈ range M, Z a b x c d x) G := …  -- left out, as it's much like another proof
lemma re_pqrstu_psqurt_ (M) (Z : ℕ → ℕ → ℕ → ℕ → ℕ → ℕ → ℝ) (G : ℝ) : S6 M (fun p q r s t u => dl r t * (dl q u * (dl p s * (Z p q r s t u * G)))) = (∑ x ∈ range M, ∑ y ∈ range M, ∑ z ∈ range M, Z x y z x z y) * G := by
  unfold S6
  --> ⊢ ∑ p ∈ range M, ∑ q ∈ range M, ∑ r ∈ range M, ∑ s ∈ range M, ∑ t ∈ range M, ∑ u ∈ range M, (fun p q r s t u => …) p q r s t u = …
  conv_lhs => enter [2, _, 2, _, 2, _, 2, _]; rw [sum_comm]
  --> ⊢ ∑ x ∈ range M, ∑ x_1 ∈ range M, ∑ x_2 ∈ range M, ∑ x_3 ∈ range M, ∑ y ∈ range M, ∑ x_4 ∈ range M, … x x_1 x_2 x_3 x_4 y = …
  simp only [d2, d4, sum_mul]
  --> ⊢ ∑ x ∈ range M, ∑ x_1 ∈ range M, ∑ x_2 ∈ range M, ∑ x_3 ∈ range M, ∑ x_4 ∈ range M, ∑ x_5 ∈ range M, dl x_2 x_5 * (dl x_1 x_4 * (dl x x_3 * (Z x x_1 x_2 x_3 x_5 x_4 * G))) = ∑ x ∈ range M, ∑ x_1 ∈ range M, ∑ i ∈ range M, Z x x_1 i x i x_1 * G
  refine sum_congr rfl fun _ h0 => sum_congr rfl fun _ h1 => sum_congr rfl fun _ h2 => ?_
  --> h0 : x✝² ∈ range M;  h1 : x✝¹ ∈ range M;  h2 : x✝ ∈ range M
  --> ⊢ ∑ x ∈ range M, ∑ x_1 ∈ range M, ∑ x_2 ∈ range M, dl x✝ x_2 * (dl x✝¹ x_1 * (dl x✝² x * (Z x✝² x✝¹ x✝ x x_2 x_1 * G))) = Z x✝² x✝¹ x✝ x✝² x✝ x✝¹ * G
  simp only [sum_dl h0, sum_dl h1, sum_dl h2]
lemma re_pqrstu_qurt_ps (M) (Z : ℕ → ℕ → ℕ → ℕ → ℕ → ℕ → ℝ) (G : ℕ → ℕ → ℝ) : S6 M (fun p q r s t u => dl r t * (dl q u * (Z p q r s t u * G p s))) = d2 M (fun a b => ∑ x ∈ range M, ∑ y ∈ range M, Z a x y b y x) G := …  -- left out, as it's much like another proof
lemma re_pqrstu_psrt_qu (M) (Z : ℕ → ℕ → ℕ → ℕ → ℕ → ℕ → ℝ) (G : ℕ → ℕ → ℝ) : S6 M (fun p q r s t u => dl r t * (dl p s * (Z p q r s t u * G q u))) = d2 M (fun a b => ∑ x ∈ range M, ∑ y ∈ range M, Z x a y x y b) G := by
  unfold S6
  --> ⊢ ∑ p ∈ range M, ∑ q ∈ range M, ∑ r ∈ range M, ∑ s ∈ range M, ∑ t ∈ range M, ∑ u ∈ range M, (fun p q r s t u => …) p q r s t u = …
  conv_lhs => rw [sum_comm]
  --> ⊢ ∑ y ∈ range M, ∑ x ∈ range M, ∑ r ∈ range M, ∑ s ∈ range M, ∑ t ∈ range M, ∑ u ∈ range M, … x y r s t u = …
  conv_lhs => enter [2, _, 2, _, 2, _, 2, _]; rw [sum_comm]
  --> ⊢ ∑ x ∈ range M, ∑ x_1 ∈ range M, ∑ x_2 ∈ range M, ∑ x_3 ∈ range M, ∑ y ∈ range M, ∑ x_4 ∈ range M, … x_1 x x_2 x_3 x_4 y = …
  conv_lhs => enter [2, _, 2, _, 2, _]; rw [sum_comm]
  --> ⊢ ∑ x ∈ range M, ∑ x_1 ∈ range M, ∑ x_2 ∈ range M, ∑ y ∈ range M, ∑ x_3 ∈ range M, … = …
  conv_lhs => enter [2, _, 2, _]; rw [sum_comm]
  --> ⊢ ∑ x ∈ range M, ∑ x_1 ∈ range M, ∑ y ∈ range M, ∑ x_2 ∈ range M, … = …
  conv_lhs => enter [2, _]; rw [sum_comm]
  --> ⊢ ∑ x ∈ range M, ∑ y ∈ range M, ∑ x_1 ∈ range M, … = …
  simp only [d2, d4, sum_mul]
  --> ⊢ ∑ x ∈ range M, ∑ x_1 ∈ range M, ∑ x_2 ∈ range M, ∑ x_3 ∈ range M, ∑ x_4 ∈ range M, ∑ x_5 ∈ range M, dl x_3 x_5 * (dl x_2 x_4 * (Z x_2 x x_3 x_4 x_5 x_1 * G x x_1)) = ∑ x ∈ range M, ∑ x_1 ∈ range M, ∑ x_2 ∈ range M, ∑ i ∈ range M, Z x_2 x i x_2 i x_1 * G x x_1
  refine sum_congr rfl fun _ h0 => sum_congr rfl fun _ h1 => sum_congr rfl fun _ h2 => sum_congr rfl fun _ h3 => ?_
  --> h0 : x✝³ ∈ range M;  h1 : x✝² ∈ range M;  h2 : x✝¹ ∈ range M;  h3 : x✝ ∈ range M
  --> ⊢ ∑ x ∈ range M, ∑ x_1 ∈ range M, dl x✝ x_1 * (dl x✝¹ x * (Z x✝¹ x✝³ x✝ x x_1 x✝² * G x✝³ x✝²)) = Z x✝¹ x✝³ x✝ x✝¹ x✝ x✝² * G x✝³ x✝²
  simp only [sum_dl h2, sum_dl h3]
lemma re_pqrstu_qu_prst (M) (Z : ℕ → ℕ → ℕ → ℕ → ℕ → ℕ → ℝ) (G : ℕ → ℕ → ℕ → ℕ → ℝ) : S6 M (fun p q r s t u => dl q u * (Z p q r s t u * G p r s t)) = d4 M (fun a b c d => ∑ x ∈ range M, Z a x b c d x) G := by
  unfold S6
  --> ⊢ ∑ p ∈ range M, ∑ q ∈ range M, ∑ r ∈ range M, ∑ s ∈ range M, ∑ t ∈ range M, ∑ u ∈ range M, (fun p q r s t u => …) p q r s t u = …
  conv_lhs => enter [2, _]; rw [sum_comm]
  --> ⊢ ∑ x ∈ range M, ∑ y ∈ range M, ∑ x_1 ∈ range M, ∑ s ∈ range M, ∑ t ∈ range M, ∑ u ∈ range M, … x x_1 y s t u = …
  conv_lhs => enter [2, _, 2, _]; rw [sum_comm]
  --> ⊢ ∑ x ∈ range M, ∑ x_1 ∈ range M, ∑ y ∈ range M, ∑ x_2 ∈ range M, ∑ t ∈ range M, ∑ u ∈ range M, … x x_2 x_1 y t u = …
  conv_lhs => enter [2, _, 2, _, 2, _]; rw [sum_comm]
  --> ⊢ ∑ x ∈ range M, ∑ x_1 ∈ range M, ∑ x_2 ∈ range M, ∑ y ∈ range M, ∑ x_3 ∈ range M, ∑ u ∈ range M, … x x_3 x_1 x_2 y u = …
  simp only [d2, d4, sum_mul]
  --> ⊢ ∑ x ∈ range M, ∑ x_1 ∈ range M, ∑ x_2 ∈ range M, ∑ x_3 ∈ range M, ∑ x_4 ∈ range M, ∑ x_5 ∈ range M, dl x_4 x_5 * (Z x x_4 x_1 x_2 x_3 x_5 * G x x_1 x_2 x_3) = ∑ x ∈ range M, ∑ x_1 ∈ range M, ∑ x_2 ∈ range M, ∑ x_3 ∈ range M, ∑ i ∈ range M, Z x i x_1 x_2 x_3 i * G x x_1 x_2 x_3
  refine sum_congr rfl fun _ h0 => sum_congr rfl fun _ h1 => sum_congr rfl fun _ h2 => sum_congr rfl fun _ h3 => sum_congr rfl fun _ h4 => ?_
  --> h0 : x✝⁴ ∈ range M;  h1 : x✝³ ∈ range M;  h2 : x✝² ∈ range M;  h3 : x✝¹ ∈ range M;  h4 : x✝ ∈ range M
  --> ⊢ ∑ x ∈ range M, dl x✝ x * (Z x✝⁴ x✝ x✝³ x✝² x✝¹ x * G x✝⁴ x✝³ x✝² x✝¹) = Z x✝⁴ x✝ x✝³ x✝² x✝¹ x✝ * G x✝⁴ x✝³ x✝² x✝¹
  simp only [sum_dl h4]
lemma re_pqrstu_psqu_rt (M) (Z : ℕ → ℕ → ℕ → ℕ → ℕ → ℕ → ℝ) (G : ℕ → ℕ → ℝ) : S6 M (fun p q r s t u => dl q u * (dl p s * (Z p q r s t u * G r t))) = d2 M (fun a b => ∑ x ∈ range M, ∑ y ∈ range M, Z x y a x b y) G := by
  unfold S6
  --> ⊢ ∑ p ∈ range M, ∑ q ∈ range M, ∑ r ∈ range M, ∑ s ∈ range M, ∑ t ∈ range M, ∑ u ∈ range M, (fun p q r s t u => …) p q r s t u = …
  conv_lhs => enter [2, _]; rw [sum_comm]
  --> ⊢ ∑ x ∈ range M, ∑ y ∈ range M, ∑ x_1 ∈ range M, ∑ s ∈ range M, ∑ t ∈ range M, ∑ u ∈ range M, … x x_1 y s t u = …
  conv_lhs => enter [2, _, 2, _, 2, _]; rw [sum_comm]
  --> ⊢ ∑ x ∈ range M, ∑ x_1 ∈ range M, ∑ x_2 ∈ range M, ∑ y ∈ range M, ∑ x_3 ∈ range M, ∑ u ∈ range M, … x x_2 x_1 x_3 y u = …
  conv_lhs => rw [sum_comm]
  --> ⊢ ∑ y ∈ range M, ∑ x ∈ range M, ∑ x_1 ∈ range M, ∑ y_1 ∈ range M, ∑ x_2 ∈ range M, ∑ u ∈ range M, … x x_1 y x_2 y_1 u = …
  conv_lhs => enter [2, _, 2, _]; rw [sum_comm]
  --> ⊢ ∑ x ∈ range M, ∑ x_1 ∈ range M, ∑ y ∈ range M, ∑ x_2 ∈ range M, ∑ x_3 ∈ range M, ∑ u ∈ range M, … x_1 x_2 x x_3 y u = …
  conv_lhs => enter [2, _]; rw [sum_comm]
  --> ⊢ ∑ x ∈ range M, ∑ y ∈ range M, ∑ x_1 ∈ range M, … = …
  simp only [d2, d4, sum_mul]
  --> ⊢ ∑ x ∈ range M, ∑ x_1 ∈ range M, ∑ x_2 ∈ range M, ∑ x_3 ∈ range M, ∑ x_4 ∈ range M, ∑ x_5 ∈ range M, dl x_3 x_5 * (dl x_2 x_4 * (Z x_2 x_3 x x_4 x_1 x_5 * G x x_1)) = ∑ x ∈ range M, ∑ x_1 ∈ range M, ∑ x_2 ∈ range M, ∑ i ∈ range M, Z x_2 i x x_2 x_1 i * G x x_1
  refine sum_congr rfl fun _ h0 => sum_congr rfl fun _ h1 => sum_congr rfl fun _ h2 => sum_congr rfl fun _ h3 => ?_
  --> h0 : x✝³ ∈ range M;  h1 : x✝² ∈ range M;  h2 : x✝¹ ∈ range M;  h3 : x✝ ∈ range M
  --> ⊢ ∑ x ∈ range M, ∑ x_1 ∈ range M, dl x✝ x_1 * (dl x✝¹ x * (Z x✝¹ x✝ x✝³ x x✝² x_1 * G x✝³ x✝²)) = Z x✝¹ x✝ x✝³ x✝¹ x✝² x✝ * G x✝³ x✝²
  simp only [sum_dl h2, sum_dl h3]
lemma re_pqrstu_rt_pqsu (M) (Z : ℕ → ℕ → ℕ → ℕ → ℕ → ℕ → ℝ) (G : ℕ → ℕ → ℕ → ℕ → ℝ) : S6 M (fun p q r s t u => dl r t * (Z p q r s t u * G p q s u)) = d4 M (fun a b c d => ∑ x ∈ range M, Z a b x c x d) G := by
  unfold S6
  --> ⊢ ∑ p ∈ range M, ∑ q ∈ range M, ∑ r ∈ range M, ∑ s ∈ range M, ∑ t ∈ range M, ∑ u ∈ range M, (fun p q r s t u => …) p q r s t u = …
  conv_lhs => enter [2, _, 2, _]; rw [sum_comm]
  --> ⊢ ∑ x ∈ range M, ∑ x_1 ∈ range M, ∑ y ∈ range M, ∑ x_2 ∈ range M, ∑ t ∈ range M, ∑ u ∈ range M, … x x_1 x_2 y t u = …
  conv_lhs => enter [2, _, 2, _, 2, _, 2, _]; rw [sum_comm]
  --> ⊢ ∑ x ∈ range M, ∑ x_1 ∈ range M, ∑ x_2 ∈ range M, ∑ x_3 ∈ range M, ∑ y ∈ range M, ∑ x_4 ∈ range M, … x x_1 x_3 x_2 x_4 y = …
  conv_lhs => enter [2, _, 2, _, 2, _]; rw [sum_comm]
  --> ⊢ ∑ x ∈ range M, ∑ x_1 ∈ range M, ∑ x_2 ∈ range M, ∑ y ∈ range M, ∑ x_3 ∈ range M, … = …
  simp only [d2, d4, sum_mul]
  --> ⊢ ∑ x ∈ range M, ∑ x_1 ∈ range M, ∑ x_2 ∈ range M, ∑ x_3 ∈ range M, ∑ x_4 ∈ range M, ∑ x_5 ∈ range M, dl x_4 x_5 * (Z x x_1 x_4 x_2 x_5 x_3 * G x x_1 x_2 x_3) = ∑ x ∈ range M, ∑ x_1 ∈ range M, ∑ x_2 ∈ range M, ∑ x_3 ∈ range M, ∑ i ∈ range M, Z x x_1 i x_2 i x_3 * G x x_1 x_2 x_3
  refine sum_congr rfl fun _ h0 => sum_congr rfl fun _ h1 => sum_congr rfl fun _ h2 => sum_congr rfl fun _ h3 => sum_congr rfl fun _ h4 => ?_
  --> h0 : x✝⁴ ∈ range M;  h1 : x✝³ ∈ range M;  h2 : x✝² ∈ range M;  h3 : x✝¹ ∈ range M;  h4 : x✝ ∈ range M
  --> ⊢ ∑ x ∈ range M, dl x✝ x * (Z x✝⁴ x✝³ x✝ x✝² x x✝¹ * G x✝⁴ x✝³ x✝² x✝¹) = Z x✝⁴ x✝³ x✝ x✝² x✝ x✝¹ * G x✝⁴ x✝³ x✝² x✝¹
  simp only [sum_dl h4]
lemma re_pqrstu_ptqsru_ (M) (Z : ℕ → ℕ → ℕ → ℕ → ℕ → ℕ → ℝ) (G : ℝ) : S6 M (fun p q r s t u => dl r u * (dl q s * (dl p t * (Z p q r s t u * G)))) = (∑ x ∈ range M, ∑ y ∈ range M, ∑ z ∈ range M, Z x y z y x z) * G := by
  unfold S6
  --> ⊢ ∑ p ∈ range M, ∑ q ∈ range M, ∑ r ∈ range M, ∑ s ∈ range M, ∑ t ∈ range M, ∑ u ∈ range M, (fun p q r s t u => …) p q r s t u = …
  conv_lhs => enter [2, _, 2, _, 2, _]; rw [sum_comm]
  --> ⊢ ∑ x ∈ range M, ∑ x_1 ∈ range M, ∑ x_2 ∈ range M, ∑ y ∈ range M, ∑ x_3 ∈ range M, ∑ u ∈ range M, … x x_1 x_2 x_3 y u = …
  simp only [d2, d4, sum_mul]
  --> ⊢ ∑ x ∈ range M, ∑ x_1 ∈ range M, ∑ x_2 ∈ range M, ∑ x_3 ∈ range M, ∑ x_4 ∈ range M, ∑ x_5 ∈ range M, dl x_2 x_5 * (dl x_1 x_4 * (dl x x_3 * (Z x x_1 x_2 x_4 x_3 x_5 * G))) = ∑ x ∈ range M, ∑ x_1 ∈ range M, ∑ i ∈ range M, Z x x_1 i x_1 x i * G
  refine sum_congr rfl fun _ h0 => sum_congr rfl fun _ h1 => sum_congr rfl fun _ h2 => ?_
  --> h0 : x✝² ∈ range M;  h1 : x✝¹ ∈ range M;  h2 : x✝ ∈ range M
  --> ⊢ ∑ x ∈ range M, ∑ x_1 ∈ range M, ∑ x_2 ∈ range M, dl x✝ x_2 * (dl x✝¹ x_1 * (dl x✝² x * (Z x✝² x✝¹ x✝ x_1 x x_2 * G))) = Z x✝² x✝¹ x✝ x✝¹ x✝² x✝ * G
  simp only [sum_dl h0, sum_dl h1, sum_dl h2]
lemma re_pqrstu_qsru_pt (M) (Z : ℕ → ℕ → ℕ → ℕ → ℕ → ℕ → ℝ) (G : ℕ → ℕ → ℝ) : S6 M (fun p q r s t u => dl r u * (dl q s * (Z p q r s t u * G p t))) = d2 M (fun a b => ∑ x ∈ range M, ∑ y ∈ range M, Z a x y x b y) G := by
  unfold S6
  --> ⊢ ∑ p ∈ range M, ∑ q ∈ range M, ∑ r ∈ range M, ∑ s ∈ range M, ∑ t ∈ range M, ∑ u ∈ range M, (fun p q r s t u => …) p q r s t u = …
  conv_lhs => enter [2, _, 2, _, 2, _]; rw [sum_comm]
  --> ⊢ ∑ x ∈ range M, ∑ x_1 ∈ range M, ∑ x_2 ∈ range M, ∑ y ∈ range M, ∑ x_3 ∈ range M, ∑ u ∈ range M, … x x_1 x_2 x_3 y u = …
  conv_lhs => enter [2, _, 2, _]; rw [sum_comm]
  --> ⊢ ∑ x ∈ range M, ∑ x_1 ∈ range M, ∑ y ∈ range M, ∑ x_2 ∈ range M, … = …
  conv_lhs => enter [2, _]; rw [sum_comm]
  --> ⊢ ∑ x ∈ range M, ∑ y ∈ range M, ∑ x_1 ∈ range M, … = …
  simp only [d2, d4, sum_mul]
  --> ⊢ ∑ x ∈ range M, ∑ x_1 ∈ range M, ∑ x_2 ∈ range M, ∑ x_3 ∈ range M, ∑ x_4 ∈ range M, ∑ x_5 ∈ range M, dl x_3 x_5 * (dl x_2 x_4 * (Z x x_2 x_3 x_4 x_1 x_5 * G x x_1)) = ∑ x ∈ range M, ∑ x_1 ∈ range M, ∑ x_2 ∈ range M, ∑ i ∈ range M, Z x x_2 i x_2 x_1 i * G x x_1
  refine sum_congr rfl fun _ h0 => sum_congr rfl fun _ h1 => sum_congr rfl fun _ h2 => sum_congr rfl fun _ h3 => ?_
  --> h0 : x✝³ ∈ range M;  h1 : x✝² ∈ range M;  h2 : x✝¹ ∈ range M;  h3 : x✝ ∈ range M
  --> ⊢ ∑ x ∈ range M, ∑ x_1 ∈ range M, dl x✝ x_1 * (dl x✝¹ x * (Z x✝³ x✝¹ x✝ x x✝² x_1 * G x✝³ x✝²)) = Z x✝³ x✝¹ x✝ x✝¹ x✝² x✝ * G x✝³ x✝²
  simp only [sum_dl h2, sum_dl h3]
lemma re_pqrstu_pt_qrsu (M) (Z : ℕ → ℕ → ℕ → ℕ → ℕ → ℕ → ℝ) (G : ℕ → ℕ → ℕ → ℕ → ℝ) : S6 M (fun p q r s t u => dl p t * (Z p q r s t u * G q r s u)) = d4 M (fun a b c d => ∑ x ∈ range M, Z x a b c x d) G := by
  unfold S6
  --> ⊢ ∑ p ∈ range M, ∑ q ∈ range M, ∑ r ∈ range M, ∑ s ∈ range M, ∑ t ∈ range M, ∑ u ∈ range M, (fun p q r s t u => …) p q r s t u = …
  conv_lhs => rw [sum_comm]
  --> ⊢ ∑ y ∈ range M, ∑ x ∈ range M, ∑ r ∈ range M, ∑ s ∈ range M, ∑ t ∈ range M, ∑ u ∈ range M, … x y r s t u = …
  conv_lhs => enter [2, _]; rw [sum_comm]
  --> ⊢ ∑ x ∈ range M, ∑ y ∈ range M, ∑ x_1 ∈ range M, ∑ s ∈ range M, ∑ t ∈ range M, ∑ u ∈ range M, … x_1 x y s t u = …
  conv_lhs => enter [2, _, 2, _]; rw [sum_comm]
  --> ⊢ ∑ x ∈ range M, ∑ x_1 ∈ range M, ∑ y ∈ range M, ∑ x_2 ∈ range M, ∑ t ∈ range M, ∑ u ∈ range M, … x_2 x x_1 y t u = …
  conv_lhs => enter [2, _, 2, _, 2, _, 2, _]; rw [sum_comm]
  --> ⊢ ∑ x ∈ range M, ∑ x_1 ∈ range M, ∑ x_2 ∈ range M, ∑ x_3 ∈ range M, ∑ y ∈ range M, ∑ x_4 ∈ range M, … x_3 x x_1 x_2 x_4 y = …
  conv_lhs => enter [2, _, 2, _, 2, _]; rw [sum_comm]
  --> ⊢ ∑ x ∈ range M, ∑ x_1 ∈ range M, ∑ x_2 ∈ range M, ∑ y ∈ range M, ∑ x_3 ∈ range M, … = …
  simp only [d2, d4, sum_mul]
  --> ⊢ ∑ x ∈ range M, ∑ x_1 ∈ range M, ∑ x_2 ∈ range M, ∑ x_3 ∈ range M, ∑ x_4 ∈ range M, ∑ x_5 ∈ range M, dl x_4 x_5 * (Z x_4 x x_1 x_2 x_5 x_3 * G x x_1 x_2 x_3) = ∑ x ∈ range M, ∑ x_1 ∈ range M, ∑ x_2 ∈ range M, ∑ x_3 ∈ range M, ∑ i ∈ range M, Z i x x_1 x_2 i x_3 * G x x_1 x_2 x_3
  refine sum_congr rfl fun _ h0 => sum_congr rfl fun _ h1 => sum_congr rfl fun _ h2 => sum_congr rfl fun _ h3 => sum_congr rfl fun _ h4 => ?_
  --> h0 : x✝⁴ ∈ range M;  h1 : x✝³ ∈ range M;  h2 : x✝² ∈ range M;  h3 : x✝¹ ∈ range M;  h4 : x✝ ∈ range M
  --> ⊢ ∑ x ∈ range M, dl x✝ x * (Z x✝ x✝⁴ x✝³ x✝² x x✝¹ * G x✝⁴ x✝³ x✝² x✝¹) = Z x✝ x✝⁴ x✝³ x✝² x✝ x✝¹ * G x✝⁴ x✝³ x✝² x✝¹
  simp only [sum_dl h4]
lemma re_pqrstu_ptru_qs (M) (Z : ℕ → ℕ → ℕ → ℕ → ℕ → ℕ → ℝ) (G : ℕ → ℕ → ℝ) : S6 M (fun p q r s t u => dl r u * (dl p t * (Z p q r s t u * G q s))) = d2 M (fun a b => ∑ x ∈ range M, ∑ y ∈ range M, Z x a y b x y) G := by
  unfold S6
  --> ⊢ ∑ p ∈ range M, ∑ q ∈ range M, ∑ r ∈ range M, ∑ s ∈ range M, ∑ t ∈ range M, ∑ u ∈ range M, (fun p q r s t u => …) p q r s t u = …
  conv_lhs => rw [sum_comm]
  --> ⊢ ∑ y ∈ range M, ∑ x ∈ range M, ∑ r ∈ range M, ∑ s ∈ range M, ∑ t ∈ range M, ∑ u ∈ range M, … x y r s t u = …
  conv_lhs => enter [2, _, 2, _]; rw [sum_comm]
  --> ⊢ ∑ x ∈ range M, ∑ x_1 ∈ range M, ∑ y ∈ range M, ∑ x_2 ∈ range M, ∑ t ∈ range M, ∑ u ∈ range M, … x_1 x x_2 y t u = …
  conv_lhs => enter [2, _]; rw [sum_comm]
  --> ⊢ ∑ x ∈ range M, ∑ y ∈ range M, ∑ x_1 ∈ range M, … = …
  simp only [d2, d4, sum_mul]
  --> ⊢ ∑ x ∈ range M, ∑ x_1 ∈ range M, ∑ x_2 ∈ range M, ∑ x_3 ∈ range M, ∑ x_4 ∈ range M, ∑ x_5 ∈ range M, dl x_3 x_5 * (dl x_2 x_4 * (Z x_2 x x_3 x_1 x_4 x_5 * G x x_1)) = ∑ x ∈ range M, ∑ x_1 ∈ range M, ∑ x_2 ∈ range M, ∑ i ∈ range M, Z x_2 x i x_1 x_2 i * G x x_1
  refine sum_congr rfl fun _ h0 => sum_congr rfl fun _ h1 => sum_congr rfl fun _ h2 => sum_congr rfl fun _ h3 => ?_
  --> h0 : x✝³ ∈ range M;  h1 : x✝² ∈ range M;  h2 : x✝¹ ∈ range M;  h3 : x✝ ∈ range M
  --> ⊢ ∑ x ∈ range M, ∑ x_1 ∈ range M, dl x✝ x_1 * (dl x✝¹ x * (Z x✝¹ x✝³ x✝ x✝² x x_1 * G x✝³ x✝²)) = Z x✝¹ x✝³ x✝ x✝² x✝¹ x✝ * G x✝³ x✝²
  simp only [sum_dl h2, sum_dl h3]
lemma re_pqrstu_qs_prtu (M) (Z : ℕ → ℕ → ℕ → ℕ → ℕ → ℕ → ℝ) (G : ℕ → ℕ → ℕ → ℕ → ℝ) : S6 M (fun p q r s t u => dl q s * (Z p q r s t u * G p r t u)) = d4 M (fun a b c d => ∑ x ∈ range M, Z a x b x c d) G := by
  unfold S6
  --> ⊢ ∑ p ∈ range M, ∑ q ∈ range M, ∑ r ∈ range M, ∑ s ∈ range M, ∑ t ∈ range M, ∑ u ∈ range M, (fun p q r s t u => …) p q r s t u = …
  conv_lhs => enter [2, _]; rw [sum_comm]
  --> ⊢ ∑ x ∈ range M, ∑ y ∈ range M, ∑ x_1 ∈ range M, ∑ s ∈ range M, ∑ t ∈ range M, ∑ u ∈ range M, … x x_1 y s t u = …
  conv_lhs => enter [2, _, 2, _, 2, _]; rw [sum_comm]
  --> ⊢ ∑ x ∈ range M, ∑ x_1 ∈ range M, ∑ x_2 ∈ range M, ∑ y ∈ range M, ∑ x_3 ∈ range M, ∑ u ∈ range M, … x x_2 x_1 x_3 y u = …
  conv_lhs => enter [2, _, 2, _, 2, _, 2, _]; rw [sum_comm]
  --> ⊢ ∑ x ∈ range M, ∑ x_1 ∈ range M, ∑ x_2 ∈ range M, ∑ x_3 ∈ range M, ∑ y ∈ range M, ∑ x_4 ∈ range M, … x x_2 x_1 x_4 x_3 y = …
  conv_lhs => enter [2, _, 2, _]; rw [sum_comm]
  --> ⊢ ∑ x ∈ range M, ∑ x_1 ∈ range M, ∑ y ∈ range M, ∑ x_2 ∈ range M, ∑ y_1 ∈ range M, ∑ x_3 ∈ range M, … x x_2 x_1 x_3 y y_1 = …
  conv_lhs => enter [2, _, 2, _, 2, _]; rw [sum_comm]
  --> ⊢ ∑ x ∈ range M, ∑ x_1 ∈ range M, ∑ x_2 ∈ range M, ∑ y ∈ range M, ∑ x_3 ∈ range M, ∑ x_4 ∈ range M, … x x_3 x_1 x_4 x_2 y = …
  simp only [d2, d4, sum_mul]
  --> ⊢ ∑ x ∈ range M, ∑ x_1 ∈ range M, ∑ x_2 ∈ range M, ∑ x_3 ∈ range M, ∑ x_4 ∈ range M, ∑ x_5 ∈ range M, dl x_4 x_5 * (Z x x_4 x_1 x_5 x_2 x_3 * G x x_1 x_2 x_3) = ∑ x ∈ range M, ∑ x_1 ∈ range M, ∑ x_2 ∈ range M, ∑ x_3 ∈ range M, ∑ i ∈ range M, Z x i x_1 i x_2 x_3 * G x x_1 x_2 x_3
  refine sum_congr rfl fun _ h0 => sum_congr rfl fun _ h1 => sum_congr rfl fun _ h2 => sum_congr rfl fun _ h3 => sum_congr rfl fun _ h4 => ?_
  --> h0 : x✝⁴ ∈ range M;  h1 : x✝³ ∈ range M;  h2 : x✝² ∈ range M;  h3 : x✝¹ ∈ range M;  h4 : x✝ ∈ range M
  --> ⊢ ∑ x ∈ range M, dl x✝ x * (Z x✝⁴ x✝ x✝³ x x✝² x✝¹ * G x✝⁴ x✝³ x✝² x✝¹) = Z x✝⁴ x✝ x✝³ x✝ x✝² x✝¹ * G x✝⁴ x✝³ x✝² x✝¹
  simp only [sum_dl h4]
lemma re_pqrstu_ptqs_ru (M) (Z : ℕ → ℕ → ℕ → ℕ → ℕ → ℕ → ℝ) (G : ℕ → ℕ → ℝ) : S6 M (fun p q r s t u => dl q s * (dl p t * (Z p q r s t u * G r u))) = d2 M (fun a b => ∑ x ∈ range M, ∑ y ∈ range M, Z x y a y x b) G := by
  unfold S6
  --> ⊢ ∑ p ∈ range M, ∑ q ∈ range M, ∑ r ∈ range M, ∑ s ∈ range M, ∑ t ∈ range M, ∑ u ∈ range M, (fun p q r s t u => …) p q r s t u = …
  conv_lhs => enter [2, _]; rw [sum_comm]
  --> ⊢ ∑ x ∈ range M, ∑ y ∈ range M, ∑ x_1 ∈ range M, ∑ s ∈ range M, ∑ t ∈ range M, ∑ u ∈ range M, … x x_1 y s t u = …
  conv_lhs => enter [2, _, 2, _, 2, _]; rw [sum_comm]
  --> ⊢ ∑ x ∈ range M, ∑ x_1 ∈ range M, ∑ x_2 ∈ range M, ∑ y ∈ range M, ∑ x_3 ∈ range M, ∑ u ∈ range M, … x x_2 x_1 x_3 y u = …
  conv_lhs => enter [2, _, 2, _, 2, _, 2, _]; rw [sum_comm]
  --> ⊢ ∑ x ∈ range M, ∑ x_1 ∈ range M, ∑ x_2 ∈ range M, ∑ x_3 ∈ range M, ∑ y ∈ range M, ∑ x_4 ∈ range M, … x x_2 x_1 x_4 x_3 y = …
  conv_lhs => rw [sum_comm]
  --> ⊢ ∑ y ∈ range M, ∑ x ∈ range M, ∑ x_1 ∈ range M, ∑ x_2 ∈ range M, ∑ y_1 ∈ range M, ∑ x_3 ∈ range M, … x x_1 y x_3 x_2 y_1 = …
  conv_lhs => enter [2, _, 2, _, 2, _]; rw [sum_comm]
  --> ⊢ ∑ x ∈ range M, ∑ x_1 ∈ range M, ∑ x_2 ∈ range M, ∑ y ∈ range M, ∑ x_3 ∈ range M, ∑ x_4 ∈ range M, … x_1 x_2 x x_4 x_3 y = …
  conv_lhs => enter [2, _, 2, _]; rw [sum_comm]
  --> ⊢ ∑ x ∈ range M, ∑ x_1 ∈ range M, ∑ y ∈ range M, ∑ x_2 ∈ range M, … = …
  conv_lhs => enter [2, _]; rw [sum_comm]
  --> ⊢ ∑ x ∈ range M, ∑ y ∈ range M, ∑ x_1 ∈ range M, … = …
  simp only [d2, d4, sum_mul]
  --> ⊢ ∑ x ∈ range M, ∑ x_1 ∈ range M, ∑ x_2 ∈ range M, ∑ x_3 ∈ range M, ∑ x_4 ∈ range M, ∑ x_5 ∈ range M, dl x_3 x_5 * (dl x_2 x_4 * (Z x_2 x_3 x x_5 x_4 x_1 * G x x_1)) = ∑ x ∈ range M, ∑ x_1 ∈ range M, ∑ x_2 ∈ range M, ∑ i ∈ range M, Z x_2 i x i x_2 x_1 * G x x_1
  refine sum_congr rfl fun _ h0 => sum_congr rfl fun _ h1 => sum_congr rfl fun _ h2 => sum_congr rfl fun _ h3 => ?_
  --> h0 : x✝³ ∈ range M;  h1 : x✝² ∈ range M;  h2 : x✝¹ ∈ range M;  h3 : x✝ ∈ range M
  --> ⊢ ∑ x ∈ range M, ∑ x_1 ∈ range M, dl x✝ x_1 * (dl x✝¹ x * (Z x✝¹ x✝ x✝³ x_1 x x✝² * G x✝³ x✝²)) = Z x✝¹ x✝ x✝³ x✝ x✝¹ x✝² * G x✝³ x✝²
  simp only [sum_dl h2, sum_dl h3]
lemma re_pqrstu_ptqurs_ (M) (Z : ℕ → ℕ → ℕ → ℕ → ℕ → ℕ → ℝ) (G : ℝ) : S6 M (fun p q r s t u => dl r s * (dl q u * (dl p t * (Z p q r s t u * G)))) = (∑ x ∈ range M, ∑ y ∈ range M, ∑ z ∈ range M, Z x y z z x y) * G := by
  unfold S6
  --> ⊢ ∑ p ∈ range M, ∑ q ∈ range M, ∑ r ∈ range M, ∑ s ∈ range M, ∑ t ∈ range M, ∑ u ∈ range M, (fun p q r s t u => …) p q r s t u = …
  conv_lhs => enter [2, _, 2, _, 2, _]; rw [sum_comm]
  --> ⊢ ∑ x ∈ range M, ∑ x_1 ∈ range M, ∑ x_2 ∈ range M, ∑ y ∈ range M, ∑ x_3 ∈ range M, ∑ u ∈ range M, … x x_1 x_2 x_3 y u = …
  conv_lhs => enter [2, _, 2, _, 2, _, 2, _]; rw [sum_comm]
  --> ⊢ ∑ x ∈ range M, ∑ x_1 ∈ range M, ∑ x_2 ∈ range M, ∑ x_3 ∈ range M, ∑ y ∈ range M, ∑ x_4 ∈ range M, … x x_1 x_2 x_4 x_3 y = …
  simp only [d2, d4, sum_mul]
  --> ⊢ ∑ x ∈ range M, ∑ x_1 ∈ range M, ∑ x_2 ∈ range M, ∑ x_3 ∈ range M, ∑ x_4 ∈ range M, ∑ x_5 ∈ range M, dl x_2 x_5 * (dl x_1 x_4 * (dl x x_3 * (Z x x_1 x_2 x_5 x_3 x_4 * G))) = ∑ x ∈ range M, ∑ x_1 ∈ range M, ∑ i ∈ range M, Z x x_1 i i x x_1 * G
  refine sum_congr rfl fun _ h0 => sum_congr rfl fun _ h1 => sum_congr rfl fun _ h2 => ?_
  --> h0 : x✝² ∈ range M;  h1 : x✝¹ ∈ range M;  h2 : x✝ ∈ range M
  --> ⊢ ∑ x ∈ range M, ∑ x_1 ∈ range M, ∑ x_2 ∈ range M, dl x✝ x_2 * (dl x✝¹ x_1 * (dl x✝² x * (Z x✝² x✝¹ x✝ x_2 x x_1 * G))) = Z x✝² x✝¹ x✝ x✝ x✝² x✝¹ * G
  simp only [sum_dl h0, sum_dl h1, sum_dl h2]
lemma re_pqrstu_qurs_pt (M) (Z : ℕ → ℕ → ℕ → ℕ → ℕ → ℕ → ℝ) (G : ℕ → ℕ → ℝ) : S6 M (fun p q r s t u => dl r s * (dl q u * (Z p q r s t u * G p t))) = d2 M (fun a b => ∑ x ∈ range M, ∑ y ∈ range M, Z a x y y b x) G := …  -- left out, as it's much like another proof
lemma re_pqrstu_ptrs_qu (M) (Z : ℕ → ℕ → ℕ → ℕ → ℕ → ℕ → ℝ) (G : ℕ → ℕ → ℝ) : S6 M (fun p q r s t u => dl r s * (dl p t * (Z p q r s t u * G q u))) = d2 M (fun a b => ∑ x ∈ range M, ∑ y ∈ range M, Z x a y y x b) G := by
  unfold S6
  --> ⊢ ∑ p ∈ range M, ∑ q ∈ range M, ∑ r ∈ range M, ∑ s ∈ range M, ∑ t ∈ range M, ∑ u ∈ range M, (fun p q r s t u => …) p q r s t u = …
  conv_lhs => rw [sum_comm]
  --> ⊢ ∑ y ∈ range M, ∑ x ∈ range M, ∑ r ∈ range M, ∑ s ∈ range M, ∑ t ∈ range M, ∑ u ∈ range M, … x y r s t u = …
  conv_lhs => enter [2, _, 2, _, 2, _]; rw [sum_comm]
  --> ⊢ ∑ x ∈ range M, ∑ x_1 ∈ range M, ∑ x_2 ∈ range M, ∑ y ∈ range M, ∑ x_3 ∈ range M, ∑ u ∈ range M, … x_1 x x_2 x_3 y u = …
  conv_lhs => enter [2, _, 2, _, 2, _, 2, _]; rw [sum_comm]
  --> ⊢ ∑ x ∈ range M, ∑ x_1 ∈ range M, ∑ x_2 ∈ range M, ∑ x_3 ∈ range M, ∑ y ∈ range M, ∑ x_4 ∈ range M, … x_1 x x_2 x_4 x_3 y = …
  conv_lhs => enter [2, _, 2, _, 2, _]; rw [sum_comm]
  --> ⊢ ∑ x ∈ range M, ∑ x_1 ∈ range M, ∑ x_2 ∈ range M, ∑ y ∈ range M, ∑ x_3 ∈ range M, … = …
  conv_lhs => enter [2, _, 2, _]; rw [sum_comm]
  --> ⊢ ∑ x ∈ range M, ∑ x_1 ∈ range M, ∑ y ∈ range M, ∑ x_2 ∈ range M, … = …
  conv_lhs => enter [2, _]; rw [sum_comm]
  --> ⊢ ∑ x ∈ range M, ∑ y ∈ range M, ∑ x_1 ∈ range M, … = …
  simp only [d2, d4, sum_mul]
  --> ⊢ ∑ x ∈ range M, ∑ x_1 ∈ range M, ∑ x_2 ∈ range M, ∑ x_3 ∈ range M, ∑ x_4 ∈ range M, ∑ x_5 ∈ range M, dl x_3 x_5 * (dl x_2 x_4 * (Z x_2 x x_3 x_5 x_4 x_1 * G x x_1)) = ∑ x ∈ range M, ∑ x_1 ∈ range M, ∑ x_2 ∈ range M, ∑ i ∈ range M, Z x_2 x i i x_2 x_1 * G x x_1
  refine sum_congr rfl fun _ h0 => sum_congr rfl fun _ h1 => sum_congr rfl fun _ h2 => sum_congr rfl fun _ h3 => ?_
  --> h0 : x✝³ ∈ range M;  h1 : x✝² ∈ range M;  h2 : x✝¹ ∈ range M;  h3 : x✝ ∈ range M
  --> ⊢ ∑ x ∈ range M, ∑ x_1 ∈ range M, dl x✝ x_1 * (dl x✝¹ x * (Z x✝¹ x✝³ x✝ x_1 x x✝² * G x✝³ x✝²)) = Z x✝¹ x✝³ x✝ x✝ x✝¹ x✝² * G x✝³ x✝²
  simp only [sum_dl h2, sum_dl h3]
lemma re_pqrstu_ptqu_rs (M) (Z : ℕ → ℕ → ℕ → ℕ → ℕ → ℕ → ℝ) (G : ℕ → ℕ → ℝ) : S6 M (fun p q r s t u => dl q u * (dl p t * (Z p q r s t u * G r s))) = d2 M (fun a b => ∑ x ∈ range M, ∑ y ∈ range M, Z x y a b x y) G := by
  unfold S6
  --> ⊢ ∑ p ∈ range M, ∑ q ∈ range M, ∑ r ∈ range M, ∑ s ∈ range M, ∑ t ∈ range M, ∑ u ∈ range M, (fun p q r s t u => …) p q r s t u = …
  conv_lhs => enter [2, _]; rw [sum_comm]
  --> ⊢ ∑ x ∈ range M, ∑ y ∈ range M, ∑ x_1 ∈ range M, ∑ s ∈ range M, ∑ t ∈ range M, ∑ u ∈ range M, … x x_1 y s t u = …
  conv_lhs => enter [2, _, 2, _]; rw [sum_comm]
  --> ⊢ ∑ x ∈ range M, ∑ x_1 ∈ range M, ∑ y ∈ range M, ∑ x_2 ∈ range M, ∑ t ∈ range M, ∑ u ∈ range M, … x x_2 x_1 y t u = …
  conv_lhs => rw [sum_comm]
  --> ⊢ ∑ y ∈ range M, ∑ x ∈ range M, ∑ y_1 ∈ range M, ∑ x_1 ∈ range M, ∑ t ∈ range M, ∑ u ∈ range M, … x x_1 y y_1 t u = …
  conv_lhs => enter [2, _]; rw [sum_comm]
  --> ⊢ ∑ x ∈ range M, ∑ y ∈ range M, ∑ x_1 ∈ range M, ∑ x_2 ∈ range M, ∑ t ∈ range M, ∑ u ∈ range M, … x_1 x_2 x y t u = …
  simp only [d2, d4, sum_mul]
  --> ⊢ ∑ x ∈ range M, ∑ x_1 ∈ range M, ∑ x_2 ∈ range M, ∑ x_3 ∈ range M, ∑ x_4 ∈ range M, ∑ x_5 ∈ range M, dl x_3 x_5 * (dl x_2 x_4 * (Z x_2 x_3 x x_1 x_4 x_5 * G x x_1)) = ∑ x ∈ range M, ∑ x_1 ∈ range M, ∑ x_2 ∈ range M, ∑ i ∈ range M, Z x_2 i x x_1 x_2 i * G x x_1
  refine sum_congr rfl fun _ h0 => sum_congr rfl fun _ h1 => sum_congr rfl fun _ h2 => sum_congr rfl fun _ h3 => ?_
  --> h0 : x✝³ ∈ range M;  h1 : x✝² ∈ range M;  h2 : x✝¹ ∈ range M;  h3 : x✝ ∈ range M
  --> ⊢ ∑ x ∈ range M, ∑ x_1 ∈ range M, dl x✝ x_1 * (dl x✝¹ x * (Z x✝¹ x✝ x✝³ x✝² x x_1 * G x✝³ x✝²)) = Z x✝¹ x✝ x✝³ x✝² x✝¹ x✝ * G x✝³ x✝²
  simp only [sum_dl h2, sum_dl h3]
lemma re_pqrstu_puqsrt_ (M) (Z : ℕ → ℕ → ℕ → ℕ → ℕ → ℕ → ℝ) (G : ℝ) : S6 M (fun p q r s t u => dl r t * (dl q s * (dl p u * (Z p q r s t u * G)))) = (∑ x ∈ range M, ∑ y ∈ range M, ∑ z ∈ range M, Z x y z y z x) * G := by
  unfold S6
  --> ⊢ ∑ p ∈ range M, ∑ q ∈ range M, ∑ r ∈ range M, ∑ s ∈ range M, ∑ t ∈ range M, ∑ u ∈ range M, (fun p q r s t u => …) p q r s t u = …
  conv_lhs => enter [2, _, 2, _, 2, _, 2, _]; rw [sum_comm]
  --> ⊢ ∑ x ∈ range M, ∑ x_1 ∈ range M, ∑ x_2 ∈ range M, ∑ x_3 ∈ range M, ∑ y ∈ range M, ∑ x_4 ∈ range M, … x x_1 x_2 x_3 x_4 y = …
  conv_lhs => enter [2, _, 2, _, 2, _]; rw [sum_comm]
  --> ⊢ ∑ x ∈ range M, ∑ x_1 ∈ range M, ∑ x_2 ∈ range M, ∑ y ∈ range M, ∑ x_3 ∈ range M, … = …
  simp only [d2, d4, sum_mul]
  --> ⊢ ∑ x ∈ range M, ∑ x_1 ∈ range M, ∑ x_2 ∈ range M, ∑ x_3 ∈ range M, ∑ x_4 ∈ range M, ∑ x_5 ∈ range M, dl x_2 x_5 * (dl x_1 x_4 * (dl x x_3 * (Z x x_1 x_2 x_4 x_5 x_3 * G))) = ∑ x ∈ range M, ∑ x_1 ∈ range M, ∑ i ∈ range M, Z x x_1 i x_1 i x * G
  refine sum_congr rfl fun _ h0 => sum_congr rfl fun _ h1 => sum_congr rfl fun _ h2 => ?_
  --> h0 : x✝² ∈ range M;  h1 : x✝¹ ∈ range M;  h2 : x✝ ∈ range M
  --> ⊢ ∑ x ∈ range M, ∑ x_1 ∈ range M, ∑ x_2 ∈ range M, dl x✝ x_2 * (dl x✝¹ x_1 * (dl x✝² x * (Z x✝² x✝¹ x✝ x_1 x_2 x * G))) = Z x✝² x✝¹ x✝ x✝¹ x✝ x✝² * G
  simp only [sum_dl h0, sum_dl h1, sum_dl h2]
lemma re_pqrstu_qsrt_pu (M) (Z : ℕ → ℕ → ℕ → ℕ → ℕ → ℕ → ℝ) (G : ℕ → ℕ → ℝ) : S6 M (fun p q r s t u => dl r t * (dl q s * (Z p q r s t u * G p u))) = d2 M (fun a b => ∑ x ∈ range M, ∑ y ∈ range M, Z a x y x y b) G := by
  unfold S6
  --> ⊢ ∑ p ∈ range M, ∑ q ∈ range M, ∑ r ∈ range M, ∑ s ∈ range M, ∑ t ∈ range M, ∑ u ∈ range M, (fun p q r s t u => …) p q r s t u = …
  conv_lhs => enter [2, _, 2, _, 2, _, 2, _]; rw [sum_comm]
  --> ⊢ ∑ x ∈ range M, ∑ x_1 ∈ range M, ∑ x_2 ∈ range M, ∑ x_3 ∈ range M, ∑ y ∈ range M, ∑ x_4 ∈ range M, … x x_1 x_2 x_3 x_4 y = …
  conv_lhs => enter [2, _, 2, _, 2, _]; rw [sum_comm]
  --> ⊢ ∑ x ∈ range M, ∑ x_1 ∈ range M, ∑ x_2 ∈ range M, ∑ y ∈ range M, ∑ x_3 ∈ range M, … = …
  conv_lhs => enter [2, _, 2, _]; rw [sum_comm]
  --> ⊢ ∑ x ∈ range M, ∑ x_1 ∈ range M, ∑ y ∈ range M, ∑ x_2 ∈ range M, … = …
  conv_lhs => enter [2, _]; rw [sum_comm]
  --> ⊢ ∑ x ∈ range M, ∑ y ∈ range M, ∑ x_1 ∈ range M, … = …
  simp only [d2, d4, sum_mul]
  --> ⊢ ∑ x ∈ range M, ∑ x_1 ∈ range M, ∑ x_2 ∈ range M, ∑ x_3 ∈ range M, ∑ x_4 ∈ range M, ∑ x_5 ∈ range M, dl x_3 x_5 * (dl x_2 x_4 * (Z x x_2 x_3 x_4 x_5 x_1 * G x x_1)) = ∑ x ∈ range M, ∑ x_1 ∈ range M, ∑ x_2 ∈ range M, ∑ i ∈ range M, Z x x_2 i x_2 i x_1 * G x x_1
  refine sum_congr rfl fun _ h0 => sum_congr rfl fun _ h1 => sum_congr rfl fun _ h2 => sum_congr rfl fun _ h3 => ?_
  --> h0 : x✝³ ∈ range M;  h1 : x✝² ∈ range M;  h2 : x✝¹ ∈ range M;  h3 : x✝ ∈ range M
  --> ⊢ ∑ x ∈ range M, ∑ x_1 ∈ range M, dl x✝ x_1 * (dl x✝¹ x * (Z x✝³ x✝¹ x✝ x x_1 x✝² * G x✝³ x✝²)) = Z x✝³ x✝¹ x✝ x✝¹ x✝ x✝² * G x✝³ x✝²
  simp only [sum_dl h2, sum_dl h3]
lemma re_pqrstu_purt_qs (M) (Z : ℕ → ℕ → ℕ → ℕ → ℕ → ℕ → ℝ) (G : ℕ → ℕ → ℝ) : S6 M (fun p q r s t u => dl r t * (dl p u * (Z p q r s t u * G q s))) = d2 M (fun a b => ∑ x ∈ range M, ∑ y ∈ range M, Z x a y b y x) G := by
  unfold S6
  --> ⊢ ∑ p ∈ range M, ∑ q ∈ range M, ∑ r ∈ range M, ∑ s ∈ range M, ∑ t ∈ range M, ∑ u ∈ range M, (fun p q r s t u => …) p q r s t u = …
  conv_lhs => rw [sum_comm]
  --> ⊢ ∑ y ∈ range M, ∑ x ∈ range M, ∑ r ∈ range M, ∑ s ∈ range M, ∑ t ∈ range M, ∑ u ∈ range M, … x y r s t u = …
  conv_lhs => enter [2, _, 2, _]; rw [sum_comm]
  --> ⊢ ∑ x ∈ range M, ∑ x_1 ∈ range M, ∑ y ∈ range M, ∑ x_2 ∈ range M, ∑ t ∈ range M, ∑ u ∈ range M, … x_1 x x_2 y t u = …
  conv_lhs => enter [2, _, 2, _, 2, _, 2, _]; rw [sum_comm]
  --> ⊢ ∑ x ∈ range M, ∑ x_1 ∈ range M, ∑ x_2 ∈ range M, ∑ x_3 ∈ range M, ∑ y ∈ range M, ∑ x_4 ∈ range M, … x_1 x x_3 x_2 x_4 y = …
  conv_lhs => enter [2, _]; rw [sum_comm]
  --> ⊢ ∑ x ∈ range M, ∑ y ∈ range M, ∑ x_1 ∈ range M, ∑ x_2 ∈ range M, ∑ y_1 ∈ range M, ∑ x_3 ∈ range M, … x_1 x x_2 y x_3 y_1 = …
  simp only [d2, d4, sum_mul]
  --> ⊢ ∑ x ∈ range M, ∑ x_1 ∈ range M, ∑ x_2 ∈ range M, ∑ x_3 ∈ range M, ∑ x_4 ∈ range M, ∑ x_5 ∈ range M, dl x_3 x_5 * (dl x_2 x_4 * (Z x_2 x x_3 x_1 x_5 x_4 * G x x_1)) = ∑ x ∈ range M, ∑ x_1 ∈ range M, ∑ x_2 ∈ range M, ∑ i ∈ range M, Z x_2 x i x_1 i x_2 * G x x_1
  refine sum_congr rfl fun _ h0 => sum_congr rfl fun _ h1 => sum_congr rfl fun _ h2 => sum_congr rfl fun _ h3 => ?_
  --> h0 : x✝³ ∈ range M;  h1 : x✝² ∈ range M;  h2 : x✝¹ ∈ range M;  h3 : x✝ ∈ range M
  --> ⊢ ∑ x ∈ range M, ∑ x_1 ∈ range M, dl x✝ x_1 * (dl x✝¹ x * (Z x✝¹ x✝³ x✝ x✝² x_1 x * G x✝³ x✝²)) = Z x✝¹ x✝³ x✝ x✝² x✝ x✝¹ * G x✝³ x✝²
  simp only [sum_dl h2, sum_dl h3]
lemma re_pqrstu_puqs_rt (M) (Z : ℕ → ℕ → ℕ → ℕ → ℕ → ℕ → ℝ) (G : ℕ → ℕ → ℝ) : S6 M (fun p q r s t u => dl q s * (dl p u * (Z p q r s t u * G r t))) = d2 M (fun a b => ∑ x ∈ range M, ∑ y ∈ range M, Z x y a y b x) G := …  -- left out, as it's much like another proof
lemma re_pqrstu_puqtrs_ (M) (Z : ℕ → ℕ → ℕ → ℕ → ℕ → ℕ → ℝ) (G : ℝ) : S6 M (fun p q r s t u => dl r s * (dl q t * (dl p u * (Z p q r s t u * G)))) = (∑ x ∈ range M, ∑ y ∈ range M, ∑ z ∈ range M, Z x y z z y x) * G := …  -- left out, as it's much like another proof
lemma re_pqrstu_qtrs_pu (M) (Z : ℕ → ℕ → ℕ → ℕ → ℕ → ℕ → ℝ) (G : ℕ → ℕ → ℝ) : S6 M (fun p q r s t u => dl r s * (dl q t * (Z p q r s t u * G p u))) = d2 M (fun a b => ∑ x ∈ range M, ∑ y ∈ range M, Z a x y y x b) G := by
  unfold S6
  --> ⊢ ∑ p ∈ range M, ∑ q ∈ range M, ∑ r ∈ range M, ∑ s ∈ range M, ∑ t ∈ range M, ∑ u ∈ range M, (fun p q r s t u => …) p q r s t u = …
  conv_lhs => enter [2, _, 2, _, 2, _]; rw [sum_comm]
  --> ⊢ ∑ x ∈ range M, ∑ x_1 ∈ range M, ∑ x_2 ∈ range M, ∑ y ∈ range M, ∑ x_3 ∈ range M, ∑ u ∈ range M, … x x_1 x_2 x_3 y u = …
  conv_lhs => enter [2, _, 2, _, 2, _, 2, _]; rw [sum_comm]
  --> ⊢ ∑ x ∈ range M, ∑ x_1 ∈ range M, ∑ x_2 ∈ range M, ∑ x_3 ∈ range M, ∑ y ∈ range M, ∑ x_4 ∈ range M, … x x_1 x_2 x_4 x_3 y = …
  conv_lhs => enter [2, _, 2, _, 2, _]; rw [sum_comm]
  --> ⊢ ∑ x ∈ range M, ∑ x_1 ∈ range M, ∑ x_2 ∈ range M, ∑ y ∈ range M, ∑ x_3 ∈ range M, … = …
  conv_lhs => enter [2, _, 2, _]; rw [sum_comm]
  --> ⊢ ∑ x ∈ range M, ∑ x_1 ∈ range M, ∑ y ∈ range M, ∑ x_2 ∈ range M, … = …
  conv_lhs => enter [2, _]; rw [sum_comm]
  --> ⊢ ∑ x ∈ range M, ∑ y ∈ range M, ∑ x_1 ∈ range M, … = …
  simp only [d2, d4, sum_mul]
  --> ⊢ ∑ x ∈ range M, ∑ x_1 ∈ range M, ∑ x_2 ∈ range M, ∑ x_3 ∈ range M, ∑ x_4 ∈ range M, ∑ x_5 ∈ range M, dl x_3 x_5 * (dl x_2 x_4 * (Z x x_2 x_3 x_5 x_4 x_1 * G x x_1)) = ∑ x ∈ range M, ∑ x_1 ∈ range M, ∑ x_2 ∈ range M, ∑ i ∈ range M, Z x x_2 i i x_2 x_1 * G x x_1
  refine sum_congr rfl fun _ h0 => sum_congr rfl fun _ h1 => sum_congr rfl fun _ h2 => sum_congr rfl fun _ h3 => ?_
  --> h0 : x✝³ ∈ range M;  h1 : x✝² ∈ range M;  h2 : x✝¹ ∈ range M;  h3 : x✝ ∈ range M
  --> ⊢ ∑ x ∈ range M, ∑ x_1 ∈ range M, dl x✝ x_1 * (dl x✝¹ x * (Z x✝³ x✝¹ x✝ x_1 x x✝² * G x✝³ x✝²)) = Z x✝³ x✝¹ x✝ x✝ x✝¹ x✝² * G x✝³ x✝²
  simp only [sum_dl h2, sum_dl h3]
lemma re_pqrstu_pu_qrts (M) (Z : ℕ → ℕ → ℕ → ℕ → ℕ → ℕ → ℝ) (G : ℕ → ℕ → ℕ → ℕ → ℝ) : S6 M (fun p q r s t u => dl p u * (Z p q r s t u * G q r t s)) = d4 M (fun a b c d => ∑ x ∈ range M, Z x a b d c x) G := by
  unfold S6
  --> ⊢ ∑ p ∈ range M, ∑ q ∈ range M, ∑ r ∈ range M, ∑ s ∈ range M, ∑ t ∈ range M, ∑ u ∈ range M, (fun p q r s t u => …) p q r s t u = …
  conv_lhs => rw [sum_comm]
  --> ⊢ ∑ y ∈ range M, ∑ x ∈ range M, ∑ r ∈ range M, ∑ s ∈ range M, ∑ t ∈ range M, ∑ u ∈ range M, … x y r s t u = …
  conv_lhs => enter [2, _]; rw [sum_comm]
  --> ⊢ ∑ x ∈ range M, ∑ y ∈ range M, ∑ x_1 ∈ range M, ∑ s ∈ range M, ∑ t ∈ range M, ∑ u ∈ range M, … x_1 x y s t u = …
  conv_lhs => enter [2, _, 2, _]; rw [sum_comm]
  --> ⊢ ∑ x ∈ range M, ∑ x_1 ∈ range M, ∑ y ∈ range M, ∑ x_2 ∈ range M, ∑ t ∈ range M, ∑ u ∈ range M, … x_2 x x_1 y t u = …
  conv_lhs => enter [2, _, 2, _, 2, _]; rw [sum_comm]
  --> ⊢ ∑ x ∈ range M, ∑ x_1 ∈ range M, ∑ x_2 ∈ range M, ∑ y ∈ range M, ∑ x_3 ∈ range M, ∑ u ∈ range M, … x_3 x x_1 x_2 y u = …
  conv_lhs => enter [2, _, 2, _]; rw [sum_comm]
  --> ⊢ ∑ x ∈ range M, ∑ x_1 ∈ range M, ∑ y ∈ range M, ∑ x_2 ∈ range M, … = …
  simp only [d2, d4, sum_mul]
  --> ⊢ ∑ x ∈ range M, ∑ x_1 ∈ range M, ∑ x_2 ∈ range M, ∑ x_3 ∈ range M, ∑ x_4 ∈ range M, ∑ x_5 ∈ range M, dl x_4 x_5 * (Z x_4 x x_1 x_3 x_2 x_5 * G x x_1 x_2 x_3) = ∑ x ∈ range M, ∑ x_1 ∈ range M, ∑ x_2 ∈ range M, ∑ x_3 ∈ range M, ∑ i ∈ range M, Z i x x_1 x_3 x_2 i * G x x_1 x_2 x_3
  refine sum_congr rfl fun _ h0 => sum_congr rfl fun _ h1 => sum_congr rfl fun _ h2 => sum_congr rfl fun _ h3 => sum_congr rfl fun _ h4 => ?_
  --> h0 : x✝⁴ ∈ range M;  h1 : x✝³ ∈ range M;  h2 : x✝² ∈ range M;  h3 : x✝¹ ∈ range M;  h4 : x✝ ∈ range M
  --> ⊢ ∑ x ∈ range M, dl x✝ x * (Z x✝ x✝⁴ x✝³ x✝¹ x✝² x * G x✝⁴ x✝³ x✝² x✝¹) = Z x✝ x✝⁴ x✝³ x✝¹ x✝² x✝ * G x✝⁴ x✝³ x✝² x✝¹
  simp only [sum_dl h4]
lemma re_pqrstu_purs_qt (M) (Z : ℕ → ℕ → ℕ → ℕ → ℕ → ℕ → ℝ) (G : ℕ → ℕ → ℝ) : S6 M (fun p q r s t u => dl r s * (dl p u * (Z p q r s t u * G q t))) = d2 M (fun a b => ∑ x ∈ range M, ∑ y ∈ range M, Z x a y y b x) G := …  -- left out, as it's much like another proof
lemma re_pqrstu_puqt_rs (M) (Z : ℕ → ℕ → ℕ → ℕ → ℕ → ℕ → ℝ) (G : ℕ → ℕ → ℝ) : S6 M (fun p q r s t u => dl q t * (dl p u * (Z p q r s t u * G r s))) = d2 M (fun a b => ∑ x ∈ range M, ∑ y ∈ range M, Z x y a b y x) G := by
  unfold S6
  --> ⊢ ∑ p ∈ range M, ∑ q ∈ range M, ∑ r ∈ range M, ∑ s ∈ range M, ∑ t ∈ range M, ∑ u ∈ range M, (fun p q r s t u => …) p q r s t u = …
  conv_lhs => enter [2, _]; rw [sum_comm]
  --> ⊢ ∑ x ∈ range M, ∑ y ∈ range M, ∑ x_1 ∈ range M, ∑ s ∈ range M, ∑ t ∈ range M, ∑ u ∈ range M, … x x_1 y s t u = …
  conv_lhs => enter [2, _, 2, _]; rw [sum_comm]
  --> ⊢ ∑ x ∈ range M, ∑ x_1 ∈ range M, ∑ y ∈ range M, ∑ x_2 ∈ range M, ∑ t ∈ range M, ∑ u ∈ range M, … x x_2 x_1 y t u = …
  conv_lhs => enter [2, _, 2, _, 2, _, 2, _]; rw [sum_comm]
  --> ⊢ ∑ x ∈ range M, ∑ x_1 ∈ range M, ∑ x_2 ∈ range M, ∑ x_3 ∈ range M, ∑ y ∈ range M, ∑ x_4 ∈ range M, … x x_3 x_1 x_2 x_4 y = …
  conv_lhs => rw [sum_comm]
  --> ⊢ ∑ y ∈ range M, ∑ x ∈ range M, ∑ x_1 ∈ range M, ∑ x_2 ∈ range M, ∑ y_1 ∈ range M, ∑ x_3 ∈ range M, … x x_2 y x_1 x_3 y_1 = …
  conv_lhs => enter [2, _]; rw [sum_comm]
  --> ⊢ ∑ x ∈ range M, ∑ y ∈ range M, ∑ x_1 ∈ range M, ∑ x_2 ∈ range M, ∑ y_1 ∈ range M, ∑ x_3 ∈ range M, … x_1 x_2 x y x_3 y_1 = …
  simp only [d2, d4, sum_mul]
  --> ⊢ ∑ x ∈ range M, ∑ x_1 ∈ range M, ∑ x_2 ∈ range M, ∑ x_3 ∈ range M, ∑ x_4 ∈ range M, ∑ x_5 ∈ range M, dl x_3 x_5 * (dl x_2 x_4 * (Z x_2 x_3 x x_1 x_5 x_4 * G x x_1)) = ∑ x ∈ range M, ∑ x_1 ∈ range M, ∑ x_2 ∈ range M, ∑ i ∈ range M, Z x_2 i x x_1 i x_2 * G x x_1
  refine sum_congr rfl fun _ h0 => sum_congr rfl fun _ h1 => sum_congr rfl fun _ h2 => sum_congr rfl fun _ h3 => ?_
  --> h0 : x✝³ ∈ range M;  h1 : x✝² ∈ range M;  h2 : x✝¹ ∈ range M;  h3 : x✝ ∈ range M
  --> ⊢ ∑ x ∈ range M, ∑ x_1 ∈ range M, dl x✝ x_1 * (dl x✝¹ x * (Z x✝¹ x✝ x✝³ x✝² x_1 x * G x✝³ x✝²)) = Z x✝¹ x✝ x✝³ x✝² x✝ x✝¹ * G x✝³ x✝²
  simp only [sum_dl h2, sum_dl h3]
lemma re_pqrstu_rs_pqut (M) (Z : ℕ → ℕ → ℕ → ℕ → ℕ → ℕ → ℝ) (G : ℕ → ℕ → ℕ → ℕ → ℝ) : S6 M (fun p q r s t u => dl r s * (Z p q r s t u * G p q u t)) = d4 M (fun a b c d => ∑ x ∈ range M, Z a b x x d c) G := by
  unfold S6
  --> ⊢ ∑ p ∈ range M, ∑ q ∈ range M, ∑ r ∈ range M, ∑ s ∈ range M, ∑ t ∈ range M, ∑ u ∈ range M, (fun p q r s t u => …) p q r s t u = …
  conv_lhs => enter [2, _, 2, _, 2, _]; rw [sum_comm]
  --> ⊢ ∑ x ∈ range M, ∑ x_1 ∈ range M, ∑ x_2 ∈ range M, ∑ y ∈ range M, ∑ x_3 ∈ range M, ∑ u ∈ range M, … x x_1 x_2 x_3 y u = …
  conv_lhs => enter [2, _, 2, _, 2, _, 2, _]; rw [sum_comm]
  --> ⊢ ∑ x ∈ range M, ∑ x_1 ∈ range M, ∑ x_2 ∈ range M, ∑ x_3 ∈ range M, ∑ y ∈ range M, ∑ x_4 ∈ range M, … x x_1 x_2 x_4 x_3 y = …
  conv_lhs => enter [2, _, 2, _]; rw [sum_comm]
  --> ⊢ ∑ x ∈ range M, ∑ x_1 ∈ range M, ∑ y ∈ range M, ∑ x_2 ∈ range M, ∑ y_1 ∈ range M, ∑ x_3 ∈ range M, … x x_1 x_2 x_3 y y_1 = …
  conv_lhs => enter [2, _, 2, _, 2, _]; rw [sum_comm]
  --> ⊢ ∑ x ∈ range M, ∑ x_1 ∈ range M, ∑ x_2 ∈ range M, ∑ y ∈ range M, ∑ x_3 ∈ range M, ∑ x_4 ∈ range M, … x x_1 x_3 x_4 x_2 y = …
  conv_lhs => enter [2, _, 2, _]; rw [sum_comm]
  --> ⊢ ∑ x ∈ range M, ∑ x_1 ∈ range M, ∑ y ∈ range M, ∑ x_2 ∈ range M, … = …
  simp only [d2, d4, sum_mul]
  --> ⊢ ∑ x ∈ range M, ∑ x_1 ∈ range M, ∑ x_2 ∈ range M, ∑ x_3 ∈ range M, ∑ x_4 ∈ range M, ∑ x_5 ∈ range M, dl x_4 x_5 * (Z x x_1 x_4 x_5 x_3 x_2 * G x x_1 x_2 x_3) = ∑ x ∈ range M, ∑ x_1 ∈ range M, ∑ x_2 ∈ range M, ∑ x_3 ∈ range M, ∑ i ∈ range M, Z x x_1 i i x_3 x_2 * G x x_1 x_2 x_3
  refine sum_congr rfl fun _ h0 => sum_congr rfl fun _ h1 => sum_congr rfl fun _ h2 => sum_congr rfl fun _ h3 => sum_congr rfl fun _ h4 => ?_
  --> h0 : x✝⁴ ∈ range M;  h1 : x✝³ ∈ range M;  h2 : x✝² ∈ range M;  h3 : x✝¹ ∈ range M;  h4 : x✝ ∈ range M
  --> ⊢ ∑ x ∈ range M, dl x✝ x * (Z x✝⁴ x✝³ x✝ x x✝¹ x✝² * G x✝⁴ x✝³ x✝² x✝¹) = Z x✝⁴ x✝³ x✝ x✝ x✝¹ x✝² * G x✝⁴ x✝³ x✝² x✝¹
  simp only [sum_dl h4]
set_option maxHeartbeats 2000000 in
lemma gram_T1_T1_T1 (C : Car W M) (w : W) (Z : T2) (i0 : N1) (i1 : N2) (i2 : N3) (i3 : N4) : 1 * S6 M (fun p q r s t u => Z (i3 2 p q r) (i3 2 s t u) * C.B ((C.a 0 r (C.a 0 q (C.a 0 p w)))) ((C.a 0 u (C.a 0 t (C.a 0 s w))))) + 1 * S6 M (fun p q r s t u => Z (i3 2 p q r) (i3 2 s t u) * C.B ((C.a 1 r (C.a 0 q (C.a 0 p w)))) ((C.a 1 u (C.a 0 t (C.a 0 s w))))) + 1 * S6 M (fun p q r s t u => Z (i3 2 p q r) (i3 2 s t u) * C.B ((C.a 0 r (C.a 1 q (C.a 0 p w)))) ((C.a 0 u (C.a 1 t (C.a 0 s w))))) + 1 * S6 M (fun p q r s t u => Z (i3 2 p q r) (i3 2 s t u) * C.B ((C.a 1 r (C.a 1 q (C.a 0 p w)))) ((C.a 1 u (C.a 1 t (C.a 0 s w))))) + 1 * S6 M (fun p q r s t u => Z (i3 2 p q r) (i3 2 s t u) * C.B ((C.a 0 r (C.a 0 q (C.a 1 p w)))) ((C.a 0 u (C.a 0 t (C.a 1 s w))))) + 1 * S6 M (fun p q r s t u => Z (i3 2 p q r) (i3 2 s t u) * C.B ((C.a 1 r (C.a 0 q (C.a 1 p w)))) ((C.a 1 u (C.a 0 t (C.a 1 s w))))) + 1 * S6 M (fun p q r s t u => Z (i3 2 p q r) (i3 2 s t u) * C.B ((C.a 0 r (C.a 1 q (C.a 1 p w)))) ((C.a 0 u (C.a 1 t (C.a 1 s w))))) + 1 * S6 M (fun p q r s t u => Z (i3 2 p q r) (i3 2 s t u) * C.B ((C.a 1 r (C.a 1 q (C.a 1 p w)))) ((C.a 1 u (C.a 1 t (C.a 1 s w))))) + 1 * S6 M (fun p q r s t u => Z (i3 2 p q r) (i3 2 s t u) * C.B ((C.c 0 p (C.c 0 q (C.c 0 r w)))) ((C.c 0 s (C.c 0 t (C.c 0 u w))))) + 1 * S6 M (fun p q r s t u => Z (i3 2 p q r) (i3 2 s t u) * C.B ((C.c 0 p (C.c 0 q (C.c 1 r w)))) ((C.c 0 s (C.c 0 t (C.c 1 u w))))) + 1 * S6 M (fun p q r s t u => Z (i3 2 p q r) (i3 2 s t u) * C.B ((C.c 0 p (C.c 1 q (C.c 0 r w)))) ((C.c 0 s (C.c 1 t (C.c 0 u w))))) + 1 * S6 M (fun p q r s t u => Z (i3 2 p q r) (i3 2 s t u) * C.B ((C.c 0 p (C.c 1 q (C.c 1 r w)))) ((C.c 0 s (C.c 1 t (C.c 1 u w))))) + 1 * S6 M (fun p q r s t u => Z (i3 2 p q r) (i3 2 s t u) * C.B ((C.c 1 p (C.c 0 q (C.c 0 r w)))) ((C.c 1 s (C.c 0 t (C.c 0 u w))))) + 1 * S6 M (fun p q r s t u => Z (i3 2 p q r) (i3 2 s t u) * C.B ((C.c 1 p (C.c 0 q (C.c 1 r w)))) ((C.c 1 s (C.c 0 t (C.c 1 u w))))) + 1 * S6 M (fun p q r s t u => Z (i3 2 p q r) (i3 2 s t u) * C.B ((C.c 1 p (C.c 1 q (C.c 0 r w)))) ((C.c 1 s (C.c 1 t (C.c 0 u w))))) + 1 * S6 M (fun p q r s t u => Z (i3 2 p q r) (i3 2 s t u) * C.B ((C.c 1 p (C.c 1 q (C.c 1 r w)))) ((C.c 1 s (C.c 1 t (C.c 1 u w))))) =
    (8) * ((∑ x ∈ range M, ∑ y ∈ range M, ∑ z ∈ range M, Z (i3 2 x y z) (i3 2 x y z)) * C.B w w) + (-4) * d2 M (fun a b => ∑ x ∈ range M, ∑ y ∈ range M, Z (i3 2 a x y) (i3 2 b x y)) (C.g1 w) + (2) * d4 M (fun a b c d => ∑ x ∈ range M, Z (i3 2 x a b) (i3 2 x c d)) (C.g2 w) + (-4) * d2 M (fun a b => ∑ x ∈ range M, ∑ y ∈ range M, Z (i3 2 x a y) (i3 2 x b y)) (C.g1 w) + (2) * d4 M (fun a b c d => ∑ x ∈ range M, Z (i3 2 a x b) (i3 2 c x d)) (C.g2 w) + (-4) * d2 M (fun a b => ∑ x ∈ range M, ∑ y ∈ range M, Z (i3 2 x y a) (i3 2 x y b)) (C.g1 w) + (2) * d4 M (fun a b c d => ∑ x ∈ range M, Z (i3 2 a b x … (2408 more characters)
  have h : ∀ p < M, ∀ q < M, ∀ r < M, ∀ s < M, ∀ t < M, ∀ u < M, sc 1 (Z (i3 2 p q r) (i3 2 s t u) * C.B ((C.a 0 r (C.a 0 q (C.a 0 p w)))) ((C.a 0 u (C.a 0 t (C.a 0 s w))))) + sc 1 (Z (i3 2 p q r) (i3 2 s t u) * C.B ((C.a 1 r (C.a 0 q (C.a 0 p w)))) ((C.a 1 u (C.a 0 t (C.a 0 s w))))) + sc 1 (Z (i3 2 p q r) (i3 2 s t u) * C.B ((C.a 0 r (C.a 1 q (C.a 0 p w)))) ((C.a 0 u (C.a 1 t (C.a 0 s w))))) + sc 1 (Z (i3 2 p q r) (i3 2 s t u) * C.B ((C.a 1 r (C.a 1 q (C.a 0 p w)))) ((C.a 1 u (C.a 1 t (C.a 0 s w))))) + sc 1 (Z (i3 2 p q r) (i3 2 s t u) * C.B ((C.a 0 r (C.a 0 q (C.a 1 p w)))) ((C.a 0 u (C.a 0  … (3690 more characters)
    intro p hp q hq r hr s hs t ht u hu
    rw [C.symm ((C.c 0 p (C.c 0 q (C.c 0 r w)))) ((C.c 0 s (C.c 0 t (C.c 0 u w)))), C.symm ((C.c 0 p (C.c 0 q (C.c 1 r w)))) ((C.c 0 s (C.c 0 t (C.c 1 u w)))), C.symm ((C.c 0 p (C.c 1 q (C.c 0 r w)))) ((C.c 0 s (C.c 1 t (C.c 0 u w)))), C.symm ((C.c 0 p (C.c 1 q (C.c 1 r w)))) ((C.c 0 s (C.c 1 t (C.c 1 u w)))), C.symm ((C.c 1 p (C.c 0 q (C.c 0 r w)))) ((C.c 1 s (C.c 0 t (C.c 0 u w)))), C.symm ((C.c 1 p (C.c 0 q (C.c 1 r w)))) ((C.c 1 s (C.c 0 t (C.c 1 u w)))), C.symm ((C.c 1 p (C.c 1 q (C.c 0 r w)))) ((C.c 1 s (C.c 1 t (C.c 0 u w)))), C.symm ((C.c 1 p (C.c 1 q (C.c 1 r w)))) ((C.c 1 s (C.c 1 t (C.c 1 u w))))]
    simp only [sc, Car.g1, Car.g2, Fin.sum_univ_two, map_add, map_sub, map_neg, map_smul, LinearMap.add_apply, LinearMap.sub_apply, C.adj, C.adj']
    try simp only [C.ac hp hq, C.ac hp hr, C.ac hp hs, C.ac hp ht, C.ac hp hu, C.ac hq hp, C.ac hq hr, C.ac hq hs, C.ac hq ht, C.ac hq hu, C.ac hr hp, C.ac hr hq, C.ac hr hs, C.ac hr ht, C.ac hr hu, C.ac hs hp, C.ac hs hq, C.ac hs hr, C.ac hs ht, C.ac hs hu, C.ac ht hp, C.ac ht hq, C.ac ht hr, C.ac ht hs, C.ac ht hu, C.ac hu hp, C.ac hu hq, C.ac hu hr, C.ac hu hs, C.ac hu ht, C.aa _ q _ p, C.aa _ r _ p, C.aa _ s _ p, C.aa _ t _ p, C.aa _ u _ p, C.aa _ r _ q, C.aa _ s _ q, C.aa _ t _ q, C.aa _ u _ q, C.aa _ s _ r, C.aa _ t _ r, C.aa _ u _ r, C.aa _ t _ s, C.aa _ u _ s, C.aa _ u _ t, C.cc _ q _ p, C.cc _ r _ p, C.cc _ s _ p, C.cc _ t _ p, C.cc _ u _ p, C.cc _ r _ q, C.cc _ s _ q, C.cc _ t _ q, C.cc _ u _ q, C.cc _ s _ r, C.cc _ t _ r, C.cc _ u _ r, C.cc _ t _ s, C.cc _ u _ s, C.cc _ u _ t, dl_comm q p, dl_comm r p, dl_comm s p, dl_comm t p, dl_comm u p, dl_comm r q, dl_comm s q, dl_comm t q, dl_comm u q, dl_comm s r, dl_comm t r, dl_comm u r, dl_comm t s, dl_comm u s, dl_comm u t, map_add, map_sub, map_neg, map_smul, map_zero, smul_eq_mul, if_true, if_false, Fin.reduceEq, zero_smul, zero_sub]
    try ring
  have h := S6_congr (M := M) h
  simp only [S6_add, S6_mul] at h
  linear_combination h + (8) * re_pqrstu_psqtru_ M (fun p q r s t u => Z (i3 2 p q r) (i3 2 s t u)) (C.B w w) + (-4) * re_pqrstu_qtru_ps M (fun p q r s t u => Z (i3 2 p q r) (i3 2 s t u)) (C.g1 w) + (2) * re_pqrstu_ps_qrtu M (fun p q r s t u => Z (i3 2 p q r) (i3 2 s t u)) (C.g2 w) + (-4) * re_pqrstu_psru_qt M (fun p q r s t u => Z (i3 2 p q r) (i3 2 s t u)) (C.g1 w) + (2) * re_pqrstu_qt_prsu M (fun p q r s t u => Z (i3 2 p q r) (i3 2 s t u)) (C.g2 w) + (-4) * re_pqrstu_psqt_ru M (fun p q r s t u => Z (i3 2 p q r) (i3 2 s t u)) (C.g1 w) + (2) * re_pqrstu_ru_pqst M (fun p q r s t u => Z (i3 2 p q r) (i3 2 s t u)) (C.g2 w) + (-4) * re_pqrstu_psqurt_ M (fun p q r s t u => Z (i3 2 p q r) (i3 2 s t u)) (C.B w w) + (2) * re_pqrstu_qurt_ps M (fun p q r s t u => Z (i3 2 p q r) (i3 2 s t u)) (C.g1 w) + (2) * re_pqrstu_psrt_qu M (fun p q r s t u => Z (i3 2 p q r) (i3 2 s t u)) (C.g1 w) + (-1) * re_pqrstu_qu_prst M (fun p q r s t u => Z (i3 2 p q r) (i3 2 s t u)) (C.g2 w) + (2) * re_pqrstu_psqu_rt M (fun p q r s t u => Z (i3 2 p q r) (i3 2 s t u)) (C.g1 w) + (-1) * re_pqrstu_rt_pqsu M (fun p q r s t u => Z (i3 2 p q r) (i3 2 s t u)) (C.g2 w) + (-4) * re_pqrstu_ptqsru_ M (fun p q r s t u => Z (i3 2 p q r) (i3 2 s t u)) (C.B w w) + (2) * re_pqrstu_qsru_pt M (fun p q r s t u => Z (i3 2 p q r) (i3 2 s t u)) (C.g1 w) + (-1) * re_pqrstu_pt_qrsu M (fun p q r s t u => Z (i3 2 p q r) (i3 2 s t u)) (C.g2 w) + (2) * re_pqrstu_ptru_qs M (fun p q r s t u => Z (i3 2 p q r) (i3 2 s t u)) (C.g1 w) + (-1) * re_pqrstu_qs_prtu M (fun p q r s t u => Z (i3 2 p q r) (i3 2 s t u)) (C.g2 w) + (2) * re_pqrstu_ptqs_ru M (fun p q r s t u => Z (i3 2 p q r) (i3 2 s t u)) (C.g1 w) + (2) * re_pqrstu_ptqurs_ M (fun p q r s t u => Z (i3 2 p q r) (i3 2 s t u)) (C.B w w) + (-1) * re_pqrstu_qurs_pt M (fun p q r s t u => Z (i3 2 p q r) (i3 2 s t u)) (C.g1 w) + (-1) * re_pqrstu_ptrs_qu M (fun p q r s t u => Z (i3 2 p q r) (i3 2 s t u)) (C.g1 w) + (-1) * re_pqrstu_ptqu_rs M (fun p q r s t u => Z (i3 2 p q r) (i3 2 s t u)) (C.g1 w) + (2) * re_pqrstu_puqsrt_ M (fun p q r s t u => Z (i3 2 p q r) (i3 2 s t u)) (C.B w w) + (-1) * re_pqrstu_qsrt_pu M (fun p q r s t u => Z (i3 2 p q r) (i3 2 s t u)) (C.g1 w) + (-1) * re_pqrstu_purt_qs M (fun p q r s t u => Z (i3 2 p q r) (i3 2 s t u)) (C.g1 w) + (-1) * re_pqrstu_puqs_rt M (fun p q r s t u => Z (i3 2 p q r) (i3 2 s t u)) (C.g1 w) + (-4) * re_pqrstu_puqtrs_ M (fun p q r s t u => Z (i3 2 p q r) (i3 2 s t u)) (C.B w w) + (2) * re_pqrstu_qtrs_pu M (fun p q r s t u => Z (i3 2 p q r) (i3 2 s t u)) (C.g1 w) + (-1) * re_pqrstu_pu_qrts M (fun p q r s t u => Z (i3 2 p q r) (i3 2 s t u)) (C.g2 w) + (2) * re_pqrstu_purs_qt M (fun p q r s t u => Z (i3 2 p q r) (i3 2 s t u)) (C.g1 w) + (2) * re_pqrstu_puqt_rs M (fun p q r s t u => Z (i3 2 p q r) (i3 2 s t u)) (C.g1 w) + (-1) * re_pqrstu_rs_pqut M (fun p q r s t u => Z (i3 2 p q r) (i3 2 s t u)) (C.g2 w)
def K4_T1 (M : ℕ) (Z : T2) (i0 : N1) (i1 : N2) (i2 : N3) (i3 : N4) : ℕ → ℕ → ℕ → ℕ → ℝ := (fun a b c d => sc (2) (∑ x ∈ range M, Z (i3 2 x a b) (i3 2 x c d)) + sc (2) (∑ x ∈ range M, Z (i3 2 a x b) (i3 2 c x d)) + sc (2) (∑ x ∈ range M, Z (i3 2 a b x) (i3 2 c d x)) + sc (-1) (∑ x ∈ range M, Z (i3 2 a x b) (i3 2 c d x)) + sc (-1) (∑ x ∈ range M, Z (i3 2 a b x) (i3 2 c x d)) + sc (-1) (∑ x ∈ range M, Z (i3 2 x a b) (i3 2 c x d)) + sc (-1) (∑ x ∈ range M, Z (i3 2 a x b) (i3 2 x c d)) + sc (-1) (∑ x ∈ range M, Z (i3 2 x a b) (i3 2 d c x)) + sc (-1) (∑ x ∈ range M, Z (i3 2 a b x) (i3 2 x d c)))
def K2_T1 (M : ℕ) (Z : T2) (i0 : N1) (i1 : N2) (i2 : N3) (i3 : N4) : ℕ → ℕ → ℝ := (fun a b => sc (-4) (∑ x ∈ range M, ∑ y ∈ range M, Z (i3 2 a x y) (i3 2 b x y)) + sc (-4) (∑ x ∈ range M, ∑ y ∈ range M, Z (i3 2 x a y) (i3 2 x b y)) + sc (-4) (∑ x ∈ range M, ∑ y ∈ range M, Z (i3 2 x y a) (i3 2 x y b)) + sc (2) (∑ x ∈ range M, ∑ y ∈ range M, Z (i3 2 a x y) (i3 2 b y x)) + sc (2) (∑ x ∈ range M, ∑ y ∈ range M, Z (i3 2 x a y) (i3 2 x y b)) + sc (2) (∑ x ∈ range M, ∑ y ∈ range M, Z (i3 2 x y a) (i3 2 x b y)) + sc (2) (∑ x ∈ range M, ∑ y ∈ range M, Z (i3 2 a x y) (i3 2 x b y)) + sc (2) (∑ x ∈ range M, ∑ y ∈ range M, Z (i3 2 x a y) (i3 2 b x y)) + sc (2) (∑ x ∈ range M, ∑ y ∈ range M, Z (i3 2 x y a) (i3 2 y x b)) + sc (-1) (∑ x ∈ range M, ∑ y ∈ range M, Z (i3 2 a x y) (i3 2 y b x)) + sc (-1) (∑ x ∈ range M, ∑ y ∈ range M, Z (i3 2 x a y) (i3 2 y x b)) + sc (-1) (∑ x ∈ range M, ∑ y ∈ range M, Z (i3 2 x y a) (i3 2 b x y)) + sc (-1) (∑ x ∈ range M, ∑ y ∈ range M, Z (i3 2 a x y) (i3 2 x y b)) + sc (-1) (∑ x ∈ range M, ∑ y ∈ range M, Z (i3 2 x a y) (i3 2 b y x)) + sc (-1) (∑ x ∈ range M, ∑ y ∈ range M, Z (i3 2 x y a) (i3 2 y b x)) + sc (2) (∑ x ∈ range M, ∑ y ∈ range M, Z (i3 2 a x y) (i3 2 y x b)) + sc (2) (∑ x ∈ range M, ∑ y ∈ range M, Z (i3 2 x a y) (i3 2 y b x)) + sc (2) (∑ x ∈ range M, ∑ y ∈ range M, Z (i3 2 x y a) (i3 2 b y x)))
def K0_T1 (M : ℕ) (Z : T2) (i0 : N1) (i1 : N2) (i2 : N3) (i3 : N4) : ℝ := (sc (8) (∑ x ∈ range M, ∑ y ∈ range M, ∑ z ∈ range M, Z (i3 2 x y z) (i3 2 x y z)) + sc (-4) (∑ x ∈ range M, ∑ y ∈ range M, ∑ z ∈ range M, Z (i3 2 x y z) (i3 2 x z y)) + sc (-4) (∑ x ∈ range M, ∑ y ∈ range M, ∑ z ∈ range M, Z (i3 2 x y z) (i3 2 y x z)) + sc (2) (∑ x ∈ range M, ∑ y ∈ range M, ∑ z ∈ range M, Z (i3 2 x y z) (i3 2 z x y)) + sc (2) (∑ x ∈ range M, ∑ y ∈ range M, ∑ z ∈ range M, Z (i3 2 x y z) (i3 2 y z x)) + sc (-4) (∑ x ∈ range M, ∑ y ∈ range M, ∑ z ∈ range M, Z (i3 2 x y z) (i3 2 z y x)))
set_option maxHeartbeats 2000000 in
theorem cond_T1 (C : Car W M) (w : W) {Z} (hZ : PsdZ Z) (i0 i1 i2 i3) : 0 ≤ d4 M (K4_T1 M Z i0 i1 i2 i3) (C.g2 w) + d2 M (K2_T1 M Z i0 i1 i2 i3) (C.g1 w) + K0_T1 M Z i0 i1 i2 i3 * C.B w w := by
  have h0 := hZ.gram C.B C.symm C.pos (range M ×ˢ range M ×ˢ range M) (fun (i : ℕ × ℕ × ℕ) => (i3 2 i.1 i.2.1 i.2.2)) (fun (i : ℕ × ℕ × ℕ) => ((C.a 0 i.2.2 (C.a 0 i.2.1 (C.a 0 i.1 w)))))
  --> h0 : 0 ≤ ∑ i ∈ range M ×ˢ range M ×ˢ range M, ∑ j ∈ range M ×ˢ range M ×ˢ range M, Z (i3 2 i.1 i.2.1 i.2.2) (i3 2 j.1 j.2.1 j.2.2) * (C.B ((C.a 0 i.2.2) ((C.a 0 i.2.1) ((C.a 0 i.1) w)))) ((C.a 0 j.2.2) ((C.a 0 j.2.1) ((C.a 0 j.1) w)))
  have h1 := hZ.gram C.B C.symm C.pos (range M ×ˢ range M ×ˢ range M) (fun (i : ℕ × ℕ × ℕ) => (i3 2 i.1 i.2.1 i.2.2)) (fun (i : ℕ × ℕ × ℕ) => ((C.a 1 i.2.2 (C.a 0 i.2.1 (C.a 0 i.1 w)))))
  --> h1 : 0 ≤ ∑ i ∈ range M ×ˢ range M ×ˢ range M, ∑ j ∈ range M ×ˢ range M ×ˢ range M, Z (i3 2 i.1 i.2.1 i.2.2) (i3 2 j.1 j.2.1 j.2.2) * (C.B ((C.a 1 i.2.2) ((C.a 0 i.2.1) ((C.a 0 i.1) w)))) ((C.a 1 j.2.2) ((C.a 0 j.2.1) ((C.a 0 j.1) w)))
  have h2 := hZ.gram C.B C.symm C.pos (range M ×ˢ range M ×ˢ range M) (fun (i : ℕ × ℕ × ℕ) => (i3 2 i.1 i.2.1 i.2.2)) (fun (i : ℕ × ℕ × ℕ) => ((C.a 0 i.2.2 (C.a 1 i.2.1 (C.a 0 i.1 w)))))
  --> h2 : 0 ≤ ∑ i ∈ range M ×ˢ range M ×ˢ range M, ∑ j ∈ range M ×ˢ range M ×ˢ range M, Z (i3 2 i.1 i.2.1 i.2.2) (i3 2 j.1 j.2.1 j.2.2) * (C.B ((C.a 0 i.2.2) ((C.a 1 i.2.1) ((C.a 0 i.1) w)))) ((C.a 0 j.2.2) ((C.a 1 j.2.1) ((C.a 0 j.1) w)))
  have h3 := hZ.gram C.B C.symm C.pos (range M ×ˢ range M ×ˢ range M) (fun (i : ℕ × ℕ × ℕ) => (i3 2 i.1 i.2.1 i.2.2)) (fun (i : ℕ × ℕ × ℕ) => ((C.a 1 i.2.2 (C.a 1 i.2.1 (C.a 0 i.1 w)))))
  --> h3 : 0 ≤ ∑ i ∈ range M ×ˢ range M ×ˢ range M, ∑ j ∈ range M ×ˢ range M ×ˢ range M, Z (i3 2 i.1 i.2.1 i.2.2) (i3 2 j.1 j.2.1 j.2.2) * (C.B ((C.a 1 i.2.2) ((C.a 1 i.2.1) ((C.a 0 i.1) w)))) ((C.a 1 j.2.2) ((C.a 1 j.2.1) ((C.a 0 j.1) w)))
  have h4 := hZ.gram C.B C.symm C.pos (range M ×ˢ range M ×ˢ range M) (fun (i : ℕ × ℕ × ℕ) => (i3 2 i.1 i.2.1 i.2.2)) (fun (i : ℕ × ℕ × ℕ) => ((C.a 0 i.2.2 (C.a 0 i.2.1 (C.a 1 i.1 w)))))
  --> h4 : 0 ≤ ∑ i ∈ range M ×ˢ range M ×ˢ range M, ∑ j ∈ range M ×ˢ range M ×ˢ range M, Z (i3 2 i.1 i.2.1 i.2.2) (i3 2 j.1 j.2.1 j.2.2) * (C.B ((C.a 0 i.2.2) ((C.a 0 i.2.1) ((C.a 1 i.1) w)))) ((C.a 0 j.2.2) ((C.a 0 j.2.1) ((C.a 1 j.1) w)))
  have h5 := hZ.gram C.B C.symm C.pos (range M ×ˢ range M ×ˢ range M) (fun (i : ℕ × ℕ × ℕ) => (i3 2 i.1 i.2.1 i.2.2)) (fun (i : ℕ × ℕ × ℕ) => ((C.a 1 i.2.2 (C.a 0 i.2.1 (C.a 1 i.1 w)))))
  --> h5 : 0 ≤ ∑ i ∈ range M ×ˢ range M ×ˢ range M, ∑ j ∈ range M ×ˢ range M ×ˢ range M, Z (i3 2 i.1 i.2.1 i.2.2) (i3 2 j.1 j.2.1 j.2.2) * (C.B ((C.a 1 i.2.2) ((C.a 0 i.2.1) ((C.a 1 i.1) w)))) ((C.a 1 j.2.2) ((C.a 0 j.2.1) ((C.a 1 j.1) w)))
  have h6 := hZ.gram C.B C.symm C.pos (range M ×ˢ range M ×ˢ range M) (fun (i : ℕ × ℕ × ℕ) => (i3 2 i.1 i.2.1 i.2.2)) (fun (i : ℕ × ℕ × ℕ) => ((C.a 0 i.2.2 (C.a 1 i.2.1 (C.a 1 i.1 w)))))
  --> h6 : 0 ≤ ∑ i ∈ range M ×ˢ range M ×ˢ range M, ∑ j ∈ range M ×ˢ range M ×ˢ range M, Z (i3 2 i.1 i.2.1 i.2.2) (i3 2 j.1 j.2.1 j.2.2) * (C.B ((C.a 0 i.2.2) ((C.a 1 i.2.1) ((C.a 1 i.1) w)))) ((C.a 0 j.2.2) ((C.a 1 j.2.1) ((C.a 1 j.1) w)))
  have h7 := hZ.gram C.B C.symm C.pos (range M ×ˢ range M ×ˢ range M) (fun (i : ℕ × ℕ × ℕ) => (i3 2 i.1 i.2.1 i.2.2)) (fun (i : ℕ × ℕ × ℕ) => ((C.a 1 i.2.2 (C.a 1 i.2.1 (C.a 1 i.1 w)))))
  --> h7 : 0 ≤ ∑ i ∈ range M ×ˢ range M ×ˢ range M, ∑ j ∈ range M ×ˢ range M ×ˢ range M, Z (i3 2 i.1 i.2.1 i.2.2) (i3 2 j.1 j.2.1 j.2.2) * (C.B ((C.a 1 i.2.2) ((C.a 1 i.2.1) ((C.a 1 i.1) w)))) ((C.a 1 j.2.2) ((C.a 1 j.2.1) ((C.a 1 j.1) w)))
  have h8 := hZ.gram C.B C.symm C.pos (range M ×ˢ range M ×ˢ range M) (fun (i : ℕ × ℕ × ℕ) => (i3 2 i.1 i.2.1 i.2.2)) (fun (i : ℕ × ℕ × ℕ) => ((C.c 0 i.1 (C.c 0 i.2.1 (C.c 0 i.2.2 w)))))
  --> h8 : 0 ≤ ∑ i ∈ range M ×ˢ range M ×ˢ range M, ∑ j ∈ range M ×ˢ range M ×ˢ range M, Z (i3 2 i.1 i.2.1 i.2.2) (i3 2 j.1 j.2.1 j.2.2) * (C.B ((C.c 0 i.1) ((C.c 0 i.2.1) ((C.c 0 i.2.2) w)))) ((C.c 0 j.1) ((C.c 0 j.2.1) ((C.c 0 j.2.2) w)))
  have h9 := hZ.gram C.B C.symm C.pos (range M ×ˢ range M ×ˢ range M) (fun (i : ℕ × ℕ × ℕ) => (i3 2 i.1 i.2.1 i.2.2)) (fun (i : ℕ × ℕ × ℕ) => ((C.c 0 i.1 (C.c 0 i.2.1 (C.c 1 i.2.2 w)))))
  --> h9 : 0 ≤ ∑ i ∈ range M ×ˢ range M ×ˢ range M, ∑ j ∈ range M ×ˢ range M ×ˢ range M, Z (i3 2 i.1 i.2.1 i.2.2) (i3 2 j.1 j.2.1 j.2.2) * (C.B ((C.c 0 i.1) ((C.c 0 i.2.1) ((C.c 1 i.2.2) w)))) ((C.c 0 j.1) ((C.c 0 j.2.1) ((C.c 1 j.2.2) w)))
  have h10 := hZ.gram C.B C.symm C.pos (range M ×ˢ range M ×ˢ range M) (fun (i : ℕ × ℕ × ℕ) => (i3 2 i.1 i.2.1 i.2.2)) (fun (i : ℕ × ℕ × ℕ) => ((C.c 0 i.1 (C.c 1 i.2.1 (C.c 0 i.2.2 w)))))
  --> h10 : 0 ≤ ∑ i ∈ range M ×ˢ range M ×ˢ range M, ∑ j ∈ range M ×ˢ range M ×ˢ range M, Z (i3 2 i.1 i.2.1 i.2.2) (i3 2 j.1 j.2.1 j.2.2) * (C.B ((C.c 0 i.1) ((C.c 1 i.2.1) ((C.c 0 i.2.2) w)))) ((C.c 0 j.1) ((C.c 1 j.2.1) ((C.c 0 j.2.2) w)))
  have h11 := hZ.gram C.B C.symm C.pos (range M ×ˢ range M ×ˢ range M) (fun (i : ℕ × ℕ × ℕ) => (i3 2 i.1 i.2.1 i.2.2)) (fun (i : ℕ × ℕ × ℕ) => ((C.c 0 i.1 (C.c 1 i.2.1 (C.c 1 i.2.2 w)))))
  --> h11 : 0 ≤ ∑ i ∈ range M ×ˢ range M ×ˢ range M, ∑ j ∈ range M ×ˢ range M ×ˢ range M, Z (i3 2 i.1 i.2.1 i.2.2) (i3 2 j.1 j.2.1 j.2.2) * (C.B ((C.c 0 i.1) ((C.c 1 i.2.1) ((C.c 1 i.2.2) w)))) ((C.c 0 j.1) ((C.c 1 j.2.1) ((C.c 1 j.2.2) w)))
  have h12 := hZ.gram C.B C.symm C.pos (range M ×ˢ range M ×ˢ range M) (fun (i : ℕ × ℕ × ℕ) => (i3 2 i.1 i.2.1 i.2.2)) (fun (i : ℕ × ℕ × ℕ) => ((C.c 1 i.1 (C.c 0 i.2.1 (C.c 0 i.2.2 w)))))
  --> h12 : 0 ≤ ∑ i ∈ range M ×ˢ range M ×ˢ range M, ∑ j ∈ range M ×ˢ range M ×ˢ range M, Z (i3 2 i.1 i.2.1 i.2.2) (i3 2 j.1 j.2.1 j.2.2) * (C.B ((C.c 1 i.1) ((C.c 0 i.2.1) ((C.c 0 i.2.2) w)))) ((C.c 1 j.1) ((C.c 0 j.2.1) ((C.c 0 j.2.2) w)))
  have h13 := hZ.gram C.B C.symm C.pos (range M ×ˢ range M ×ˢ range M) (fun (i : ℕ × ℕ × ℕ) => (i3 2 i.1 i.2.1 i.2.2)) (fun (i : ℕ × ℕ × ℕ) => ((C.c 1 i.1 (C.c 0 i.2.1 (C.c 1 i.2.2 w)))))
  --> h13 : 0 ≤ ∑ i ∈ range M ×ˢ range M ×ˢ range M, ∑ j ∈ range M ×ˢ range M ×ˢ range M, Z (i3 2 i.1 i.2.1 i.2.2) (i3 2 j.1 j.2.1 j.2.2) * (C.B ((C.c 1 i.1) ((C.c 0 i.2.1) ((C.c 1 i.2.2) w)))) ((C.c 1 j.1) ((C.c 0 j.2.1) ((C.c 1 j.2.2) w)))
  have h14 := hZ.gram C.B C.symm C.pos (range M ×ˢ range M ×ˢ range M) (fun (i : ℕ × ℕ × ℕ) => (i3 2 i.1 i.2.1 i.2.2)) (fun (i : ℕ × ℕ × ℕ) => ((C.c 1 i.1 (C.c 1 i.2.1 (C.c 0 i.2.2 w)))))
  --> h14 : 0 ≤ ∑ i ∈ range M ×ˢ range M ×ˢ range M, ∑ j ∈ range M ×ˢ range M ×ˢ range M, Z (i3 2 i.1 i.2.1 i.2.2) (i3 2 j.1 j.2.1 j.2.2) * (C.B ((C.c 1 i.1) ((C.c 1 i.2.1) ((C.c 0 i.2.2) w)))) ((C.c 1 j.1) ((C.c 1 j.2.1) ((C.c 0 j.2.2) w)))
  have h15 := hZ.gram C.B C.symm C.pos (range M ×ˢ range M ×ˢ range M) (fun (i : ℕ × ℕ × ℕ) => (i3 2 i.1 i.2.1 i.2.2)) (fun (i : ℕ × ℕ × ℕ) => ((C.c 1 i.1 (C.c 1 i.2.1 (C.c 1 i.2.2 w)))))
  --> h15 : 0 ≤ ∑ i ∈ range M ×ˢ range M ×ˢ range M, ∑ j ∈ range M ×ˢ range M ×ˢ range M, Z (i3 2 i.1 i.2.1 i.2.2) (i3 2 j.1 j.2.1 j.2.2) * (C.B ((C.c 1 i.1) ((C.c 1 i.2.1) ((C.c 1 i.2.2) w)))) ((C.c 1 j.1) ((C.c 1 j.2.1) ((C.c 1 j.2.2) w)))
  have e0 := gram_T1_T1_T1 C w Z i0 i1 i2 i3
  simp only [sum_disjSum, sum_product, sum_add_distrib, Sum.elim_inl, Sum.elim_inr, sum_range_one, map_zero, LinearMap.zero_apply, mul_zero, sum_const_zero, S6] at h0 h1 h2 h3 h4 h5 h6 h7 h8 h9 h10 h11 h12 h13 h14 h15 e0
  --> h0 : 0 ≤ ∑ x ∈ range M, ∑ x_1 ∈ range M, ∑ x_2 ∈ range M, ∑ x_3 ∈ range M, ∑ x_4 ∈ range M, ∑ x_5 ∈ range M, Z (i3 2 x x_1 x_2) (i3 2 x_3 x_4 x_5) * (C.B ((C.a 0 x_2) ((C.a 0 x_1) ((C.a 0 x) w)))) ((C.a 0 x_5) ((C.a 0 x_4) ((C.a 0 x_3) w)))
  --> h1 : 0 ≤ ∑ x ∈ range M, ∑ x_1 ∈ range M, ∑ x_2 ∈ range M, ∑ x_3 ∈ range M, ∑ x_4 ∈ range M, ∑ x_5 ∈ range M, Z (i3 2 x x_1 x_2) (i3 2 x_3 x_4 x_5) * (C.B ((C.a 1 x_2) ((C.a 0 x_1) ((C.a 0 x) w)))) ((C.a 1 x_5) ((C.a 0 x_4) ((C.a 0 x_3) w)))
  --> h2 : 0 ≤ ∑ x ∈ range M, ∑ x_1 ∈ range M, ∑ x_2 ∈ range M, ∑ x_3 ∈ range M, ∑ x_4 ∈ range M, ∑ x_5 ∈ range M, Z (i3 2 x x_1 x_2) (i3 2 x_3 x_4 x_5) * (C.B ((C.a 0 x_2) ((C.a 1 x_1) ((C.a 0 x) w)))) ((C.a 0 x_5) ((C.a 1 x_4) ((C.a 0 x_3) w)))
  --> h3 : 0 ≤ ∑ x ∈ range M, ∑ x_1 ∈ range M, ∑ x_2 ∈ range M, ∑ x_3 ∈ range M, ∑ x_4 ∈ range M, ∑ x_5 ∈ range M, Z (i3 2 x x_1 x_2) (i3 2 x_3 x_4 x_5) * (C.B ((C.a 1 x_2) ((C.a 1 x_1) ((C.a 0 x) w)))) ((C.a 1 x_5) ((C.a 1 x_4) ((C.a 0 x_3) w)))
  --> h4 : 0 ≤ ∑ x ∈ range M, ∑ x_1 ∈ range M, ∑ x_2 ∈ range M, ∑ x_3 ∈ range M, ∑ x_4 ∈ range M, ∑ x_5 ∈ range M, Z (i3 2 x x_1 x_2) (i3 2 x_3 x_4 x_5) * (C.B ((C.a 0 x_2) ((C.a 0 x_1) ((C.a 1 x) w)))) ((C.a 0 x_5) ((C.a 0 x_4) ((C.a 1 x_3) w)))
  --> h5 : 0 ≤ ∑ x ∈ range M, ∑ x_1 ∈ range M, ∑ x_2 ∈ range M, ∑ x_3 ∈ range M, ∑ x_4 ∈ range M, ∑ x_5 ∈ range M, Z (i3 2 x x_1 x_2) (i3 2 x_3 x_4 x_5) * (C.B ((C.a 1 x_2) ((C.a 0 x_1) ((C.a 1 x) w)))) ((C.a 1 x_5) ((C.a 0 x_4) ((C.a 1 x_3) w)))
  --> h6 : 0 ≤ ∑ x ∈ range M, ∑ x_1 ∈ range M, ∑ x_2 ∈ range M, ∑ x_3 ∈ range M, ∑ x_4 ∈ range M, ∑ x_5 ∈ range M, Z (i3 2 x x_1 x_2) (i3 2 x_3 x_4 x_5) * (C.B ((C.a 0 x_2) ((C.a 1 x_1) ((C.a 1 x) w)))) ((C.a 0 x_5) ((C.a 1 x_4) ((C.a 1 x_3) w)))
  --> h7 : 0 ≤ ∑ x ∈ range M, ∑ x_1 ∈ range M, ∑ x_2 ∈ range M, ∑ x_3 ∈ range M, ∑ x_4 ∈ range M, ∑ x_5 ∈ range M, Z (i3 2 x x_1 x_2) (i3 2 x_3 x_4 x_5) * (C.B ((C.a 1 x_2) ((C.a 1 x_1) ((C.a 1 x) w)))) ((C.a 1 x_5) ((C.a 1 x_4) ((C.a 1 x_3) w)))
  --> h8 : 0 ≤ ∑ x ∈ range M, ∑ x_1 ∈ range M, ∑ x_2 ∈ range M, ∑ x_3 ∈ range M, ∑ x_4 ∈ range M, ∑ x_5 ∈ range M, Z (i3 2 x x_1 x_2) (i3 2 x_3 x_4 x_5) * (C.B ((C.c 0 x) ((C.c 0 x_1) ((C.c 0 x_2) w)))) ((C.c 0 x_3) ((C.c 0 x_4) ((C.c 0 x_5) w)))
  --> h9 : 0 ≤ ∑ x ∈ range M, ∑ x_1 ∈ range M, ∑ x_2 ∈ range M, ∑ x_3 ∈ range M, ∑ x_4 ∈ range M, ∑ x_5 ∈ range M, Z (i3 2 x x_1 x_2) (i3 2 x_3 x_4 x_5) * (C.B ((C.c 0 x) ((C.c 0 x_1) ((C.c 1 x_2) w)))) ((C.c 0 x_3) ((C.c 0 x_4) ((C.c 1 x_5) w)))
  --> h10 : 0 ≤ ∑ x ∈ range M, ∑ x_1 ∈ range M, ∑ x_2 ∈ range M, ∑ x_3 ∈ range M, ∑ x_4 ∈ range M, ∑ x_5 ∈ range M, Z (i3 2 x x_1 x_2) (i3 2 x_3 x_4 x_5) * (C.B ((C.c 0 x) ((C.c 1 x_1) ((C.c 0 x_2) w)))) ((C.c 0 x_3) ((C.c 1 x_4) ((C.c 0 x_5) w)))
  --> h11 : 0 ≤ ∑ x ∈ range M, ∑ x_1 ∈ range M, ∑ x_2 ∈ range M, ∑ x_3 ∈ range M, ∑ x_4 ∈ range M, ∑ x_5 ∈ range M, Z (i3 2 x x_1 x_2) (i3 2 x_3 x_4 x_5) * (C.B ((C.c 0 x) ((C.c 1 x_1) ((C.c 1 x_2) w)))) ((C.c 0 x_3) ((C.c 1 x_4) ((C.c 1 x_5) w)))
  --> h12 : 0 ≤ ∑ x ∈ range M, ∑ x_1 ∈ range M, ∑ x_2 ∈ range M, ∑ x_3 ∈ range M, ∑ x_4 ∈ range M, ∑ x_5 ∈ range M, Z (i3 2 x x_1 x_2) (i3 2 x_3 x_4 x_5) * (C.B ((C.c 1 x) ((C.c 0 x_1) ((C.c 0 x_2) w)))) ((C.c 1 x_3) ((C.c 0 x_4) ((C.c 0 x_5) w)))
  --> h13 : 0 ≤ ∑ x ∈ range M, ∑ x_1 ∈ range M, ∑ x_2 ∈ range M, ∑ x_3 ∈ range M, ∑ x_4 ∈ range M, ∑ x_5 ∈ range M, Z (i3 2 x x_1 x_2) (i3 2 x_3 x_4 x_5) * (C.B ((C.c 1 x) ((C.c 0 x_1) ((C.c 1 x_2) w)))) ((C.c 1 x_3) ((C.c 0 x_4) ((C.c 1 x_5) w)))
  --> h14 : 0 ≤ ∑ x ∈ range M, ∑ x_1 ∈ range M, ∑ x_2 ∈ range M, ∑ x_3 ∈ range M, ∑ x_4 ∈ range M, ∑ x_5 ∈ range M, Z (i3 2 x x_1 x_2) (i3 2 x_3 x_4 x_5) * (C.B ((C.c 1 x) ((C.c 1 x_1) ((C.c 0 x_2) w)))) ((C.c 1 x_3) ((C.c 1 x_4) ((C.c 0 x_5) w)))
  --> h15 : 0 ≤ ∑ x ∈ range M, ∑ x_1 ∈ range M, ∑ x_2 ∈ range M, ∑ x_3 ∈ range M, ∑ x_4 ∈ range M, ∑ x_5 ∈ range M, Z (i3 2 x x_1 x_2) (i3 2 x_3 x_4 x_5) * (C.B ((C.c 1 x) ((C.c 1 x_1) ((C.c 1 x_2) w)))) ((C.c 1 x_3) ((C.c 1 x_4) ((C.c 1 x_5) w)))
  unfold K4_T1 K2_T1 K0_T1; simp only [d4_add, d4_sc, d2_add, d2_sc]; unfold sc
  linear_combination 1 * h0 + 1 * h1 + 1 * h2 + 1 * h3 + 1 * h4 + 1 * h5 + 1 * h6 + 1 * h7 + 1 * h8 + 1 * h9 + 1 * h10 + 1 * h11 + 1 * h12 + 1 * h13 + 1 * h14 + 1 * h15 + e0
lemma zero_T1 {Z i0 i1 i2 i3 bl m z} (h : Labels M Z i1 i2 i3 bl m z) {a b c d} (ha : a < M) (hb : b < M) (hc : c < M) (hd : d < M)
    (ne : 2 * (m a + m b) + (z a + z b) % 2 ≠ 2 * (m c + m d) + (z c + z d) % 2) : K4_T1 M Z i0 i1 i2 i3 a b c d = 0 := by
  unfold K4_T1
  have e0 : ∑ x ∈ range M, Z (i3 2 x a b) (i3 2 x c d) = 0 := by
    refine sum_eq_zero fun x hx => ?_; rw [mem_range] at hx; by_contra k; obtain ⟨u, v, k⟩ := h.nz _ _ k; have u := (h.l3q 2 (by simp) x hx a ha b hb).resolve_left u; have v := (h.l3q 2 (by simp) x hx c hc d hd).resolve_left v; /-> x : ℕ;  hx : x < M;  k✝ : ¬Z (i3 2 x a b) (i3 2 x c d) = 0;  u✝ : i3 2 x a b ≠ 0;  v✝ : i3 2 x c d ≠ 0;  k : bl (i3 2 x a b) = bl (i3 2 x c d);  u : bl (i3 2 x a b) = 2 * (m x + m a + m b) + (z x + z a + z b) % 2;  v : bl (i3 2 x c d) = 2 * (m x + m c + m d) + (z x + z c + z d) % 2  ⊢ False -/ omega
  have e1 : ∑ x ∈ range M, Z (i3 2 a x b) (i3 2 c x d) = 0 := by
    refine sum_eq_zero fun x hx => ?_; rw [mem_range] at hx; by_contra k; obtain ⟨u, v, k⟩ := h.nz _ _ k; have u := (h.l3q 2 (by simp) a ha x hx b hb).resolve_left u; have v := (h.l3q 2 (by simp) c hc x hx d hd).resolve_left v; /-> x : ℕ;  hx : x < M;  k✝ : ¬Z (i3 2 a x b) (i3 2 c x d) = 0;  u✝ : i3 2 a x b ≠ 0;  v✝ : i3 2 c x d ≠ 0;  k : bl (i3 2 a x b) = bl (i3 2 c x d);  u : bl (i3 2 a x b) = 2 * (m a + m x + m b) + (z a + z x + z b) % 2;  v : bl (i3 2 c x d) = 2 * (m c + m x + m d) + (z c + z x + z d) % 2  ⊢ False -/ omega
  have e2 : ∑ x ∈ range M, Z (i3 2 a b x) (i3 2 c d x) = 0 := by
    refine sum_eq_zero fun x hx => ?_; rw [mem_range] at hx; by_contra k; obtain ⟨u, v, k⟩ := h.nz _ _ k; have u := (h.l3q 2 (by simp) a ha b hb x hx).resolve_left u; have v := (h.l3q 2 (by simp) c hc d hd x hx).resolve_left v; /-> x : ℕ;  hx : x < M;  k✝ : ¬Z (i3 2 a b x) (i3 2 c d x) = 0;  u✝ : i3 2 a b x ≠ 0;  v✝ : i3 2 c d x ≠ 0;  k : bl (i3 2 a b x) = bl (i3 2 c d x);  u : bl (i3 2 a b x) = 2 * (m a + m b + m x) + (z a + z b + z x) % 2;  v : bl (i3 2 c d x) = 2 * (m c + m d + m x) + (z c + z d + z x) % 2  ⊢ False -/ omega
  have e3 : ∑ x ∈ range M, Z (i3 2 a x b) (i3 2 c d x) = 0 := by
    refine sum_eq_zero fun x hx => ?_; rw [mem_range] at hx; by_contra k; obtain ⟨u, v, k⟩ := h.nz _ _ k; have u := (h.l3q 2 (by simp) a ha x hx b hb).resolve_left u; have v := (h.l3q 2 (by simp) c hc d hd x hx).resolve_left v; /-> x : ℕ;  hx : x < M;  k✝ : ¬Z (i3 2 a x b) (i3 2 c d x) = 0;  u✝ : i3 2 a x b ≠ 0;  v✝ : i3 2 c d x ≠ 0;  k : bl (i3 2 a x b) = bl (i3 2 c d x);  u : bl (i3 2 a x b) = 2 * (m a + m x + m b) + (z a + z x + z b) % 2;  v : bl (i3 2 c d x) = 2 * (m c + m d + m x) + (z c + z d + z x) % 2  ⊢ False -/ omega
  have e4 : ∑ x ∈ range M, Z (i3 2 a b x) (i3 2 c x d) = 0 := by
    refine sum_eq_zero fun x hx => ?_; rw [mem_range] at hx; by_contra k; obtain ⟨u, v, k⟩ := h.nz _ _ k; have u := (h.l3q 2 (by simp) a ha b hb x hx).resolve_left u; have v := (h.l3q 2 (by simp) c hc x hx d hd).resolve_left v; /-> x : ℕ;  hx : x < M;  k✝ : ¬Z (i3 2 a b x) (i3 2 c x d) = 0;  u✝ : i3 2 a b x ≠ 0;  v✝ : i3 2 c x d ≠ 0;  k : bl (i3 2 a b x) = bl (i3 2 c x d);  u : bl (i3 2 a b x) = 2 * (m a + m b + m x) + (z a + z b + z x) % 2;  v : bl (i3 2 c x d) = 2 * (m c + m x + m d) + (z c + z x + z d) % 2  ⊢ False -/ omega
  have e5 : ∑ x ∈ range M, Z (i3 2 x a b) (i3 2 c x d) = 0 := by
    refine sum_eq_zero fun x hx => ?_; rw [mem_range] at hx; by_contra k; obtain ⟨u, v, k⟩ := h.nz _ _ k; have u := (h.l3q 2 (by simp) x hx a ha b hb).resolve_left u; have v := (h.l3q 2 (by simp) c hc x hx d hd).resolve_left v; /-> x : ℕ;  hx : x < M;  k✝ : ¬Z (i3 2 x a b) (i3 2 c x d) = 0;  u✝ : i3 2 x a b ≠ 0;  v✝ : i3 2 c x d ≠ 0;  k : bl (i3 2 x a b) = bl (i3 2 c x d);  u : bl (i3 2 x a b) = 2 * (m x + m a + m b) + (z x + z a + z b) % 2;  v : bl (i3 2 c x d) = 2 * (m c + m x + m d) + (z c + z x + z d) % 2  ⊢ False -/ omega
  have e6 : ∑ x ∈ range M, Z (i3 2 a x b) (i3 2 x c d) = 0 := by
    refine sum_eq_zero fun x hx => ?_; rw [mem_range] at hx; by_contra k; obtain ⟨u, v, k⟩ := h.nz _ _ k; have u := (h.l3q 2 (by simp) a ha x hx b hb).resolve_left u; have v := (h.l3q 2 (by simp) x hx c hc d hd).resolve_left v; /-> x : ℕ;  hx : x < M;  k✝ : ¬Z (i3 2 a x b) (i3 2 x c d) = 0;  u✝ : i3 2 a x b ≠ 0;  v✝ : i3 2 x c d ≠ 0;  k : bl (i3 2 a x b) = bl (i3 2 x c d);  u : bl (i3 2 a x b) = 2 * (m a + m x + m b) + (z a + z x + z b) % 2;  v : bl (i3 2 x c d) = 2 * (m x + m c + m d) + (z x + z c + z d) % 2  ⊢ False -/ omega
  have e7 : ∑ x ∈ range M, Z (i3 2 x a b) (i3 2 d c x) = 0 := by
    refine sum_eq_zero fun x hx => ?_; rw [mem_range] at hx; by_contra k; obtain ⟨u, v, k⟩ := h.nz _ _ k; have u := (h.l3q 2 (by simp) x hx a ha b hb).resolve_left u; have v := (h.l3q 2 (by simp) d hd c hc x hx).resolve_left v; /-> x : ℕ;  hx : x < M;  k✝ : ¬Z (i3 2 x a b) (i3 2 d c x) = 0;  u✝ : i3 2 x a b ≠ 0;  v✝ : i3 2 d c x ≠ 0;  k : bl (i3 2 x a b) = bl (i3 2 d c x);  u : bl (i3 2 x a b) = 2 * (m x + m a + m b) + (z x + z a + z b) % 2;  v : bl (i3 2 d c x) = 2 * (m d + m c + m x) + (z d + z c + z x) % 2  ⊢ False -/ omega
  have e8 : ∑ x ∈ range M, Z (i3 2 a b x) (i3 2 x d c) = 0 := by
    refine sum_eq_zero fun x hx => ?_; rw [mem_range] at hx; by_contra k; obtain ⟨u, v, k⟩ := h.nz _ _ k; have u := (h.l3q 2 (by simp) a ha b hb x hx).resolve_left u; have v := (h.l3q 2 (by simp) x hx d hd c hc).resolve_left v; /-> x : ℕ;  hx : x < M;  k✝ : ¬Z (i3 2 a b x) (i3 2 x d c) = 0;  u✝ : i3 2 a b x ≠ 0;  v✝ : i3 2 x d c ≠ 0;  k : bl (i3 2 a b x) = bl (i3 2 x d c);  u : bl (i3 2 a b x) = 2 * (m a + m b + m x) + (z a + z b + z x) % 2;  v : bl (i3 2 x d c) = 2 * (m x + m d + m c) + (z x + z d + z c) % 2  ⊢ False -/ omega
  simp only [e0, e1, e2, e3, e4, e5, e6, e7, e8, sc, mul_zero, add_zero]
def K4s (M : ℕ) (Z : T2) (i0 : N1) (i1 : N2) (i2 : N3) (i3 : N4) : ℕ → ℕ → ℕ → ℕ → ℝ := (fun a b c d => K4_H M Z i0 i1 i2 i3 a b c d + K4_Q M Z i0 i1 i2 i3 a b c d + K4_GS M Z i0 i1 i2 i3 a b c d + K4_GT M Z i0 i1 i2 i3 a b c d + K4_T2d M Z i0 i1 i2 i3 a b c d + K4_T2q M Z i0 i1 i2 i3 a b c d + K4_T1 M Z i0 i1 i2 i3 a b c d)
def K2s (M : ℕ) (Z : T2) (i0 : N1) (i1 : N2) (i2 : N3) (i3 : N4) : ℕ → ℕ → ℝ := (fun a b => K2_H M Z i0 i1 i2 i3 a b + K2_Q M Z i0 i1 i2 i3 a b + K2_GS M Z i0 i1 i2 i3 a b + K2_GT M Z i0 i1 i2 i3 a b + K2_T2d M Z i0 i1 i2 i3 a b + K2_T2q M Z i0 i1 i2 i3 a b + K2_T1 M Z i0 i1 i2 i3 a b)
def K0s (M : ℕ) (Z : T2) (i0 : N1) (i1 : N2) (i2 : N3) (i3 : N4) : ℝ := (K0_H M Z i0 i1 i2 i3 + K0_Q M Z i0 i1 i2 i3 + K0_GS M Z i0 i1 i2 i3 + K0_GT M Z i0 i1 i2 i3 + K0_T2d M Z i0 i1 i2 i3 + K0_T2q M Z i0 i1 i2 i3 + K0_T1 M Z i0 i1 i2 i3)
/-- The Q, G, T1 and T2' conditions, added up with the weights `Z`. -/
theorem conds (C : Car W M) (w : W) {Z} (hZ : PsdZ Z) (i0 i1 i2 i3) : 0 ≤ d4 M (K4s M Z i0 i1 i2 i3) (C.g2 w) + d2 M (K2s M Z i0 i1 i2 i3) (C.g1 w) + K0s M Z i0 i1 i2 i3 * C.B w w := by
  unfold K4s K2s K0s; simp only [d4_add, d2_add]
  linear_combination cond_H C w hZ i0 i1 i2 i3 + cond_Q C w hZ i0 i1 i2 i3 + cond_GS C w hZ i0 i1 i2 i3 + cond_GT C w hZ i0 i1 i2 i3 + cond_T2d C w hZ i0 i1 i2 i3 + cond_T2q C w hZ i0 i1 i2 i3 + cond_T1 C w hZ i0 i1 i2 i3
lemma K4s_zero {Z i0 i1 i2 i3 bl m z} (h : Labels M Z i1 i2 i3 bl m z) {a b c d} (ha : a < M) (hb : b < M) (hc : c < M) (hd : d < M)
    (ne : 2 * (m a + m b) + (z a + z b) % 2 ≠ 2 * (m c + m d) + (z c + z d) % 2) : K4s M Z i0 i1 i2 i3 a b c d = 0 := by
  simp only [K4s, zero_H h ha hb hc hd ne, zero_Q h ha hb hc hd ne, zero_GS h ha hb hc hd ne, zero_GT h ha hb hc hd ne, zero_T2d h ha hb hc hd ne, zero_T2q h ha hb hc hd ne, zero_T1 h ha hb hc hd ne, add_zero]

-- Left out here: 35 repetitive declarations (fact1, fact2, fact3, …, fact35).
end Be
namespace Be
open Finset MeasureTheory
lemma sg_eq (n) : Numerics.sg n = (-1) ^ n := by unfold Numerics.sg; split_ifs with h; rw [neg_pow_mod (t := 0) h, pow_zero]; rw [neg_pow_mod (t := 1) (by omega), pow_one]
lemma dl_eq : Numerics.dl = dl := rfl
lemma momr_eq (n k m v) : Numerics.momr n k m v (mom k m v) (mom (k - 1) m v) = mom (n + k) m v := by
  induction n generalizing k with
  --> ⊢ Numerics.momr 0 k m v (mom k m v) (mom (k - 1) m v) = mom (0 + k) m v
  | zero => rw [Numerics.momr]; /-> ⊢ (if 0 = 0 then mom k m v else Numerics.momr (0 - 1) (k + 1) m v (m * mom k m v + ↑k * v * mom (k - 1) m v) (mom k m v)) = mom (0 + k) m v -/ simp
  --> ih : ∀ (k : ℕ), Numerics.momr n k m v (mom k m v) (mom (k - 1) m v) = mom (n + k) m v
  --> ⊢ Numerics.momr (n + 1) k m v (mom k m v) (mom (k - 1) m v) = mom (n + 1 + k) m v
  | succ n ih => rw [Numerics.momr, if_neg (by omega), ← mom_succ]; /-> ⊢ Numerics.momr (n + 1 - 1) (k + 1) m v (mom (k + 1) m v) (mom k m v) = mom (n + 1 + k) m v -/ exact (ih (k + 1)).trans (by congr 1; /-> ⊢ n + (k + 1) = n + 1 + k -/ omega)
lemma mom_eq : Numerics.mom = mom := by
  ext n m v; rcases n with _ | _ | n; rfl; /-> m v : ℝ  ⊢ Numerics.mom (0 + 1) m v = mom (0 + 1) m v -/ rfl
  --> m v : ℝ;  n : ℕ  ⊢ Numerics.mom (n + 1 + 1) m v = mom (n + 1 + 1) m v
  rw [← momr_eq n 2]; /-> ⊢ Numerics.mom (n + 1 + 1) m v = Numerics.momr n 2 m v (mom 2 m v) (mom (2 - 1) m v) -/ simp [Numerics.mom, mom]
lemma be_eq : Numerics.be = be := rfl
lemma pref_eq : Numerics.pref = pref := rfl
lemma cv_eq : Numerics.cv = cv := by ext; /-> x✝⁴ x✝³ : ℕ;  x✝² x✝¹ x✝ : ℝ  ⊢ Numerics.cv x✝⁴ x✝³ x✝² x✝¹ x✝ = cv x✝⁴ x✝³ x✝² x✝¹ x✝ -/ simp only [Numerics.cv, cv, mom_eq, be_eq]
lemma zz_eq : Numerics.zz = zz := by ext; /-> x✝⁶ : ℕ;  x✝⁵ x✝⁴ : ℝ;  x✝³ : ℕ;  x✝² x✝¹ x✝ : ℝ  ⊢ Numerics.zz x✝⁶ x✝⁵ x✝⁴ x✝³ x✝² x✝¹ x✝ = zz x✝⁶ x✝⁵ x✝⁴ x✝³ x✝² x✝¹ x✝ -/ simp only [Numerics.zz, zz, I1, cv_eq, mom_eq, be_eq, pref_eq]
lemma xl_eq : Numerics.xl = xl := rfl
lemma nY_eq : Numerics.nY = nY := rfl
lemma psd_eq {n A} (h : Numerics.psd n A) : Psd n A := fun x => q1_eq n A x ▸ h x
lemma sum2 {V} [AddCommMonoid V] (f : ℕ → V) : ∑ t ∈ range 2, f t = f 0 + f 1 := by simp [sum_range_succ]
lemma sum_2mul {V} [AddCommMonoid V] (n) (f : ℕ → ℕ → V) : ∑ v ∈ range (2 * n), f (v / 2) (v % 2) = ∑ e ∈ range n, ∑ r ∈ range 2, f e r := by
  induction n with
  --> ⊢ ∑ v ∈ range (2 * 0), f (v / 2) (v % 2) = ∑ e ∈ range 0, ∑ r ∈ range 2, f e r
  | zero => simp
  --> ih : ∑ v ∈ range (2 * n), f (v / 2) (v % 2) = ∑ e ∈ range n, ∑ r ∈ range 2, f e r
  --> ⊢ ∑ v ∈ range (2 * (n + 1)), f (v / 2) (v % 2) = ∑ e ∈ range (n + 1), ∑ r ∈ range 2, f e r
  | succ n ih => rw [mul_add, sum_range_add, ih, sum_range_succ _ n]; /-> ⊢ ∑ e ∈ range n, ∑ r ∈ range 2, f e r + ∑ x ∈ range (2 * 1), f ((2 * n + x) / 2) ((2 * n + x) % 2) = ∑ x ∈ range n, ∑ r ∈ range 2, f x r + ∑ r ∈ range 2, f n r -/ simp [sum2, Nat.mul_add_div]
lemma srange {V} [AddCommMonoid V] {n} {f g : ℕ → V} (h : ∀ k < n, f k = g k) : ∑ k ∈ range n, f k = ∑ k ∈ range n, g k := sum_congr rfl fun k hk => h k (mem_range.1 hk)
lemma szero {V} [AddCommMonoid V] {n} {f : ℕ → V} (h : ∀ k < n, f k = 0) : ∑ k ∈ range n, f k = 0 := sum_eq_zero fun k hk => h k (mem_range.1 hk)
lemma BT_tt {a a' τ} (h : 0 < a) (h' : 0 < a') (p : 0 ≤ τ) {t t'} (ht : t < 7) (ht' : t' < 7) (l l' s s' n b n' b') : BT τ (Tm (Yl t l) s n a b) (Tm (Yl t' l') s' n' a' b') =
    if t = t' ∧ s % 2 = s' % 2 then Numerics.tt ((t + 1) / 2) (s % 2) l n a b l' n' a' b' τ else 0 := by
  rw [BT_Tm h h' p, Yl_xy ht ht', zs]
  --> ⊢ (2 * Real.pi * be a' τ * (1 / (2 * (a + a' * be a' τ))) * if t = t' then nY ((t + 1) / 2) * (be a' τ * (1 / (2 * (a + a' * be a' τ)))) ^ ((t + 1) / 2) * xl ((t + 1) / 2) l l' (be a' τ) (1 / (2 * (a + a' * be a' τ))) (τ * be a' τ / 2) else 0) * ((1 + (-1) ^ (s + s')) * (zz n a b n' a' b' τ + (-1) ^ (s' + n') * zz n a b n' a' (-b') τ)) = …
  by_cases e : t = t'; swap; /-> e : ¬t = t' -/ simp [e]
  --> e : t = t'
  by_cases k : s % 2 = s' % 2
  --> k : s % 2 = s' % 2
  · rw [if_pos e, if_pos ⟨e, k⟩, neg_pow_mod (s := s + s') (t := 0) (by omega), neg_pow_mod (s := s' + n') (t := s % 2 + n') (by omega)]
    --> ⊢ … * (… * …) * ((1 + (-1) ^ 0) * (zz n a b n' a' b' τ + (-1) ^ (s % 2 + n') * zz n a b n' a' (-b') τ)) = …
    simp only [Numerics.tt, sum2, sg_eq, zz_eq, be_eq, xl_eq, nY_eq, zero_mul, one_mul, pow_zero, pow_one, neg_one_mul]; /-> ⊢ … * ((1 + 1) * …) = 4 * Real.pi * be a' τ * (1 / (2 * (a + a' * be a' τ))) * nY ((t + 1) / 2) * (be a' τ * (1 / (2 * (a + a' * be a' τ)))) ^ ((t + 1) / 2) * xl ((t + 1) / 2) l l' (be a' τ) (1 / (2 * (a + a' * be a' τ))) (τ * be a' τ / 2) * (zz n a b n' a' b' τ + (-1) ^ (s % 2 + n') * zz n a b n' a' (-b') τ) -/ ring
  --> k : ¬s % 2 = s' % 2
  · rw [neg_pow_mod (s := s + s') (t := 1) (by omega)]; /-> ⊢ … * ((1 + (-1) ^ 1) * …) = … -/ simp [k]
lemma cover (f : ℕ → ℝ) {s} (h : f 0 ≤ s) (n) : f n ≤ s ∨ ∃ i < n, f i ≤ s ∧ s < f (i + 1) := by
  induction n with
  | zero => exact .inl h
  | succ n ih =>
    rcases ih with a | ⟨i, a, b⟩
    · exact (le_or_gt _ _).imp_right fun b => ⟨n, by omega, a, b⟩
    · exact .inr ⟨i, by omega, b⟩
def tlin (n : ℕ) (c g : ℕ → ℝ) (s x : ℝ) : ℝ := ∑ k ∈ range n, c k * Real.exp (-g k * s) - (∑ k ∈ range n, c k * Real.exp (-g k * s) * g k) * x
def terr (n : ℕ) (c g : ℕ → ℝ) (s h : ℝ) : ℝ := |∑ k ∈ range n, c k * Real.exp (-g k * s) * g k ^ 2| * h ^ 2 / 2 + (∑ k ∈ range n, |c k * Real.exp (-g k * s)| * g k ^ 3) * h ^ 3
lemma gs_taylor {n g} (H : ∀ k < n, 0 ≤ g k) (c s) {x h} (x0 : 0 ≤ x) (xh : x ≤ h) : |gs n c g (s + x) - tlin n c g s x| ≤ terr n c g s h := by
  have e : ∀ u ≥ 0, |Real.exp (-u) - (1 - u + u ^ 2 / 2)| ≤ u ^ 3 := fun u hu => by
    --> u : ℝ;  hu : u ≥ 0  ⊢ |Real.exp (-u) - (1 - u + u ^ 2 / 2)| ≤ u ^ 3
    rcases le_total u 1 with a | a
    --> a : u ≤ 1
    · have := Real.exp_bound (x := -u) (by rwa [abs_neg, abs_of_nonneg hu]) (n := 3) (by simp)
      --> this : |Real.exp (-u) - ∑ m ∈ range 3, (-u) ^ m / ↑m.factorial| ≤ |(-u)| ^ 3 * (↑(Nat.succ 3) / (↑(Nat.factorial 3) * ↑3))
      norm_num [sum_range_succ, abs_of_nonneg hu, Nat.factorial, ← sub_eq_add_neg] at this; /-> this : |Real.exp (-u) - (1 - u + u ^ 2 / 2)| ≤ u ^ 3 * (2 / 9) -/ linarith [pow_nonneg hu 3]
    --> a : 1 ≤ u
    · have := Real.exp_pos (-u); have : Real.exp (-u) ≤ 1 := by simpa
      rw [abs_le]; /-> ⊢ -u ^ 3 ≤ Real.exp (-u) - (1 - u + u ^ 2 / 2) ∧ Real.exp (-u) - (1 - u + u ^ 2 / 2) ≤ u ^ 3 -/ constructor <;> nlinarith [mul_nonneg hu (sq_nonneg (u - 1)), sq_nonneg (u - 1)]
  rw [show gs n c g (s + x) - tlin n c g s x = (∑ k ∈ range n, c k * Real.exp (-g k * s) * g k ^ 2) * (x ^ 2 / 2) + ∑ k ∈ range n, c k * Real.exp (-g k * s) * (Real.exp (-(g k * x)) - (1 - g k * x + (g k * x) ^ 2 / 2)) by
    simp only [gs, tlin, sum_mul, ← sum_sub_distrib, ← sum_add_distrib]; congr! 1; rw [mul_add, Real.exp_add, neg_mul _ x]; /-> a✝ : x✝ ∈ range n  ⊢ c x✝ * (Real.exp (-g x✝ * s) * Real.exp (-(g x✝ * x))) - (c x✝ * Real.exp (-g x✝ * s) - c x✝ * Real.exp (-g x✝ * s) * g x✝ * x) = c x✝ * Real.exp (-g x✝ * s) * g x✝ ^ 2 * (x ^ 2 / 2) + c x✝ * Real.exp (-g x✝ * s) * (Real.exp (-(g x✝ * x)) - (1 - g x✝ * x + (g x✝ * x) ^ 2 / 2)) -/ ring]
  --> ⊢ |(∑ k ∈ range n, c k * Real.exp (-g k * s) * g k ^ 2) * (x ^ 2 / 2) + ∑ k ∈ range n, c k * Real.exp (-g k * s) * (Real.exp (-(g k * x)) - (1 - g k * x + (g k * x) ^ 2 / 2))| ≤ terr n c g s h
  refine (abs_add_le _ _).trans (add_le_add ?_ ((abs_sum_le_sum_abs _ _).trans ?_))
  --> ⊢ |…| ≤ |∑ k ∈ range n, c k * Real.exp (-g k * s) * g k ^ 2| * h ^ 2 / 2
  · rw [abs_mul, abs_of_nonneg (a := x ^ 2 / 2) (by positivity), mul_div_assoc]; /-> ⊢ … * (x ^ 2 / 2) ≤ |∑ k ∈ range n, c k * Real.exp (-g k * s) * g k ^ 2| * (h ^ 2 / 2) -/ gcongr
  --> ⊢ ∑ i ∈ range n, |c i * Real.exp (-g i * s) * (Real.exp (-(g i * x)) - (1 - g i * x + (g i * x) ^ 2 / 2))| ≤ (∑ k ∈ range n, |c k * Real.exp (-g k * s)| * g k ^ 3) * h ^ 3
  · rw [sum_mul]; refine sum_le_sum fun k hk => ?_
    --> k : ℕ;  hk : k ∈ range n
    --> ⊢ |c k * Real.exp (-g k * s) * (Real.exp (-(g k * x)) - (1 - g k * x + (g k * x) ^ 2 / 2))| ≤ … * h ^ 3
    have := H k (mem_range.1 hk)
    --> this : 0 ≤ g k
    rw [abs_mul, mul_assoc, ← mul_pow]; /-> ⊢ |c k * Real.exp (-g k * s)| * |Real.exp (-(g k * x)) - (1 - g k * x + (g k * x) ^ 2 / 2)| ≤ |c k * Real.exp (-g k * s)| * (g k * h) ^ 3 -/ exact mul_le_mul_of_nonneg_left ((e _ (by positivity)).trans (by gcongr)) (abs_nonneg _)
def Qf (v w k1 k2 k3 P X f : ℝ) : ℝ := (v + Numerics.c0) * (P * P) - w * ((P - X) * (P - X)) - 2 * (f * P) + k1 * (f * f) - 2 * (k2 * (f * X)) + k3 * (X * X)
lemma slack_Q {v w k1 k2 k3} (h : 0 < Numerics.slack v w k1 k2 k3) (P X f) : 0 ≤ Qf v w k1 k2 k3 P X f := by
  simp only [Numerics.slack, lt_min_iff] at h; unfold Qf; generalize v + Numerics.c0 = V at *
  --> V : ℝ
  --> h : (0 < V - w ∧ 0 < k1 - 1 / (V - w)) ∧ 0 < k3 - w - w * w / (V - w) - (k2 - w / (V - w)) ^ 2 / (k1 - 1 / (V - w))
  --> ⊢ 0 ≤ V * (P * P) - w * ((P - X) * (P - X)) - 2 * (f * P) + k1 * (f * f) - 2 * (k2 * (f * X)) + k3 * (X * X)
  obtain ⟨d, rfl⟩ : ∃ d, V = d + w := ⟨V - w, by ring⟩
  --> ⊢ 0 ≤ (d + w) * (P * P) - w * ((P - X) * (P - X)) - 2 * (f * P) + k1 * (f * f) - 2 * (k2 * (f * X)) + k3 * (X * X)
  obtain ⟨g, rfl⟩ : ∃ g, k1 = g + 1 / d := ⟨k1 - 1 / d, by ring⟩
  --> ⊢ 0 ≤ … + (g + 1 / d) * (f * f) - 2 * (k2 * (f * X)) + k3 * (X * X)
  simp only [add_sub_cancel_right] at h; obtain ⟨⟨a, b⟩, c⟩ := h
  --> c : 0 < k3 - w - w * w / d - (k2 - w / d) ^ 2 / g;  a : 0 < d;  b : 0 < g
  refine (show 0 ≤ (d * P + w * X - f) ^ 2 / d + (g * f - (k2 - w / d) * X) ^ 2 / g + (k3 - w - w * w / d - (k2 - w / d) ^ 2 / g) * X ^ 2 by positivity).trans_eq ?_
  --> ⊢ (d * P + w * X - f) ^ 2 / d + (g * f - (k2 - w / d) * X) ^ 2 / g + (k3 - w - w * w / d - (k2 - w / d) ^ 2 / g) * X ^ 2 = …
  field_simp; /-> ⊢ d * (d * P + w * X - f) ^ 2 * g + (d * f * g - X * (d * k2 - w)) ^ 2 + X ^ 2 * (d * g * (d * (k3 - w) - w ^ 2) - (d * k2 - w) ^ 2) = d * g * (d * (P ^ 2 * (d + w) - w * (P - X) ^ 2 - P * f * 2) + f ^ 2 * (d * g + 1) - d * X * f * k2 * 2 + d * X ^ 2 * k3) -/ ring
lemma Qf_mono {v w k1 k2 k3 v' w' k1' k2' k3' e1 e2 e3} (a : v ≤ v') (b : w' ≤ w) (h1 : |k1' - k1| ≤ e1) (h2 : |k2' - k2| ≤ e2) (h3 : |k3' - k3| ≤ e3) (P X f) :
    Qf v w (k1 - e1 - e2) k2 (k3 - e3 - e2) P X f ≤ Qf v' w' k1' k2' k3' P X f := by
  rw [abs_le] at h1 h2 h3; unfold Qf
  --> h1 : -e1 ≤ k1' - k1 ∧ k1' - k1 ≤ e1;  h2 : -e2 ≤ k2' - k2 ∧ k2' - k2 ≤ e2
  --> h3 : -e3 ≤ k3' - k3 ∧ k3' - k3 ≤ e3
  --> ⊢ (v + Numerics.c0) * (P * P) - w * ((P - X) * (P - X)) - 2 * (f * P) + (k1 - e1 - e2) * (f * f) - 2 * (k2 * (f * X)) + (k3 - e3 - e2) * (X * X) ≤ (v' + Numerics.c0) * (P * P) - w' * ((P - X) * (P - X)) - 2 * (f * P) + k1' * (f * f) - 2 * (k2' * (f * X)) + k3' * (X * X)
  linear_combination P ^ 2 * a + (P - X) ^ 2 * b + f ^ 2 * h1.1 + X ^ 2 * h3.1 + (f - X) ^ 2 / 2 * h2.1 + (f + X) ^ 2 / 2 * h2.2
lemma rsqrt {s x : ℝ} (hs : 0 < s) (hx : 0 ≤ x) : (1 - x / s / 2) / √s ≤ (√(s + x))⁻¹ ∧ (√(s + x))⁻¹ ≤ (1 - x / s / 2 + (x / s) ^ 2) / √s := by
  have y0 : 0 ≤ x / s := by positivity
  rw [show s + x = (1 + x / s) * s by field_simp, Real.sqrt_mul' _ hs.le, mul_inv, ← div_eq_mul_inv]; generalize x / s = y at *
  --> y : ℝ;  y0 : 0 ≤ y
  --> ⊢ (1 - y / 2) / √s ≤ (√(1 + y))⁻¹ / √s ∧ (√(1 + y))⁻¹ / √s ≤ (1 - y / 2 + y ^ 2) / √s
  have a := Real.sq_sqrt (show 0 ≤ 1 + y by linarith); have b : 1 ≤ √(1 + y) := by simpa
  --> a : √(1 + y) ^ 2 = 1 + y
  obtain ⟨t, t0, e⟩ : ∃ t ≥ 0, √(1 + y) = 1 + t := ⟨√(1 + y) - 1, by linarith, by ring⟩
  rw [e] at a ⊢; obtain rfl : y = 2 * t + t ^ 2 := by linarith
  --> ⊢ (1 - (2 * t + t ^ 2) / 2) / √s ≤ (1 + t)⁻¹ / √s ∧ (1 + t)⁻¹ / √s ≤ (1 - (2 * t + t ^ 2) / 2 + (2 * t + t ^ 2) ^ 2) / √s
  constructor <;> refine div_le_div_of_nonneg_right ?_ (by positivity) <;> field_simp <;> linarith [pow_nonneg t0 2, pow_nonneg t0 3, pow_nonneg t0 4, pow_nonneg t0 5]
lemma ite_lt_sum (n) (f g : ℕ → ℝ) (φ : ℝ → ℝ) : ∑ k ∈ range n, φ (if k < n then f k else 0) * g k = ∑ k ∈ range n, φ (f k) * g k := srange fun k hk => by rw [if_pos hk]
lemma ils1 (n) (f : ℕ → ℝ) : ∑ k ∈ range n, (if k < n then f k else 0) = ∑ k ∈ range n, f k := srange fun k hk => if_pos hk
lemma ils2 (n) (f g : ℕ → ℝ) : ∑ k ∈ range n, (if k < n then f k else 0) * g k = ∑ k ∈ range n, f k * g k := ite_lt_sum n f g id
lemma ils3 (n) (f g : ℕ → ℝ) : ∑ k ∈ range n, |if k < n then f k else 0| * g k = ∑ k ∈ range n, |f k| * g k := ite_lt_sum n f g abs
section
variable (F : Facts)
include F
lemma kg0 : Numerics.kg 0 = 0 := (fact1 F).2.2.2.2.2.2.2.2.2
lemma M_le : Numerics.M ≤ Numerics.MX := (fact1 F).2.2.2.2.2.2.2.2.1
lemma NV_le : Numerics.NV ≤ Numerics.NU := (fact1 F).2.2.2.2.2.2.2.1
lemma kg_nn : ∀ k < Numerics.NK + 1, 0 ≤ Numerics.kg k := fun k hk => by rcases k with _ | k; exact (kg0 F).ge; /-> hk : k + 1 < Numerics.NK + 1  ⊢ 0 ≤ Numerics.kg (k + 1) -/ exact ((fact2 F).2.2 k (by omega)).le
lemma ug_pos : ∀ k < Numerics.NU, 0 < Numerics.ug k := fun k hk => ((fact2 F).1 k hk).2
lemma wg_pos : ∀ k < Numerics.NV, 0 < Numerics.ug k := fun k hk => ug_pos F k (hk.trans_le (NV_le F))
lemma kernel_ineq {s} (hs : 0 ≤ s) (P X f) : 0 ≤ Qf (√(s + Numerics.e0))⁻¹ (gs Numerics.NV Numerics.wc Numerics.ug s) (gs (Numerics.NK + 1) (Numerics.kc 0) Numerics.kg s) (gs (Numerics.NK + 1) (Numerics.kc 1) Numerics.kg s) (gs (Numerics.NK + 1) (Numerics.kc 2) Numerics.kg s) P X f := by
  obtain ⟨a, b, c⟩ := fact4 F
  --> a : Numerics.knot 0 0 ≤ 0
  --> b : ∀ i < Numerics.steps 0, 0 ≤ Numerics.knot 0 i ∧ 0 < Numerics.taylor 0 (Numerics.knot 0 i) (Numerics.knot 0 (i + 1) - Numerics.knot 0 i)
  --> c : 0 < Numerics.slack 0 (∑ k ∈ range Numerics.NV, Numerics.wc k * Real.exp (-Numerics.ug k * Numerics.knot 0 (Numerics.steps 0))) (Numerics.kc 0 0 - Numerics.far 0 - Numerics.far 1) (Numerics.kc 1 0) (Numerics.kc 2 0 - Numerics.far 2 - Numerics.far 1)
  rcases cover (Numerics.knot 0) (a.trans hs) (Numerics.steps 0) with h | ⟨i, hi, l, u⟩
  --> h : Numerics.knot 0 (Numerics.steps 0) ≤ s
  · have k : ∀ c, |gs (Numerics.NK + 1) (Numerics.kc c) Numerics.kg s - Numerics.kc c 0| ≤ Numerics.far c := fun c => by
      --> c : ℕ  ⊢ |gs (Numerics.NK + 1) (Numerics.kc c) Numerics.kg s - Numerics.kc c 0| ≤ Numerics.far c
      simp only [gs, sum_range_succ', kg0 F, neg_zero, zero_mul, Real.exp_zero, mul_one, add_sub_cancel_right]
      --> ⊢ |∑ k ∈ range Numerics.NK, Numerics.kc c (k + 1) * Real.exp (-Numerics.kg (k + 1) * s)| ≤ Numerics.far c
      refine (abs_sum_le_sum_abs _ _).trans ?_; simp only [abs_mul, Real.abs_exp]
      --> ⊢ ∑ x ∈ range Numerics.NK, |Numerics.kc c (x + 1)| * Real.exp (-Numerics.kg (x + 1) * s) ≤ Numerics.far c
      exact gs_anti (u := fun k => |Numerics.kc c (k + 1)|) (g := fun k => Numerics.kg (k + 1)) (fun k hk => ⟨abs_nonneg _, kg_nn F _ (by omega)⟩) h
    exact (slack_Q c P X f).trans (Qf_mono (by positivity) (gs_anti (fun k hk => ⟨(fact2 F).2.1 k hk, (wg_pos F k hk).le⟩) h) (k 0) (k 1) (k 2) ..)
  --> i : ℕ;  hi : i < Numerics.steps 0;  l : Numerics.knot 0 i ≤ s;  u : s < Numerics.knot 0 (i + 1)
  obtain ⟨p, t⟩ := b i hi
  --> p : 0 ≤ Numerics.knot 0 i
  --> t : 0 < Numerics.taylor 0 (Numerics.knot 0 i) (Numerics.knot 0 (i + 1) - Numerics.knot 0 i)
  generalize Numerics.knot 0 i = s0, Numerics.knot 0 (i + 1) = s1 at p t l u
  --> s0 s1 : ℝ;  p : 0 ≤ s0;  t : 0 < Numerics.taylor 0 s0 (s1 - s0);  l : s0 ≤ s;  u : s < s1
  obtain ⟨x, rfl⟩ : ∃ x, s = s0 + x := ⟨s - s0, by ring⟩
  --> ⊢ 0 ≤ Qf (√(s0 + x + Numerics.e0))⁻¹ (gs Numerics.NV Numerics.wc Numerics.ug (s0 + x)) (gs (Numerics.NK + 1) (Numerics.kc 0) Numerics.kg (s0 + x)) (gs (Numerics.NK + 1) (Numerics.kc 1) Numerics.kg (s0 + x)) (gs (Numerics.NK + 1) (Numerics.kc 2) Numerics.kg (s0 + x)) P X f
  have x0 : 0 ≤ x := by linarith
  have xh : x < s1 - s0 := by linarith
  generalize s1 - s0 = h at t xh
  --> h : ℝ;  t : 0 < Numerics.taylor 0 s0 h;  xh : x < h
  let S := fun x => Qf ((1 - x / (s0 + Numerics.e0) / 2) / √(s0 + Numerics.e0)) (tlin Numerics.NV Numerics.wc Numerics.ug s0 x + terr Numerics.NV Numerics.wc Numerics.ug s0 h)
    (tlin (Numerics.NK + 1) (Numerics.kc 0) Numerics.kg s0 x - terr (Numerics.NK + 1) (Numerics.kc 0) Numerics.kg s0 h - terr (Numerics.NK + 1) (Numerics.kc 1) Numerics.kg s0 h) (tlin (Numerics.NK + 1) (Numerics.kc 1) Numerics.kg s0 x)
    (tlin (Numerics.NK + 1) (Numerics.kc 2) Numerics.kg s0 x - terr (Numerics.NK + 1) (Numerics.kc 2) Numerics.kg s0 h - terr (Numerics.NK + 1) (Numerics.kc 1) Numerics.kg s0 h) P X f
  simp only [Numerics.taylor, Numerics.gn, Numerics.gc, Numerics.gg, Nat.reduceDiv, Nat.reduceLT, Nat.reduceEqDiff, if_true, if_false, and_true, lt_min_iff, pow_zero, pow_one, mul_one, ils1, ils2, ils3] at t
  have a : 0 ≤ S 0 := slack_Q t.1 P X f
  have b : 0 ≤ S h := slack_Q t.2 P X f
  have k := fun c => gs_taylor (kg_nn F) c s0 x0 xh.le
  --> k : ∀ (c : ℕ → ℝ), |gs (Numerics.NK + 1) c Numerics.kg (s0 + x) - tlin (Numerics.NK + 1) c Numerics.kg s0 x| ≤ terr (Numerics.NK + 1) c Numerics.kg s0 h
  refine le_trans (b := S x) (nonneg_of_mul_nonneg_right ((add_nonneg (mul_nonneg (sub_pos.2 xh).le a) (mul_nonneg x0 b)).trans_eq ?_) (x0.trans_lt xh)) (Qf_mono ?_ ?_ (k _) (k _) (k _) ..)
  --> ⊢ (h - x) * S 0 + x * S h = h * S x
  · simp only [S, Qf, tlin]; ring
  --> ⊢ (1 - x / (s0 + Numerics.e0) / 2) / √(s0 + Numerics.e0) ≤ (√(s0 + x + Numerics.e0))⁻¹
  · rw [add_right_comm]; /-> ⊢ (1 - x / (s0 + Numerics.e0) / 2) / √(s0 + Numerics.e0) ≤ (√(s0 + Numerics.e0 + x))⁻¹ -/ exact (rsqrt (by linarith [(fact1 F).2.2.2.2.1]) x0).1
  --> ⊢ gs Numerics.NV Numerics.wc Numerics.ug (s0 + x) ≤ tlin Numerics.NV Numerics.wc Numerics.ug s0 x + terr Numerics.NV Numerics.wc Numerics.ug s0 h
  · linarith [(abs_le.1 (gs_taylor (fun k hk => (wg_pos F k hk).le) Numerics.wc s0 x0 xh.le)).2]
lemma nuclear_ineq {s} (hs : 0 < s) : Numerics.Z * (√s)⁻¹ ≤ Numerics.u0 + gs Numerics.NU Numerics.uc Numerics.ug s + Numerics.hardy * s⁻¹ := by
  obtain ⟨a, b, c⟩ := fact5 F
  --> a : Numerics.Z * √(Numerics.knot 1 0) ≤ Numerics.hardy
  --> b : ∀ i < Numerics.steps 1, 0 < Numerics.knot 1 i ∧ 0 < Numerics.taylor 1 (Numerics.knot 1 i) (Numerics.knot 1 (i + 1) - Numerics.knot 1 i)
  --> c : Numerics.Z ≤ Numerics.u0 * √(Numerics.knot 1 (Numerics.steps 1))
  obtain ⟨z, d, u0, -⟩ := fact1 F
  --> z : 0 < Numerics.Z;  d : 0 ≤ Numerics.hardy;  u0 : 0 ≤ Numerics.u0
  have g : 0 ≤ gs Numerics.NU Numerics.uc Numerics.ug s := sum_nonneg fun k hk => mul_nonneg ((fact2 F).1 k (mem_range.1 hk)).1 (Real.exp_pos _).le
  have q := Real.sqrt_pos.2 hs
  --> q : 0 < √s
  rcases le_total s (Numerics.knot 1 0) with h | h
  --> h : s ≤ Numerics.knot 1 0
  · have : Numerics.Z * (√s)⁻¹ ≤ Numerics.hardy * s⁻¹ := by rw [← Real.sqrt_div_self, div_eq_mul_inv, ← mul_assoc]; /-> ⊢ Numerics.Z * √s * s⁻¹ ≤ Numerics.hardy * s⁻¹ -/ exact mul_le_mul_of_nonneg_right (le_trans (by gcongr) a) (by positivity)
    linarith
  --> h : Numerics.knot 1 0 ≤ s
  rcases cover (Numerics.knot 1) h (Numerics.steps 1) with h | ⟨i, hi, l, u⟩
  --> h : Numerics.knot 1 (Numerics.steps 1) ≤ s
  · have : Numerics.Z * (√s)⁻¹ ≤ Numerics.u0 := (mul_inv_le_iff₀ q).2 (c.trans (by gcongr))
    have : 0 ≤ Numerics.hardy * s⁻¹ := by positivity
    linarith
  --> i : ℕ;  hi : i < Numerics.steps 1;  l : Numerics.knot 1 i ≤ s;  u : s < Numerics.knot 1 (i + 1)
  obtain ⟨p, t⟩ := b i hi
  --> p : 0 < Numerics.knot 1 i
  --> t : 0 < Numerics.taylor 1 (Numerics.knot 1 i) (Numerics.knot 1 (i + 1) - Numerics.knot 1 i)
  generalize Numerics.knot 1 i = s0, Numerics.knot 1 (i + 1) = s1 at p t l u
  --> s0 s1 : ℝ;  p : 0 < s0;  t : 0 < Numerics.taylor 1 s0 (s1 - s0);  l : s0 ≤ s;  u : s < s1
  obtain ⟨x, rfl⟩ : ∃ x, s = s0 + x := ⟨s - s0, by ring⟩
  --> ⊢ Numerics.Z * (√(s0 + x))⁻¹ ≤ Numerics.u0 + gs Numerics.NU Numerics.uc Numerics.ug (s0 + x) + Numerics.hardy * (s0 + x)⁻¹
  have x0 : 0 ≤ x := by linarith
  have xh : x < s1 - s0 := by linarith
  generalize s1 - s0 = h at t xh
  --> h : ℝ;  t : 0 < Numerics.taylor 1 s0 h;  xh : x < h
  let S := fun x => Numerics.u0 + tlin Numerics.NU Numerics.uc Numerics.ug s0 x - terr Numerics.NU Numerics.uc Numerics.ug s0 h + Numerics.hardy * ((1 - x / s0) / s0) - Numerics.Z * ((1 - x / s0 / 2 + (h / s0) ^ 2) / √s0)
  simp only [Numerics.taylor, Numerics.gn, Numerics.gc, Numerics.gg, Nat.reduceDiv, Nat.reduceLT, Nat.reduceEqDiff, if_true, if_false, and_true, lt_min_iff, pow_zero, pow_one, mul_one, ils1, ils2, ils3] at t
  have a : 0 ≤ S 0 := t.1.le
  have b : 0 ≤ S h := t.2.le
  have k : 0 ≤ S x := nonneg_of_mul_nonneg_right ((add_nonneg (mul_nonneg (sub_pos.2 xh).le a) (mul_nonneg x0 b)).trans_eq (by simp only [S, tlin]; ring)) (x0.trans_lt xh)
  have e1 : (√(s0 + x))⁻¹ ≤ (1 - x / s0 / 2 + (h / s0) ^ 2) / √s0 := (rsqrt p x0).2.trans (by gcongr)
  have e2 : (1 - x / s0) / s0 ≤ (s0 + x)⁻¹ := by field_simp; /-> ⊢ (s0 - x) * (s0 + x) ≤ s0 ^ 2 -/ nlinarith
  simp only [S] at k
  --> k : 0 ≤ Numerics.u0 + tlin Numerics.NU Numerics.uc Numerics.ug s0 x - terr Numerics.NU Numerics.uc Numerics.ug s0 h + Numerics.hardy * ((1 - x / s0) / s0) - Numerics.Z * ((1 - x / s0 / 2 + (h / s0) ^ 2) / √s0)
  linear_combination k + Numerics.Z * e1 + Numerics.hardy * e2 + (abs_le.1 (gs_taylor (fun k hk => (ug_pos F k hk).le) Numerics.uc s0 x0 xh.le)).1
lemma share_ineq : ∀ s ≥ 0, 0 < gs Numerics.NB Numerics.bw (fun k => Numerics.bt k / 4) s ∧ 0 < gs Numerics.NT Numerics.rw (fun k => Numerics.rt k / 4) s ∧
    1 / gs Numerics.NB Numerics.bw (fun k => Numerics.bt k / 4) s + 1 / gs Numerics.NT Numerics.rw (fun k => Numerics.rt k / 4) s ≤ (Numerics.theta - Numerics.thb) * s + (Numerics.mu - Numerics.mu0) := fun s hs => by
  --> ⊢ 0 < gs Numerics.NB Numerics.bw (fun k => Numerics.bt k / 4) s ∧ 0 < gs Numerics.NT Numerics.rw (fun k => Numerics.rt k / 4) s ∧ 1 / gs Numerics.NB Numerics.bw (fun k => Numerics.bt k / 4) s + 1 / gs Numerics.NT Numerics.rw (fun k => Numerics.rt k / 4) s ≤ (Numerics.theta - Numerics.thb) * s + (Numerics.mu - Numerics.mu0)
  obtain ⟨n1, n2, t1, t2, w1, w2, th, a, b, c⟩ := fact6 F
  --> n1 : 0 < Numerics.NB;  n2 : 0 < Numerics.NT;  t1 : Numerics.bt 0 = 0;  t2 : Numerics.rt 0 = 0
  --> w1 : 0 < Numerics.bw 0;  w2 : 0 < Numerics.rw 0;  th : Numerics.thb ≤ Numerics.theta
  --> a : Numerics.knot 2 0 ≤ 0
  --> b : ∀ i < Numerics.steps 2, Numerics.used (Numerics.knot 2 (i + 1)) ≤ (Numerics.theta - Numerics.thb) * Numerics.knot 2 i + (Numerics.mu - Numerics.mu0)
  --> c : 1 / Numerics.bw 0 + 1 / Numerics.rw 0 ≤ (Numerics.theta - Numerics.thb) * Numerics.knot 2 (Numerics.steps 2) + (Numerics.mu - Numerics.mu0)
  have k : ∀ {n} {w τ : ℕ → ℝ}, (∀ k < n, 0 ≤ w k ∧ 0 ≤ τ k) → 0 < n → τ 0 = 0 → ∀ s, w 0 ≤ gs n w (fun k => τ k / 4) s := fun {n w τ} H n0 t s =>
    le_trans (by simp [t]) (single_le_sum (f := fun k => w k * Real.exp (-(τ k / 4) * s)) (fun k hk => mul_nonneg (H k (mem_range.1 hk)).1 (Real.exp_pos _).le) (mem_range.2 n0))
  have k1 := k (fact3 F).2 n1 t1; have k2 := k (fact3 F).1 n2 t2
  --> k1 : ∀ (s : ℝ), Numerics.bw 0 ≤ gs Numerics.NB Numerics.bw (fun k => Numerics.bt k / 4) s
  --> k2 : ∀ (s : ℝ), Numerics.rw 0 ≤ gs Numerics.NT Numerics.rw (fun k => Numerics.rt k / 4) s
  refine ⟨w1.trans_le (k1 s), w2.trans_le (k2 s), ?_⟩
  --> ⊢ 1 / gs Numerics.NB Numerics.bw (fun k => Numerics.bt k / 4) s + 1 / gs Numerics.NT Numerics.rw (fun k => Numerics.rt k / 4) s ≤ (Numerics.theta - Numerics.thb) * s + (Numerics.mu - Numerics.mu0)
  rcases cover (Numerics.knot 2) (a.trans hs) (Numerics.steps 2) with h | ⟨i, hi, l, u⟩
  --> h : Numerics.knot 2 (Numerics.steps 2) ≤ s
  · exact ((add_le_add (one_div_le_one_div_of_le w1 (k1 s)) (one_div_le_one_div_of_le w2 (k2 s))).trans c).trans (by nlinarith)
  --> i : ℕ;  hi : i < Numerics.steps 2;  l : Numerics.knot 2 i ≤ s;  u : s < Numerics.knot 2 (i + 1)
  · refine le_trans (le_trans (add_le_add (one_div_le_one_div_of_le (w1.trans_le (k1 _)) (gs_anti ?_ u.le)) (one_div_le_one_div_of_le (w2.trans_le (k2 _)) (gs_anti ?_ u.le))) (b i hi)) (by nlinarith)
    --> ⊢ ∀ k < Numerics.NB, 0 ≤ Numerics.bw k ∧ 0 ≤ Numerics.bt k / 4
    · exact fun k hk => ((fact3 F).2 k hk).imp_right fun _ => by positivity
    --> ⊢ ∀ k < Numerics.NT, 0 ≤ Numerics.rw k ∧ 0 ≤ Numerics.rt k / 4
    · exact fun k hk => ((fact3 F).1 k hk).imp_right fun _ => by positivity
end
end Be
end
noncomputable section
namespace Be
open Finset MeasureTheory
/-! ## The orbitals, and the functions that couple them to the outside -/
def Ok (t g : ℕ) : Prop := t < 7 ∧ g / 2 = (t + 1) / 2
def prim (t g x : ℕ) : F1 := Tm (Yh t) g (Numerics.pn x) (Numerics.pa x) (Numerics.pb x)
def PL (t g : ℕ) (c : ℕ → ℝ) : F1 := lc (Numerics.cnt (g / 2)) c (prim t g)
def EO (t r : ℕ) : F1 := PL t (Numerics.rg r) (Numerics.C r)
def orb (p : ℕ) : F1 := EO (Numerics.ty p) (Numerics.ra p)
def L1 (t g x w : ℕ) : F1 := ∑ i ∈ range (Numerics.nt w), Numerics.tc (g / 2) x w i • Tm (Yl t (Numerics.tl w i)) g (Numerics.tn x w i) (Numerics.ga (Numerics.sh x) (Numerics.tv w i)) (Numerics.gb (Numerics.sh x) (Numerics.tv w i))
def FN (t g : ℕ) (c : T2) : F1 := ∑ x ∈ range (Numerics.cnt (g / 2)), ∑ w ∈ range Numerics.NW, c x w • L1 t g x w
abbrev RR := RF Numerics.NT Numerics.rw Numerics.rt
def hF : LinearMap.BilinForm ℝ F1 := Numerics.theta • kin - wf (U2 Numerics.NU Numerics.uc Numerics.ug Numerics.A)
def vF : LinearMap.BilinForm ℝ F1 := wf (U2 Numerics.NV (fun k => Numerics.wq k * Numerics.wc k) Numerics.ug Numerics.A)
def KF : LinearMap.BilinForm ℝ F1 := hF + vF + Numerics.mu • dot
lemma hF_eq (f g) : hF f g = Numerics.theta * kin f g - wf (U2 Numerics.NU Numerics.uc Numerics.ug Numerics.A) f g := rfl
lemma KF_eq (f g) : KF f g = hF f g + vF f g + Numerics.mu * dot f g := rfl
attribute [irreducible] hF KF
lemma hF_comm (f g) : hF f g = hF g f := by rw [hF_eq, hF_eq, kin_comm, wf_comm]
lemma vF_comm (f g) : vF f g = vF g f := wf_comm ..
lemma KF_comm (f g) : KF f g = KF g f := by rw [KF_eq, KF_eq, hF_comm, vF_comm, dot_comm]
def fS (k t : ℕ) : F2 := lc (2 * Numerics.NE) (Numerics.ew t) fun v => fE (Numerics.ea (v / 2)) (Numerics.eg (v / 2) + Numerics.kg k) (Numerics.eA v)
lemma Ok.flip {t g} (h : Ok t g) (u) : Ok t (Numerics.flip g u) := ⟨h.1, by have := h.2; unfold Numerics.flip; /-> this : g / 2 = (t + 1) / 2  ⊢ (2 * (g / 2) + (g + u) % 2) / 2 = (t + 1) / 2 -/ omega⟩
lemma Ok.tt {t g t' g'} (o : Ok t g) (o' : Ok t' g') {a a' τ} (h : 0 < a) (h' : 0 < a') (p : 0 ≤ τ) (l l' n b n' b') : BT τ (Tm (Yl t l) g n a b) (Tm (Yl t' l') g' n' a' b') =
    if t = t' ∧ g = g' then Numerics.tt (g / 2) (g % 2) l n a b l' n' a' b' τ else 0 := by
  rw [BT_tt h h' p o.1 o'.1, o.2]; /-> ⊢ (if t = t' ∧ g % 2 = g' % 2 then Numerics.tt ((t + 1) / 2) (g % 2) l n a b l' n' a' b' τ else 0) = if t = t' ∧ g = g' then Numerics.tt ((t + 1) / 2) (g % 2) l n a b l' n' a' b' τ else 0 -/ exact if_congr (by have := o.2; have := o'.2; omega) rfl rfl
lemma site {n} {c : Prop} [Decidable c] {f g : ℕ → ℝ} (h : ∀ k < n, f k = if c then g k else 0) : ∑ k ∈ range n, f k = if c then ∑ k ∈ range n, g k else 0 := by
  rw [srange h]; /-> ⊢ (∑ k ∈ range n, if c then g k else 0) = if c then ∑ k ∈ range n, g k else 0 -/ split_ifs <;> simp
lemma sum_2mul' (n) (f : ℕ → ℝ) : ∑ e ∈ range n, (f (2 * e) + f (2 * e + 1)) = ∑ v ∈ range (2 * n), f v := by
  simpa [sum2, Nat.div_add_mod] using (sum_2mul n fun e r => f (2 * e + r)).symm
lemma Tm_mod {s t} (h : s % 2 = t % 2) (Y) : Tm Y s = Tm Y t := by unfold Tm sy; /-> ⊢ (fun n a b => (List.map (fun m => m.1 • P3 (G1 m.2.1 a 0) (G1 m.2.2 a 0) fun x => G1 n a b x + (-1) ^ s * G1 n a b (-x)) Y).sum) = fun n a b => (List.map (fun m => m.1 • P3 (G1 m.2.1 a 0) (G1 m.2.2 a 0) fun x => G1 n a b x + (-1) ^ t * G1 n a b (-x)) Y).sum -/ simp only [neg_pow_mod h]
lemma termR_eq (m r l n s v l2 n2 s2 v2) (h : s2 ≤ s) : Numerics.termR m r l n s v l2 n2 s2 v2 = ∑ k ∈ range Numerics.NT, Numerics.rw k * (
    let e := be (Numerics.ga s2 v2) (Numerics.rt k); let u := 1 / (2 * (Numerics.ga s v + Numerics.ga s2 v2 * e))
    e * u * (e * u) ^ m * xl m l l2 e u (Numerics.rt k * e / 2) * (Numerics.sg (r * n2) * zz n (Numerics.ga s v) (Numerics.gb s v) n2 (Numerics.ga s2 v2) (Numerics.sg r * Numerics.gb s2 v2) (Numerics.rt k))) := by
  simp only [Numerics.termR, Numerics.gp, Numerics.gu, Numerics.gcv, Numerics.gbe, if_neg (not_lt.2 h), be_eq, pref_eq, cv_eq, mom_eq, xl_eq]; rw [mul_sum]; refine srange fun k _ => ?_
  --> k : ℕ;  x✝ : k < Numerics.NT  ⊢ (long)
  simp only [zz, I1, mul_left_comm (cv ..) (pref ..), ← mul_sum]
  split_ifs with a b b
  --> a : l = 0 ∧ l2 = 0;  b : m = 0  ⊢ (long)
  · simp only [a.1, a.2, b, xl, if_true]; ring
  --> a : l = 0 ∧ l2 = 0;  b : ¬m = 0  ⊢ (long)
  · simp only [a.1, a.2, xl, if_true]; ring
  --> a : ¬(l = 0 ∧ l2 = 0);  b : m = 0  ⊢ (long)
  · simp only [b]; ring
  --> a : ¬(l = 0 ∧ l2 = 0);  b : ¬m = 0  ⊢ (long)
  · ring
section
variable (F : Facts)
include F
lemma prim_ok {t g} (o : Ok t g) {x} (h : x < Numerics.cnt (g / 2)) : 0 < Numerics.pa x ∧ ∀ n < Numerics.pn x + 1, Numerics.pidx (Numerics.sh x) n < Numerics.cnt (g / 2) ∧ Numerics.sh (Numerics.pidx (Numerics.sh x) n) = Numerics.sh x ∧ Numerics.pn (Numerics.pidx (Numerics.sh x) n) = n :=
  fact7 F _ (by have := o.1; have := o.2; omega) x h
lemma orb_ok {p} (h : p < Numerics.MX) : Ok (Numerics.ty p) (Numerics.rg (Numerics.ra p)) := ⟨(fact9 F p h).1, (fact9 F p h).2.1⟩
lemma BT_PL {t g t' g'} (o : Ok t g) (o' : Ok t' g') {τ} (p : 0 ≤ τ) (c c') : BT τ (PL t g c) (PL t' g' c') =
    if t = t' ∧ g = g' then q1 (Numerics.cnt (g / 2)) (fun x y => Numerics.tt (g / 2) (g % 2) 0 (Numerics.pn x) (Numerics.pa x) (Numerics.pb x) 0 (Numerics.pn y) (Numerics.pa y) (Numerics.pb y) τ) c c' else 0 := by
  rw [PL, PL, lc, lc, LinearMap.BilinForm.sum_left]; refine site fun x hx => ?_
  --> x : ℕ;  hx : x < Numerics.cnt (g / 2)
  --> ⊢ ((BT τ) (c x • prim t g x)) (∑ p ∈ range (Numerics.cnt (g' / 2)), c' p • prim t' g' p) = if t = t' ∧ g = g' then ∑ q ∈ range (Numerics.cnt (g / 2)), … x q * (fun p q => c p * c' q) x q else 0
  rw [map_sum, srange fun y hy => by rw [map_smul, LinearMap.BilinForm.smul_left, show BT τ (prim t g x) (prim t' g' y) = _ from o.tt o' (prim_ok F o hx).1 (prim_ok F o' hy).1 p 0 0 ..]]
  --> ⊢ ∑ k ∈ range (Numerics.cnt (g' / 2)), c' k • (c x * if t = t' ∧ g = g' then Numerics.tt (g / 2) (g % 2) 0 (Numerics.pn x) (Numerics.pa x) (Numerics.pb x) 0 (Numerics.pn k) (Numerics.pa k) (Numerics.pb k) τ else 0) = …
  split_ifs with e; swap; /-> e : ¬(t = t' ∧ g = g')  ⊢ ∑ x_1 ∈ range (Numerics.cnt (g' / 2)), c' x_1 • (c x * 0) = 0 -/ simp
  --> e : t = t' ∧ g = g'
  --> ⊢ ∑ x_1 ∈ range (Numerics.cnt (g' / 2)), c' x_1 • (c x * Numerics.tt (g / 2) (g % 2) 0 (Numerics.pn x) (Numerics.pa x) (Numerics.pb x) 0 (Numerics.pn x_1) (Numerics.pa x_1) (Numerics.pb x_1) τ) = …
  rw [← e.2]; /-> ⊢ ∑ x_1 ∈ range (Numerics.cnt (g / 2)), … = … -/ exact srange fun _ _ => by simp only [smul_eq_mul]; /-> x✝ : x✝¹ < Numerics.cnt (g / 2)  ⊢ c' x✝¹ * (c x * Numerics.tt (g / 2) (g % 2) 0 (Numerics.pn x) (Numerics.pa x) (Numerics.pb x) 0 (Numerics.pn x✝¹) (Numerics.pa x✝¹) (Numerics.pb x✝¹) τ) = Numerics.tt (g / 2) (g % 2) 0 (Numerics.pn x) (Numerics.pa x) (Numerics.pb x) 0 (Numerics.pn x✝¹) (Numerics.pa x✝¹) (Numerics.pb x✝¹) τ * (c x * c' x✝¹) -/ ring
lemma dot_PL {t g t' g'} (o : Ok t g) (o' : Ok t' g') (c c') : dot (PL t g c) (PL t' g' c') = if t = t' ∧ g = g' then q1 (Numerics.cnt (g / 2)) (Numerics.primS g) c c' else 0 := by
  rw [← BT_zero]; /-> ⊢ ((BT 0) (PL t g c)) (PL t' g' c') = … -/ exact BT_PL F o o' le_rfl c c'
lemma PL_sm {t g} (o : Ok t g) (c) : PL t g c ∈ SM := sum_mem fun x hx => SM.smul_mem _ (Tm_lap (prim_ok F o (mem_range.1 hx)).1 o.1 ..).1
omit F in lemma PL_lc (t g n) (a : ℕ → ℝ) (c : T2) : PL t g (fun x => ∑ k ∈ range n, a k * c k x) = lc n a fun k => PL t g (c k) := by
  simp only [PL, lc, sum_smul, smul_sum, mul_smul]; /-> ⊢ ∑ x ∈ range (Numerics.cnt (g / 2)), ∑ x_1 ∈ range n, a x_1 • c x_1 x • prim t g x = ∑ p ∈ range n, ∑ x ∈ range (Numerics.cnt (g / 2)), a p • c p x • prim t g x -/ exact sum_comm
lemma orb_ON : ON Numerics.MX orb := fun p hp => ⟨PL_sm F (orb_ok F hp) _, fun q hq => by
  --> ⊢ (dot (orb p)) (orb q) = dl p q
  have o := orb_ok F hp
  --> o : Ok (Numerics.ty p) (Numerics.rg (Numerics.ra p))
  by_cases e : Numerics.ty p = Numerics.ty q ∧ Numerics.rg (Numerics.ra p) = Numerics.rg (Numerics.ra q); swap
  --> e : ¬(Numerics.ty p = Numerics.ty q ∧ Numerics.rg (Numerics.ra p) = Numerics.rg (Numerics.ra q))
  · rw [orb, orb, EO, EO, dot_PL F o (orb_ok F hq), if_neg e, dl, if_neg]; rintro rfl; /-> hq : p < Numerics.MX;  e : ¬(Numerics.ty p = Numerics.ty p ∧ Numerics.rg (Numerics.ra p) = Numerics.rg (Numerics.ra p))  ⊢ False -/ simp at e
  --> e : Numerics.ty p = Numerics.ty q ∧ Numerics.rg (Numerics.ra p) = Numerics.rg (Numerics.ra q)
  have hi := (fact9 F p hp).2.2.1; have hj := (fact9 F q hq).2.2.1
  --> hi : Numerics.ri (Numerics.ra p) < Numerics.members (Numerics.rg (Numerics.ra p))
  --> hj : Numerics.ri (Numerics.ra q) < Numerics.members (Numerics.rg (Numerics.ra q))
  rw [show dl p q = dl (Numerics.ri (Numerics.ra p)) (Numerics.ri (Numerics.ra q)) from if_congr ⟨fun h => h ▸ rfl, fun h => by have := (fact9 F p hp).2.2.2 q hq; tauto⟩ rfl rfl]
  --> ⊢ (dot (orb p)) (orb q) = dl (Numerics.ri (Numerics.ra p)) (Numerics.ri (Numerics.ra q))
  unfold orb EO Numerics.C; rw [← e.2] at hj ⊢; rw [← e.1]
  --> hj : Numerics.ri (Numerics.ra q) < Numerics.members (Numerics.rg (Numerics.ra p))  ⊢ (long)
  generalize Numerics.ty p = t, Numerics.rg (Numerics.ra p) = g, Numerics.ri (Numerics.ra p) = i, Numerics.ri (Numerics.ra q) = j at o hi hj ⊢
  --> t g i j : ℕ;  o : Ok t g;  hi : i < Numerics.members g;  hj : j < Numerics.members g
  --> ⊢ (dot (PL t g fun x => 1 / √(Numerics.gsnorm g i) * ∑ k ∈ range (Numerics.members g), Numerics.GS g i k * Numerics.rawC g k x)) (PL t g fun x => 1 / √(Numerics.gsnorm g j) * ∑ k ∈ range (Numerics.members g), Numerics.GS g j k * Numerics.rawC g k x) = dl i j
  have pos := fact10 F g (by have := o.1; have := o.2; /-> this✝ : t < 7;  this : g / 2 = (t + 1) / 2  ⊢ g < 8 -/ omega)
  --> pos : ∀ i < Numerics.members g, 0 < Numerics.gsnorm g i
  obtain ⟨v, hv⟩ : ∃ v : ℕ → F1, v = fun k => PL t g (Numerics.rawC g k) := ⟨_, rfl⟩
  obtain ⟨w, hw⟩ : ∃ w : ℕ → F1, ∀ i, w i = lc (Numerics.members g) (Numerics.GS g i) v := ⟨_, fun _ => rfl⟩
  have vw : ∀ i j, ∑ l ∈ range (Numerics.members g), Numerics.rawS g i l * Numerics.GS g j l = dot (v i) (w j) := fun i j => by
    --> hi : i✝ < Numerics.members g;  hj : j✝ < Numerics.members g
    --> ⊢ ∑ l ∈ range (Numerics.members g), Numerics.rawS g i l * Numerics.GS g j l = (dot (v i)) (w j)
    rw [hw, lc, map_sum]; refine srange fun l _ => ?_; rw [map_smul, hv, dot_PL F o o, if_pos ⟨rfl, rfl⟩, mul_comm]; /-> l : ℕ;  x✝ : l < Numerics.members g  ⊢ Numerics.GS g j l * Numerics.rawS g i l = Numerics.GS g j l • q1 (Numerics.cnt (g / 2)) (Numerics.primS g) (Numerics.rawC g i) (Numerics.rawC g l) -/ rfl
  have rec' : ∀ i < Numerics.members g, w i = v i - ∑ j ∈ range i, (dot (v i) (w j) / dot (v j) (w j)) • w j := fun i hi => by
    --> hi✝ : i✝ < Numerics.members g
    --> ⊢ w i = v i - ∑ j ∈ range i, ((dot (v i)) (w j) / (dot (v j)) (w j)) • w j
    rw [hw, lc, srange fun k _ => by rw [Numerics.GS]]; simp only [vw, sub_smul, sum_sub_distrib, sum_smul, mul_smul]; congr 1
    --> ⊢ ∑ x ∈ range (Numerics.members g), Numerics.dl i x • v x = v i
    · simp [Numerics.dl, hi]
    --> ⊢ ∑ x ∈ range (Numerics.members g), ∑ x_1 ∈ range i, ((dot (v i)) (w x_1) / (dot (v x_1)) (w x_1)) • Numerics.GS g x_1 x • v x = …
    · rw [sum_comm]; /-> ⊢ ∑ y ∈ range i, ∑ x ∈ range (Numerics.members g), ((dot (v i)) (w y) / (dot (v y)) (w y)) • Numerics.GS g y x • v x = … -/ exact srange fun j _ => by rw [← smul_sum]; congr 1; /-> hj : j✝ < Numerics.members g;  x✝ : j < i  ⊢ ∑ x ∈ range (Numerics.members g), Numerics.GS g j x • v x = w j -/ exact (hw j).symm
  simp only [Numerics.gsnorm, vw] at pos ⊢
  --> pos : ∀ i < Numerics.members g, 0 < (dot (v i)) (w i)
  --> ⊢ (dot (PL t g fun x => 1 / √((dot (v i)) (w i)) * …)) (PL t g fun x => 1 / √((dot (v j)) (w j)) * …) = dl i j
  have main : ∀ n ≤ Numerics.members g, ∀ i < n, ∀ j < n, dot (w i) (w j) = dl i j * dot (v j) (w j) := fun n => by
    --> n : ℕ  ⊢ n ≤ Numerics.members g → ∀ i < n, ∀ j < n, (dot (w i)) (w j) = dl i j * (dot (v j)) (w j)
    induction n with
    --> ⊢ 0 ≤ Numerics.members g → ∀ i < 0, ∀ j < 0, (dot (w i)) (w j) = dl i j * (dot (v j)) (w j)
    | zero => simp
    | succ n ih =>
      --> ih : n ≤ Numerics.members g → ∀ i < n, ∀ j < n, (dot (w i)) (w j) = dl i j * (dot (v j)) (w j)
      --> ⊢ n + 1 ≤ Numerics.members g → ∀ i < n + 1, ∀ j < n + 1, (dot (w i)) (w j) = dl i j * (dot (v j)) (w j)
      intro hn; have ih := ih (by omega)
      --> hn : n + 1 ≤ Numerics.members g
      --> ih : ∀ i < n, ∀ j < n, (dot (w i)) (w j) = dl i j * (dot (v j)) (w j)
      have a : ∀ j < n, dot (w n) (w j) = 0 := fun j hj => by
        --> hj✝ : j✝ < Numerics.members g;  hj : j < n  ⊢ (dot (w n)) (w j) = 0
        rw [rec' n hn, LinearMap.BilinForm.sub_left, LinearMap.BilinForm.sum_left, srange fun k hk => by rw [LinearMap.BilinForm.smul_left, ih k hk j hj]]
        --> ⊢ (dot (v n)) (w j) - ∑ k ∈ range n, (dot (v n)) (w k) / (dot (v k)) (w k) * (dl k j * (dot (v j)) (w j)) = 0
        simp [dl, hj, (pos j (by omega)).ne']
      intro i hi j hj
      --> hi✝ : i✝ < Numerics.members g;  hj✝ : j✝ < Numerics.members g;  hi : i < n + 1;  hj : j < n + 1
      rcases Nat.lt_succ_iff_lt_or_eq.1 hi with hi | rfl <;> rcases Nat.lt_succ_iff_lt_or_eq.1 hj with hj | rfl
      --> hi : i < n;  hj : j < n
      · exact ih i hi j hj
      --> ih✝ : j ≤ Numerics.members g → ∀ i < j, ∀ j_1 < j, (dot (w i)) (w j_1) = dl i j_1 * (dot (v j_1)) (w j_1)
      --> hn : j + 1 ≤ Numerics.members g
      --> ih : ∀ i < j, ∀ j_1 < j, (dot (w i)) (w j_1) = dl i j_1 * (dot (v j_1)) (w j_1)
      --> a : ∀ j_1 < j, (dot (w j)) (w j_1) = 0;  hi✝ : i < j + 1;  hj : j < j + 1;  hi : i < j
      · rw [dot_comm, a i hi]; /-> ⊢ 0 = dl i j * (dot (v j)) (w j) -/ simp [dl, hi.ne]
      --> ih✝ : i ≤ Numerics.members g → ∀ i_1 < i, ∀ j < i, (dot (w i_1)) (w j) = dl i_1 j * (dot (v j)) (w j)
      --> hn : i + 1 ≤ Numerics.members g
      --> ih : ∀ i_1 < i, ∀ j < i, (dot (w i_1)) (w j) = dl i_1 j * (dot (v j)) (w j)
      --> a : ∀ j < i, (dot (w i)) (w j) = 0;  hi : i < i + 1;  hj✝ : j < i + 1;  hj : j < i
      · rw [a j hj]; simp [dl, hj.ne']
      --> ih✝ : j ≤ Numerics.members g → ∀ i < j, ∀ j_1 < j, (dot (w i)) (w j_1) = dl i j_1 * (dot (v j_1)) (w j_1)
      --> hn : j + 1 ≤ Numerics.members g
      --> ih : ∀ i < j, ∀ j_1 < j, (dot (w i)) (w j_1) = dl i j_1 * (dot (v j_1)) (w j_1)
      --> a : ∀ j_1 < j, (dot (w j)) (w j_1) = 0;  hi hj : j < j + 1
      --> ⊢ (dot (w j)) (w j) = dl j j * (dot (v j)) (w j)
      · nth_rw 1 [rec' j hn]; rw [LinearMap.BilinForm.sub_left, LinearMap.BilinForm.sum_left, szero fun k hk => by rw [LinearMap.BilinForm.smul_left, dot_comm (w k), a k hk, mul_zero]]; /-> ⊢ (dot (v j)) (w j) - 0 = dl j j * (dot (v j)) (w j) -/ simp [dl]
  have k : ∀ (c : ℝ) i, PL t g (fun x => c * ∑ k ∈ range (Numerics.members g), Numerics.GS g i k * Numerics.rawC g k x) = c • w i := fun c i => by
    --> hi : i✝ < Numerics.members g;  c : ℝ
    --> ⊢ (PL t g fun x => c * ∑ k ∈ range (Numerics.members g), Numerics.GS g i k * Numerics.rawC g k x) = c • w i
    rw [hw, hv, ← PL_lc]; /-> ⊢ … = c • PL t g fun x => ∑ k ∈ range (Numerics.members g), Numerics.GS g i k * Numerics.rawC g k x -/ simp only [PL, lc, smul_sum, mul_smul]
  rw [k, k, map_smul, LinearMap.BilinForm.smul_left, main _ le_rfl i hi j hj, dl]
  --> ⊢ (1 / √((dot (v j)) (w j))) • (1 / √((dot (v i)) (w i)) * ((if i = j then 1 else 0) * (dot (v j)) (w j))) = if i = j then 1 else 0
  split_ifs with h; swap; /-> h : ¬i = j  ⊢ (1 / √((dot (v j)) (w j))) • (1 / √((dot (v i)) (w i)) * (0 * (dot (v j)) (w j))) = 0 -/ simp
  --> h : i = j  ⊢ (1 / √((dot (v j)) (w j))) • (1 / √((dot (v i)) (w i)) * (1 * (dot (v j)) (w j))) = 1
  have := pos j hj; rw [h, smul_eq_mul]; field_simp; /-> this : 0 < (dot (v j)) (w j)  ⊢ (dot (v j)) (w j) = √((dot (v j)) (w j)) ^ 2 -/ rw [Real.sq_sqrt this.le]⟩
lemma ecg_pos {k} (hk : k < Numerics.NK + 1) {v} (hv : v < 2 * Numerics.NE) : 0 < Numerics.ea (v / 2) ∧ 0 < Numerics.eg (v / 2) + Numerics.kg k :=
  (fact8 F _ (by omega)).imp_right fun h => by linarith [kg_nn F k hk]
lemma nfa_pos {k} (hk : k < Numerics.NK + 1) {v} (hv : v < 2 * Numerics.NE) {s} (p : 0 < Numerics.alpha s) : 0 < Numerics.fa k s v := fa_pos p (ecg_pos F hk hv).1 (ecg_pos F hk hv).2
lemma ga_pos {s} (p : 0 < Numerics.alpha s) {w i} (hw : w < Numerics.NW) (hi : i < Numerics.nt w) : 0 < Numerics.ga s (Numerics.tv w i) := by
  have : Numerics.tv w i < 1 + 2 * Numerics.NU + 2 * Numerics.NE := by have := NV_le F; unfold Numerics.tv; unfold Numerics.nt at hi; unfold Numerics.NW at hw; /-> hw : w < 3 + 2 * Numerics.NE;  hi : i < if w = 1 then 6 + 2 * Numerics.NU else if w = 2 then 2 * Numerics.NV else 1;  this : Numerics.NV ≤ Numerics.NU  ⊢ (if w = 0 then 0 else if w = 1 then i - 5 else if w = 2 then i + 1 else w - 2 + 2 * Numerics.NU) < … -/ split_ifs at hi ⊢ <;> omega
  unfold Numerics.ga; split_ifs; /-> h✝ : Numerics.tv w i = 0  ⊢ 0 < Numerics.alpha s -/ exacts [p, add_pos p (ug_pos F _ (by omega)), nfa_pos F (by omega) (by omega) p]
lemma dot_FN {t g t' g'} (o : Ok t g) (o' : Ok t' g') (c c') : dot (FN t g c) (PL t' g' c') =
    if t = t' ∧ g = g' then ∑ y ∈ range (Numerics.cnt (g / 2)), c' y * ∑ x ∈ range (Numerics.cnt (g / 2)), ∑ w ∈ range Numerics.NW, c x w * Numerics.LS g y x w else 0 := by
  have k : ∀ y < Numerics.cnt (g' / 2), dot (FN t g c) (prim t' g' y) = if t = t' ∧ g = g' then ∑ x ∈ range (Numerics.cnt (g / 2)), ∑ w ∈ range Numerics.NW, c x w * Numerics.LS g y x w else 0 := fun y hy => by
    --> y : ℕ;  hy : y < Numerics.cnt (g' / 2)
    --> ⊢ (dot (FN t g c)) (prim t' g' y) = if t = t' ∧ g = g' then … else 0
    simp only [FN, L1, LinearMap.BilinForm.sum_left, LinearMap.BilinForm.smul_left]
    --> ⊢ ∑ x ∈ range (Numerics.cnt (g / 2)), ∑ x_1 ∈ range Numerics.NW, c x x_1 * ∑ x_2 ∈ range (Numerics.nt x_1), Numerics.tc (g / 2) x x_1 x_2 * (dot (Tm (Yl t (Numerics.tl x_1 x_2)) g (Numerics.tn x x_1 x_2) (Numerics.ga (Numerics.sh x) (Numerics.tv x_1 x_2)) (Numerics.gb (Numerics.sh x) (Numerics.tv x_1 x_2)))) (prim t' g' y) = …
    refine site fun x hx => site fun w hw => ?_; rw [← mul_ite_zero]; congr 1; refine site fun i hi => ?_; rw [← mul_ite_zero, ← BT_zero]; congr 1
    --> x : ℕ;  hx : x < Numerics.cnt (g / 2);  w : ℕ;  hw : w < Numerics.NW;  i : ℕ;  hi : i < Numerics.nt w
    --> ⊢ ((BT 0) (Tm (Yl t (Numerics.tl w i)) g (Numerics.tn x w i) (Numerics.ga (Numerics.sh x) (Numerics.tv w i)) (Numerics.gb (Numerics.sh x) (Numerics.tv w i)))) (prim t' g' y) = if t = t' ∧ g = g' then Numerics.tt (g / 2) (g % 2) (Numerics.tl w i) (Numerics.tn x w i) (Numerics.ga (Numerics.sh x) (Numerics.tv w i)) (Numerics.gb (Numerics.sh x) (Numerics.tv w i)) 0 (Numerics.pn y) (Numerics.pa y) (Numerics.pb y) 0 else 0
    exact o.tt o' (ga_pos F (prim_ok F o hx).1 hw hi) (prim_ok F o' hy).1 le_rfl _ 0 ..
  rw [PL, lc, map_sum, srange fun y hy => by rw [map_smul, k y hy]]; split_ifs with e; rw [e.2]; rfl; /-> e : ¬(t = t' ∧ g = g')  ⊢ ∑ x ∈ range (Numerics.cnt (g' / 2)), c' x • 0 = 0 -/ simp
lemma RR_L1 {t g t' g'} (o : Ok t g) (o' : Ok t' g') {x w y v} (hx : x < Numerics.cnt (g / 2)) (hw : w < Numerics.NW) (hy : y < Numerics.cnt (g' / 2)) (hv : v < Numerics.NW) (s : Numerics.sh y ≤ Numerics.sh x) :
    RR (L1 t g x w) (L1 t' g' y v) = if t = t' ∧ g = g' then Numerics.LR g x w y v else 0 := by
  have k : RR (L1 t g x w) (L1 t' g' y v) = if t = t' ∧ g = g' then ∑ i ∈ range (Numerics.nt w), Numerics.tc (g / 2) x w i * ∑ j ∈ range (Numerics.nt v), Numerics.tc (g' / 2) y v j * ∑ k ∈ range Numerics.NT, Numerics.rw k *
      Numerics.tt (g / 2) (g % 2) (Numerics.tl w i) (Numerics.tn x w i) (Numerics.ga (Numerics.sh x) (Numerics.tv w i)) (Numerics.gb (Numerics.sh x) (Numerics.tv w i)) (Numerics.tl v j) (Numerics.tn y v j) (Numerics.ga (Numerics.sh y) (Numerics.tv v j)) (Numerics.gb (Numerics.sh y) (Numerics.tv v j)) (Numerics.rt k) else 0 := by
    rw [L1, LinearMap.BilinForm.sum_left]; refine site fun i hi => ?_; rw [LinearMap.BilinForm.smul_left, ← mul_ite_zero]; congr 1
    --> i : ℕ;  hi : i < Numerics.nt w  ⊢ (long)
    rw [L1, map_sum]; refine site fun j hj => ?_; rw [map_smul, smul_eq_mul, ← mul_ite_zero]; congr 1
    --> j : ℕ;  hj : j < Numerics.nt v  ⊢ (long)
    rw [RF_eq]; refine site fun k hk => ?_
    --> k : ℕ;  hk : k < Numerics.NT  ⊢ (long)
    rw [← mul_ite_zero, o.tt o' (ga_pos F (prim_ok F o hx).1 hw hi) (ga_pos F (prim_ok F o' hy).1 hv hj) ((fact3 F).1 k hk).2]
  rw [k]; refine if_ctx_congr .rfl (fun h => ?_) fun _ => rfl
  --> h : t = t' ∧ g = g'  ⊢ (long)
  obtain ⟨-, rfl⟩ := h
  --> o' : Ok t' g;  hy : y < Numerics.cnt (g / 2)
  --> k : (RR (L1 t g x w)) (L1 t' g y v) = if t = t' ∧ g = g then ∑ i ∈ range (Numerics.nt w), Numerics.tc (g / 2) x w i * ∑ j ∈ range (Numerics.nt v), Numerics.tc (g / 2) y v j * … else 0
  --> ⊢ (long)
  have e : ∀ a b : ℝ, (if g % 2 = 0 then a + b else a - b) = a + (-1) ^ (g % 2) * b := fun a b => by rcases Nat.mod_two_eq_zero_or_one g with h | h <;> simp [h, sub_eq_add_neg]
  simp only [Numerics.LR, e]; simp only [Numerics.halfR, s, hx, hy, if_true, true_and, termR_eq, mul_sum, ← sum_add_distrib]
  refine srange fun i _ => srange fun j _ => srange fun k _ => ?_
  --> i : ℕ;  x✝² : i < Numerics.nt w;  j : ℕ;  x✝¹ : j < Numerics.nt v;  k : ℕ;  x✝ : k < Numerics.NT
  --> ⊢ (long)
  simp only [Numerics.tt, sum2, sg_eq, zz_eq, be_eq, xl_eq, zero_mul, one_mul, pow_add]; ring
lemma RR_FN {t g t' g'} (o : Ok t g) (o' : Ok t' g') (c c') : RR (FN t g c) (FN t' g' c') =
    if t = t' ∧ g = g' then ∑ x ∈ range (Numerics.cnt (g / 2)), ∑ w ∈ range Numerics.NW, c x w * ∑ y ∈ range (Numerics.cnt (g' / 2)), ∑ v ∈ range Numerics.NW, c' y v * Numerics.LR g' x w y v else 0 := by
  rw [FN]; simp only [LinearMap.BilinForm.sum_left, LinearMap.BilinForm.smul_left]
  --> ⊢ ∑ x ∈ range (Numerics.cnt (g / 2)), ∑ x_1 ∈ range Numerics.NW, c x x_1 * (RR (L1 t g x x_1)) (FN t' g' c') = …
  refine site fun x hx => site fun w hw => ?_; rw [← mul_ite_zero]; congr 1
  --> x : ℕ;  hx : x < Numerics.cnt (g / 2);  w : ℕ;  hw : w < Numerics.NW
  --> ⊢ (RR (L1 t g x w)) (FN t' g' c') = if t = t' ∧ g = g' then … else 0
  simp only [FN, map_sum, map_smul, smul_eq_mul]
  --> ⊢ ∑ x_1 ∈ range (Numerics.cnt (g' / 2)), ∑ x_2 ∈ range Numerics.NW, c' x_1 x_2 * (RR (L1 t g x w)) (L1 t' g' x_1 x_2) = …
  refine site fun y hy => site fun v hv => ?_; rw [← mul_ite_zero]; congr 1
  --> y : ℕ;  hy : y < Numerics.cnt (g' / 2);  v : ℕ;  hv : v < Numerics.NW
  --> ⊢ (RR (L1 t g x w)) (L1 t' g' y v) = if t = t' ∧ g = g' then Numerics.LR g' x w y v else 0
  by_cases s : Numerics.sh y ≤ Numerics.sh x
  --> s : Numerics.sh y ≤ Numerics.sh x
  · rw [RR_L1 F o o' hx hw hy hv s]; /-> ⊢ (if t = t' ∧ g = g' then Numerics.LR g x w y v else 0) = if t = t' ∧ g = g' then Numerics.LR g' x w y v else 0 -/ exact if_ctx_congr .rfl (fun h => by rw [h.2]) fun _ => rfl
  --> s : ¬Numerics.sh y ≤ Numerics.sh x
  · rw [RF_comm, RR_L1 F o' o hy hv hx hw (by omega)]; /-> ⊢ (if t' = t ∧ g' = g then Numerics.LR g' y v x w else 0) = … -/ exact if_congr (by omega) (by simp only [Numerics.LR, s, (not_le.1 s).le, if_true, if_false]) rfl
omit F in lemma pot_Tm {n} (H : ∀ k < n, 0 < Numerics.ug k) {a} (p : 0 < a) (u : ℕ → ℝ) (Y s m b q) : wf (U2 n u Numerics.ug Numerics.A) (Tm Y s m a b) q =
    ∑ i ∈ range (2 * n), u (i / 2) * Real.exp (-Numerics.ug (i / 2) * Numerics.A * Numerics.A) * dot (Tm Y s m (a + Numerics.ug (i / 2)) (b + Numerics.sg (i % 2) * (2 * Numerics.ug (i / 2) * Numerics.A))) q := by
  rw [sum_2mul n fun k r => u k * Real.exp (-Numerics.ug k * Numerics.A * Numerics.A) * dot (Tm Y s m (a + Numerics.ug k) (b + Numerics.sg r * (2 * Numerics.ug k * Numerics.A))) q]
  --> ⊢ … = ∑ e ∈ range n, ∑ r ∈ range 2, u e * Real.exp (-Numerics.ug e * Numerics.A * Numerics.A) * (dot (Tm Y s m (a + Numerics.ug e) (b + Numerics.sg r * (2 * Numerics.ug e * Numerics.A)))) q
  refine ((U2_bd H _ _).hi _ _).eq (HI.sum _ fun k _ => HI.sum _ fun r _ => (dot_hi _ _).mul _) fun x => ?_
  --> x : Space
  --> ⊢ U2 n u Numerics.ug Numerics.A x * (↑(Tm Y s m a b) x * ↑q x) = ∑ i ∈ range n, ∑ i_1 ∈ range 2, u i * Real.exp (-Numerics.ug i * Numerics.A * Numerics.A) * (↑(Tm Y s m (a + Numerics.ug i) (b + Numerics.sg i_1 * (2 * Numerics.ug i * Numerics.A))) x * ↑q x)
  rw [U2_rd, sum_mul]; refine srange fun k hk => ?_
  --> k : ℕ;  hk : k < n
  --> ⊢ u k * Real.exp (-Numerics.ug k * Numerics.A * Numerics.A) * rd 0 0 (Numerics.ug k) (2 * Numerics.ug k * Numerics.A) x * (↑(Tm Y s m a b) x * ↑q x) = ∑ i ∈ range 2, u k * Real.exp (-Numerics.ug k * Numerics.A * Numerics.A) * (↑(Tm Y s m (a + Numerics.ug k) (b + Numerics.sg i * (2 * Numerics.ug k * Numerics.A))) x * ↑q x)
  have := rd_mul s m a b 0 0 (Numerics.ug k) (2 * Numerics.ug k * Numerics.A) x
  --> this : rd s m a b x * rd 0 0 (Numerics.ug k) (2 * Numerics.ug k * Numerics.A) x = ∑ r ∈ range 2, (-1) ^ (r * (0 + 0)) * rd (s + 0) (m + 0) (a + Numerics.ug k) (b + (-1) ^ r * (2 * Numerics.ug k * Numerics.A)) x
  simp only [sum2, Tm_val p, Tm_val (add_pos p (H k hk)), sg_eq, add_zero] at this ⊢
  --> this : … = (-1) ^ (0 * 0) * rd s m (a + Numerics.ug k) (b + (-1) ^ 0 * (2 * Numerics.ug k * Numerics.A)) x + (-1) ^ (1 * 0) * rd s m (a + Numerics.ug k) (b + (-1) ^ 1 * (2 * Numerics.ug k * Numerics.A)) x
  --> ⊢ … * (Y.ev (x.ofLp 0) (x.ofLp 1) * rd s m a b x * ↑q x) = … * (Y.ev (x.ofLp 0) (x.ofLp 1) * rd s m (a + Numerics.ug k) (b + (-1) ^ 0 * (2 * Numerics.ug k * Numerics.A)) x * ↑q x) + u k * Real.exp (-Numerics.ug k * Numerics.A * Numerics.A) * (Y.ev (x.ofLp 0) (x.ofLp 1) * rd s m (a + Numerics.ug k) (b + (-1) ^ 1 * (2 * Numerics.ug k * Numerics.A)) x * ↑q x)
  linear_combination u k * Real.exp (-Numerics.ug k * Numerics.A * Numerics.A) * Y.ev (x 0) (x 1) * q.1 x * this
lemma con_PL (cc : ℕ → ℝ) {t r} (o : Ok t (Numerics.rg r)) {k} (hk : k < Numerics.NK + 1) (u) : con (fS k u) (PL t (Numerics.rg r) cc) =
    ∑ x ∈ range (Numerics.cnt (Numerics.rg r / 2)), ∑ v ∈ range (2 * Numerics.NE), (∑ y ∈ range (Numerics.cnt (Numerics.rg r / 2)), ∑ n ∈ range (Numerics.pn y + 1), if Numerics.pidx (Numerics.sh y) n = x then cc y * Numerics.fcoef (Numerics.rg r) k v y n else 0) • Tm (Yh t) (Numerics.flip (Numerics.rg r) u) (Numerics.pn x) (Numerics.fa k (Numerics.sh x) v) (Numerics.fb k (Numerics.sh x) v) := by
  have e : con (fS k u) (PL t (Numerics.rg r) cc) = ∑ y ∈ range (Numerics.cnt (Numerics.rg r / 2)), ∑ v ∈ range (2 * Numerics.NE), ∑ n ∈ range (Numerics.pn y + 1),
      (cc y * Numerics.fcoef (Numerics.rg r) k v y n) • Tm (Yh t) (Numerics.rg r + u) n (Numerics.fa k (Numerics.sh y) v) (Numerics.fb k (Numerics.sh y) v) := by
    ext x
    --> x : Space  ⊢ ↑(con (fS k u) (PL t (Numerics.rg r) cc)) x = ↑(∑ y ∈ …, …) x
    have P : ∀ e < Numerics.NE, 0 < Numerics.ea e ∧ 0 < Numerics.eg e + Numerics.kg k := fun e he => by simpa using ecg_pos F hk (v := 2 * e) (by omega)
    refine ((con_hi _ _ x).eq (HI.sum (range (Numerics.cnt (Numerics.rg r / 2))) fun y hy => HI.sum (range Numerics.NE) fun e he =>
      (ecg_Tm (prim_ok F o (mem_range.1 hy)).1 (P e (mem_range.1 he)).1 (P e (mem_range.1 he)).2 o.1 (Numerics.rg r) u (Numerics.pn y) (Numerics.pb y) Numerics.A x).mul (cc y * Numerics.ec e)) fun z => ?_).trans ?_
    --> z : Space
    --> ⊢ ↑(fS k u) (x, z) * ↑(PL t (Numerics.rg r) cc) z = ∑ i ∈ …, ∑ i_1 ∈ range Numerics.NE, cc i * Numerics.ec i_1 * ((∑ r ∈ range 2, (-1) ^ (r * u) * ecg (Numerics.ea i_1) (Numerics.eg i_1 + Numerics.kg k) ((-1) ^ r * Numerics.A) x z) * ↑(Tm (Yh t) (Numerics.rg r) (Numerics.pn i) (Numerics.pa i) (Numerics.pb i)) z)
    · simp only [EO, PL, fS, lc, Submodule.coe_sum, Finset.sum_apply, Submodule.coe_smul, Pi.smul_apply, smul_eq_mul]; rw [mul_sum]; refine srange fun y _ => ?_
      --> y : ℕ;  x✝ : y < Numerics.cnt (Numerics.rg r / 2)  ⊢ (long)
      rw [sum_mul, ← sum_2mul' ]; refine srange fun e he => ?_
      --> e : ℕ;  he : e < Numerics.NE  ⊢ (long)
      simp [sum2, Numerics.ew, Numerics.eA, sg_eq, Nat.mul_add_div, fE_val (P e he).1 (P e he).2, prim]; ring
    · simp only [Submodule.coe_sum, Finset.sum_apply, Submodule.coe_smul, Pi.smul_apply, smul_eq_mul]; refine srange fun y _ => ?_
      --> y : ℕ;  x✝ : y < Numerics.cnt (Numerics.rg r / 2)  ⊢ (long)
      simp only [mul_sum]; rw [← sum_2mul]; refine srange fun v _ => srange fun n _ => ?_
      --> v : ℕ;  x✝¹ : v < 2 * Numerics.NE;  n : ℕ;  x✝ : n < Numerics.pn y + 1  ⊢ (long)
      rw [Numerics.fcoef, show Numerics.fc = fc by ext; simp only [Numerics.fc, fc, cv_eq, be_eq], o.2]
      simp only [Numerics.fa, Numerics.fb, fa, fb, sg_eq, be_eq, Numerics.pa, Numerics.pb, pow_mul', pow_add, ← neg_one_pow_eq_pow_mod_two (n := Numerics.rg r)]; ring
  rw [e, Tm_mod (s := Numerics.flip (Numerics.rg r) u) (t := Numerics.rg r + u) (by unfold Numerics.flip; omega), sum_comm]; symm; rw [sum_comm]; refine srange fun v _ => ?_
  --> v : ℕ;  x✝ : v < 2 * Numerics.NE
  --> ⊢ ∑ x ∈ …, … • Tm (Yh t) (Numerics.rg r + u) (Numerics.pn x) (Numerics.fa k (Numerics.sh x) v) (Numerics.fb k (Numerics.sh x) v) = ∑ x ∈ range (Numerics.cnt (Numerics.rg r / 2)), ∑ n ∈ range (Numerics.pn x + 1), (cc x * Numerics.fcoef (Numerics.rg r) k v x n) • Tm (Yh t) (Numerics.rg r + u) n (Numerics.fa k (Numerics.sh x) v) (Numerics.fb k (Numerics.sh x) v)
  simp only [sum_smul]; rw [sum_comm]; refine srange fun y hy => ?_; rw [sum_comm]; refine srange fun n hn => ?_
  --> y : ℕ;  hy : y < Numerics.cnt (Numerics.rg r / 2);  n : ℕ;  hn : n < Numerics.pn y + 1
  --> ⊢ ∑ x ∈ …, (if Numerics.pidx (Numerics.sh y) n = x then … else 0) • … = (cc y * Numerics.fcoef (Numerics.rg r) k v y n) • Tm (Yh t) (Numerics.rg r + u) n (Numerics.fa k (Numerics.sh y) v) (Numerics.fb k (Numerics.sh y) v)
  obtain ⟨a, b, c⟩ := (prim_ok F o hy).2 n hn
  --> a : Numerics.pidx (Numerics.sh y) n < Numerics.cnt (Numerics.rg r / 2)
  --> b : Numerics.sh (Numerics.pidx (Numerics.sh y) n) = Numerics.sh y
  --> c : Numerics.pn (Numerics.pidx (Numerics.sh y) n) = n
  simp only [ite_smul, zero_smul, sum_ite_eq, mem_range, a, b, c, if_true]
lemma con_fS {t r} (o : Ok t (Numerics.rg r)) {k} (hk : k < Numerics.NK + 1) (u) : con (fS k u) (EO t r) =
    ∑ x ∈ range (Numerics.cnt (Numerics.rg r / 2)), ∑ v ∈ range (2 * Numerics.NE), Numerics.FC r k x v • Tm (Yh t) (Numerics.flip (Numerics.rg r) u) (Numerics.pn x) (Numerics.fa k (Numerics.sh x) v) (Numerics.fb k (Numerics.sh x) v) := con_PL F _ o hk u
lemma FN_dot {t g} (o : Ok t g) (c : T2) {q} (hq : q ∈ SM) : dot (FN t g c) q = dot (PL t g (c · 0)) q + hF (PL t g (c · 1)) q + vF (PL t g (c · 2)) q +
    dot (∑ x ∈ range (Numerics.cnt (g / 2)), ∑ v ∈ range (2 * Numerics.NE), c x (3 + v) • Tm (Yh t) g (Numerics.pn x) (Numerics.fa 0 (Numerics.sh x) v) (Numerics.fb 0 (Numerics.sh x) v)) q := by
  simp only [FN, PL, lc, LinearMap.BilinForm.sum_left, LinearMap.BilinForm.smul_left, ← sum_add_distrib]; refine srange fun x hx => ?_
  --> x : ℕ;  hx : x < Numerics.cnt (g / 2)
  --> ⊢ ∑ x_1 ∈ range Numerics.NW, c x x_1 * (dot (L1 t g x x_1)) q = c x 0 * (dot (prim t g x)) q + c x 1 * (hF (prim t g x)) q + c x 2 * (vF (prim t g x)) q + ∑ x_1 ∈ range (2 * Numerics.NE), c x (3 + x_1) * (dot (Tm (Yh t) g (Numerics.pn x) (Numerics.fa 0 (Numerics.sh x) x_1) (Numerics.fb 0 (Numerics.sh x) x_1))) q
  have p := (prim_ok F o hx).1
  --> p : 0 < Numerics.pa x
  rw [Numerics.NW, sum_range_add, sum_range_succ, sum2]
  --> ⊢ c x 0 * (dot (L1 t g x 0)) q + c x 1 * (dot (L1 t g x 1)) q + c x 2 * (dot (L1 t g x 2)) q + ∑ x_1 ∈ range (2 * Numerics.NE), c x (3 + x_1) * (dot (L1 t g x (3 + x_1))) q = …
  refine congrArg₂ _ (congrArg₂ _ (congrArg₂ _ (congrArg _ ?_) (congrArg _ ?_)) (congrArg _ ?_)) (srange fun v _ => congrArg _ ?_)
  --> ⊢ (dot (L1 t g x 0)) q = (dot (prim t g x)) q
  · simp [L1, Numerics.nt, Numerics.tc, Numerics.tl, Numerics.tn, Numerics.tv, Numerics.ga, Numerics.gb, prim, Yl, Numerics.pa, Numerics.pb]
  --> ⊢ (dot (L1 t g x 1)) q = (hF (prim t g x)) q
  · rw [hF_eq, prim, (Tm_lap p o.1 ..).2 q hq, pot_Tm (ug_pos F) p, L1, show Numerics.nt 1 = 6 + 2 * Numerics.NU from rfl, sum_range_add]
    simp only [LinearMap.BilinForm.add_left, LinearMap.BilinForm.sum_left, LinearMap.BilinForm.smul_left, sub_eq_add_neg, ← sum_neg_distrib, mul_sum]
    refine congrArg₂ _ (srange fun j hj => ?_) (srange fun j hj => ?_)
    --> j : ℕ;  hj : j < 6
    --> ⊢ Numerics.tc (g / 2) x 1 j * (dot (Tm (Yl t (Numerics.tl 1 j)) g (Numerics.tn x 1 j) (Numerics.ga (Numerics.sh x) (Numerics.tv 1 j)) (Numerics.gb (Numerics.sh x) (Numerics.tv 1 j)))) q = Numerics.theta * -(lapc ((t + 1) / 2) (Numerics.pn x) (Numerics.pa x) (Numerics.pb x) j * (dot (Tm (Yl t (j / 5)) g (if j = 5 then Numerics.pn x else Numerics.pn x + j - 2) (Numerics.pa x) (Numerics.pb x))) q)
    · interval_cases j <;> simp [Numerics.tc, Numerics.tl, Numerics.tn, Numerics.tv, Numerics.ga, Numerics.gb, Numerics.pa, Numerics.pb, o.2, show Numerics.lapc = lapc from rfl, mul_assoc]
    --> j : ℕ;  hj : j < 2 * Numerics.NU  ⊢ (long)
    · simp [Numerics.tc, Numerics.tl, Numerics.tn, Numerics.tv, Numerics.ga, Numerics.gb, Numerics.pa, Numerics.pb, Numerics.ucoef, Yl, show 6 + j - 5 = j + 1 by omega, show ¬ 6 + j < 5 by omega, hj]
  --> ⊢ (dot (L1 t g x 2)) q = (vF (prim t g x)) q
  · rw [vF, prim, pot_Tm (wg_pos F) p, L1, LinearMap.BilinForm.sum_left]; refine srange fun j (hj : j < 2 * Numerics.NV) => ?_
    --> j : ℕ;  hj : j < 2 * Numerics.NV  ⊢ (long)
    simp [Numerics.tc, Numerics.tl, Numerics.tn, Numerics.tv, Numerics.ga, Numerics.gb, Numerics.pa, Numerics.pb, Numerics.vcoef, Yl, show j < 2 * Numerics.NU by have := NV_le F; /-> this : Numerics.NV ≤ Numerics.NU -/ omega]
  --> v : ℕ;  x✝ : v < 2 * Numerics.NE
  --> ⊢ (dot (L1 t g x (3 + v))) q = (dot (Tm (Yh t) g (Numerics.pn x) (Numerics.fa 0 (Numerics.sh x) v) (Numerics.fb 0 (Numerics.sh x) v))) q
  · have a : Numerics.tv (3 + v) 0 = v + 2 * Numerics.NU + 1 := by unfold Numerics.tv; /-> ⊢ (if 3 + v = 0 then 0 else if 3 + v = 1 then 0 - 5 else if 3 + v = 2 then 0 + 1 else 3 + v - 2 + 2 * Numerics.NU) = v + 2 * Numerics.NU + 1 -/ split_ifs <;> omega
    have b : ¬ v + 2 * Numerics.NU + 1 ≤ 2 * Numerics.NU := by omega
    simp only [L1, Numerics.nt, Numerics.tc, Numerics.tl, Numerics.tn, show 3 + v ≠ 1 by omega, show 3 + v ≠ 2 by omega, if_false, sum_range_one, a, Numerics.ga, Numerics.gb, b]; simp [Yl]
lemma within_gen {V : Type} [AddCommGroup V] [Module ℝ V] {t g} (o : Ok t g) {k} (hk : k < 2) (f : ℕ → ℝ) (v : ℕ → V) : ∑ q ∈ range Numerics.NR, (if Numerics.rg q = g then Numerics.within k q * f q else 0) • v q =
    ∑ p ∈ range (Numerics.upto k), (if Numerics.ty p = t ∧ Numerics.rg (Numerics.ra p) = g then f (Numerics.ra p) else 0) • v (Numerics.ra p) := by
  have le : Numerics.upto k ≤ Numerics.MX := by have := M_le F; unfold Numerics.upto; /-> this : Numerics.M ≤ Numerics.MX  ⊢ (if k = 0 then Numerics.M else Numerics.MX) ≤ Numerics.MX -/ split_ifs <;> omega
  rw [← sum_fiberwise_of_maps_to (s := range (Numerics.upto k)) (t := range Numerics.NR) (g := Numerics.ra) fun p hp => mem_range.2 ((fact12 F).1 p ((mem_range.1 hp).trans_le le))]
  --> ⊢ … = ∑ j ∈ range Numerics.NR, ∑ i ∈ range (Numerics.upto k) with Numerics.ra i = j, (if Numerics.ty i = t ∧ Numerics.rg (Numerics.ra i) = g then f (Numerics.ra i) else 0) • v (Numerics.ra i)
  refine srange fun r hr => ?_; rw [sum_filter]
  --> r : ℕ;  hr : r < Numerics.NR
  --> ⊢ (if Numerics.rg r = g then ↑(Numerics.within k r) * f r else 0) • v r = ∑ a ∈ range (Numerics.upto k), if Numerics.ra a = r then (if Numerics.ty a = t ∧ Numerics.rg (Numerics.ra a) = g then f (Numerics.ra a) else 0) • v (Numerics.ra a) else 0
  split_ifs with e
  --> e : Numerics.rg r = g  ⊢ (↑(Numerics.within k r) * f r) • v r = …
  · rw [← ((fact12 F).2 r hr t o.1 k hk).resolve_right (by rw [e, o.2]; simp), Nat.cast_sum, sum_mul, sum_smul]; refine srange fun p _ => ?_
    --> p : ℕ;  x✝ : p < if k = 0 then Numerics.M else Numerics.MX
    --> ⊢ (↑(if Numerics.ty p = t ∧ Numerics.ra p = r then 1 else 0) * f r) • v r = if Numerics.ra p = r then (if Numerics.ty p = t ∧ Numerics.rg (Numerics.ra p) = g then f (Numerics.ra p) else 0) • v (Numerics.ra p) else 0
    by_cases a : Numerics.ra p = r <;> by_cases b : Numerics.ty p = t <;> simp [a, b, e, orb, EO]
  --> e : ¬Numerics.rg r = g
  --> ⊢ 0 • v r = ∑ a ∈ range (Numerics.upto k), if Numerics.ra a = r then (if Numerics.ty a = t ∧ Numerics.rg (Numerics.ra a) = g then f (Numerics.ra a) else 0) • v (Numerics.ra a) else 0
  · rw [zero_smul, szero]; intro p _; /-> p : ℕ;  a✝ : p < Numerics.upto k  ⊢ (if Numerics.ra p = r then (if Numerics.ty p = t ∧ Numerics.rg (Numerics.ra p) = g then f (Numerics.ra p) else 0) • v (Numerics.ra p) else 0) = 0 -/ by_cases a : Numerics.ra p = r <;> simp [a, e]
lemma within_sum {t g} (o : Ok t g) {k} (hk : k < 2) (f : ℕ → ℝ) : PL t g (fun x => ∑ q ∈ range Numerics.NR, if Numerics.rg q = g then Numerics.within k q * f q * Numerics.C q x else 0) =
    lc (Numerics.upto k) (fun p => if Numerics.ty p = t ∧ Numerics.rg (Numerics.ra p) = g then f (Numerics.ra p) else 0) orb := by
  simp only [← ite_zero_mul _ _ (Numerics.C _ _)]; rw [PL_lc, lc, lc, within_gen F o hk]; refine srange fun p _ => ?_
  --> p : ℕ;  x✝ : p < Numerics.upto k
  --> ⊢ (if … then f (Numerics.ra p) else 0) • PL t g (Numerics.C (Numerics.ra p)) = (if Numerics.ty p = t ∧ Numerics.rg (Numerics.ra p) = g then f (Numerics.ra p) else 0) • orb p
  split_ifs with h; rw [orb, EO, h.1, h.2]; /-> h : ¬(Numerics.ty p = t ∧ Numerics.rg (Numerics.ra p) = g)  ⊢ 0 • PL t g (Numerics.C (Numerics.ra p)) = 0 • orb p -/ simp
end
end Be
end
noncomputable section
namespace Be
open Finset MeasureTheory
/-! ## The one-electron inequality -/
lemma AG_eq : Numerics.AG = AG := by
  ext n a b x
  --> n : ℕ;  a b x : ℝ  ⊢ Numerics.AG n a b x = AG n a b x
  induction n using Nat.strong_induction_on with | _ n ih =>
  --> ih : ∀ m < n, Numerics.AG m a b x = AG m a b x
  rcases n with _ | n <;> rw [Numerics.AG, AG]; /-> ih : ∀ m < 0, Numerics.AG m a b x = AG m a b x  ⊢ (if 0 = 0 then Numerics.pref a b / 2 * Numerics.erf (√a * (x - b / (2 * a))) else (b * Numerics.AG (0 - 1) a b x + ↑(0 - 1) * Numerics.AG (0 - 2) a b x - x ^ (0 - 1) * Real.exp (-a * x ^ 2 + b * x)) / (2 * a)) = pref a b / 2 * erf (√a * (x - b / (2 * a))) -/ rfl
  --> ih : ∀ m < n + 1, Numerics.AG m a b x = AG m a b x
  --> ⊢ (if n + 1 = 0 then Numerics.pref a b / 2 * Numerics.erf (√a * (x - b / (2 * a))) else (b * Numerics.AG (n + 1 - 1) a b x + ↑(n + 1 - 1) * Numerics.AG (n + 1 - 2) a b x - x ^ (n + 1 - 1) * Real.exp (-a * x ^ 2 + b * x)) / (2 * a)) = (b * AG n a b x + ↑n * AG (n - 1) a b x - G1 n a b x) / (2 * a)
  rw [if_neg (by omega), ih _ (by omega), ih _ (by omega)]; /-> ⊢ (b * AG (n + 1 - 1) a b x + ↑(n + 1 - 1) * AG (n + 1 - 2) a b x - …) / (2 * a) = … -/ rfl
lemma AS_eq : Numerics.AS = AS := by ext; /-> x✝⁴ : ℕ;  x✝³ x✝² x✝¹ x✝ : ℝ  ⊢ Numerics.AS x✝⁴ x✝³ x✝² x✝¹ x✝ = AS x✝⁴ x✝³ x✝² x✝¹ x✝ -/ simp only [Numerics.AS, AS, AG_eq, cv_eq, be_eq]
lemma Ps_eq (s i j k) : Numerics.Ps s i j k = Ps s (Numerics.bt k) (Numerics.gr i) (Numerics.gr j) := by rw [Numerics.Ps, sg_eq]; /-> ⊢ 2 * ((-1) ^ s * Numerics.Ph (Numerics.bt k) (Numerics.gr i + Numerics.gr j) - Numerics.Ph (Numerics.bt k) (Numerics.gr i - Numerics.gr j)) = … -/ rfl
lemma Yh_eq {t} (h : t < 7) : Yh t = (List.range (Numerics.ylen t)).map fun j => (Numerics.yc t j, Numerics.yx t j, Numerics.yy t j) := by
  interval_cases t <;> simp [Yh, Numerics.ylen, Numerics.yc, Numerics.yx, Numerics.yy, Numerics.cY, List.range_succ]
lemma lsum {V} [AddCommMonoid V] (n) (f : ℕ → V) : ((List.range n).map f).sum = ∑ j ∈ range n, f j := rfl
lemma Psd.sym {n A B} (h : Psd n A) (e : ∀ i < n, ∀ j < n, A i j + A j i = B i j + B j i) : Psd n B := fun x => by
  --> ⊢ 0 ≤ q1 n B x x
  have k : ∀ A, 2 * q1 n A x x = q1 n (fun i j => A i j + A j i) x x := fun A => by rw [two_mul]; nth_rw 2 [q1_tr]; /-> h : Psd n A✝;  e : ∀ i < n, ∀ j < n, A✝ i j + A✝ j i = B i j + B j i  ⊢ q1 n A x x + q1 n (fun a b => A b a) x x = q1 n (fun i j => A i j + A j i) x x -/ exact (d2_add ..).symm
  have : 2 * q1 n A x x = 2 * q1 n B x x := by rw [k, k]; /-> ⊢ q1 n (fun i j => A i j + A j i) x x = q1 n (fun i j => B i j + B j i) x x -/ exact srange fun i hi => srange fun j hj => by dsimp only; /-> i : ℕ;  hi : i < n;  j : ℕ;  hj : j < n  ⊢ (A i j + A j i) * (x i * x j) = (B i j + B j i) * (x i * x j) -/ rw [e i hi j hj]
  linarith [h x]
def QS : Submodule ℝ F1 where
  carrier := {q | q ∈ SM ∧ ∀ p < Numerics.M, dot (orb p) q = 0}
  zero_mem' := by simp
  add_mem' a b := ⟨add_mem a.1 b.1, fun p h => by simp [a.2 p h, b.2 p h]⟩
  smul_mem' c _ a := ⟨SM.smul_mem c a.1, fun p h => by simp [a.2 p h]⟩
abbrev RB := RF Numerics.NB Numerics.bw Numerics.bt
abbrev bx (s i : ℕ) := BoxF s (fun d => Numerics.gr (Numerics.lo i d)) fun d => Numerics.gr (Numerics.hi i d)
abbrev WS := QS × F1
def RW : LinearMap.BilinForm ℝ WS := LinearMap.mk₂ ℝ (fun a b => KF a.1.1 b.1.1 + dot a.2 b.1.1 + dot b.2 a.1.1 + RR a.2 b.2)
  (by intros; simp; ring) (by intros; simp; ring) (by intros; simp; ring) (by intros; simp; /-> c✝ : ℝ;  m✝ n✝ : WS  ⊢ c✝ * (KF ↑m✝.1) ↑n✝.1 + c✝ * (dot m✝.2) ↑n✝.1 + c✝ * (dot n✝.2) ↑m✝.1 + c✝ * (RR m✝.2) n✝.2 = c✝ * ((KF ↑m✝.1) ↑n✝.1 + (dot m✝.2) ↑n✝.1 + (dot n✝.2) ↑m✝.1 + (RR m✝.2) n✝.2) -/ ring)
lemma RW_eq (a b) : RW a b = KF a.1.1 b.1.1 + dot a.2 b.1.1 + dot b.2 a.1.1 + RR a.2 b.2 := rfl
def ell (q : F1) : WS →ₗ[ℝ] ℝ := ⟨⟨fun a => KF a.1.1 q + dot a.2 q, by intros; simp; ring⟩, by intros; simp; /-> m✝ : ℝ;  x✝ : WS  ⊢ m✝ * (KF ↑x✝.1) q + m✝ * (dot x✝.2) q = m✝ * ((KF ↑x✝.1) q + (dot x✝.2) q) -/ ring⟩
lemma ell_eq (q a) : ell q a = KF a.1.1 q + dot a.2 q := rfl
attribute [irreducible] RW ell
def sft (j p : ℕ) : F1 := PL (Numerics.ty p) (Numerics.sgrp j (Numerics.ra p)) (Numerics.shift j (Numerics.ra p))
def rsd (j p : ℕ) : F1 := FN (Numerics.ty p) (Numerics.sgrp j (Numerics.ra p)) (Numerics.rc j (Numerics.ra p))
open Classical in def src (j p : ℕ) : WS := (if h : sft j p ∈ QS then ⟨_, h⟩ else 0, rsd j p)
def mrad (t : ℕ) (ρ : T2) : T2 := fun a b => if Numerics.ty a = Numerics.ty b ∧ (Numerics.rg (Numerics.ra a) + Numerics.rg (Numerics.ra b)) % 2 = t then ρ (Numerics.ra a) (Numerics.ra b) else 0
lemma mt_symm (t) {ρ : T2} (h : ∀ a b, ρ a b = ρ b a) (a b) : mrad t ρ a b = mrad t ρ b a := if_congr (by omega) (h _ _) rfl
def l2 {V} [AddCommGroup V] [Module ℝ V] (n : ℕ) (χ : T2) (β : ℕ → ℕ → V) : V := ∑ a ∈ range n, ∑ b ∈ range n, χ a b • β a b
def TT (n : ℕ) (χ : T2) (e : ℕ → F1) : F2 := l2 n χ fun a b => tens (e a) (e b)
def tailF (t : ℕ) : F2 := fS 0 t + TT Numerics.MX (mrad t (Numerics.XR t)) orb
def drs (p : ℕ) : F1 := PL (Numerics.ty p) (Numerics.rg (Numerics.ra p)) (Numerics.CD (Numerics.ra p))
def dre (e : ℕ → F1) (k : ℕ) : F1 := if k < Numerics.MX then drs k else e k
def shw (p : ℕ) : WS := ((src 1 p).1, 0)
def gsrc (e : ℕ → F1) (t k : ℕ) : WS := if k < Numerics.MX then src (2 + t) k else (0, con (fS 0 t) (e k))
lemma con_lin (a b : ℝ) (f g q) : con (a • f + b • g) q = a • con f q + b • con g q := by
  ext x; /-> x : Space  ⊢ ↑(con (a • f + b • g) q) x = ↑(a • con f q + b • con g q) x -/ exact (con_hi _ _ x).eq (((con_hi f q x).mul a).add ((con_hi g q x).mul b)) fun y => by simp; /-> y : Space  ⊢ (a * ↑f (x, y) + b * ↑g (x, y)) * ↑q y = a * (↑f (x, y) * ↑q y) + b * (↑g (x, y) * ↑q y) -/ ring
lemma swap_mp : MeasurePreserving (Prod.swap : Space × Space → _) := Measure.measurePreserving_swap
section
variable (F : Facts)
include F
lemma box_orb {s} (hs : s < 8) {i} (hi : i < Numerics.NL) {j} (hj : j < Numerics.nbo s) : RB (bx s i) (orb (Numerics.bo s j)) = Numerics.BO s i j := by
  obtain ⟨hp, p1, p2, p3⟩ := fact19 F s hs j hj
  --> hp : Numerics.bo s j < Numerics.M
  --> p1 : ((Numerics.ty (Numerics.bo s j) + 1) / 2 + Numerics.cY (Numerics.ty (Numerics.bo s j))) % 2 = s % 2
  --> p2 : Numerics.cY (Numerics.ty (Numerics.bo s j)) % 2 = s / 2 % 2
  --> p3 : Numerics.rg (Numerics.ra (Numerics.bo s j)) % 2 = s / 4
  have o := orb_ok F (hp.trans_le (M_le F))
  --> o : Ok (Numerics.ty (Numerics.bo s j)) (Numerics.rg (Numerics.ra (Numerics.bo s j)))
  have ord := fun d hd => (fact15 F i (by have := (fact17 F).2.1; omega) d hd).le
  --> ord : ∀ d < 3, Numerics.gr (Numerics.lo i d) ≤ Numerics.gr (Numerics.hi i d)
  simp only [Numerics.BO, orb, EO, PL, lc, map_sum, map_smul, smul_eq_mul]
  generalize Numerics.ty (Numerics.bo s j) = t, Numerics.rg (Numerics.ra (Numerics.bo s j)) = g at *
  --> t g : ℕ;  p1 : ((t + 1) / 2 + Numerics.cY t) % 2 = s % 2;  p2 : Numerics.cY t % 2 = s / 2 % 2
  --> p3 : g % 2 = s / 4;  o : Ok t g
  --> ⊢ ∑ x ∈ range (Numerics.cnt (g / 2)), Numerics.C (Numerics.ra (Numerics.bo s j)) x * (RB (bx s i)) (prim t g x) = ∑ x ∈ range (Numerics.cnt (g / 2)), Numerics.C (Numerics.ra (Numerics.bo s j)) x * Numerics.BP i t (g % 2) x
  refine srange fun x hx => congrArg _ ?_
  --> x : ℕ;  hx : x < Numerics.cnt (g / 2)  ⊢ (RB (bx s i)) (prim t g x) = Numerics.BP i t (g % 2) x
  have p := (prim_ok F o hx).1
  --> p : 0 < Numerics.pa x
  rw [RF_eq]; refine srange fun k hk => congrArg _ ?_
  --> k : ℕ;  hk : k < Numerics.NB  ⊢ (long)
  have τ := ((fact3 F).2 k hk).2
  --> τ : 0 ≤ Numerics.bt k  ⊢ (long)
  have z : ∀ {l h : ℝ}, l ≤ h → ∀ {s g}, s % 2 = g % 2 → ∀ n b, b1 (Numerics.bt k) (sy s (ind l h)) (sy g (G1 n (Numerics.pa x) b)) =
      2 * (AS n (Numerics.pa x) b (Numerics.bt k) h + (-1) ^ (g % 2 + n) * AS n (Numerics.pa x) (-b) (Numerics.bt k) h) - 2 * (AS n (Numerics.pa x) b (Numerics.bt k) l + (-1) ^ (g % 2 + n) * AS n (Numerics.pa x) (-b) (Numerics.bt k) l) := fun lh s g e n b => by
    --> hs : s✝ < 8;  hj : j < Numerics.nbo s✝;  hp : Numerics.bo s✝ j < Numerics.M
    --> p1 : ((t + 1) / 2 + Numerics.cY t) % 2 = s✝ % 2;  p2 : Numerics.cY t % 2 = s✝ / 2 % 2
    --> p3 : g✝ % 2 = s✝ / 4;  o : Ok t g✝;  hx : x < Numerics.cnt (g✝ / 2);  l✝ h✝ : ℝ;  lh : l✝ ≤ h✝
    --> e : s % 2 = g % 2;  n : ℕ;  b : ℝ
    --> ⊢ b1 (Numerics.bt k) (sy s (ind l✝ h✝)) (sy g (G1 n (Numerics.pa x) b)) = 2 * (AS n (Numerics.pa x) b (Numerics.bt k) h✝ + (-1) ^ (g % 2 + n) * AS n (Numerics.pa x) (-b) (Numerics.bt k) h✝) - 2 * (AS n (Numerics.pa x) b (Numerics.bt k) l✝ + (-1) ^ (g % 2 + n) * AS n (Numerics.pa x) (-b) (Numerics.bt k) l✝)
    rw [b1_sy τ (ind_nc ..) (G1_nc p ..), b1_neg, b1_indG lh p τ, b1_indG lh p τ, neg_pow_mod (s := s + g) (t := 0) (by omega), pow_add, ← neg_one_pow_eq_pow_mod_two]; /-> ⊢ (1 + (-1) ^ 0) * (… - … + (-1) ^ g * ((-1) ^ n * (AS n (Numerics.pa x) (-b) (Numerics.bt k) h✝ - …))) = 2 * (AS n (Numerics.pa x) b (Numerics.bt k) h✝ + (-1) ^ g * (-1) ^ n * AS n (Numerics.pa x) (-b) (Numerics.bt k) h✝) - 2 * (AS n (Numerics.pa x) b (Numerics.bt k) l✝ + (-1) ^ g * (-1) ^ n * AS n (Numerics.pa x) (-b) (Numerics.bt k) l✝) -/ ring
  have y : ∀ {l h : ℝ}, l ≤ h → ∀ {s n}, s % 2 = n % 2 → b1 (Numerics.bt k) (sy s (ind l h)) (G1 n (Numerics.pa x) 0) = 2 * AS n (Numerics.pa x) 0 (Numerics.bt k) h - 2 * AS n (Numerics.pa x) 0 (Numerics.bt k) l := fun lh s n e => by
    --> hs : s✝ < 8;  hj : j < Numerics.nbo s✝;  hp : Numerics.bo s✝ j < Numerics.M
    --> p1 : ((t + 1) / 2 + Numerics.cY t) % 2 = s✝ % 2;  p2 : Numerics.cY t % 2 = s✝ / 2 % 2
    --> p3 : g % 2 = s✝ / 4;  l✝ h✝ : ℝ;  lh : l✝ ≤ h✝;  n : ℕ;  e : s % 2 = n % 2
    --> ⊢ b1 (Numerics.bt k) (sy s (ind l✝ h✝)) (G1 n (Numerics.pa x) 0) = 2 * AS n (Numerics.pa x) 0 (Numerics.bt k) h✝ - 2 * AS n (Numerics.pa x) 0 (Numerics.bt k) l✝
    have := z lh e n 0
    --> this : b1 (Numerics.bt k) (sy s (ind l✝ h✝)) (sy n (G1 n (Numerics.pa x) 0)) = 2 * (AS n (Numerics.pa x) 0 (Numerics.bt k) h✝ + (-1) ^ (n % 2 + n) * AS n (Numerics.pa x) (-0) (Numerics.bt k) h✝) - 2 * (AS n (Numerics.pa x) 0 (Numerics.bt k) l✝ + (-1) ^ (n % 2 + n) * AS n (Numerics.pa x) (-0) (Numerics.bt k) l✝)
    rw [neg_zero, neg_pow_mod (t := 0) (by omega), show sy n (G1 n (Numerics.pa x) 0) = fun y => 2 * G1 n (Numerics.pa x) 0 y by ext; simp [sy, G1_neg, ← mul_assoc, ← mul_pow]; ring] at this
    --> this : (b1 (Numerics.bt k) (sy s (ind l✝ h✝)) fun y => 2 * G1 n (Numerics.pa x) 0 y) = 2 * (… + (-1) ^ 0 * AS n (Numerics.pa x) 0 (Numerics.bt k) h✝) - 2 * (… + (-1) ^ 0 * AS n (Numerics.pa x) 0 (Numerics.bt k) l✝)
    simp only [b1, sm1_mul, mul_left_comm _ (2:ℝ), integral_const_mul] at this ⊢; /-> this : 2 * ∫ (a : ℝ), sy s (ind l✝ h✝) a * sm1 (Numerics.bt k) (G1 n (Numerics.pa x) 0) a = …  ⊢ ∫ (x_1 : ℝ), sy s (ind l✝ h✝) x_1 * sm1 (Numerics.bt k) (G1 n (Numerics.pa x) 0) x_1 = … -/ linarith
  rw [prim, Tm, Yh_eq o.1, List.map_map, lsum, map_sum, sum_mul]; refine srange fun m hm => ?_
  --> m : ℕ;  hm : m < Numerics.ylen t  ⊢ (long)
  have q : s % 2 = Numerics.yx t m % 2 ∧ s / 2 % 2 = Numerics.yy t m % 2 := by unfold Numerics.yx Numerics.yy; unfold Numerics.ylen at hm; unfold Numerics.cY at *; have := o.1; /-> p1 : ((t + 1) / 2 + if t = 0 then 0 else (t + 1) % 2) % 2 = s % 2;  p2 : (if t = 0 then 0 else (t + 1) % 2) % 2 = s / 2 % 2;  hm : m < if t < 3 ∨ t = 4 then 1 else 2;  this : t < 7  ⊢ s % 2 = ((t + 1) / 2 - ((if t = 0 then 0 else (t + 1) % 2) + 2 * m)) % 2 ∧ s / 2 % 2 = ((if t = 0 then 0 else (t + 1) % 2) + 2 * m) % 2 -/ split_ifs at * <;> omega
  simp only [Function.comp, map_smul, bx, BoxF, BT_P3 τ, sy_nc, ind_nc, G1_nc p]
  rw [y (ord 0 (by simp)) q.1, y (ord 1 (by simp)) q.2, z (ord 2 (by simp)) (by omega)]
  simp only [Numerics.BX, Numerics.BZ, AS_eq, sg_eq, Numerics.pa, smul_eq_mul]; ring
theorem box_thm {q} (hq : q ∈ QS) (g) : 2 * dot g q ≤ RR g g + KF q q := by
  obtain ⟨us, nl, r1, r2, r0, far, rt⟩ := fact17 F
  --> us : ∀ k < Numerics.NU, 0 ≤ Numerics.us k;  nl : Numerics.NL ≤ Numerics.root
  --> r1 : Numerics.node 3 Numerics.root = 0;  r2 : Numerics.node 4 Numerics.root = Numerics.NL
  --> r0 : 0 ≤ Numerics.radius;  far : 2 * Numerics.attraction (Numerics.radius ^ 2) ≤ Numerics.mu0
  --> rt : ∀ d < 3, Numerics.gr (Numerics.lo Numerics.root d) = 0 ∧ Numerics.radius + |Numerics.A| ≤ Numerics.gr (Numerics.hi Numerics.root d)
  have H : ∀ k < Numerics.NU, 0 ≤ Numerics.us k ∧ 0 ≤ Numerics.ug k := fun k hk => ⟨us k hk, (ug_pos F k hk).le⟩
  have th := (fact1 F).2.2.2.1
  --> th : 0 ≤ Numerics.thb
  have A := octants (U2_cont Numerics.NU Numerics.us Numerics.ug Numerics.A) (U2_bd (ug_pos F) ..) (U2_rfs _ _ _ _) (μ := Numerics.mu0) th (fun d hd => (rt d hd).1)
    (fun x d h => (U2_far H r0 x d ((rt d d.2).2.trans h.le)).trans far)
    (fun f s => tree (U2_cont ..) (c := Numerics.boxc) (gr := Numerics.gr) (lo := Numerics.lo) (hi := Numerics.hi) (fun i hi => by
      --> f : Space → ℝ;  s : ContDiff ℝ 1 f;  i : ℕ;  hi : i < Numerics.NL
      --> ⊢ Leaf (U2 Numerics.NU Numerics.us Numerics.ug Numerics.A) Numerics.mu0 Numerics.thb (fun d => Numerics.gr (Numerics.lo i d)) (fun d => Numerics.gr (Numerics.hi i d)) (Numerics.boxc i) ∧ Numerics.node 3 i = i ∧ Numerics.node 4 i = i + 1
      obtain ⟨a, b, k0, k1, ro, c⟩ := fact18 F i hi
      --> a : Numerics.node 3 i = i;  b : Numerics.node 4 i = i + 1;  k0 : 0 < Numerics.boxk i
      --> k1 : ∀ d < 3, Numerics.boxk i * (Numerics.gr (Numerics.hi i d) - Numerics.gr (Numerics.lo i d)) ≤ 3.14
      --> ro : 0 < Numerics.room i
      --> c : Numerics.J1 i - Numerics.mu0 * Numerics.vol i + (Numerics.J2 i - Numerics.J1 i ^ 2 / Numerics.vol i) / Numerics.room i ≤ Numerics.boxc i * Numerics.vol i ^ 2
      have ord := fact15 F i (by omega)
      --> ord : ∀ d < 3, Numerics.gr (Numerics.lo i d) < Numerics.gr (Numerics.hi i d)
      refine ⟨leaf (U2_cont ..) k0 th (fun d hd => ⟨ord d hd, k1 d hd⟩) (U2_box H Numerics.A (l := fun d => Numerics.gr (Numerics.lo i d)) (h := fun d => Numerics.gr (Numerics.hi i d))) (J1 := Numerics.J1 i) (J2 := Numerics.J2 i)
        ((U2_hi (ug_pos F) _ _ ord).congr (fun _ => rfl) (srange fun k _ => ?_)) ((U2_hi2 (ug_pos F) _ _ ord).congr (fun _ => rfl) (srange fun k _ => srange fun j _ => ?_)) ro c, a, b⟩
      --> k : ℕ;  x✝ : k < Numerics.NU  ⊢ (long)
      · simp only [BI, Numerics.E1, Numerics.scoef, Numerics.AZ, AG_eq, if_true, one_ne_zero, if_false]; ring
      --> k : ℕ;  x✝¹ : k < Numerics.NU;  j : ℕ;  x✝ : j < Numerics.NU  ⊢ (long)
      · simp only [BI, Numerics.E2, Numerics.scoef, Numerics.AZ, AG_eq, if_true, Nat.add_one_ne_zero, if_false, Nat.add_sub_cancel, sg_eq, sum2]; ring) (fact15 F) (fact16 F) s (Nat.lt_succ_self _) r1 r2) hq.1
  --> A : ((wf (U2 Numerics.NU Numerics.us Numerics.ug Numerics.A)) q) q - Numerics.mu0 * (dot q) q - Numerics.thb * (kin q) q ≤ ∑ s ∈ range 8, ∑ k ∈ range Numerics.NL, Numerics.boxc k / 8 * (dot (BoxF s (fun d => Numerics.gr (Numerics.lo k d)) fun d => Numerics.gr (Numerics.hi k d))) q ^ 2
  obtain ⟨f, B⟩ := boxes_final (fact3 F).2 (nl := Numerics.NL) (c := Numerics.boxc) (b := fun s k => bx s k - lc (Numerics.nbo s) (Numerics.BY s k) fun j => orb (Numerics.bo s j))
    (fun s hs k => sub_mem (BoxF_par _ _ _) (sum_mem fun j hj => Submodule.smul_mem _ _ ((by
      --> s : ℕ;  hs : s < 8;  k j : ℕ;  hj : j ∈ range (Numerics.nbo s)
      --> ⊢ (fun j => orb (Numerics.bo s j)) j ∈ Par s
      refine (Submodule.mem_iInf _).2 fun d => ?_
      --> d : Fin 3  ⊢ (fun j => orb (Numerics.bo s j)) j ∈ Eig (rf d) (s / 2 ^ ↑d)
      unfold orb EO PL lc; refine sum_mem fun x hx => Submodule.smul_mem _ _ ?_
      --> x : ℕ;  hx : x ∈ range (Numerics.cnt (Numerics.rg (Numerics.ra (Numerics.bo s j)) / 2))
      --> ⊢ prim (Numerics.ty (Numerics.bo s j)) (Numerics.rg (Numerics.ra (Numerics.bo s j))) x ∈ Eig (rf d) (s / 2 ^ ↑d)
      obtain ⟨hp, p1, p2, p3⟩ := fact19 F s hs j (mem_range.1 hj)
      --> hp : Numerics.bo s j < Numerics.M
      --> p1 : ((Numerics.ty (Numerics.bo s j) + 1) / 2 + Numerics.cY (Numerics.ty (Numerics.bo s j))) % 2 = s % 2
      --> p2 : Numerics.cY (Numerics.ty (Numerics.bo s j)) % 2 = s / 2 % 2
      --> p3 : Numerics.rg (Numerics.ra (Numerics.bo s j)) % 2 = s / 4
      have o := orb_ok F (hp.trans_le (M_le F))
      --> o : Ok (Numerics.ty (Numerics.bo s j)) (Numerics.rg (Numerics.ra (Numerics.bo s j)))
      refine Eig_mod (Tm_eig (prim_ok F o (mem_range.1 hx)).1 o.1 _ _ _ d) ?_
      --> ⊢ ![(Numerics.ty (Numerics.bo s j) + 1) / 2 + cY (Numerics.ty (Numerics.bo s j)), cY (Numerics.ty (Numerics.bo s j)), Numerics.rg (Numerics.ra (Numerics.bo s j))] d % 2 = s / 2 ^ ↑d % 2
      rw [show cY = Numerics.cY from rfl]; /-> ⊢ ![… + Numerics.cY (Numerics.ty (Numerics.bo s j)), Numerics.cY (Numerics.ty (Numerics.bo s j)), …] d % 2 = s / 2 ^ ↑d % 2 -/ fin_cases d <;> simp <;> omega))))
    (fun s hs => (psd_eq (fact20 F s hs)).sym fun i hi j hj => by
      --> s : ℕ;  hs : s < 8;  i : ℕ;  hi : i < Numerics.NL;  j : ℕ;  hj : j < Numerics.NL  ⊢ (long)
      have bb : ∀ i < Numerics.NL, ∀ j < Numerics.NL, Numerics.BB s i j = RB (bx s i) (bx s j) := fun i hi j hj => by
        --> hi✝ : i✝ < Numerics.NL;  hj✝ : j✝ < Numerics.NL  ⊢ Numerics.BB s i j = (RB (bx s i)) (bx s j)
        rw [RF_eq]; refine srange fun k hk => congrArg _ ?_
        --> k : ℕ;  hk : k < Numerics.NB  ⊢ (long)
        have τ := ((fact3 F).2 k hk).2
        --> τ : 0 ≤ Numerics.bt k  ⊢ (long)
        have e := fun d hd => b1_sind (fact15 F i (by omega) d hd).le (fact15 F j (by omega) d hd).le τ
        simp only [bx, BoxF, BT_P3 τ, sy_nc, ind_nc, Ps_eq, e 0 (by simp), e 1 (by simp), e 2 (by simp)]
      have yw : ∀ i, ∀ j < Numerics.NL, ∑ l ∈ range (Numerics.nbo s), Numerics.BY s i l * Numerics.BW s j l = 2 * RB (bx s j) (lc (Numerics.nbo s) (Numerics.BY s i) fun j => orb (Numerics.bo s j)) -
          RB (lc (Numerics.nbo s) (Numerics.BY s i) fun j => orb (Numerics.bo s j)) (lc (Numerics.nbo s) (Numerics.BY s j) fun j => orb (Numerics.bo s j)) := fun i j hj => by
        --> hi : i✝ < Numerics.NL;  hj✝ : j✝ < Numerics.NL
        --> ⊢ ∑ l ∈ range (Numerics.nbo s), Numerics.BY s i l * Numerics.BW s j l = 2 * (RB (bx s j)) (lc (Numerics.nbo s) (Numerics.BY s i) fun j => orb (Numerics.bo s j)) - (RB (lc (Numerics.nbo s) (Numerics.BY s i) fun j => orb (Numerics.bo s j))) (lc (Numerics.nbo s) (Numerics.BY s j) fun j => orb (Numerics.bo s j))
        rw [bil_lc, lc, map_sum, mul_sum, q1, d2, ← sum_sub_distrib]; refine srange fun l hl => ?_
        --> l : ℕ;  hl : l < Numerics.nbo s
        --> ⊢ … = 2 * (RB (bx s j)) (Numerics.BY s i l • orb (Numerics.bo s l)) - ∑ q ∈ range (Numerics.nbo s), (RB (orb (Numerics.bo s l))) (orb (Numerics.bo s q)) * (Numerics.BY s i l * Numerics.BY s j q)
        rw [map_smul, box_orb F hs hj hl, Numerics.BW, mul_sub, mul_sum, mul_left_comm]; congr 1; refine srange fun m hm => ?_
        --> m : ℕ;  hm : m < Numerics.nbo s
        --> ⊢ Numerics.BY s i l * (Numerics.BY s j m * Numerics.OO (Numerics.bo s l) (Numerics.bo s m)) = (RB (orb (Numerics.bo s l))) (orb (Numerics.bo s m)) * (Numerics.BY s i l * Numerics.BY s j m)
        have o := fun l hl => orb_ok F ((fact19 F s hs l hl).1.trans_le (M_le F))
        --> o : ∀ l < Numerics.nbo s, Ok (Numerics.ty (Numerics.bo s l)) (Numerics.rg (Numerics.ra (Numerics.bo s l)))
        have : RB (orb (Numerics.bo s l)) (orb (Numerics.bo s m)) = Numerics.OO (Numerics.bo s l) (Numerics.bo s m) := by
          rw [RF_eq, site fun k hk => by rw [orb, orb, EO, EO, BT_PL F (o l hl) (o m hm) ((fact3 F).2 k hk).2, mul_ite_zero]]
          refine if_congr .rfl ?_ rfl
          simp only [Numerics.primB, q1, d2, mul_sum, sum_mul, mul_assoc]; exact (sum_in2 ..).symm
        rw [this]; /-> ⊢ … = Numerics.OO (Numerics.bo s l) (Numerics.bo s m) * … -/ ring
      rw [bb i hi j hj, bb j hj i hi, yw i j hj, yw j i hi]
      simp only [map_sub, LinearMap.sub_apply, RB, RF_comm _ _ _ (lc ..) (bx ..), RF_comm _ _ _ (bx s j) (bx s i), Numerics.tri, dl]
      split_ifs <;> first | omega | ring) q
  --> f : ↥(NC Space)
  --> B : ∑ s ∈ range 8, ∑ k ∈ range Numerics.NL, Numerics.boxc k / 8 * (dot (bx s k - lc (Numerics.nbo s) (Numerics.BY s k) fun j => orb (Numerics.bo s j))) q ^ 2 ≤ 2 * (dot f) q - ((RF Numerics.NB Numerics.bw Numerics.bt) f) f
  have e : ∀ s ∈ range 8, ∀ k, dot (bx s k - lc (Numerics.nbo s) (Numerics.BY s k) fun j => orb (Numerics.bo s j)) q = dot (bx s k) q := fun s hs k => by
    --> s : ℕ;  hs : s ∈ range 8;  k : ℕ
    --> ⊢ (dot (bx s k - lc (Numerics.nbo s) (Numerics.BY s k) fun j => orb (Numerics.bo s j))) q = (dot (bx s k)) q
    rw [LinearMap.BilinForm.sub_left, lc, LinearMap.BilinForm.sum_left, szero fun j hj => by simp [hq.2 _ (fact19 F s (mem_range.1 hs) j hj).1], sub_zero]
  rw [sum_congr rfl fun s hs => sum_congr rfl fun k _ => by rw [e s hs]] at B
  --> B : ∑ s ∈ range 8, ∑ k ∈ range Numerics.NL, Numerics.boxc k / 8 * (dot (bx s k)) q ^ 2 ≤ …
  have C := share (fact3 F).2 (fact3 F).1 (share_ineq F) hq.1 f g
  --> C : 2 * (dot f) q + 2 * (dot g) q ≤ ((RF Numerics.NB Numerics.bw Numerics.bt) f) f + ((RF Numerics.NT Numerics.rw Numerics.rt) g) g + (Numerics.theta - Numerics.thb) * (kin q) q + (Numerics.mu - Numerics.mu0) * (dot q) q
  have D : wf (U2 Numerics.NU Numerics.us Numerics.ug Numerics.A) q q = wf (U2 Numerics.NU Numerics.uc Numerics.ug Numerics.A) q q - vF q q := ((U2_bd (ug_pos F) _ _).hi q q).eq (((U2_bd (ug_pos F) _ _).hi q q).sub ((U2_bd (wg_pos F) _ _).hi q q)) fun x => by
    --> x : Space
    --> ⊢ U2 Numerics.NU Numerics.us Numerics.ug Numerics.A x * (↑q x * ↑q x) = U2 Numerics.NU Numerics.uc Numerics.ug Numerics.A x * (↑q x * ↑q x) - U2 Numerics.NV (fun k => Numerics.wq k * Numerics.wc k) Numerics.ug Numerics.A x * (↑q x * ↑q x)
    have : ∀ s, gs Numerics.NU Numerics.us Numerics.ug s = gs Numerics.NU Numerics.uc Numerics.ug s - gs Numerics.NV (fun k => Numerics.wq k * Numerics.wc k) Numerics.ug s := fun s => by
      --> s : ℝ
      --> ⊢ gs Numerics.NU Numerics.us Numerics.ug s = gs Numerics.NU Numerics.uc Numerics.ug s - gs Numerics.NV … Numerics.ug s
      simp only [gs, Numerics.us, sub_mul, sum_sub_distrib]; congr 1
      --> ⊢ ∑ x ∈ range Numerics.NU, (if x < Numerics.NV then Numerics.wq x * Numerics.wc x else 0) * Real.exp (-Numerics.ug x * s) = ∑ x ∈ range Numerics.NV, Numerics.wq x * Numerics.wc x * Real.exp (-Numerics.ug x * s)
      rw [← sum_subset (range_mono (NV_le F)) fun k _ h => by rw [if_neg (by simpa using h), zero_mul], ils2]
    simp only [U2, this]; ring
  rw [KF_eq, hF_eq]; /-> ⊢ 2 * (dot g) q ≤ (RR g) g + (Numerics.theta * (kin q) q - ((wf (U2 Numerics.NU Numerics.uc Numerics.ug Numerics.A)) q) q + (vF q) q + Numerics.mu * (dot q) q) -/ linear_combination A + B + C - D
lemma RW_le (a) {q} (hq : q ∈ QS) : 0 ≤ RW a a + 2 * ell q a + KF q q := by
  have := box_thm F (add_mem hq a.1.2) (-a.2)
  --> this : 2 * (dot (-a.2)) (q + ↑a.1) ≤ (RR (-a.2)) (-a.2) + (KF (q + ↑a.1)) (q + ↑a.1)
  simp only [map_add, map_neg, LinearMap.add_apply, LinearMap.neg_apply] at this
  --> this : 2 * (-(dot a.2) q + -(dot a.2) ↑a.1) ≤ - -(RR a.2) a.2 + ((KF q) q + (KF ↑a.1) q + ((KF q) ↑a.1 + (KF ↑a.1) ↑a.1))
  rw [RW_eq, ell_eq]; /-> ⊢ 0 ≤ (KF ↑a.1) ↑a.1 + (dot a.2) ↑a.1 + (dot a.2) ↑a.1 + (RR a.2) a.2 + 2 * ((KF ↑a.1) q + (dot a.2) q) + (KF q) q -/ linarith [KF_comm q a.1.1]
lemma sft_mem (j) {p} (hp : p < Numerics.MX) : sft j p ∈ QS := by
  have o : Ok _ (Numerics.sgrp j (Numerics.ra p)) := (orb_ok F hp).flip _
  --> o : Ok (Numerics.ty p) (Numerics.sgrp j (Numerics.ra p))
  refine ⟨PL_sm F o _, fun q hq => ?_⟩
  --> q : ℕ;  hq : q < Numerics.M  ⊢ (dot (orb q)) (sft j p) = 0
  have : sft j p = PL (Numerics.ty p) (Numerics.sgrp j (Numerics.ra p)) (Numerics.shift0 j (Numerics.ra p)) - lc (Numerics.upto 0) (fun q => if Numerics.ty q = Numerics.ty p ∧ Numerics.rg (Numerics.ra q) = Numerics.sgrp j (Numerics.ra p) then Numerics.shiftS j (Numerics.ra p) (Numerics.ra q) else 0) orb := by
    rw [← within_sum F o two_pos]; /-> ⊢ sft j p = … - PL (Numerics.ty p) (Numerics.sgrp j (Numerics.ra p)) fun x => ∑ q ∈ range Numerics.NR, if Numerics.rg q = Numerics.sgrp j (Numerics.ra p) then ↑(Numerics.within 0 q) * Numerics.shiftS j (Numerics.ra p) q * Numerics.C q x else 0 -/ simp only [sft, PL, lc, Numerics.shift, sub_smul, sum_sub_distrib]
  rw [this, map_sub, show Numerics.upto 0 = Numerics.M from rfl, ((orb_ON F).mono (M_le F)).dot_lc hq, orb, EO, dot_PL F (orb_ok F (hq.trans_le (M_le F))) o, sub_eq_zero]
  exact if_ctx_congr .rfl (fun h => by rw [h.2]; rfl) fun _ => rfl
lemma src_fst (j) {p} (hp : p < Numerics.MX) : (src j p).1.1 = sft j p := by simp only [src, dif_pos (sft_mem F j hp)]
lemma ksh (j) {p} (hp : p < Numerics.MX) {q} (hq : q ∈ SM) : KF (sft j p) q = dot (FN (Numerics.ty p) (Numerics.sgrp j (Numerics.ra p)) (Numerics.kshift j (Numerics.ra p))) q := by
  rw [FN_dot F (g := Numerics.sgrp j (Numerics.ra p)) ((orb_ok F hp).flip _) _ hq, KF_eq]; simp [Numerics.kshift, sft, PL, lc, mul_sum, mul_assoc]; ring
lemma RR_rsd (j j') {p q} (hp : p < Numerics.MX) (hq : q < Numerics.MX) : RR (rsd j p) (rsd j' q) = if Numerics.ty p = Numerics.ty q ∧ Numerics.sgrp j (Numerics.ra p) = Numerics.sgrp j' (Numerics.ra q) then Numerics.RR j (Numerics.ra p) j' (Numerics.ra q) else 0 :=
  (RR_FN F (g := Numerics.sgrp j (Numerics.ra p)) (g' := Numerics.sgrp j' (Numerics.ra q)) ((orb_ok F hp).flip _) ((orb_ok F hq).flip _) _ _).trans
    (if_ctx_congr .rfl (fun h => srange fun x hx => srange fun w _ => congrArg _ (if_pos (h.2 ▸ hx)).symm) fun _ => rfl)
lemma RW_src (j j') {p q} (hp : p < Numerics.MX) (hq : q < Numerics.MX) : RW (src j p) (src j' q) = Numerics.cost j j' p q := by
  have o : Ok _ (Numerics.sgrp j (Numerics.ra p)) := (orb_ok F hp).flip _
  --> o : Ok (Numerics.ty p) (Numerics.sgrp j (Numerics.ra p))
  have o' : Ok _ (Numerics.sgrp j' (Numerics.ra q)) := (orb_ok F hq).flip _
  --> o' : Ok (Numerics.ty q) (Numerics.sgrp j' (Numerics.ra q))
  rw [RW_eq, src_fst F j hp, src_fst F j' hq, ksh F j hp (sft_mem F j' hq).1]; simp only [src, RR_rsd F j j' hp hq]
  --> ⊢ ((dot (FN (Numerics.ty p) (Numerics.sgrp j (Numerics.ra p)) (Numerics.kshift j (Numerics.ra p)))) (sft j' q) + (dot (rsd j p)) (sft j' q) + (dot (rsd j' q)) (sft j p) + if Numerics.ty p = Numerics.ty q ∧ Numerics.sgrp j (Numerics.ra p) = Numerics.sgrp j' (Numerics.ra q) then Numerics.RR j (Numerics.ra p) j' (Numerics.ra q) else 0) = Numerics.cost j j' p q
  simp only [sft, rsd, dot_FN F o o', dot_FN F o' o, Numerics.cost, Numerics.costR, @eq_comm _ (Numerics.ty q), @eq_comm _ (Numerics.sgrp j' _)]
  by_cases a : Numerics.ty p = Numerics.ty q <;> by_cases b : Numerics.sgrp j (Numerics.ra p) = Numerics.sgrp j' (Numerics.ra q)
  --> a : Numerics.ty p = Numerics.ty q
  --> b : Numerics.sgrp j (Numerics.ra p) = Numerics.sgrp j' (Numerics.ra q)  ⊢ (long)
  · simp only [eq_true a, eq_true b, and_self, if_true]; rfl
  --> a : Numerics.ty p = Numerics.ty q
  --> b : ¬Numerics.sgrp j (Numerics.ra p) = Numerics.sgrp j' (Numerics.ra q)  ⊢ (long)
  all_goals simp [a, b]
lemma con_rsd {p} (hp : p < Numerics.MX) (t) : con (fS 0 t) (orb p) = rsd (4 + t) p := by
  rw [orb, con_fS F (orb_ok F hp) (by omega), rsd, show Numerics.sgrp (4 + t) (Numerics.ra p) = Numerics.flip (Numerics.rg (Numerics.ra p)) t by unfold Numerics.sgrp Numerics.flip; omega, FN, show Numerics.flip (Numerics.rg (Numerics.ra p)) t / 2 = Numerics.rg (Numerics.ra p) / 2 by unfold Numerics.flip; /-> ⊢ (2 * (Numerics.rg (Numerics.ra p) / 2) + (Numerics.rg (Numerics.ra p) + t) % 2) / 2 = Numerics.rg (Numerics.ra p) / 2 -/ omega]
  refine srange fun x _ => ?_
  --> x : ℕ;  x✝ : x < Numerics.cnt (Numerics.rg (Numerics.ra p) / 2)
  --> ⊢ ∑ v ∈ range (2 * Numerics.NE), Numerics.FC (Numerics.ra p) 0 x v • Tm (Yh (Numerics.ty p)) (Numerics.flip (Numerics.rg (Numerics.ra p)) t) (Numerics.pn x) (Numerics.fa 0 (Numerics.sh x) v) (Numerics.fb 0 (Numerics.sh x) v) = ∑ w ∈ range Numerics.NW, Numerics.rc (4 + t) (Numerics.ra p) x w • L1 (Numerics.ty p) (Numerics.flip (Numerics.rg (Numerics.ra p)) t) x w
  rw [Numerics.NW, sum_range_add, szero (n := 3) fun w hw => by simp [Numerics.rc, not_le.2 hw], zero_add]; refine srange fun v _ => ?_
  --> v : ℕ;  x✝ : v < 2 * Numerics.NE
  --> ⊢ … = Numerics.rc (4 + t) (Numerics.ra p) x (3 + v) • L1 (Numerics.ty p) … x (3 + v)
  have a : Numerics.tv (3 + v) 0 = v + 2 * Numerics.NU + 1 := by unfold Numerics.tv; split_ifs <;> omega
  have b : ¬ v + 2 * Numerics.NU + 1 ≤ 2 * Numerics.NU := by omega
  simp only [L1, Numerics.nt, Numerics.tc, Numerics.tl, Numerics.tn, show 3 + v ≠ 1 by omega, show 3 + v ≠ 2 by omega, if_false, sum_range_one, a, Numerics.ga, Numerics.gb, b]; simp [Yl, Numerics.rc, show 2 ≤ 4 + t by omega]
lemma ell_src {j} (hj : j < 4) {p} (hp : p < Numerics.MX) {q} (hq : q ∈ QS) : ell q (src j p) =
    if j < 2 then hF (orb p) q + j * vF (orb p) q else dot (tens q (drs p)) (tailF (j - 2)) := by
  have o : Ok _ (Numerics.sgrp j (Numerics.ra p)) := (orb_ok F hp).flip _
  --> o : Ok (Numerics.ty p) (Numerics.sgrp j (Numerics.ra p))
  have sub : ∀ t g (a b : ℕ → ℝ), PL t g (fun x => a x - b x) = PL t g a - PL t g b := fun _ _ _ _ => by simp only [PL, lc, sub_smul, sum_sub_distrib]
  have add : ∀ t g (a b : ℕ → ℝ), PL t g (fun x => a x + b x) = PL t g a + PL t g b := fun _ _ _ _ => by simp only [PL, lc, add_smul, sum_add_distrib]
  have zero : ∀ t g, PL t g (fun _ => 0) = 0 := by simp [PL, lc]
  --> zero : ∀ (t g : ℕ), (PL t g fun x => 0) = 0
  have z : ∀ c, dot (lc (Numerics.upto 0) c orb) q = 0 := fun c => by rw [lc, LinearMap.BilinForm.sum_left]; /-> c : ℕ → ℝ  ⊢ ∑ i ∈ range (Numerics.upto 0), (dot (c i • orb i)) q = 0 -/ exact szero fun p hp => by simp [hq.2 p hp]
  have k3 : ∀ x v, Numerics.kshift j (Numerics.ra p) x (3 + v) = 0 := by simp [Numerics.kshift]
  rw [ell_eq, src_fst F j hp, ksh F j hp hq.1]
  --> ⊢ (dot (FN (Numerics.ty p) (Numerics.sgrp j (Numerics.ra p)) (Numerics.kshift j (Numerics.ra p)))) q + (dot (src j p).2) q = …
  simp only [src, rsd, FN_dot F o _ hq.1, Numerics.rc, not_le.2 hj, Nat.reduceLeDiff, Nat.le_add_right, if_true, if_false, sub, add, within_sum F o two_pos, within_sum F o one_lt_two,
    LinearMap.BilinForm.sub_left, LinearMap.BilinForm.add_left, z, k3, show ¬ 3 ≤ 0 by simp, Nat.reduceEqDiff]
  by_cases h : j < 2
  --> h : j < 2  ⊢ (long)
  · rw [show Numerics.sgrp j (Numerics.ra p) = Numerics.rg (Numerics.ra p) by unfold Numerics.sgrp Numerics.flip; omega]; interval_cases j <;> simp [zero, lc, orb, EO] <;> ring
  --> h : ¬j < 2  ⊢ (long)
  rw [if_neg h, tailF, map_add, ← dot_con, drs, con_PL F _ (orb_ok F hp) (by omega), dot_comm q, ← drs]
  have : dot (tens q (drs p)) (TT Numerics.MX (mrad (j - 2) (Numerics.XR (j - 2))) orb) = dot (lc (Numerics.upto 1) (fun a => if Numerics.ty a = Numerics.ty p ∧ Numerics.rg (Numerics.ra a) = Numerics.sgrp j (Numerics.ra p) then Numerics.XD (j - 2) (Numerics.ra a) (Numerics.ra p) else 0) orb) q := by
    rw [TT, l2, map_sum, lc, LinearMap.BilinForm.sum_left]; refine srange fun a ha => ?_
    --> a : ℕ;  ha : a < Numerics.MX
    --> ⊢ (dot ((tens q) (drs p))) (∑ b ∈ range Numerics.MX, mrad (j - 2) (Numerics.XR (j - 2)) a b • (tens (orb a)) (orb b)) = (dot ((if … then … else 0) • orb a)) q
    rw [map_sum, srange fun b hb => by rw [map_smul, dot_tens, show dot (drs p) (orb b) = if Numerics.ty p = Numerics.ty b ∧ Numerics.rg (Numerics.ra p) = Numerics.rg (Numerics.ra b) then Numerics.overlapD (Numerics.ra b) (Numerics.ra p) else 0 from dot_PL F (orb_ok F hp) (orb_ok F hb) (Numerics.CD (Numerics.ra p)) (Numerics.C (Numerics.ra b))], LinearMap.BilinForm.smul_left, dot_comm q]
    --> ⊢ ∑ k ∈ range Numerics.MX, mrad (j - 2) (Numerics.XR (j - 2)) a k • ((dot (orb a)) q * if Numerics.ty p = Numerics.ty k ∧ Numerics.rg (Numerics.ra p) = Numerics.rg (Numerics.ra k) then Numerics.overlapD (Numerics.ra k) (Numerics.ra p) else 0) = … * (dot (orb a)) q
    have w := within_gen F (orb_ok F hp) one_lt_two (fun b => Numerics.XR (j - 2) (Numerics.ra a) b * Numerics.overlapD b (Numerics.ra p)) fun _ => (1:ℝ)
    simp only [smul_eq_mul, mul_one] at w; rw [Numerics.XD, w, ite_sum_zero, sum_mul]; refine srange fun b hb => ?_
    --> b : ℕ;  hb : b < Numerics.MX  ⊢ (long)
    have := (orb_ok F hp).2; have := (orb_ok F ha).2; have := (orb_ok F hb).2
    --> this✝¹ : Numerics.rg (Numerics.ra p) / 2 = (Numerics.ty p + 1) / 2
    --> this✝ : Numerics.rg (Numerics.ra a) / 2 = (Numerics.ty a + 1) / 2
    --> this : Numerics.rg (Numerics.ra b) / 2 = (Numerics.ty b + 1) / 2  ⊢ (long)
    have : Numerics.sgrp j (Numerics.ra p) = 2 * (Numerics.rg (Numerics.ra p) / 2) + (Numerics.rg (Numerics.ra p) + (j - 2)) % 2 := rfl
    simp only [mrad, smul_eq_mul]; split_ifs <;> first | ring1 | omega
  rw [this, show Numerics.sgrp j (Numerics.ra p) / 2 = Numerics.rg (Numerics.ra p) / 2 by unfold Numerics.sgrp Numerics.flip; /-> ⊢ (2 * (Numerics.rg (Numerics.ra p) / 2) + (Numerics.rg (Numerics.ra p) + (j - 2)) % 2) / 2 = Numerics.rg (Numerics.ra p) / 2 -/ omega]
  simp only [h, not_lt.1 h, false_and, if_true, if_false, zero, zero_smul, sum_const_zero, map_zero, LinearMap.zero_apply, Numerics.sgrp, Numerics.FD, Nat.add_sub_cancel_left]; ring_nf; exact add_comm _ _
lemma fS_val {k} (hk : k < Numerics.NK + 1) (t x) : (fS k t).1 x = ∑ v ∈ range (2 * Numerics.NE), Numerics.ew t v * ecg (Numerics.ea (v / 2)) (Numerics.eg (v / 2) + Numerics.kg k) (Numerics.eA v) x.1 x.2 := by
  simp only [fS, lc, Submodule.coe_sum, Finset.sum_apply]; /-> ⊢ ∑ c ∈ range (2 * Numerics.NE), ↑(Numerics.ew t c • fE (Numerics.ea (c / 2)) (Numerics.eg (c / 2) + Numerics.kg k) (Numerics.eA c)) x = … -/ exact srange fun v hv => by simp [fE_val (ecg_pos F hk hv).1 (ecg_pos F hk hv).2]
lemma tail_swap (t x) : (tailF t).1 x.swap = (tailF t).1 x := by
  simp only [tailF, TT, l2, Submodule.coe_add, Pi.add_apply, fS_val F (Nat.succ_pos _), Submodule.coe_sum, Finset.sum_apply]; congr 1
  --> ⊢ ∑ v ∈ range (2 * Numerics.NE), Numerics.ew t v * ecg (Numerics.ea (v / 2)) (Numerics.eg (v / 2) + Numerics.kg 0) (Numerics.eA v) x.swap.1 x.swap.2 = ∑ v ∈ range (2 * Numerics.NE), Numerics.ew t v * ecg (Numerics.ea (v / 2)) (Numerics.eg (v / 2) + Numerics.kg 0) (Numerics.eA v) x.1 x.2
  · exact srange fun v _ => by simp only [ecg, Prod.fst_swap, Prod.snd_swap, ds_comm x.2 x.1]; /-> v : ℕ;  x✝ : v < 2 * Numerics.NE  ⊢ Numerics.ew t v * (Real.exp (-… * ds x.1 x.2) * (Real.exp (-Numerics.ea (v / 2) * ds x.2 (nuc (Numerics.eA v))) * Real.exp (-Numerics.ea (v / 2) * ds x.1 (nuc (Numerics.eA v))))) = Numerics.ew t v * (Real.exp (-… * ds x.1 x.2) * (Real.exp (-Numerics.ea (v / 2) * ds x.1 (nuc (Numerics.eA v))) * Real.exp (-Numerics.ea (v / 2) * ds x.2 (nuc (Numerics.eA v))))) -/ ring
  --> ⊢ ∑ x_1 ∈ range Numerics.MX, ∑ c ∈ range Numerics.MX, ↑(mrad t (Numerics.XR t) x_1 c • (tens (orb x_1)) (orb c)) x.swap = ∑ x_1 ∈ range Numerics.MX, ∑ c ∈ range Numerics.MX, ↑(mrad t (Numerics.XR t) x_1 c • (tens (orb x_1)) (orb c)) x
  · rw [sum_comm]; /-> ⊢ ∑ y ∈ range Numerics.MX, ∑ x_1 ∈ range Numerics.MX, ↑(mrad t (Numerics.XR t) x_1 y • (tens (orb x_1)) (orb y)) x.swap = … -/ exact srange fun a _ => srange fun b _ => by rw [mt_symm t (ρ := Numerics.XR t) fun _ _ => add_comm _ _]; /-> a : ℕ;  x✝¹ : a < Numerics.MX;  b : ℕ;  x✝ : b < Numerics.MX  ⊢ ↑(mrad t (Numerics.XR t) a b • (tens (orb b)) (orb a)) x.swap = ↑(mrad t (Numerics.XR t) a b • (tens (orb a)) (orb b)) x -/ simp [mul_comm]
variable {n : ℕ} {e : ℕ → F1} (hn : Numerics.MX ≤ n) (o : ON n e) (ag : ∀ p < Numerics.MX, e p = orb p)
include hn o ag
theorem tails : Tails RW n Numerics.M (gsrc e) Numerics.tauq Numerics.taup where
  symm a b := by rw [RW_eq, RW_eq, KF_comm, RR, RF_comm]; /-> ⊢ (KF ↑b.1) ↑a.1 + (dot a.2) ↑b.1 + (dot b.2) ↑a.1 + ((RF Numerics.NT Numerics.rw Numerics.rt) b.2) a.2 = (KF ↑b.1) ↑a.1 + (dot b.2) ↑a.1 + (dot a.2) ↑b.1 + ((RF Numerics.NT Numerics.rw Numerics.rt) b.2) a.2 -/ ring
  pos a := by simpa [ell_eq] using RW_le F a QS.zero_mem
  hq a b := by
    --> ⊢ ∑ k ∈ Ico Numerics.M n, (RW (a • gsrc e 0 k + b • gsrc e 1 k)) (a • gsrc e 0 k + b • gsrc e 1 k) ≤ Numerics.tauq * (a * a + b * b)
    have P := fun v hv => fact8 F (v / 2) (Nat.div_lt_of_lt_mul hv)
    --> P : ∀ v < 2 * Numerics.NE, 0 < Numerics.ea (v / 2) ∧ 0 < Numerics.eg (v / 2)
    have B := bessel (fact3 F).1 (f := a • fS 0 0 + b • fS 0 1) (S := fun y => lc (2 * Numerics.NE) (fun v => a * Numerics.ew 0 v + b * Numerics.ew 1 v) fun v => slice (Numerics.ea (v / 2)) (Numerics.eg (v / 2)) (Numerics.eA v) y)
      (T := q1 (2 * Numerics.NE) Numerics.fRf (fun v => a * Numerics.ew 0 v + b * Numerics.ew 1 v) fun v => a * Numerics.ew 0 v + b * Numerics.ew 1 v) (fun x y => by
        --> x y : Space
        --> ⊢ ↑(lc (2 * Numerics.NE) (fun v => a * Numerics.ew 0 v + b * Numerics.ew 1 v) fun v => slice (Numerics.ea (v / 2)) (Numerics.eg (v / 2)) (Numerics.eA v) y) x = ↑(a • fS 0 0 + b • fS 0 1) (x, y)
        simp only [lc, Submodule.coe_add, Pi.add_apply, Submodule.coe_smul, Pi.smul_apply, fS_val F (Nat.succ_pos _), Submodule.coe_sum, Finset.sum_apply, smul_eq_mul, mul_sum, ← sum_add_distrib, kg0 F, add_zero]
        --> ⊢ ∑ x_1 ∈ range (2 * Numerics.NE), (a * Numerics.ew 0 x_1 + b * Numerics.ew 1 x_1) * ↑(slice (Numerics.ea (x_1 / 2)) (Numerics.eg (x_1 / 2)) (Numerics.eA x_1) y) x = ∑ x_1 ∈ range (2 * Numerics.NE), (a * (Numerics.ew 0 x_1 * ecg (Numerics.ea (x_1 / 2)) (Numerics.eg (x_1 / 2)) (Numerics.eA x_1) x y) + b * (Numerics.ew 1 x_1 * ecg (Numerics.ea (x_1 / 2)) (Numerics.eg (x_1 / 2)) (Numerics.eA x_1) x y))
        exact srange fun v hv => by rw [slice_val (P v hv).1 (P v hv).2]; ring) (by
        simp only [bil_lc, q1, d2, mul_comm _ ((a * _ + _) * _)]
        refine HI.sum _ fun v hv => HI.sum _ fun w hw => HI.mul ?_ _
        --> v : ℕ;  hv : v ∈ range (2 * Numerics.NE);  w : ℕ;  hw : w ∈ range (2 * Numerics.NE)
        --> ⊢ HI (fun y => ((RF Numerics.NT Numerics.rw Numerics.rt) (slice (Numerics.ea (v / 2)) (Numerics.eg (v / 2)) (Numerics.eA v) y)) (slice (Numerics.ea (w / 2)) (Numerics.eg (w / 2)) (Numerics.eA w) y)) (Numerics.fRf v w)
        rw [mem_range] at hv hw; simp only [RF_eq]
        --> hv : v < 2 * Numerics.NE;  hw : w < 2 * Numerics.NE
        --> ⊢ HI (fun y => ∑ k ∈ range Numerics.NT, Numerics.rw k * ((BT (Numerics.rt k)) …) …) (Numerics.fRf v w)
        exact HI.sum _ fun k hk => (slice_hi (P v hv).1 (P v hv).2 (P w hw).1 (P w hw).2 ((fact3 F).1 k (mem_range.1 hk)).2 (fact11 F v hv w hw k (mem_range.1 hk)) _ _).mul _) o
    --> B : ∑ k ∈ range n, ((RF Numerics.NT Numerics.rw Numerics.rt) (con (a • fS 0 0 + b • fS 0 1) (e k))) (con (a • fS 0 0 + b • fS 0 1) (e k)) ≤ q1 (2 * Numerics.NE) Numerics.fRf (fun v => a * Numerics.ew 0 v + b * Numerics.ew 1 v) fun v => a * Numerics.ew 0 v + b * Numerics.ew 1 v
    have T := fact13 F fun t => if t = 0 then a else b
    --> T : 0 ≤ ∑ i ∈ range 2, ∑ j ∈ range 2, (if i = 0 then a else b) * (fun t t2 => Numerics.dl t t2 * Numerics.tauq - Numerics.TQ t t2) i j * if j = 0 then a else b
    have r : ∀ t t', ∑ p ∈ range Numerics.MX, (if Numerics.sgrp (4 + t) (Numerics.ra p) = Numerics.sgrp (4 + t') (Numerics.ra p) then Numerics.RR (4 + t) (Numerics.ra p) (4 + t') (Numerics.ra p) else 0) = ∑ p ∈ range Numerics.MX, RR (con (fS 0 t) (e p)) (con (fS 0 t') (e p)) :=
      fun t t' => srange fun p hp => by rw [ag p hp, con_rsd F hp, con_rsd F hp, RR_rsd F _ _ hp hp]; /-> t t' p : ℕ;  hp : p < Numerics.MX  ⊢ (if Numerics.sgrp (4 + t) (Numerics.ra p) = Numerics.sgrp (4 + t') (Numerics.ra p) then Numerics.RR (4 + t) (Numerics.ra p) (4 + t') (Numerics.ra p) else 0) = if Numerics.ty p = Numerics.ty p ∧ Numerics.sgrp (4 + t) (Numerics.ra p) = Numerics.sgrp (4 + t') (Numerics.ra p) then Numerics.RR (4 + t) (Numerics.ra p) (4 + t') (Numerics.ra p) else 0 -/ simp only [true_and]
    have c : ∀ t t', ∑ k ∈ range (Numerics.MX - Numerics.M), Numerics.cost (2 + t) (2 + t') (Numerics.M + k) (Numerics.M + k) = ∑ k ∈ Ico Numerics.M Numerics.MX, RW (gsrc e t k) (gsrc e t' k) := fun t t' => by
      --> t t' : ℕ
      --> ⊢ ∑ k ∈ range (Numerics.MX - Numerics.M), Numerics.cost (2 + t) (2 + t') (Numerics.M + k) (Numerics.M + k) = ∑ k ∈ Ico Numerics.M Numerics.MX, (RW (gsrc e t k)) (gsrc e t' k)
      rw [sum_Ico_eq_sum_range]; /-> ⊢ … = ∑ k ∈ range (Numerics.MX - Numerics.M), (RW (gsrc e t (Numerics.M + k))) (gsrc e t' (Numerics.M + k)) -/ exact srange fun k hk => by have : Numerics.M + k < Numerics.MX := (by omega); /-> k : ℕ;  hk : k < Numerics.MX - Numerics.M  ⊢ Numerics.cost (2 + t) (2 + t') (Numerics.M + k) (Numerics.M + k) = (RW (gsrc e t (Numerics.M + k))) (gsrc e t' (Numerics.M + k)) -/ simp only [gsrc, if_pos this, RW_src F _ _ this this]
    have d : ∀ t t', ∑ k ∈ Ico Numerics.MX n, RW (gsrc e t k) (gsrc e t' k) = ∑ p ∈ Ico Numerics.MX n, RR (con (fS 0 t) (e p)) (con (fS 0 t') (e p)) := fun t t' =>
      sum_congr rfl fun k hk => by simp [gsrc, not_lt.2 (mem_Ico.1 hk).1, RW_eq]
    have f : q1 (2 * Numerics.NE) Numerics.fRf (fun v => a * Numerics.ew 0 v + b * Numerics.ew 1 v) (fun v => a * Numerics.ew 0 v + b * Numerics.ew 1 v) = a * a * q1 (2 * Numerics.NE) Numerics.fRf (Numerics.ew 0) (Numerics.ew 0) + a * b * q1 (2 * Numerics.NE) Numerics.fRf (Numerics.ew 0) (Numerics.ew 1) + a * b * q1 (2 * Numerics.NE) Numerics.fRf (Numerics.ew 1) (Numerics.ew 0) + b * b * q1 (2 * Numerics.NE) Numerics.fRf (Numerics.ew 1) (Numerics.ew 1) := by
      simp only [q1, d2, mul_sum, ← sum_add_distrib]; exact srange fun _ _ => srange fun _ _ => by ring
    simp only [Numerics.TQ, r, c] at T; simp only [sum2, Numerics.dl, if_true, if_false, one_ne_zero, zero_ne_one] at T
    rw [f, ← sum_range_add_sum_Ico _ hn] at B; rw [← sum_Ico_consecutive _ (M_le F) hn]
    --> ⊢ ∑ i ∈ Ico Numerics.M Numerics.MX, (RW (a • gsrc e 0 i + b • gsrc e 1 i)) (a • gsrc e 0 i + b • gsrc e 1 i) + ∑ i ∈ Ico Numerics.MX n, (RW (a • gsrc e 0 i + b • gsrc e 1 i)) (a • gsrc e 0 i + b • gsrc e 1 i) ≤ Numerics.tauq * (a * a + b * b)
    simp only [con_lin, LinearMap.BilinForm.add_left, LinearMap.BilinForm.smul_left, LinearMap.BilinForm.add_right, LinearMap.BilinForm.smul_right, sum_add_distrib, ← mul_sum, d, q1, d2, RR] at B T ⊢
    linear_combination B + T
  hp := by
    --> ⊢ ∃ A B, Psd Numerics.M A ∧ Psd Numerics.M B ∧ 2 * ∑ p ∈ range Numerics.M, A p p ≤ Numerics.taup ∧ 2 * ∑ p ∈ range Numerics.M, B p p ≤ Numerics.taup ∧ ∀ (x y : ℕ → ℝ), (RW (lc Numerics.M x (gsrc e 0) + lc Numerics.M y (gsrc e 1))) (lc Numerics.M x (gsrc e 0) + lc Numerics.M y (gsrc e 1)) ≤ (q1 Numerics.M A (fun p => x p + y p) fun p => x p + y p) + q1 Numerics.M B (fun p => x p - y p) fun p => x p - y p
    obtain ⟨a, b⟩ := fact14 F
    --> a : ∀ a < 2, (Numerics.psd Numerics.M fun p q => Numerics.atomic a p q) ∧ 2 * ∑ p ∈ range Numerics.M, Numerics.atomic a p p ≤ Numerics.taup
    --> b : Numerics.psd (2 * Numerics.M) fun i j => Numerics.atomic 0 (i / 2) (j / 2) + Numerics.sg (i % 2 + j % 2) * Numerics.atomic 1 (i / 2) (j / 2) - Numerics.cost (2 + i % 2) (2 + j % 2) (i / 2) (j / 2)
    refine ⟨Numerics.atomic 0, Numerics.atomic 1, psd_eq (a 0 two_pos).1, psd_eq (a 1 one_lt_two).1, (a 0 two_pos).2, (a 1 one_lt_two).2, fun x y => ?_⟩
    --> x y : ℕ → ℝ
    --> ⊢ … ≤ (q1 Numerics.M (Numerics.atomic 0) (fun p => x p + y p) fun p => x p + y p) + q1 Numerics.M (Numerics.atomic 1) (fun p => x p - y p) fun p => x p - y p
    rw [← sub_nonneg]; refine (b fun i => if i % 2 = 0 then x (i / 2) else y (i / 2)).trans_eq ?_
    have bl : ∀ x y t u, RW (lc Numerics.M x (gsrc e t)) (lc Numerics.M y (gsrc e u)) = q1 Numerics.M (fun p q => RW (gsrc e t p) (gsrc e u q)) x y := fun x y t u => bil_lc (W := WS) RW Numerics.M x y (gsrc e t) (gsrc e u)
    rw [LinearMap.BilinForm.add_left, LinearMap.BilinForm.add_right, LinearMap.BilinForm.add_right, bl, bl, bl, bl]
    simp only [← sum_2mul', q1, d2, ← sum_add_distrib, ← sum_sub_distrib]
    refine srange fun p hp => srange fun q hq => ?_
    --> p : ℕ;  hp : p < Numerics.M;  q : ℕ;  hq : q < Numerics.M  ⊢ (long)
    have hp := hp.trans_le (M_le F); have hq := hq.trans_le (M_le F)
    --> hp : p < Numerics.MX;  hq : q < Numerics.MX  ⊢ (long)
    simp [gsrc, hp, hq, RW_src F _ _ hp hq, Nat.mul_add_div, sg_eq]; ring
lemma ell_gsrc {t k q} (ht : t < 2) (hk : k < n) (qs : q ∈ QS) : ell q (gsrc e t k) = dot (tens q (dre e k)) (tailF t) := by
  unfold gsrc dre; split_ifs with h
  --> h : k < Numerics.MX  ⊢ (ell q) (src (2 + t) k) = (dot ((tens q) (drs k))) (tailF t)
  · rw [ell_src F (by omega) h qs, if_neg (by omega), Nat.add_sub_cancel_left]
  --> h : ¬k < Numerics.MX  ⊢ (ell q) (0, con (fS 0 t) (e k)) = (dot ((tens q) (e k))) (tailF t)
  · rw [ell_eq, tailF, map_add, ← dot_con, dot_comm q, TT, l2, map_sum, szero]; /-> ⊢ (KF ↑(0, con (fS 0 t) (e k)).1) q + (dot (0, con (fS 0 t) (e k)).2) q = (dot (con (fS 0 t) (e k))) q + 0 -/ simp
    --> ⊢ ∀ k_1 < Numerics.MX, (dot ((tens q) (e k))) (∑ b ∈ range Numerics.MX, mrad t (Numerics.XR t) k_1 b • (tens (orb k_1)) (orb b)) = 0
    intro a _; rw [map_sum]; /-> a : ℕ;  a✝ : a < Numerics.MX  ⊢ ∑ x ∈ range Numerics.MX, (dot ((tens q) (e k))) (mrad t (Numerics.XR t) a x • (tens (orb a)) (orb x)) = 0 -/ exact szero fun b hb => by rw [map_smul, dot_tens, ← ag b hb, (o k hk).2 b (by omega), dl, if_neg (by omega)]; /-> b : ℕ;  hb : b < Numerics.MX  ⊢ mrad t (Numerics.XR t) a b • ((dot q) (orb a) * 0) = 0 -/ simp
theorem dress : ∀ t < 2, ∀ k < n, ∀ m ∈ Ico Numerics.M n, dot (tens (e m) (dre e k)) (tailF t) = dot (tens (e m) (e k)) (tailF t) - if k < Numerics.M then RW (shw k) (gsrc e t m) / 2 else 0 := fun t ht k hk m hm => by
  --> ⊢ (dot ((tens (e m)) (dre e k))) (tailF t) = (dot ((tens (e m)) (e k))) (tailF t) - if k < Numerics.M then (RW (shw k)) (gsrc e t m) / 2 else 0
  have mx := M_le F; rw [mem_Ico] at hm
  --> hm : Numerics.M ≤ m ∧ m < n;  mx : Numerics.M ≤ Numerics.MX
  have d : ∀ k, dre e k = e k - (if k < Numerics.M then 1/2 else 0 : ℝ) • sft 1 k := fun k => by
    --> hk : k✝ < n  ⊢ dre e k = e k - (if k < Numerics.M then 1 / 2 else 0) • sft 1 k
    by_cases h : k < Numerics.MX; swap; /-> h : ¬k < Numerics.MX -/ simp [dre, h, show ¬ k < Numerics.M by omega]
    --> h : k < Numerics.MX
    rw [dre, if_pos h, ag k h, sft, show Numerics.sgrp 1 (Numerics.ra k) = Numerics.rg (Numerics.ra k) by unfold Numerics.sgrp Numerics.flip; /-> ⊢ 2 * (Numerics.rg (Numerics.ra k) / 2) + (Numerics.rg (Numerics.ra k) + (1 - 2)) % 2 = Numerics.rg (Numerics.ra k) -/ omega]
    --> ⊢ drs k = orb k - … • PL (Numerics.ty k) (Numerics.rg (Numerics.ra k)) (Numerics.shift 1 (Numerics.ra k))
    simp only [drs, orb, EO, PL, lc, Numerics.CD, fact35 F k h, sub_smul, mul_smul, sum_sub_distrib, ← smul_sum]; split_ifs <;> simp
  rw [d]; split_ifs with h; swap; /-> h : ¬k < Numerics.M  ⊢ (dot ((tens (e m)) (e k - 0 • sft 1 k))) (tailF t) = (dot ((tens (e m)) (e k))) (tailF t) - 0 -/ simp
  --> h : k < Numerics.M
  --> ⊢ (dot ((tens (e m)) (e k - (1 / 2) • sft 1 k))) (tailF t) = … - (RW (shw k)) (gsrc e t m) / 2
  have := ell_gsrc F hn o ag ht hm.2 (sft_mem F 1 (h.trans_le mx))
  --> this : (ell (sft 1 k)) (gsrc e t m) = (dot ((tens (sft 1 k)) (dre e m))) (tailF t)
  rw [d, if_neg (by omega), zero_smul, sub_zero, ell_eq, KF_comm] at this
  --> this : (KF (sft 1 k)) ↑(gsrc e t m).1 + (dot (gsrc e t m).2) (sft 1 k) = (dot ((tens (sft 1 k)) (e m))) (tailF t)
  have sw : dot (tens (e m) (sft 1 k)) (tailF t) = dot (tens (sft 1 k) (e m)) (tailF t) := ((dot_hi _ _).comp swap_mp).eq (dot_hi _ _) fun x => by rw [tail_swap F]; /-> x : Space × Space  ⊢ ↑((tens (e m)) (sft 1 k)) x.swap * ↑(tailF t) x = ↑((tens (sft 1 k)) (e m)) x * ↑(tailF t) x -/ simp [mul_comm]
  simp [RW_eq, shw, src_fst F 1 (h.trans_le mx), this, sw]; /-> ⊢ 2⁻¹ * (dot ((tens (sft 1 k)) (e m))) (tailF t) = (dot ((tens (sft 1 k)) (e m))) (tailF t) / 2 -/ ring
theorem one_thm (x y : ℕ → ℝ) (z : T2) (hx : ∀ m, Numerics.M ≤ m → x m = 0) (G) (hG : G = lc Numerics.M x (src 0) + lc Numerics.M y (src 1) + ∑ t ∈ range 2, lc n (fun k => (if k < Numerics.M then 1 else 1/2) * z t k) (gsrc e t)) :
    q1 Numerics.M (m1 hF e) x x + q1 Numerics.M (m1 (hF + vF) e) y y + q1 Numerics.M (m1 (hF + hF) e) x y - Numerics.mu * ∑ m ∈ Ico Numerics.M n, y m * y m - RW G G ≤
    q1 n (m1 hF e) (fun p => x p + y p) (fun p => x p + y p) + q1 n (m1 vF e) y y + 2 * ∑ t ∈ range 2, outer n Numerics.M (fun m k => dot (tens (e m) (dre e k)) (tailF t)) fun m k => y m * z t k := by
  have mx := M_le F
  --> mx : Numerics.M ≤ Numerics.MX
  obtain ⟨q, hq⟩ : ∃ q, q = ∑ m ∈ Ico Numerics.M n, y m • e m := ⟨_, rfl⟩
  have dq : ∀ p < n, dot (e p) q = if p ∈ Ico Numerics.M n then y p else 0 := fun p hp => by
    --> p : ℕ;  hp : p < n  ⊢ (dot (e p)) q = if p ∈ Ico Numerics.M n then y p else 0
    rw [hq, map_sum, sum_congr rfl fun m hm => by rw [map_smul, (o p hp).2 m (mem_Ico.1 hm).2]]; /-> ⊢ ∑ m ∈ Ico Numerics.M n, y m • dl p m = if p ∈ Ico Numerics.M n then y p else 0 -/ simp [dl]
  have qs : q ∈ QS := ⟨hq ▸ sum_mem fun m hm => SM.smul_mem _ (o m (mem_Ico.1 hm).2).1, fun p hp => by rw [← ag p (by omega), dq p (by omega), if_neg (by simp; /-> p : ℕ;  hp : p < Numerics.M  ⊢ Numerics.M ≤ p → n ≤ p -/ omega)]⟩
  have qq : dot q q = ∑ m ∈ Ico Numerics.M n, y m * y m := by
    nth_rw 1 [hq]; rw [LinearMap.BilinForm.sum_left]; /-> ⊢ ∑ i ∈ Ico Numerics.M n, (dot (y i • e i)) q = ∑ m ∈ Ico Numerics.M n, y m * y m -/ exact sum_congr rfl fun m hm => by rw [LinearMap.BilinForm.smul_left, dq m (mem_Ico.1 hm).2, if_pos hm]
  have e1 : lc n y e = lc Numerics.M y e + q := by rw [hq, lc, lc, sum_range_add_sum_Ico _ (by omega)]
  have e2 : lc n (fun p => x p + y p) e = lc Numerics.M x e + lc n y e := by
    simp only [lc, add_smul, sum_add_distrib]; congr 1; /-> ⊢ ∑ x_1 ∈ range n, x x_1 • e x_1 = ∑ p ∈ range Numerics.M, x p • e p -/ exact (sum_subset (range_mono (by omega)) fun m _ h => by rw [hx m (by simpa using h), zero_smul]).symm
  have l : ∀ j < 2, ∀ x, ell q (lc Numerics.M x (src j)) = hF (lc Numerics.M x e) q + j * vF (lc Numerics.M x e) q := fun j hj x => by
    --> hx : ∀ (m : ℕ), Numerics.M ≤ m → x✝ m = 0
    --> hG : G = lc Numerics.M x✝ (src 0) + lc Numerics.M y (src 1) + …
    --> e2 : lc n (fun p => x✝ p + y p) e = lc Numerics.M x✝ e + lc n y e;  j : ℕ;  hj : j < 2
    --> ⊢ (ell q) (lc Numerics.M x (src j)) = (hF (lc Numerics.M x e)) q + ↑j * (vF (lc Numerics.M x e)) q
    simp only [lc, LinearMap.BilinForm.sum_left]; rw [map_sum, mul_sum, ← sum_add_distrib]; refine srange fun p hp => ?_
    --> p : ℕ;  hp : p < Numerics.M  ⊢ (ell q) (x p • src j p) = (hF (x p • e p)) q + ↑j * (vF (x p • e p)) q
    rw [map_smul, ell_src F (by omega) (by omega) qs, if_pos hj, ag p (by omega)]; simp; /-> ⊢ x p * ((hF (orb p)) q + ↑j * (vF (orb p)) q) = x p * (hF (orb p)) q + ↑j * (x p * (vF (orb p)) q) -/ ring
  have lg : ∀ t < 2, ell q (lc n (fun k => (if k < Numerics.M then 1 else 1/2) * z t k) (gsrc e t)) = outer n Numerics.M (fun m k => dot (tens (e m) (dre e k)) (tailF t)) fun m k => y m * z t k := fun t ht => by
    --> t : ℕ;  ht : t < 2
    --> ⊢ (ell q) (lc n (fun k => (if k < Numerics.M then 1 else 1 / 2) * z t k) (gsrc e t)) = …
    rw [lc, map_sum]; refine srange fun k hk => ?_
    --> k : ℕ;  hk : k < n
    --> ⊢ (ell q) ((… * z t k) • gsrc e t k) = ∑ m ∈ Ico Numerics.M n, (if k < Numerics.M then 1 else 1 / 2) * … m k * (fun m k => y m * z t k) m k
    rw [map_smul, ell_gsrc F hn o ag ht hk qs, hq]; simp only [map_sum, LinearMap.sum_apply, map_smul, LinearMap.smul_apply, smul_eq_mul, mul_sum]; /-> ⊢ ∑ i ∈ Ico Numerics.M n, … * z t k * (y i * (dot ((tens (e i)) (dre e k))) (tailF t)) = ∑ x ∈ Ico Numerics.M n, … * (dot ((tens (e x)) (dre e k))) (tailF t) * (y x * z t k) -/ exact sum_congr rfl fun _ _ => by ring
  have H := RW_le F G qs
  --> H : 0 ≤ (RW G) G + 2 * (ell q) G + (KF q) q
  rw [show ell q G = _ from congrArg _ hG, sum2] at H
  --> H : 0 ≤ (RW G) G + 2 * (ell q) (lc Numerics.M x (src 0) + lc Numerics.M y (src 1) + (lc n (fun k => (if k < Numerics.M then 1 else 1 / 2) * z 0 k) (gsrc e 0) + lc n (fun k => (if k < Numerics.M then 1 else 1 / 2) * z 1 k) (gsrc e 1))) + (KF q) q
  simp only [map_add (ell q), l 0 two_pos, l 1 one_lt_two, lg 0 two_pos, lg 1 one_lt_two, KF_eq, qq] at H
  --> H : 0 ≤ (RW G) G + 2 * ((hF (lc Numerics.M x e)) q + ↑0 * (vF (lc Numerics.M x e)) q + ((hF (lc Numerics.M y e)) q + ↑1 * (vF (lc Numerics.M y e)) q) + ((outer n Numerics.M (fun m k => (dot ((tens (e m)) (dre e k))) (tailF 0)) fun m k => y m * z 0 k) + outer n Numerics.M (fun m k => (dot ((tens (e m)) (dre e k))) (tailF 1)) fun m k => y m * z 1 k)) + ((hF q) q + (vF q) q + Numerics.mu * ∑ m ∈ Ico Numerics.M n, y m * y m)
  unfold m1; simp only [← bil_lc, e2, e1, sum2]
  simp only [map_add, LinearMap.add_apply, hF_comm q (lc ..), vF_comm q (lc ..), hF_comm (lc _ y _) (lc _ x _)]; push_cast at H; /-> H : 0 ≤ (RW G) G + 2 * ((hF (lc Numerics.M x e)) q + 0 * (vF (lc Numerics.M x e)) q + ((hF (lc Numerics.M y e)) q + 1 * (vF (lc Numerics.M y e)) q) + …) + …  ⊢ (long) -/ linarith
end
end Be
end
noncomputable section
namespace Be
open Finset MeasureTheory
/-! ## Two-electron integrals -/
def KW (c : ℕ) : LinearMap.BilinForm ℝ F2 := wf fun x => gs (Numerics.NK + 1) (Numerics.kk c) Numerics.kg (ds x.1 x.2)
abbrev CV := ℕ → F2
def KC (K : LinearMap.BilinForm ℝ F2) : LinearMap.BilinForm ℝ CV := ∑ c ∈ range 2, K.compl₁₂ (LinearMap.proj c) (LinearMap.proj c)
lemma KC_eq (K X Y) : KC K X Y = K (X 0) (Y 0) + K (X 1) (Y 1) := by rw [KC, sum2]; /-> ⊢ ((LinearMap.compl₁₂ K (LinearMap.proj 0) (LinearMap.proj 0) + LinearMap.compl₁₂ K (LinearMap.proj 1) (LinearMap.proj 1)) X) Y = (K (X 0)) (Y 0) + (K (X 1)) (Y 1) -/ rfl
attribute [irreducible] KC
def ecp (a p : ℕ) : F1 := (Numerics.w1 (Numerics.ty p) * Numerics.sn a (Numerics.ty p)) • orb (Numerics.oc a p)
def BB (p q : ℕ) : CV := fun c => ∑ a ∈ range 2, Numerics.ph c a • tens (ecp a p) (ecp ((c + a) % 2) q)
lemma BB0 (p q) : BB p q 0 = tens (ecp 0 p) (ecp 0 q) - tens (ecp 1 p) (ecp 1 q) := by ext x; /-> x : Space × Space  ⊢ ↑(BB p q 0) x = ↑((tens (ecp 0 p)) (ecp 0 q) - (tens (ecp 1 p)) (ecp 1 q)) x -/ simp [BB, sum2, Numerics.ph, sub_eq_add_neg]
lemma BB1 (p q) : BB p q 1 = tens (ecp 0 p) (ecp 1 q) + tens (ecp 1 p) (ecp 0 q) := by simp [BB, sum2, Numerics.ph]
def UA : T2 := fun p a => Numerics.w1 (Numerics.ty p) * Numerics.U 0 p a
def UB : T2 := fun p a => -(Numerics.w1 (Numerics.ty p) * Numerics.U 1 p a)
def hb (c : ℕ) (χ : T2) (p q : ℕ) : ℝ := Numerics.w1 (Numerics.ty p) * Numerics.w1 (Numerics.ty q) * ∑ a ∈ range 2, Numerics.ph c a * Numerics.sn a (Numerics.ty p) * Numerics.sn ((c + a) % 2) (Numerics.ty q) * χ (Numerics.oc a p) (Numerics.oc ((c + a) % 2) q)
lemma w1_sq (t) : Numerics.w1 t * Numerics.w1 t = Numerics.wsq t := Real.mul_self_sqrt (by unfold Numerics.wsq; /-> ⊢ 0 ≤ if t = 0 then 1 else 1 / 2 -/ split_ifs <;> norm_num)
lemma Rad_eq (c a b j) : Numerics.Rad c a b j = if Numerics.par b ≠ Numerics.par a then 0 else
    ∑ v ∈ range (Numerics.ucnt (Numerics.deg b)), Numerics.D b v * ∑ u ∈ range (Numerics.ucnt (Numerics.deg a)), Numerics.D a u * Numerics.Jraw c (Numerics.par a) v (Numerics.deg a) (Numerics.deg b) j u := by
  have H : ∀ v < Numerics.ucnt (Numerics.deg b), Numerics.Hraw c a (Numerics.deg b) j v = ∑ u ∈ range (Numerics.ucnt (Numerics.deg a)), Numerics.D a u * Numerics.Jraw c (Numerics.par a) v (Numerics.deg a) (Numerics.deg b) j u := fun v hv => by
    --> v : ℕ;  hv : v < Numerics.ucnt (Numerics.deg b)  ⊢ Numerics.Hraw c a (Numerics.deg b) j v = …
    simp only [Numerics.Hraw]; split_ifs with h; swap; /-> h : ¬Numerics.jmiss (Numerics.deg a) (Numerics.deg b) j = 0  ⊢ … = ∑ u ∈ range (Numerics.ucnt (Numerics.deg a)), Numerics.D a u * Numerics.Jraw c (Numerics.par a) v (Numerics.deg a) (Numerics.deg b) j u -/ rfl
    --> h : Numerics.jmiss (Numerics.deg a) (Numerics.deg b) j = 0
    --> ⊢ ∑ u ∈ …, Numerics.D a u * Numerics.JT c (Numerics.par a) v (Numerics.joff (Numerics.deg a) (Numerics.deg b) j + u) = ∑ u ∈ range (Numerics.ucnt (Numerics.deg a)), …
    refine sum_congr rfl fun u hu => ?_
    --> u : ℕ;  hu : u ∈ range (Numerics.ucnt (Numerics.deg a))
    --> ⊢ Numerics.D a u * Numerics.JT c (Numerics.par a) v (Numerics.joff (Numerics.deg a) (Numerics.deg b) j + u) = Numerics.D a u * Numerics.Jraw c (Numerics.par a) v (Numerics.deg a) (Numerics.deg b) j u
    have := sum_eq_zero_iff.1 h u hu
    --> this : (if Numerics.jkey 0 (Numerics.joff (Numerics.deg a) (Numerics.deg b) j + u) = Numerics.deg a ∧ Numerics.jkey 1 (Numerics.joff (Numerics.deg a) (Numerics.deg b) j + u) = Numerics.deg b ∧ Numerics.jkey 2 (Numerics.joff (Numerics.deg a) (Numerics.deg b) j + u) = j ∧ Numerics.jkey 3 (Numerics.joff (Numerics.deg a) (Numerics.deg b) j + u) = u then 0 else 1) = 0
    split_ifs at this with k; /-> k : Numerics.jkey 0 (Numerics.joff (Numerics.deg a) (Numerics.deg b) j + u) = Numerics.deg a ∧ Numerics.jkey 1 (Numerics.joff (Numerics.deg a) (Numerics.deg b) j + u) = Numerics.deg b ∧ Numerics.jkey 2 (Numerics.joff (Numerics.deg a) (Numerics.deg b) j + u) = j ∧ Numerics.jkey 3 (Numerics.joff (Numerics.deg a) (Numerics.deg b) j + u) = u;  this : 0 = 0 -/ simp only [Numerics.JT, k, hv, if_true]
  have K : Numerics.cached c a (Numerics.deg b) j = 1 → Numerics.hkey 0 (Numerics.hidx c a (Numerics.deg b) j) = c ∧ Numerics.hkey 1 (Numerics.hidx c a (Numerics.deg b) j) = a ∧ Numerics.hkey 2 (Numerics.hidx c a (Numerics.deg b) j) = Numerics.deg b ∧ Numerics.hkey 3 (Numerics.hidx c a (Numerics.deg b) j) = j := fun h => by
    --> h : Numerics.cached c a (Numerics.deg b) j = 1
    --> ⊢ Numerics.hkey 0 (Numerics.hidx c a (Numerics.deg b) j) = c ∧ Numerics.hkey 1 (Numerics.hidx c a (Numerics.deg b) j) = a ∧ Numerics.hkey 2 (Numerics.hidx c a (Numerics.deg b) j) = Numerics.deg b ∧ Numerics.hkey 3 (Numerics.hidx c a (Numerics.deg b) j) = j
    simp only [Numerics.cached] at h; split_ifs at h with k; /-> k : Numerics.hkey 0 (Numerics.hidx c a (Numerics.deg b) j) = c ∧ Numerics.hkey 1 (Numerics.hidx c a (Numerics.deg b) j) = a ∧ Numerics.hkey 2 (Numerics.hidx c a (Numerics.deg b) j) = Numerics.deg b ∧ Numerics.hkey 3 (Numerics.hidx c a (Numerics.deg b) j) = j;  h : 1 = 1 -/ exact k
  have R : Numerics.Rraw c a b j = ∑ v ∈ range (Numerics.ucnt (Numerics.deg b)), Numerics.D b v * Numerics.Hraw c a (Numerics.deg b) j v := by
    simp only [Numerics.Rraw]; split_ifs with h; swap; /-> h : ¬Numerics.cached c a (Numerics.deg b) j = 1  ⊢ ∑ u ∈ …, Numerics.D b u * Numerics.Hraw c a (Numerics.deg b) j u = ∑ u ∈ range (Numerics.ucnt (Numerics.deg b)), Numerics.D b u * Numerics.Hraw c a (Numerics.deg b) j u -/ rfl
    --> h : Numerics.cached c a (Numerics.deg b) j = 1
    --> ⊢ ∑ u ∈ …, Numerics.D b u * Numerics.HT (Numerics.hidx c a (Numerics.deg b) j) u = ∑ u ∈ range (Numerics.ucnt (Numerics.deg b)), Numerics.D b u * Numerics.Hraw c a (Numerics.deg b) j u
    exact srange fun v hv => by simp only [Numerics.HT, K h, hv, if_true]
  rw [srange fun v hv => by rw [← H v hv], ← R]
  --> ⊢ Numerics.Rad c a b j = if Numerics.par b ≠ Numerics.par a then 0 else Numerics.Rraw c a b j
  simp only [Numerics.Rad]; split_ifs with p h; rfl; swap; /-> p : ¬Numerics.par b ≠ Numerics.par a;  h : ¬(Numerics.cached c a (Numerics.deg b) j = 1 ∧ Numerics.first (Numerics.par a) (Numerics.deg b) ≤ b ∧ b ≤ a)  ⊢ Numerics.Rraw c a b j = Numerics.Rraw c a b j -/ rfl
  --> p : ¬Numerics.par b ≠ Numerics.par a
  --> h : Numerics.cached c a (Numerics.deg b) j = 1 ∧ Numerics.first (Numerics.par a) (Numerics.deg b) ≤ b ∧ b ≤ a
  --> ⊢ Numerics.RT (Numerics.hidx c a (Numerics.deg b) j) (b - Numerics.first (Numerics.par a) (Numerics.deg b)) = Numerics.Rraw c a b j
  simp only [Numerics.RT, K h.1, Nat.add_sub_cancel' h.2.1, h.2.2, not_not.1 p, and_self, if_true]
lemma kap4_eq {p r q s} (hp : p < 7) (hr : r < 7) (hq : q < 7) (hs : s < 7) (j) : ((Yh p).mul (Yh r)).pair ((Yh q).mul (Yh s)) (fun a b c d => kap a b c d j) = Numerics.kap4 p r q s j := by
  have : ∀ (Y Z : Po) (f : _ → ℝ), ((Y.mul Z).map f).sum = (Y.map fun m => (Z.map fun k => f (m.1 * k.1, m.2.1 + k.2.1, m.2.2 + k.2.2)).sum).sum := fun Y Z f => by
    --> Y Z : Po;  f : ℝ × ℕ × ℕ → ℝ
    --> ⊢ (List.map f (Y.mul Z)).sum = (List.map (fun m => (List.map (fun k => f (m.1 * k.1, m.2.1 + k.2.1, m.2.2 + k.2.2)) Z).sum) Y).sum
    induction Y with
    --> ⊢ (List.map f (Po.mul [] Z)).sum = (List.map … []).sum
    | nil => rfl
    --> m : ℝ × ℕ × ℕ;  Y : List (ℝ × ℕ × ℕ)
    --> ih : (List.map f (Po.mul Y Z)).sum = (List.map (fun m => (List.map (fun k => f (m.1 * k.1, m.2.1 + k.2.1, m.2.2 + k.2.2)) Z).sum) Y).sum
    --> ⊢ (List.map f (Po.mul (m :: Y) Z)).sum = (List.map … (m :: Y)).sum
    | cons m Y ih => rw [List.map_cons, List.sum_cons, ← ih]; /-> ⊢ … = … + (List.map f (Po.mul Y Z)).sum -/ simp [Po.mul, Function.comp_def]
  --> this : ∀ (Y Z : Po) (f : ℝ × ℕ × ℕ → ℝ), (List.map f (Y.mul Z)).sum = (List.map (fun m => (List.map (fun k => f (m.1 * k.1, m.2.1 + k.2.1, m.2.2 + k.2.2)) Z).sum) Y).sum
  simp only [Po.pair, this]; /-> ⊢ (List.map (fun m => (List.map (fun k => (List.map (fun m_1 => (List.map (fun k_1 => m.1 * k.1 * (m_1.1 * k_1.1) * kap (m.2.1 + k.2.1) (m.2.2 + k.2.2) (m_1.2.1 + k_1.2.1) (m_1.2.2 + k_1.2.2) j) (Yh s)).sum) (Yh q)).sum) (Yh r)).sum) (Yh p)).sum = Numerics.kap4 p r q s j -/ simp only [Yh_eq, hp, hq, hr, hs, List.map_map, lsum, Function.comp, Numerics.kap4, Numerics.kap, kap, mom_eq]
lemma bil2 {V} [AddCommGroup V] [Module ℝ V] (B : LinearMap.BilinForm ℝ V) (n x y β γ) : B (l2 n x β) (l2 n y γ) = q2 n (fun p q r s => B (β p q) (γ r s)) x y := by
  simp only [l2, q2, d4, LinearMap.BilinForm.sum_left]; simp only [map_sum, map_smul, LinearMap.smul_apply, smul_eq_mul]; congr! 4; /-> a✝³ : x✝³ ∈ range n;  a✝² : x✝² ∈ range n;  a✝¹ : x✝¹ ∈ range n;  a✝ : x✝ ∈ range n  ⊢ y x✝¹ x✝ * (x x✝³ x✝² * (B (β x✝³ x✝²)) (γ x✝¹ x✝)) = (B (β x✝³ x✝²)) (γ x✝¹ x✝) * (x x✝³ x✝² * y x✝¹ x✝) -/ ring
def T12 (d : Fin 3) : Space × Space → Space × Space := Prod.map (rf d) (rf d)
section
variable (F : Facts)
include F
lemma upto_le (k) : Numerics.upto k ≤ Numerics.MX := by have := M_le F; unfold Numerics.upto; split_ifs <;> omega
lemma oc_ok {p} (hp : p < Numerics.MX) {a} (ha : a < 2) : Numerics.oc a p < Numerics.MX ∧ Numerics.ty (Numerics.oc a p) = Numerics.tp a (Numerics.ty p) ∧ Numerics.ra (Numerics.oc a p) = Numerics.ra p := (fact23 F 1 one_lt_two p hp).1 a ha
lemma unit2 {k} (hk : k < 2) : Unit2 (Numerics.upto k) UA UB := by
  have H := fun p hp => (fact23 F k hk p hp).2
  refine ⟨fun p hp q hq => ?_, fun p hp q hq => ?_, fun p hp q hq => Eq.trans (srange fun a _ => ?_) (H p hp q hq).2.2.1, fun p hp q hq => neg_eq_zero.1 (Eq.trans ?_ (H p hp q hq).2.2.2)⟩
  --> p : ℕ;  hp : p < Numerics.upto k;  q : ℕ;  hq : q < Numerics.upto k
  --> ⊢ ∑ a ∈ range (Numerics.upto k), (UA p a * UA q a + UB p a * UB q a) = dl p q
  · have h := (H p hp q hq).1
    --> h : Numerics.wsq (Numerics.ty p) * ∑ a ∈ range (Numerics.upto k), (Numerics.U 0 p a * Numerics.U 0 q a + Numerics.U 1 p a * Numerics.U 1 q a) = Numerics.dl p q
    rw [srange (g := fun a => Numerics.w1 (Numerics.ty p) * Numerics.w1 (Numerics.ty q) * (Numerics.U 0 p a * Numerics.U 0 q a + Numerics.U 1 p a * Numerics.U 1 q a)) fun _ _ => by unfold UA UB; ring, ← mul_sum]
    --> ⊢ Numerics.w1 (Numerics.ty p) * Numerics.w1 (Numerics.ty q) * ∑ i ∈ range (Numerics.upto k), (Numerics.U 0 p i * Numerics.U 0 q i + Numerics.U 1 p i * Numerics.U 1 q i) = dl p q
    by_cases e : p = q
    --> e : p = q
    · subst e; /-> hq : p < Numerics.upto k;  h : Numerics.wsq (Numerics.ty p) * ∑ a ∈ range (Numerics.upto k), (Numerics.U 0 p a * Numerics.U 0 p a + Numerics.U 1 p a * Numerics.U 1 p a) = Numerics.dl p p  ⊢ Numerics.w1 (Numerics.ty p) * Numerics.w1 (Numerics.ty p) * ∑ i ∈ range (Numerics.upto k), (Numerics.U 0 p i * Numerics.U 0 p i + Numerics.U 1 p i * Numerics.U 1 p i) = dl p p -/ rwa [w1_sq]
    --> e : ¬p = q
    rw [Numerics.dl, if_neg e] at h; /-> h : Numerics.wsq (Numerics.ty p) * ∑ a ∈ range (Numerics.upto k), (Numerics.U 0 p a * Numerics.U 0 q a + Numerics.U 1 p a * Numerics.U 1 q a) = 0 -/ rw [dl, if_neg e, (mul_eq_zero.1 h).resolve_left (by unfold Numerics.wsq; split_ifs <;> norm_num), mul_zero]
  --> p : ℕ;  hp : p < Numerics.upto k;  q : ℕ;  hq : q < Numerics.upto k
  --> ⊢ ∑ a ∈ range (Numerics.upto k), (UB p a * UA q a - UA p a * UB q a) = 0
  · rw [srange (g := fun a => -Numerics.w1 (Numerics.ty p) * Numerics.w1 (Numerics.ty q) * (Numerics.U 1 p a * Numerics.U 0 q a - Numerics.U 0 p a * Numerics.U 1 q a)) fun _ _ => by unfold UA UB; ring, ← mul_sum, (H p hp q hq).2.1, mul_zero]
  --> p : ℕ;  hp : p < Numerics.upto k;  q : ℕ;  hq : q < Numerics.upto k;  a : ℕ;  x✝ : a < Numerics.upto k
  --> ⊢ UA a p * UA a q + UB a p * UB a q = Numerics.wsq (Numerics.ty a) * (Numerics.U 0 a p * Numerics.U 0 a q + Numerics.U 1 a p * Numerics.U 1 a q)
  · rw [← w1_sq]; unfold UA UB; /-> ⊢ Numerics.w1 (Numerics.ty a) * Numerics.U 0 a p * (Numerics.w1 (Numerics.ty a) * Numerics.U 0 a q) + -(Numerics.w1 (Numerics.ty a) * Numerics.U 1 a p) * -(Numerics.w1 (Numerics.ty a) * Numerics.U 1 a q) = Numerics.w1 (Numerics.ty a) * Numerics.w1 (Numerics.ty a) * … -/ ring
  --> p : ℕ;  hp : p < Numerics.upto k;  q : ℕ;  hq : q < Numerics.upto k
  --> ⊢ -∑ p_1 ∈ range (Numerics.upto k), (UB p_1 p * UA p_1 q - UA p_1 p * UB p_1 q) = ∑ a ∈ range (Numerics.upto k), Numerics.wsq (Numerics.ty a) * (Numerics.U 1 a p * Numerics.U 0 a q - Numerics.U 0 a p * Numerics.U 1 a q)
  · rw [← sum_neg_distrib]; /-> ⊢ ∑ x ∈ range (Numerics.upto k), -(UB x p * UA x q - UA x p * UB x q) = … -/ exact srange fun a _ => by rw [← w1_sq]; unfold UA UB; /-> a : ℕ;  x✝ : a < Numerics.upto k  ⊢ -(-(Numerics.w1 (Numerics.ty a) * Numerics.U 1 a p) * (Numerics.w1 (Numerics.ty a) * Numerics.U 0 a q) - Numerics.w1 (Numerics.ty a) * Numerics.U 0 a p * -(Numerics.w1 (Numerics.ty a) * Numerics.U 1 a q)) = Numerics.w1 (Numerics.ty a) * Numerics.w1 (Numerics.ty a) * … -/ ring
lemma density {p q} (hp : p < Numerics.MX) (hq : q < Numerics.MX) {a} (ha : a = Numerics.pair (Numerics.ra p) (Numerics.ra q)) : Numerics.deg a = (Numerics.ty p + 1) / 2 + (Numerics.ty q + 1) / 2 ∧
    mulF (orb p) (orb q) = ∑ u ∈ range (Numerics.ucnt (Numerics.deg a)), Numerics.D a u • Tm ((Yh (Numerics.ty p)).mul (Yh (Numerics.ty q))) (Numerics.par a) (Numerics.un u) (Numerics.qa (Numerics.upg u)) (Numerics.qb (Numerics.upg u)) := by
  have o := orb_ok F hp; have o' := orb_ok F hq
  --> o : Ok (Numerics.ty p) (Numerics.rg (Numerics.ra p))
  --> o' : Ok (Numerics.ty q) (Numerics.rg (Numerics.ra q))
  obtain ⟨e0, e1⟩ := fact22 F p hp q hq
  --> e0 : Numerics.part 0 (Numerics.pair (Numerics.ra p) (Numerics.ra q)) = max (Numerics.ra p) (Numerics.ra q)
  --> e1 : Numerics.part 1 (Numerics.pair (Numerics.ra p) (Numerics.ra q)) = min (Numerics.ra p) (Numerics.ra q)
  rw [← ha] at e0 e1; clear ha; unfold orb
  --> e0 : Numerics.part 0 a = max (Numerics.ra p) (Numerics.ra q)
  --> e1 : Numerics.part 1 a = min (Numerics.ra p) (Numerics.ra q)
  --> ⊢ … ∧ mulF (EO (Numerics.ty p) (Numerics.ra p)) (EO (Numerics.ty q) (Numerics.ra q)) = …
  generalize Numerics.ty p = t, Numerics.ty q = t', Numerics.ra p = r, Numerics.ra q = r' at *
  --> t t' r r' : ℕ;  o : Ok t (Numerics.rg r);  o' : Ok t' (Numerics.rg r')
  --> e0 : Numerics.part 0 a = max r r';  e1 : Numerics.part 1 a = min r r'
  --> ⊢ Numerics.deg a = (t + 1) / 2 + (t' + 1) / 2 ∧ mulF (EO t r) (EO t' r') = ∑ u ∈ …, Numerics.D a u • Tm ((Yh t).mul (Yh t')) (Numerics.par a) (Numerics.un u) (Numerics.qa (Numerics.upg u)) (Numerics.qb (Numerics.upg u))
  have k : Numerics.deg a = Numerics.rg r / 2 + Numerics.rg r' / 2 ∧ Numerics.par a = (Numerics.rg r + Numerics.rg r') % 2 ∧ ∀ u < Numerics.ucnt (Numerics.deg a), Numerics.D a u = Numerics.halfD r r' (if r' ≤ r then 0 else 1) u + Numerics.halfD r' r (if r' ≤ r then 1 else 0) u := by
    refine ⟨?_, ?_, fun u hu => (if_pos hu).trans ?_⟩ <;> simp only [Numerics.deg, Numerics.par, e0, e1, max_def', min_def'] <;> split_ifs <;> first | rfl | rw [add_comm]
  refine ⟨by rw [k.1, o.2, o'.2], ?_⟩
  --> ⊢ mulF (EO t r) (EO t' r') = ∑ u ∈ range (Numerics.ucnt (Numerics.deg a)), Numerics.D a u • Tm ((Yh t).mul (Yh t')) (Numerics.par a) (Numerics.un u) (Numerics.qa (Numerics.upg u)) (Numerics.qb (Numerics.upg u))
  ext z
  --> z : Space  ⊢ ↑(mulF (EO t r) (EO t' r')) z = ↑(∑ u ∈ …, …) z
  have half : ∀ {t t' r r'}, Ok t (Numerics.rg r) → Ok t' (Numerics.rg r') → Numerics.deg a = Numerics.rg r / 2 + Numerics.rg r' / 2 → Numerics.par a = (Numerics.rg r + Numerics.rg r') % 2 → ∀ st,
      ∑ u ∈ range (Numerics.ucnt (Numerics.deg a)), Numerics.halfD r r' st u * rd (Numerics.par a) (Numerics.un u) (Numerics.qa (Numerics.upg u)) (Numerics.qb (Numerics.upg u)) z = ∑ x ∈ range (Numerics.cnt (Numerics.rg r / 2)), ∑ y ∈ range (Numerics.cnt (Numerics.rg r' / 2)),
      if Numerics.sh y + st ≤ Numerics.sh x then Numerics.C r x * Numerics.C r' y * (rd (Numerics.rg r) (Numerics.pn x) (Numerics.pa x) (Numerics.pb x) z * rd (Numerics.rg r') (Numerics.pn y) (Numerics.pa y) (Numerics.pb y) z) else 0 := by
    intro t t' r r' o o' d s st
    --> o✝ : Ok t✝ (Numerics.rg r✝);  o'✝ : Ok t'✝ (Numerics.rg r'✝);  e0 : Numerics.part 0 a = max r✝ r'✝
    --> e1 : Numerics.part 1 a = min r✝ r'✝
    --> k : Numerics.deg a = Numerics.rg r✝ / 2 + Numerics.rg r'✝ / 2 ∧ Numerics.par a = (Numerics.rg r✝ + Numerics.rg r'✝) % 2 ∧ ∀ u < Numerics.ucnt (Numerics.deg a), Numerics.D a u = Numerics.halfD r✝ r'✝ (if r'✝ ≤ r✝ then 0 else 1) u + Numerics.halfD r'✝ r✝ (if r'✝ ≤ r✝ then 1 else 0) u
    --> d : Numerics.deg a = Numerics.rg r / 2 + Numerics.rg r' / 2
    --> s : Numerics.par a = (Numerics.rg r + Numerics.rg r') % 2;  st : ℕ
    simp only [Numerics.halfD, sum_mul, ite_zero_mul, ite_sum_zero]; rw [sum_comm]; refine srange fun x hx => ?_; rw [sum_comm]; refine srange fun y hy => ?_
    --> x : ℕ;  hx : x < Numerics.cnt (Numerics.rg r / 2);  y : ℕ;  hy : y < Numerics.cnt (Numerics.rg r' / 2)
    --> ⊢ (∑ x_1 ∈ …, ∑ x_2 ∈ range 2, if Numerics.pg 0 (Numerics.upg x_1) = Numerics.sh x then if Numerics.uidx x y x_2 = x_1 ∧ Numerics.sh y + st ≤ Numerics.sh x then Numerics.C r x * Numerics.C r' y * Numerics.sg (x_2 * (Numerics.rg r' % 2 + Numerics.pn y)) * rd (Numerics.par a) (Numerics.un x_1) (Numerics.qa (Numerics.upg x_1)) (Numerics.qb (Numerics.upg x_1)) z else 0 else 0) = …
    by_cases h : Numerics.sh y + st ≤ Numerics.sh x; swap; /-> h : ¬Numerics.sh y + st ≤ Numerics.sh x -/ simp [h]
    --> h : Numerics.sh y + st ≤ Numerics.sh x
    rw [if_pos h, rd_mul, mul_sum, sum_comm]; refine srange fun e he => ?_
    --> e : ℕ;  he : e < 2
    --> ⊢ (∑ x_1 ∈ …, if … then if Numerics.uidx x y e = x_1 ∧ Numerics.sh y + st ≤ Numerics.sh x then Numerics.C r x * Numerics.C r' y * Numerics.sg (e * …) * … else 0 else 0) = Numerics.C r x * Numerics.C r' y * ((-1) ^ (e * (Numerics.rg r' + Numerics.pn y)) * rd (Numerics.rg r + Numerics.rg r') (Numerics.pn x + Numerics.pn y) (Numerics.pa x + Numerics.pa y) (Numerics.pb x + (-1) ^ e * Numerics.pb y) z)
    obtain ⟨u1, u2, u3, u4, u5⟩ := (fact21 F _ (by have := o.1; have := o.2; omega) _ (by have := o'.1; have := o'.2; omega) x hx y hy).resolve_left (by omega) e he
    --> u1 : Numerics.uidx x y e < Numerics.ucnt (Numerics.rg r / 2 + Numerics.rg r' / 2)
    --> u2 : Numerics.un (Numerics.uidx x y e) = Numerics.pn x + Numerics.pn y
    --> u3 : Numerics.pg 0 (Numerics.upg (Numerics.uidx x y e)) = Numerics.sh x
    --> u4 : Numerics.pg 1 (Numerics.upg (Numerics.uidx x y e)) = Numerics.sh y
    --> u5 : Numerics.pg 2 (Numerics.upg (Numerics.uidx x y e)) = e
    rw [sum_eq_single_of_mem (Numerics.uidx x y e) (mem_range.2 (d ▸ u1)) fun u _ n => by simp [n.symm], rd_mod (s := Numerics.par a) (t := Numerics.rg r + Numerics.rg r') (by omega)]
    --> ⊢ (if Numerics.pg 0 (Numerics.upg (Numerics.uidx x y e)) = Numerics.sh x then if Numerics.uidx x y e = Numerics.uidx x y e ∧ Numerics.sh y + st ≤ Numerics.sh x then … * rd (Numerics.rg r + Numerics.rg r') (Numerics.un (Numerics.uidx x y e)) (Numerics.qa (Numerics.upg (Numerics.uidx x y e))) (Numerics.qb (Numerics.upg (Numerics.uidx x y e))) z else 0 else 0) = …
    simp only [u2, u3, u4, u5, h, and_self, if_true, Numerics.qa, Numerics.qb, Numerics.pa, Numerics.pb, sg_eq, pow_mul', pow_add, ← neg_one_pow_eq_pow_mod_two]; ring
  have Q := fact33 F (Numerics.deg a) (by have := o.1; have := o.2; have := o'.1; have := o'.2; /-> this✝² : t < 7;  this✝¹ : Numerics.rg r / 2 = (t + 1) / 2;  this✝ : t' < 7;  this : Numerics.rg r' / 2 = (t' + 1) / 2  ⊢ Numerics.deg a < 7 -/ omega)
  --> Q : ∀ u < Numerics.ucnt (Numerics.deg a), 0 < Numerics.qa (Numerics.upg u)
  simp only [Submodule.coe_sum, Finset.sum_apply, Submodule.coe_smul, Pi.smul_apply, smul_eq_mul, mulF, EO, PL, lc]
  --> ⊢ (∑ x ∈ range (Numerics.cnt (Numerics.rg r / 2)), Numerics.C r x * ↑(prim t (Numerics.rg r) x) z) * ∑ x ∈ range (Numerics.cnt (Numerics.rg r' / 2)), Numerics.C r' x * ↑(prim t' (Numerics.rg r') x) z = ∑ x ∈ …, Numerics.D a x * ↑(Tm ((Yh t).mul (Yh t')) (Numerics.par a) (Numerics.un x) (Numerics.qa (Numerics.upg x)) (Numerics.qb (Numerics.upg x))) z
  rw [srange (n := Numerics.ucnt _) fun u hu => by rw [Tm_val (Q u hu), k.2.2 u hu, mul_left_comm, add_mul], ← mul_sum, sum_add_distrib, half o o' k.1 k.2.1, half o' o (by omega) (by omega),
    sum_comm (s := range (Numerics.cnt (Numerics.rg r' / 2))), ← sum_add_distrib, sum_mul_sum, mul_sum]
  refine srange fun x hx => ?_; rw [← sum_add_distrib, mul_sum]; refine srange fun y hy => ?_
  --> x : ℕ;  hx : x < Numerics.cnt (Numerics.rg r / 2);  y : ℕ;  hy : y < Numerics.cnt (Numerics.rg r' / 2)
  --> ⊢ (long)
  rw [prim, prim, Tm_val (prim_ok F o hx).1, Tm_val (prim_ok F o' hy).1, Po.ev_mul]; split_ifs <;> first | omega | ring
lemma KW_split (c u v) : KW c u v = Numerics.kk c 0 * dot u v + ∑ k ∈ range Numerics.NK, Numerics.kk c (k + 1) * wf (fun x : Space × Space => Real.exp (-Numerics.kg (k + 1) * ds x.1 x.2)) u v := by
  rw [KW, wf_gs (kg_nn F), sum_range_succ', add_comm]; /-> ⊢ Numerics.kk c 0 * ((wf fun x => Real.exp (-Numerics.kg 0 * ds x.1 x.2)) u) v + … = Numerics.kk c 0 * (dot u) v + ∑ k ∈ range Numerics.NK, Numerics.kk c (k + 1) * ((wf fun x => Real.exp (-Numerics.kg (k + 1) * ds x.1 x.2)) u) v -/ simp [kg0 F, dot]
lemma KW3 (u v) : KW 3 u v = dot u v := by simp [KW_split F, Numerics.kk, Numerics.dl]
lemma KW_swap (c a b) {f g : F2} (h : ∀ x, f.1 x.swap = g.1 x) : KW c (tens a b) f = KW c (tens b a) g :=
  (((bd_gs (kg_nn F)).hi _ _).comp swap_mp).eq ((bd_gs (kg_nn F)).hi _ _) fun x => by simp only [h, tens_val, Prod.fst_swap, Prod.snd_swap, ds_comm x.2]; /-> ⊢ gs (Numerics.NK + 1) (Numerics.kk c) Numerics.kg (ds x.1 x.2) * (↑a x.2 * ↑b x.1 * ↑g x) = gs (Numerics.NK + 1) (Numerics.kk c) Numerics.kg (ds x.1 x.2) * (↑b x.1 * ↑a x.2 * ↑g x) -/ ring
lemma KW_swap' (c a b d e) : KW c (tens a b) (tens d e) = KW c (tens b a) (tens e d) := KW_swap F _ _ _ fun x => by simp [mul_comm]
lemma KW_orb {c} (hc : c < 3) {p q r s} (hp : p < Numerics.MX) (hq : q < Numerics.MX) (hr : r < Numerics.MX) (hs : s < Numerics.MX) : KW c (tens (orb p) (orb q)) (tens (orb r) (orb s)) =
    Numerics.kk c 0 * (dot (orb p) (orb r) * dot (orb q) (orb s)) + ∑ j ∈ range (Numerics.deg (Numerics.pair (Numerics.ra q) (Numerics.ra s)) + 1), Numerics.kap4 (Numerics.ty p) (Numerics.ty r) (Numerics.ty q) (Numerics.ty s) j * Numerics.Rad c (Numerics.pair (Numerics.ra p) (Numerics.ra r)) (Numerics.pair (Numerics.ra q) (Numerics.ra s)) j := by
  rw [KW_split F, dot_tens]; congr 1
  --> ⊢ ∑ k ∈ range Numerics.NK, Numerics.kk c (k + 1) * ((wf fun x => Real.exp (-Numerics.kg (k + 1) * ds x.1 x.2)) ((tens (orb p)) (orb q))) ((tens (orb r)) (orb s)) = …
  obtain ⟨d, e⟩ := density F hp hr rfl; obtain ⟨d', e'⟩ := density F hq hs rfl
  --> d : Numerics.deg (Numerics.pair (Numerics.ra p) (Numerics.ra r)) = (Numerics.ty p + 1) / 2 + (Numerics.ty r + 1) / 2
  --> e : mulF (orb p) (orb r) = ∑ u ∈ range (Numerics.ucnt (Numerics.deg (Numerics.pair (Numerics.ra p) (Numerics.ra r)))), Numerics.D (Numerics.pair (Numerics.ra p) (Numerics.ra r)) u • Tm ((Yh (Numerics.ty p)).mul (Yh (Numerics.ty r))) (Numerics.par (Numerics.pair (Numerics.ra p) (Numerics.ra r))) (Numerics.un u) (Numerics.qa (Numerics.upg u)) (Numerics.qb (Numerics.upg u))
  --> d' : Numerics.deg (Numerics.pair (Numerics.ra q) (Numerics.ra s)) = (Numerics.ty q + 1) / 2 + (Numerics.ty s + 1) / 2
  --> e' : mulF (orb q) (orb s) = ∑ u ∈ range (Numerics.ucnt (Numerics.deg (Numerics.pair (Numerics.ra q) (Numerics.ra s)))), Numerics.D (Numerics.pair (Numerics.ra q) (Numerics.ra s)) u • Tm ((Yh (Numerics.ty q)).mul (Yh (Numerics.ty s))) (Numerics.par (Numerics.pair (Numerics.ra q) (Numerics.ra s))) (Numerics.un u) (Numerics.qa (Numerics.upg u)) (Numerics.qb (Numerics.upg u))
  generalize Numerics.pair (Numerics.ra p) (Numerics.ra r) = a, Numerics.pair (Numerics.ra q) (Numerics.ra s) = b at *
  --> a b : ℕ;  d : Numerics.deg a = (Numerics.ty p + 1) / 2 + (Numerics.ty r + 1) / 2
  --> e : mulF (orb p) (orb r) = ∑ u ∈ range (Numerics.ucnt (Numerics.deg a)), Numerics.D a u • Tm … (Numerics.par a) (Numerics.un u) (Numerics.qa (Numerics.upg u)) (Numerics.qb (Numerics.upg u))
  --> d' : Numerics.deg b = (Numerics.ty q + 1) / 2 + (Numerics.ty s + 1) / 2
  --> e' : mulF (orb q) (orb s) = ∑ u ∈ range (Numerics.ucnt (Numerics.deg b)), Numerics.D b u • Tm … (Numerics.par b) (Numerics.un u) (Numerics.qa (Numerics.upg u)) (Numerics.qb (Numerics.upg u))
  --> ⊢ … = ∑ j ∈ range (Numerics.deg b + 1), … * Numerics.Rad c a b j
  have t1 := (orb_ok F hp).1; have t2 := (orb_ok F hq).1; have t3 := (orb_ok F hr).1; have t4 := (orb_ok F hs).1
  --> t1 : Numerics.ty p < 7;  t2 : Numerics.ty q < 7;  t3 : Numerics.ty r < 7;  t4 : Numerics.ty s < 7
  rw [srange fun k hk => by
    --> k : ℕ;  hk : k < Numerics.NK  ⊢ … = ?m.152 k
    have g := (fact2 F).2.2 k hk
    --> g : 0 < Numerics.kg (k + 1)
    rw [wf_gauss g, e', map_sum, srange fun v hv => by rw [map_smul, e, LinearMap.BilinForm.sum_left, srange fun u hu => by
      --> v : ℕ;  hv : v < Numerics.ucnt (Numerics.deg b);  u : ℕ;  hu : u < Numerics.ucnt (Numerics.deg a)
      --> ⊢ ((BT (1 / Numerics.kg (k + 1))) (Numerics.D a u • Tm ((Yh (Numerics.ty p)).mul (Yh (Numerics.ty r))) (Numerics.par a) (Numerics.un u) (Numerics.qa (Numerics.upg u)) (Numerics.qb (Numerics.upg u)))) (Tm ((Yh (Numerics.ty q)).mul (Yh (Numerics.ty s))) (Numerics.par b) (Numerics.un v) (Numerics.qa (Numerics.upg v)) (Numerics.qb (Numerics.upg v))) = ?m.220 u
      rw [LinearMap.BilinForm.smul_left, BT_Tm (fact33 F _ (by omega) u hu) (fact33 F _ (by omega) v hv) (by positivity), Po.xy_deg ((Yh_deg t1).mul (Yh_deg t3)) ((Yh_deg t2).mul (Yh_deg t4)), ← d, ← d']]]]
  simp only [kap4_eq t1 t3 t2 t4, Rad_eq, zs]
  by_cases h : Numerics.par b = Numerics.par a; swap
  --> h : ¬Numerics.par b = Numerics.par a  ⊢ (long)
  · rw [neg_pow_mod (s := Numerics.par a + Numerics.par b) (t := 1) (by unfold Numerics.par at *; omega)]; simp [h]
  --> h : Numerics.par b = Numerics.par a  ⊢ (long)
  rw [neg_pow_mod (s := Numerics.par a + Numerics.par b) (t := 0) (by omega)]
  have z : ∀ s v u k, Numerics.Z2 s v u k = zz (Numerics.un u) (Numerics.qa (Numerics.upg u)) (Numerics.qb (Numerics.upg u)) (Numerics.un v) (Numerics.qa (Numerics.upg v)) (Numerics.qb (Numerics.upg v)) (1 / Numerics.kg (k + 1)) + (-1) ^ (s + Numerics.un v) * zz (Numerics.un u) (Numerics.qa (Numerics.upg u)) (Numerics.qb (Numerics.upg u)) (Numerics.un v) (Numerics.qa (Numerics.upg v)) (-Numerics.qb (Numerics.upg v)) (1 / Numerics.kg (k + 1)) := fun s v u k => by
    --> hs : s✝ < Numerics.MX;  d' : Numerics.deg b = (Numerics.ty q + 1) / 2 + (Numerics.ty s✝ + 1) / 2
    --> e' : mulF (orb q) (orb s✝) = ∑ u ∈ …, Numerics.D b u • Tm ((Yh (Numerics.ty q)).mul (Yh (Numerics.ty s✝))) (Numerics.par b) (Numerics.un u) (Numerics.qa (Numerics.upg u)) (Numerics.qb (Numerics.upg u))
    --> t4 : Numerics.ty s✝ < 7;  v u k : ℕ  ⊢ (long)
    simp only [Numerics.Z2, Numerics.qp, Numerics.qcv, Numerics.qm, Numerics.qu, Numerics.kt, zz, I1, sg_eq, be_eq, cv_eq, pref_eq, mom_eq, pow_zero, pow_one, one_mul, neg_one_mul, mul_left_comm (cv ..) (pref ..), ← mul_sum]
  simp only [h, ne_eq, not_true, if_false, Numerics.Jraw, z, smul_eq_mul, mul_sum, sum_mul]
  rw [← sum_in2, srange fun _ _ => srange fun _ _ => sum_comm, sum_in2]
  refine srange fun j _ => srange fun v _ => srange fun u _ => srange fun k _ => ?_
  --> j : ℕ;  x✝³ : j < Numerics.deg b + 1;  v : ℕ;  x✝² : v < Numerics.ucnt (Numerics.deg b);  u : ℕ
  --> x✝¹ : u < Numerics.ucnt (Numerics.deg a);  k : ℕ;  x✝ : k < Numerics.NK  ⊢ (long)
  simp only [Numerics.CF, Numerics.UP, Numerics.qu, Numerics.kt, be_eq, Numerics.kk, if_pos hc, pow_succ _ j, pow_succ _ (_ / 2)]
  generalize be _ _ = β; generalize 1 / (2 * (Numerics.qa (Numerics.upg u) + _)) = x; generalize 1 / Numerics.kg (k + 1) * β / 2 = y; /-> β x y : ℝ  ⊢ (long) -/ ring
lemma dot_ecp {p q} (hp : p < Numerics.MX) (hq : q < Numerics.MX) : dot (ecp 0 p) (ecp 0 q) + dot (ecp 1 p) (ecp 1 q) = dl p q ∧ dot (ecp 1 p) (ecp 0 q) = dot (ecp 0 p) (ecp 1 q) := by
  have k : ∀ a < 2, ∀ b < 2, dot (ecp a p) (ecp b q) = ∑ x ∈ range Numerics.MX, Numerics.w1 (Numerics.ty p) * Numerics.U a p x * (Numerics.w1 (Numerics.ty q) * Numerics.U b q x) := fun a ha b hb => by
    --> a : ℕ;  ha : a < 2;  b : ℕ;  hb : b < 2
    --> ⊢ (dot (ecp a p)) (ecp b q) = ∑ x ∈ range Numerics.MX, Numerics.w1 (Numerics.ty p) * Numerics.U a p x * (Numerics.w1 (Numerics.ty q) * Numerics.U b q x)
    simp [ecp, Numerics.U, Numerics.dl, (orb_ON F _ (oc_ok F hp ha).1).2 _ (oc_ok F hq hb).1, dl, (oc_ok F hq hb).1, mul_comm]
  simp only [k, two_pos, one_lt_two]; constructor
  --> ⊢ ∑ x ∈ range Numerics.MX, Numerics.w1 (Numerics.ty p) * Numerics.U 0 p x * (Numerics.w1 (Numerics.ty q) * Numerics.U 0 q x) + ∑ x ∈ range Numerics.MX, Numerics.w1 (Numerics.ty p) * Numerics.U 1 p x * (Numerics.w1 (Numerics.ty q) * Numerics.U 1 q x) = dl p q
  · rw [← (unit2 F one_lt_two).r1 p hp q hq, ← sum_add_distrib]; /-> ⊢ ∑ x ∈ range Numerics.MX, (… + …) = ∑ a ∈ range (Numerics.upto 1), (UA p a * UA q a + UB p a * UB q a) -/ exact srange fun _ _ => by unfold UA UB; ring
  --> ⊢ ∑ x ∈ range Numerics.MX, Numerics.w1 (Numerics.ty p) * Numerics.U 1 p x * (Numerics.w1 (Numerics.ty q) * Numerics.U 0 q x) = ∑ x ∈ range Numerics.MX, Numerics.w1 (Numerics.ty p) * Numerics.U 0 p x * (Numerics.w1 (Numerics.ty q) * Numerics.U 1 q x)
  · rw [eq_comm, ← sub_eq_zero, ← (unit2 F one_lt_two).r2 p hp q hq, ← sum_sub_distrib]; /-> ⊢ ∑ x ∈ range Numerics.MX, (… - Numerics.w1 (Numerics.ty p) * Numerics.U 1 p x * (Numerics.w1 (Numerics.ty q) * Numerics.U 0 q x)) = ∑ a ∈ range (Numerics.upto 1), (UB p a * UA q a - UA p a * UB q a) -/ exact srange fun _ _ => by unfold UA UB; ring
lemma KC_BB {c} (hc : c < 4) {p q r s} (hp : p < Numerics.MX) (hq : q < Numerics.MX) (hr : r < Numerics.MX) (hs : s < Numerics.MX) : KC (KW c) (BB p q) (BB r s) = Numerics.Kh c p q r s := by
  have d : KC dot (BB p q) (BB r s) = if p = r ∧ q = s then 1 else 0 := by
    rw [show (if p = r ∧ q = s then 1 else 0) = dl p r * dl q s by rw [dl, dl, ite_zero_mul_ite_zero, mul_one], ← (dot_ecp F hp hr).1, ← (dot_ecp F hq hs).1]
    --> ⊢ ((KC dot) (BB p q)) (BB r s) = ((dot (ecp 0 p)) (ecp 0 r) + (dot (ecp 1 p)) (ecp 1 r)) * ((dot (ecp 0 q)) (ecp 0 s) + (dot (ecp 1 q)) (ecp 1 s))
    simp only [KC_eq, BB0, BB1, map_add, map_sub, LinearMap.add_apply, LinearMap.sub_apply, dot_tens, (dot_ecp F hp hr).2, (dot_ecp F hq hs).2]; ring
  rw [Numerics.Kh, ← mul_boole, ← d]; split_ifs with h; swap
  --> h : ¬c < 3  ⊢ ((KC (KW c)) (BB p q)) (BB r s) = Numerics.kk c 0 * ((KC dot) (BB p q)) (BB r s) + 0
  · obtain rfl : c = 3 := by omega
    --> ⊢ ((KC (KW 3)) (BB p q)) (BB r s) = Numerics.kk 3 0 * ((KC dot) (BB p q)) (BB r s) + 0
    simp [KC_eq, KW3 F, Numerics.kk, Numerics.dl]
  --> h : c < 3
  --> ⊢ ((KC (KW c)) (BB p q)) (BB r s) = Numerics.kk c 0 * ((KC dot) (BB p q)) (BB r s) + Numerics.Kg c p q r s
  have iz : ∀ a b : ℝ, (if a = 0 then 0 else a * b) = a * b := fun a b => by split_ifs with h <;> simp [h]
  have m2 : ∀ n, n % 2 < 2 := fun n => by omega
  rw [← sub_eq_iff_eq_add', KC_eq, KC_eq, ← sum2 fun x => KW c (BB p q x) (BB r s x), ← sum2 fun x => dot (BB p q x) (BB r s x)]
  --> ⊢ ∑ t ∈ range 2, ((KW c) (BB p q t)) (BB r s t) - Numerics.kk c 0 * ∑ t ∈ range 2, (dot (BB p q t)) (BB r s t) = Numerics.Kg c p q r s
  simp only [Numerics.Kg, iz]; simp only [Numerics.kaph, if_true, one_ne_zero, if_false, BB, LinearMap.BilinForm.sum_left]; simp only [map_sum]
  split_ifs
  --> h✝ : Numerics.pair (Numerics.ra q) (Numerics.ra s) ≤ Numerics.pair (Numerics.ra p) (Numerics.ra r)
  --> ⊢ (long)
  all_goals
    simp only [mul_sum, sum_mul, ← sum_sub_distrib]; symm
    rw [sum_comm]; refine srange fun x _ => ?_; rw [sum_comm]; refine srange fun a ha => ?_; rw [sum_comm]; refine srange fun b hb => ?_
    obtain ⟨l1, t1, r1⟩ := oc_ok F hp ha; obtain ⟨l2, t2, r2⟩ := oc_ok F hq (m2 (x + a)); obtain ⟨l3, t3, r3⟩ := oc_ok F hr hb; obtain ⟨l4, t4, r4⟩ := oc_ok F hs (m2 (x + b))
    simp only [ecp, map_smul, LinearMap.smul_apply, smul_eq_mul, dot_tens]
  --> x : ℕ;  x✝ : x < 2;  a : ℕ;  ha : a < 2;  b : ℕ;  hb : b < 2;  l1 : Numerics.oc a p < Numerics.MX
  --> t1 : Numerics.ty (Numerics.oc a p) = Numerics.tp a (Numerics.ty p)
  --> r1 : Numerics.ra (Numerics.oc a p) = Numerics.ra p;  l2 : Numerics.oc ((x + a) % 2) q < Numerics.MX
  --> t2 : Numerics.ty (Numerics.oc ((x + a) % 2) q) = Numerics.tp ((x + a) % 2) (Numerics.ty q)
  --> r2 : Numerics.ra (Numerics.oc ((x + a) % 2) q) = Numerics.ra q;  l3 : Numerics.oc b r < Numerics.MX
  --> t3 : Numerics.ty (Numerics.oc b r) = Numerics.tp b (Numerics.ty r)
  --> r3 : Numerics.ra (Numerics.oc b r) = Numerics.ra r;  l4 : Numerics.oc ((x + b) % 2) s < Numerics.MX
  --> t4 : Numerics.ty (Numerics.oc ((x + b) % 2) s) = Numerics.tp ((x + b) % 2) (Numerics.ty s)
  --> r4 : Numerics.ra (Numerics.oc ((x + b) % 2) s) = Numerics.ra s  ⊢ (long)
  · simp only [KW_orb F h l1 l2 l3 l4, t1, t2, t3, t4, r1, r2, r3, r4, mul_assoc, ← mul_sum]; ring
  --> h✝ : ¬Numerics.pair (Numerics.ra q) (Numerics.ra s) ≤ Numerics.pair (Numerics.ra p) (Numerics.ra r)
  --> x : ℕ;  x✝ : x < 2;  a : ℕ;  ha : a < 2;  b : ℕ;  hb : b < 2;  l1 : Numerics.oc a p < Numerics.MX
  --> t1 : Numerics.ty (Numerics.oc a p) = Numerics.tp a (Numerics.ty p)
  --> r1 : Numerics.ra (Numerics.oc a p) = Numerics.ra p;  l2 : Numerics.oc ((x + a) % 2) q < Numerics.MX
  --> t2 : Numerics.ty (Numerics.oc ((x + a) % 2) q) = Numerics.tp ((x + a) % 2) (Numerics.ty q)
  --> r2 : Numerics.ra (Numerics.oc ((x + a) % 2) q) = Numerics.ra q;  l3 : Numerics.oc b r < Numerics.MX
  --> t3 : Numerics.ty (Numerics.oc b r) = Numerics.tp b (Numerics.ty r)
  --> r3 : Numerics.ra (Numerics.oc b r) = Numerics.ra r;  l4 : Numerics.oc ((x + b) % 2) s < Numerics.MX
  --> t4 : Numerics.ty (Numerics.oc ((x + b) % 2) s) = Numerics.tp ((x + b) % 2) (Numerics.ty s)
  --> r4 : Numerics.ra (Numerics.oc ((x + b) % 2) s) = Numerics.ra s  ⊢ (long)
  · rw [KW_swap' F]; simp only [KW_orb F h l2 l1 l4 l3, t1, t2, t3, t4, r1, r2, r3, r4, mul_assoc, ← mul_sum]; ring
lemma Kh_swap {c} (hc : c < 4) {p q r s} (hp : p < Numerics.MX) (hq : q < Numerics.MX) (hr : r < Numerics.MX) (hs : s < Numerics.MX) : Numerics.Kh c q p s r = Numerics.Kh c p q r s := by
  rw [← KC_BB F hc hp hq hr hs, ← KC_BB F hc hq hp hs hr]
  --> ⊢ ((KC (KW c)) (BB q p)) (BB s r) = ((KC (KW c)) (BB p q)) (BB r s)
  simp only [KC_eq, BB0, BB1, map_add, map_sub, LinearMap.add_apply, LinearMap.sub_apply, KW_swap' F c (ecp _ q) (ecp _ p)]; ring
lemma Kh_zero (c) {p q r s} (hp : p < Numerics.MX) (hq : q < Numerics.MX) (hr : r < Numerics.MX) (hs : s < Numerics.MX) (h : Numerics.lab p q ≠ Numerics.lab r s) : Numerics.Kh c p q r s = 0 := by
  rw [Numerics.Kh, if_neg (by rintro ⟨rfl, rfl⟩; /-> hr : p < Numerics.MX;  hs : q < Numerics.MX;  h : Numerics.lab p q ≠ Numerics.lab p q  ⊢ False -/ exact h rfl)]
  --> ⊢ (0 + if c < 3 then Numerics.Kg c p q r s else 0) = 0
  suffices Numerics.Kg c p q r s = 0 by simp [this]
  rcases fact24 F _ (orb_ok F hp).1 _ (orb_ok F hq).1 _ (orb_ok F hr).1 _ (orb_ok F hs).1 with e | e
  --> e : Numerics.mm (Numerics.ty p) + Numerics.mm (Numerics.ty q) = Numerics.mm (Numerics.ty r) + Numerics.mm (Numerics.ty s)
  · have k : ∀ p < Numerics.MX, ∀ q < Numerics.MX, Numerics.par (Numerics.pair (Numerics.ra p) (Numerics.ra q)) = (Numerics.rg (Numerics.ra p) + Numerics.rg (Numerics.ra q)) % 2 := fun p hp q hq => by
      --> hp✝ : p✝ < Numerics.MX;  hq✝ : q✝ < Numerics.MX;  h : Numerics.lab p✝ q✝ ≠ Numerics.lab r s
      --> e : Numerics.mm (Numerics.ty p✝) + Numerics.mm (Numerics.ty q✝) = …
      --> ⊢ Numerics.par (Numerics.pair (Numerics.ra p) (Numerics.ra q)) = (Numerics.rg (Numerics.ra p) + Numerics.rg (Numerics.ra q)) % 2
      simp only [Numerics.par, fact22 F p hp q hq, max_def', min_def']; /-> ⊢ (Numerics.rg (if Numerics.ra q ≤ Numerics.ra p then Numerics.ra p else Numerics.ra q) + Numerics.rg (if Numerics.ra q ≤ Numerics.ra p then Numerics.ra q else Numerics.ra p)) % 2 = … -/ split_ifs <;> omega
    have : Numerics.par (Numerics.pair (Numerics.ra p) (Numerics.ra r)) ≠ Numerics.par (Numerics.pair (Numerics.ra q) (Numerics.ra s)) := by rw [k p hp r hr, k q hq s hs]; unfold Numerics.lab at h; /-> h : 2 * (Numerics.mm (Numerics.ty p) + Numerics.mm (Numerics.ty q)) + (Numerics.rg (Numerics.ra p) + Numerics.rg (Numerics.ra q)) % 2 ≠ 2 * (Numerics.mm (Numerics.ty r) + Numerics.mm (Numerics.ty s)) + (Numerics.rg (Numerics.ra r) + Numerics.rg (Numerics.ra s)) % 2  ⊢ (Numerics.rg (Numerics.ra p) + Numerics.rg (Numerics.ra r)) % 2 ≠ (Numerics.rg (Numerics.ra q) + Numerics.rg (Numerics.ra s)) % 2 -/ omega
    simp [Numerics.Kg, Numerics.Rad, this, this.symm]
  --> e : ∀ o < 2, ∀ j < 7, Numerics.kaph o (Numerics.ty p) (Numerics.ty q) (Numerics.ty r) (Numerics.ty s) j = 0
  · have := (density F hp hr rfl).1; have := (density F hq hs rfl).1
    --> this✝ : Numerics.deg (Numerics.pair (Numerics.ra p) (Numerics.ra r)) = (Numerics.ty p + 1) / 2 + (Numerics.ty r + 1) / 2
    --> this : Numerics.deg (Numerics.pair (Numerics.ra q) (Numerics.ra s)) = (Numerics.ty q + 1) / 2 + (Numerics.ty s + 1) / 2
    have := (orb_ok F hp).1; have := (orb_ok F hq).1; have := (orb_ok F hr).1; have := (orb_ok F hs).1
    --> this✝² : Numerics.ty p < 7;  this✝¹ : Numerics.ty q < 7;  this✝ : Numerics.ty r < 7
    --> this : Numerics.ty s < 7
    simp only [Numerics.Kg]; rw [szero fun j hj => if_pos (e 0 two_pos j (by omega)), szero fun j hj => if_pos (e 1 one_lt_two j (by omega))]; /-> ⊢ (Numerics.w1 (Numerics.ty p) * Numerics.w1 (Numerics.ty q) * (Numerics.w1 (Numerics.ty r) * Numerics.w1 (Numerics.ty s)) * if Numerics.pair (Numerics.ra q) (Numerics.ra s) ≤ Numerics.pair (Numerics.ra p) (Numerics.ra r) then 0 else 0) = 0 -/ simp
lemma hz_hb {k} (hk : k < 2) (χ) {p q} (hp : p < Numerics.upto k) (hq : q < Numerics.upto k) : hz (Numerics.upto k) UA UB 0 χ p q = hb 0 χ p q ∧ hz (Numerics.upto k) UA UB 1 χ p q = -hb 1 χ p q := by
  have a := fun a ha => ((fact23 F k hk p hp).1 a ha).1; have b := fun a ha => ((fact23 F k hk q hq).1 a ha).1
  --> a : ∀ a < 2, Numerics.oc a p < Numerics.upto k;  b : ∀ a < 2, Numerics.oc a q < Numerics.upto k
  simp [hz, hb, sum2, q1, d2, UA, UB, Numerics.U, Numerics.dl, a, b, Numerics.ph]; constructor <;> ring
lemma lin_hb {k} (hk : k < 2) {l : F2 →ₗ[ℝ] ℝ} {χ : T2} (h : ∀ a < Numerics.upto k, ∀ b < Numerics.upto k, l (tens (orb a) (orb b)) = χ a b) (c) {p q} (hp : p < Numerics.upto k) (hq : q < Numerics.upto k) : l (BB p q c) = hb c χ p q := by
  rw [BB, hb, map_sum, mul_sum]; refine srange fun a ha => ?_
  --> a : ℕ;  ha : a < 2
  --> ⊢ l (Numerics.ph c a • (tens (ecp a p)) (ecp ((c + a) % 2) q)) = Numerics.w1 (Numerics.ty p) * Numerics.w1 (Numerics.ty q) * (Numerics.ph c a * Numerics.sn a (Numerics.ty p) * Numerics.sn ((c + a) % 2) (Numerics.ty q) * χ (Numerics.oc a p) (Numerics.oc ((c + a) % 2) q))
  simp only [ecp, map_smul, LinearMap.smul_apply, smul_eq_mul]; rw [h _ ((fact23 F k hk p hp).1 a ha).1 _ ((fact23 F k hk q hq).1 _ (by omega)).1]; /-> ⊢ Numerics.ph c a * (Numerics.w1 (Numerics.ty q) * … * (Numerics.w1 (Numerics.ty p) * Numerics.sn a (Numerics.ty p) * …)) = Numerics.w1 (Numerics.ty p) * Numerics.w1 (Numerics.ty q) * (Numerics.ph c a * Numerics.sn a (Numerics.ty p) * Numerics.sn ((c + a) % 2) (Numerics.ty q) * χ (Numerics.oc a p) (Numerics.oc ((c + a) % 2) q)) -/ ring
set_option maxHeartbeats 2000000 in
lemma hb_mt {c} (hc : c < 2) {t} (ht : t < 2) (ρ) {p q} (hp : p < Numerics.MX) (hq : q < Numerics.MX) : hb c (mrad t ρ) p q = if c = 0 ∧ Numerics.lab p q = 12 + t then ρ (Numerics.ra p) (Numerics.ra q) else 0 := by
  have k : ∀ x < 7, ∀ y < 7, Numerics.w1 x * Numerics.w1 y * ∑ a ∈ range 2, Numerics.ph c a * Numerics.sn a x * Numerics.sn ((c + a) % 2) y * (if Numerics.tp a x = Numerics.tp ((c + a) % 2) y then 1 else 0) = if c = 0 ∧ Numerics.mm x + Numerics.mm y = 6 then 1 else 0 := by
    intro x hx y hy
    --> x : ℕ;  hx : x < 7;  y : ℕ;  hy : y < 7
    have : (√2)⁻¹ * (√2)⁻¹ = 1 / 2 := by rw [← mul_inv]; /-> ⊢ (√2 * √2)⁻¹ = 1 / 2 -/ simp
    simp only [sum2]; /-> ⊢ Numerics.w1 x * Numerics.w1 y * ((Numerics.ph c 0 * Numerics.sn 0 x * Numerics.sn ((c + 0) % 2) y * if Numerics.tp 0 x = Numerics.tp ((c + 0) % 2) y then 1 else 0) + Numerics.ph c 1 * Numerics.sn 1 x * Numerics.sn ((c + 1) % 2) y * if Numerics.tp 1 x = Numerics.tp ((c + 1) % 2) y then 1 else 0) = … -/ interval_cases c <;> interval_cases x <;> interval_cases y <;> norm_num [Numerics.w1, Numerics.wsq, Numerics.ph, Numerics.sn, Numerics.tp, Numerics.mm, Numerics.sg, this]
  rw [show (if c = 0 ∧ Numerics.lab p q = 12 + t then ρ (Numerics.ra p) (Numerics.ra q) else 0) = (if c = 0 ∧ Numerics.mm (Numerics.ty p) + Numerics.mm (Numerics.ty q) = 6 then 1 else 0) * if (Numerics.rg (Numerics.ra p) + Numerics.rg (Numerics.ra q)) % 2 = t then ρ (Numerics.ra p) (Numerics.ra q) else 0 by
    rw [ite_zero_mul_ite_zero, one_mul]; exact if_congr (by unfold Numerics.lab; omega) rfl rfl, ← k _ (orb_ok F hp).1 _ (orb_ok F hq).1, mul_assoc, sum_mul]
  --> ⊢ hb c (mrad t ρ) p q = Numerics.w1 (Numerics.ty p) * Numerics.w1 (Numerics.ty q) * ∑ i ∈ range 2, (Numerics.ph c i * Numerics.sn i (Numerics.ty p) * Numerics.sn ((c + i) % 2) (Numerics.ty q) * if Numerics.tp i (Numerics.ty p) = Numerics.tp ((c + i) % 2) (Numerics.ty q) then 1 else 0) * if (Numerics.rg (Numerics.ra p) + Numerics.rg (Numerics.ra q)) % 2 = t then ρ (Numerics.ra p) (Numerics.ra q) else 0
  refine congrArg _ (srange fun a ha => ?_)
  --> a : ℕ;  ha : a < 2
  --> ⊢ Numerics.ph c a * Numerics.sn a (Numerics.ty p) * Numerics.sn ((c + a) % 2) (Numerics.ty q) * mrad t ρ (Numerics.oc a p) (Numerics.oc ((c + a) % 2) q) = (Numerics.ph c a * Numerics.sn a (Numerics.ty p) * Numerics.sn ((c + a) % 2) (Numerics.ty q) * if Numerics.tp a (Numerics.ty p) = Numerics.tp ((c + a) % 2) (Numerics.ty q) then 1 else 0) * …
  rw [mul_assoc _ (ite ..), ite_zero_mul_ite_zero, one_mul]; /-> ⊢ … = … * if … ∧ … then ρ (Numerics.ra p) (Numerics.ra q) else 0 -/ simp only [mrad, oc_ok F hp ha, oc_ok F hq (Nat.mod_lt _ two_pos)]
lemma complete {k} (hk : k < 2) (χ) : l2 (Numerics.upto k) (hz (Numerics.upto k) UA UB 0 χ) BB 0 - l2 (Numerics.upto k) (hz (Numerics.upto k) UA UB 1 χ) BB 1 = TT (Numerics.upto k) χ orb ∧
    l2 (Numerics.upto k) (hz (Numerics.upto k) UA UB 0 χ) BB 1 + l2 (Numerics.upto k) (hz (Numerics.upto k) UA UB 1 χ) BB 0 = 0 := by
  have U := unit2 F hk
  --> U : Unit2 (Numerics.upto k) UA UB
  have oc := fun p hp a ha => ((fact23 F k hk p hp).1 a ha).1
  --> oc : ∀ p < Numerics.upto k, ∀ a < 2, Numerics.oc a p < Numerics.upto k
  generalize Numerics.upto k = n at *
  --> n : ℕ;  U : Unit2 n UA UB;  oc : ∀ p < n, ∀ a < 2, Numerics.oc a p < n
  --> ⊢ l2 n (hz n UA UB 0 χ) BB 0 - l2 n (hz n UA UB 1 χ) BB 1 = TT n χ orb ∧ l2 n (hz n UA UB 0 χ) BB 1 + l2 n (hz n UA UB 1 χ) BB 0 = 0
  have one : ∀ x, ∀ a < n, ∑ p ∈ range n, (⟨UA p a, UB p a⟩ * ⟨(ecp 0 p).1 x, (ecp 1 p).1 x⟩ : ℂ) = (orb a).1 x := fun x a ha => by
    --> x : Space;  a : ℕ;  ha : a < n
    --> ⊢ ∑ p ∈ range n, { re := UA p a, im := UB p a } * { re := ↑(ecp 0 p) x, im := ↑(ecp 1 p) x } = ↑(↑(orb a) x)
    have e : ∀ p < n, (⟨(ecp 0 p).1 x, (ecp 1 p).1 x⟩ : ℂ) = ∑ b ∈ range n, ⟨UA p b, -UB p b⟩ * ((orb b).1 x : ℂ) := fun p hp => by
      --> p : ℕ;  hp : p < n
      --> ⊢ { re := ↑(ecp 0 p) x, im := ↑(ecp 1 p) x } = ∑ b ∈ range n, { re := UA p b, im := -UB p b } * ↑(↑(orb b) x)
      apply Complex.ext <;> simp [UA, UB, Numerics.U, Numerics.dl, ecp, oc p hp]
    have f : ∀ b < n, ∑ p ∈ range n, (⟨UA p a, UB p a⟩ * ⟨UA p b, -UB p b⟩ : ℂ) = dl a b := fun b hb => by
      --> b : ℕ;  hb : b < n
      --> ⊢ ∑ p ∈ range n, { re := UA p a, im := UB p a } * { re := UA p b, im := -UB p b } = ↑(dl a b)
      apply Complex.ext; simpa using U.c1 a ha b hb; /-> ⊢ (∑ p ∈ range n, { re := UA p a, im := UB p a } * { re := UA p b, im := -UB p b }).im = (↑(dl a b)).im -/ simpa [neg_add_eq_sub] using U.c2 a ha b hb
    rw [srange fun p hp => by rw [e p hp, mul_sum], sum_comm]; simp only [← mul_assoc, ← sum_mul]
    --> ⊢ ∑ x_1 ∈ range n, (∑ i ∈ range n, { re := UA i a, im := UB i a } * { re := UA i x_1, im := -UB i x_1 }) * ↑(↑(orb x_1) x) = ↑(↑(orb a) x)
    rw [srange fun b hb => by rw [f b hb]]; /-> ⊢ ∑ k ∈ range n, ↑(dl a k) * ↑(↑(orb k) x) = ↑(↑(orb a) x) -/ exact_mod_cast sum_dl (mem_range.2 ha) fun b => (orb b).1 x
  have two : ∀ x y, ∑ p ∈ range n, ∑ q ∈ range n, (⟨hz n UA UB 0 χ p q, hz n UA UB 1 χ p q⟩ * (⟨(ecp 0 p).1 x, (ecp 1 p).1 x⟩ * ⟨(ecp 0 q).1 y, (ecp 1 q).1 y⟩) : ℂ) =
      ∑ a ∈ range n, ∑ b ∈ range n, χ a b * ((orb a).1 x * (orb b).1 y : ℂ) := fun x y => by
    --> x y : Space
    --> ⊢ ∑ p ∈ range n, ∑ q ∈ range n, { re := hz n UA UB 0 χ p q, im := hz n UA UB 1 χ p q } * ({ re := ↑(ecp 0 p) x, im := ↑(ecp 1 p) x } * { re := ↑(ecp 0 q) y, im := ↑(ecp 1 q) y }) = ∑ a ∈ range n, ∑ b ∈ range n, ↑(χ a b) * (↑(↑(orb a) x) * ↑(↑(orb b) y))
    have e : ∀ p q, (⟨hz n UA UB 0 χ p q, hz n UA UB 1 χ p q⟩ : ℂ) = ∑ a ∈ range n, ∑ b ∈ range n, χ a b * (⟨UA p a, UB p a⟩ * ⟨UA q b, UB q b⟩ : ℂ) := fun p q => by
      --> p q : ℕ
      --> ⊢ … = ∑ a ∈ range n, ∑ b ∈ range n, ↑(χ a b) * ({ re := UA p a, im := UB p a } * { re := UA q b, im := UB q b })
      apply Complex.ext <;> simp [hz, q1, d2, mul_sub, mul_add, sum_add_distrib]
    conv_rhs => rw [srange fun a ha => srange fun b hb => by rw [← one x a ha, ← one y b hb, sum_mul_sum]]
    --> ⊢ … = ∑ k ∈ range n, ∑ k_1 ∈ range n, ↑(χ k k_1) * ∑ i ∈ range n, ∑ j ∈ range n, { re := UA i k, im := UB i k } * { re := ↑(ecp 0 i) x, im := ↑(ecp 1 i) x } * ({ re := UA j k_1, im := UB j k_1 } * { re := ↑(ecp 0 j) y, im := ↑(ecp 1 j) y })
    simp only [e, ← sum_product']; simp only [mul_sum, sum_mul]; rw [sum_comm]; congr! 2; /-> x✝¹ : ℕ × ℕ;  a✝¹ : x✝¹ ∈ range n ×ˢ range n;  x✝ : ℕ × ℕ;  a✝ : x✝ ∈ range n ×ˢ range n  ⊢ (long) -/ ring
  constructor <;> ext x
  --> x : Space × Space  ⊢ ↑(l2 n (hz n UA UB 0 χ) BB 0 - l2 n (hz n UA UB 1 χ) BB 1) x = ↑(TT n χ orb) x
  · have := congrArg Complex.re (two x.1 x.2); /-> this : (∑ p ∈ range n, ∑ q ∈ range n, { re := hz n UA UB 0 χ p q, im := hz n UA UB 1 χ p q } * ({ re := ↑(ecp 0 p) x.1, im := ↑(ecp 1 p) x.1 } * { re := ↑(ecp 0 q) x.2, im := ↑(ecp 1 q) x.2 })).re = (∑ a ∈ range n, ∑ b ∈ range n, ↑(χ a b) * (↑(↑(orb a) x.1) * ↑(↑(orb b) x.2))).re -/ simpa [TT, l2, BB0, BB1, -smul_add] using this
  --> x : Space × Space  ⊢ ↑(l2 n (hz n UA UB 0 χ) BB 1 + l2 n (hz n UA UB 1 χ) BB 0) x = ↑0 x
  · have := congrArg Complex.im (two x.1 x.2); /-> this : (∑ p ∈ range n, ∑ q ∈ range n, { re := hz n UA UB 0 χ p q, im := hz n UA UB 1 χ p q } * ({ re := ↑(ecp 0 p) x.1, im := ↑(ecp 1 p) x.1 } * { re := ↑(ecp 0 q) x.2, im := ↑(ecp 1 q) x.2 })).im = (∑ a ∈ range n, ∑ b ∈ range n, ↑(χ a b) * (↑(↑(orb a) x.1) * ↑(↑(orb b) x.2))).im -/ simpa [TT, l2, BB0, BB1, sum_add_distrib, -smul_add] using this
lemma KW_fS (c) {t} (ht : t < 2) {a b} (ha : a < Numerics.MX) (hb : b < Numerics.MX) : KW c (fS 0 t) (tens (orb a) (orb b)) = mrad t (Numerics.KE c t) a b := by
  have o := orb_ok F ha; have o' := orb_ok F hb
  --> o : Ok (Numerics.ty a) (Numerics.rg (Numerics.ra a))
  --> o' : Ok (Numerics.ty b) (Numerics.rg (Numerics.ra b))
  rw [KW, wf_gs (kg_nn F)]; refine site fun k hk => ?_; rw [← mul_ite_zero]; congr 1
  --> k : ℕ;  hk : k < Numerics.NK + 1
  --> ⊢ ((wf fun x => Real.exp (-Numerics.kg k * ds x.1 x.2)) (fS 0 t)) ((tens (orb a)) (orb b)) = if Numerics.ty a = Numerics.ty b ∧ (Numerics.rg (Numerics.ra a) + Numerics.rg (Numerics.ra b)) % 2 = t then ∑ y ∈ range (Numerics.cnt (Numerics.rg (Numerics.ra a) / 2)), Numerics.C (Numerics.ra a) y * Numerics.FP t (Numerics.ra b) k y else 0
  have : wf (fun x : Space × Space => Real.exp (-Numerics.kg k * ds x.1 x.2)) (fS 0 t) (tens (orb a) (orb b)) = dot (tens (orb a) (orb b)) (fS k t) :=
    ((bd_gauss (kg_nn F k hk)).hi _ _).eq (dot_hi _ _) fun x => by
      --> x : Space × Space
      --> ⊢ … * (↑(fS 0 t) x * ↑((tens (orb a)) (orb b)) x) = ↑((tens (orb a)) (orb b)) x * ↑(fS k t) x
      simp only [fS_val F hk, fS_val F (Nat.succ_pos _), kg0 F, add_zero, mul_sum, sum_mul, ecg, neg_add, add_mul, Real.exp_add]; exact srange fun _ _ => by ring
  rw [this, ← dot_con, orb, orb, con_fS F o' hk, EO, PL, lc, LinearMap.BilinForm.sum_left]; refine site fun y hy => ?_
  --> y : ℕ;  hy : y < Numerics.cnt (Numerics.rg (Numerics.ra a) / 2)
  --> ⊢ (dot (Numerics.C (Numerics.ra a) y • prim (Numerics.ty a) (Numerics.rg (Numerics.ra a)) y)) (∑ x ∈ range (Numerics.cnt (Numerics.rg (Numerics.ra b) / 2)), ∑ v ∈ range (2 * Numerics.NE), Numerics.FC (Numerics.ra b) k x v • Tm (Yh (Numerics.ty b)) (Numerics.flip (Numerics.rg (Numerics.ra b)) t) (Numerics.pn x) (Numerics.fa k (Numerics.sh x) v) (Numerics.fb k (Numerics.sh x) v)) = if … then … else 0
  rw [LinearMap.BilinForm.smul_left, ← mul_ite_zero]; congr 1; simp only [map_sum, map_smul, smul_eq_mul]
  --> ⊢ ∑ x ∈ …, ∑ x_1 ∈ range (2 * Numerics.NE), Numerics.FC (Numerics.ra b) k x x_1 * (dot (prim (Numerics.ty a) (Numerics.rg (Numerics.ra a)) y)) (Tm (Yh (Numerics.ty b)) … (Numerics.pn x) (Numerics.fa k (Numerics.sh x) x_1) (Numerics.fb k (Numerics.sh x) x_1)) = if … then Numerics.FP t (Numerics.ra b) k y else 0
  refine site fun x hx => site fun v hv => ?_; rw [← mul_ite_zero, dot_comm, ← BT_zero]; congr 1
  --> x : ℕ;  hx : x < Numerics.cnt (Numerics.rg (Numerics.ra b) / 2);  v : ℕ;  hv : v < 2 * Numerics.NE
  --> ⊢ ((BT 0) (Tm (Yh (Numerics.ty b)) … (Numerics.pn x) (Numerics.fa k (Numerics.sh x) v) (Numerics.fb k (Numerics.sh x) v))) (prim (Numerics.ty a) (Numerics.rg (Numerics.ra a)) y) = if … then Numerics.FO (Numerics.flip (Numerics.rg (Numerics.ra b)) t) k y x v else 0
  refine ((o'.flip t).tt o (nfa_pos F hk hv (prim_ok F o' hx).1) (prim_ok F o hy).1 le_rfl 0 0 ..).trans ?_
  --> ⊢ (if Numerics.ty b = Numerics.ty a ∧ Numerics.flip (Numerics.rg (Numerics.ra b)) t = Numerics.rg (Numerics.ra a) then Numerics.tt (Numerics.flip (Numerics.rg (Numerics.ra b)) t / 2) (Numerics.flip (Numerics.rg (Numerics.ra b)) t % 2) 0 (Numerics.pn x) (Numerics.fa k (Numerics.sh x) v) (Numerics.fb k (Numerics.sh x) v) 0 (Numerics.pn y) (Numerics.pa y) (Numerics.pb y) 0 else 0) = …
  have := o.2; have := o'.2
  --> this✝ : Numerics.rg (Numerics.ra a) / 2 = (Numerics.ty a + 1) / 2
  --> this : Numerics.rg (Numerics.ra b) / 2 = (Numerics.ty b + 1) / 2
  refine if_ctx_congr (by unfold Numerics.flip; omega) (fun h => (if_pos ⟨?_, ?_⟩).symm) fun _ => rfl
  --> h : Numerics.ty a = Numerics.ty b ∧ (Numerics.rg (Numerics.ra a) + Numerics.rg (Numerics.ra b)) % 2 = t
  --> ⊢ x < Numerics.cnt (Numerics.flip (Numerics.rg (Numerics.ra b)) t / 2)
  · convert hx using 2; unfold Numerics.flip; /-> ⊢ (2 * (Numerics.rg (Numerics.ra b) / 2) + (Numerics.rg (Numerics.ra b) + t) % 2) / 2 = Numerics.rg (Numerics.ra b) / 2 -/ omega
  --> h : Numerics.ty a = Numerics.ty b ∧ (Numerics.rg (Numerics.ra a) + Numerics.rg (Numerics.ra b)) % 2 = t
  --> ⊢ y < Numerics.cnt (Numerics.flip (Numerics.rg (Numerics.ra b)) t / 2)
  · convert hy using 2; unfold Numerics.flip; /-> ⊢ (2 * (Numerics.rg (Numerics.ra b) / 2) + (Numerics.rg (Numerics.ra b) + t) % 2) / 2 = Numerics.rg (Numerics.ra a) / 2 -/ omega
lemma prod_part {t} (ht : t < 2) : ∃ X : CV, X = l2 Numerics.MX (fun p q => if Numerics.lab p q = 12 + t then Numerics.XR t (Numerics.ra p) (Numerics.ra q) else 0) BB ∧ X 0 = TT Numerics.MX (mrad t (Numerics.XR t)) orb ∧ X 1 = 0 := by
  have H := complete F one_lt_two (mrad t (Numerics.XR t))
  --> H : l2 (Numerics.upto 1) (hz (Numerics.upto 1) UA UB 0 (mrad t (Numerics.XR t))) BB 0 - l2 (Numerics.upto 1) (hz (Numerics.upto 1) UA UB 1 (mrad t (Numerics.XR t))) BB 1 = TT (Numerics.upto 1) (mrad t (Numerics.XR t)) orb ∧ l2 (Numerics.upto 1) (hz (Numerics.upto 1) UA UB 0 (mrad t (Numerics.XR t))) BB 1 + l2 (Numerics.upto 1) (hz (Numerics.upto 1) UA UB 1 (mrad t (Numerics.XR t))) BB 0 = 0
  have a : l2 (Numerics.upto 1) (hz (Numerics.upto 1) UA UB 1 (mrad t (Numerics.XR t))) BB = 0 := szero fun p hp => szero fun q hq => by simp [hz_hb F one_lt_two _ hp hq, hb_mt F one_lt_two ht _ hp hq]
  rw [a, Pi.zero_apply, Pi.zero_apply, sub_zero, add_zero] at H
  --> H : l2 (Numerics.upto 1) (hz (Numerics.upto 1) UA UB 0 (mrad t (Numerics.XR t))) BB 0 = TT (Numerics.upto 1) (mrad t (Numerics.XR t)) orb ∧ l2 (Numerics.upto 1) (hz (Numerics.upto 1) UA UB 0 (mrad t (Numerics.XR t))) BB 1 = 0
  exact ⟨_, srange fun p hp => srange fun q hq => by simp only [hz_hb F one_lt_two _ hp hq, hb_mt F two_pos ht _ hp hq, true_and], H⟩
lemma KW_parts {c} (hc : c < 4) {t} (ht : t < 2) {p q} (hp : p < Numerics.MX) (hq : q < Numerics.MX) : KW c (fS 0 t) (BB p q 0) = (if Numerics.lab p q = 12 + t then Numerics.KE c t (Numerics.ra p) (Numerics.ra q) else 0) ∧
    KW c (tailF t) (BB p q 0) = if Numerics.lab p q = 12 + t then Numerics.KE c t (Numerics.ra p) (Numerics.ra q) + Numerics.KX c t p q else 0 := by
  have a := lin_hb F one_lt_two (fun a ha b hb => KW_fS F c ht ha hb) 0 hp hq
  --> a : ((KW c) (fS 0 t)) (BB p q 0) = hb 0 (mrad t (Numerics.KE c t)) p q
  simp only [hb_mt F two_pos ht _ hp hq, true_and] at a
  --> a : ((KW c) (fS 0 t)) (BB p q 0) = if Numerics.lab p q = 12 + t then Numerics.KE c t (Numerics.ra p) (Numerics.ra q) else 0
  refine ⟨a, ?_⟩
  --> ⊢ ((KW c) (tailF t)) (BB p q 0) = if Numerics.lab p q = 12 + t then Numerics.KE c t (Numerics.ra p) (Numerics.ra q) + Numerics.KX c t p q else 0
  obtain ⟨X, e, x0, x1⟩ := prod_part F ht
  --> X : CV
  --> e : X = l2 Numerics.MX (fun p q => if Numerics.lab p q = 12 + t then Numerics.XR t (Numerics.ra p) (Numerics.ra q) else 0) BB
  --> x0 : X 0 = TT Numerics.MX (mrad t (Numerics.XR t)) orb;  x1 : X 1 = 0
  rw [tailF, LinearMap.BilinForm.add_left, a, ite_add_zero, ← x0]; congr 1
  --> ⊢ ((KW c) (X 0)) (BB p q 0) = if Numerics.lab p q = 12 + t then Numerics.KX c t p q else 0
  rw [show KW c (X 0) (BB p q 0) = KC (KW c) (BB p q) X by rw [KC_eq, x1, map_zero, add_zero]; apply wf_comm, e]; simp only [l2, map_sum, map_smul]
  --> ⊢ ∑ x ∈ range Numerics.MX, ∑ x_1 ∈ range Numerics.MX, (if Numerics.lab x x_1 = 12 + t then Numerics.XR t (Numerics.ra x) (Numerics.ra x_1) else 0) • ((KC (KW c)) (BB p q)) (BB x x_1) = …
  refine site fun r hr => site fun s hs => ?_; rw [KC_BB F hc hp hq hr hs]
  --> r : ℕ;  hr : r < Numerics.MX;  s : ℕ;  hs : s < Numerics.MX
  --> ⊢ (if Numerics.lab r s = 12 + t then Numerics.XR t (Numerics.ra r) (Numerics.ra s) else 0) • Numerics.Kh c p q r s = if Numerics.lab p q = 12 + t then if Numerics.lab r s = 12 + t then Numerics.XR t (Numerics.ra r) (Numerics.ra s) * Numerics.Kh c p q r s else 0 else 0
  split_ifs with u v; rfl; rw [Kh_zero F c hp hq hr hs (by omega)]; /-> u : Numerics.lab r s = 12 + t;  v : ¬Numerics.lab p q = 12 + t  ⊢ Numerics.XR t (Numerics.ra r) (Numerics.ra s) • 0 = 0 -/ all_goals simp
lemma KW_eig (c) {d s t f g} (hf : f ∈ Eig (T12 d) s) (hg : g ∈ Eig (T12 d) t) (h : s % 2 ≠ t % 2) : KW c f g = 0 :=
  wf_eig (T := T12 d) ((rf_mp d).prod (rf_mp d)) (bd_gs (kg_nn F)) (fun x => by simp [T12, ds_rf]) hf hg h
lemma KW_tails {t u} (ht : t < 2) (hu : u < 2) : KW 0 (tailF t) (tailF u) = if t = u then Numerics.KTT t else 0 := by
  have a : KW 0 (fS 0 t) (fS 0 u) = if t = u then Numerics.KEE t else 0 := by
    split_ifs with h
    --> h : t = u  ⊢ ((KW 0) (fS 0 t)) (fS 0 u) = Numerics.KEE t
    · subst h; rw [KW, wf_gs (kg_nn F)]; refine srange fun k hk => congrArg _ ?_
      --> hu : t < 2;  k : ℕ;  hk : k < Numerics.NK + 1  ⊢ (long)
      rw [fS, bil_lc]; refine srange fun v hv => srange fun w hw => ?_
      --> v : ℕ;  hv : v < 2 * Numerics.NE;  w : ℕ;  hw : w < 2 * Numerics.NE  ⊢ (long)
      have P := fun v hv => fact8 F (v / 2) (Nat.div_lt_of_lt_mul hv)
      --> P : ∀ v < 2 * Numerics.NE, 0 < Numerics.ea (v / 2) ∧ 0 < Numerics.eg (v / 2)  ⊢ (long)
      simp only [kg0 F, add_zero, ecg_ff (P v hv).1 (P v hv).2 (P w hw).1 (P w hw).2 (kg_nn F k hk), ff0, Numerics.ff0, zz_eq]
    --> h : ¬t = u  ⊢ ((KW 0) (fS 0 t)) (fS 0 u) = 0
    have z : ∀ t, fS 0 t ∈ Eig (T12 2) t := fun t x => by
      --> ht : t✝ < 2;  h : ¬t✝ = u;  x : Space × Space  ⊢ ↑(fS 0 t) (T12 2 x) = (-1) ^ t * ↑(fS 0 t) x
      have k : ∀ x A, ds (rf 2 x) (nuc A) = ds x (nuc (-A)) := fun x A => by simp [ds, nuc, Fin.sum_univ_three]; /-> x : Space;  A : ℝ  ⊢ (-x.ofLp 2 - A) ^ 2 = (x.ofLp 2 + A) ^ 2 -/ ring
      simp only [fS_val F (Nat.succ_pos _), ← sum_2mul', mul_sum]; refine srange fun e _ => ?_
      --> e : ℕ;  x✝ : e < Numerics.NE  ⊢ (long)
      simp [ecg, T12, ds_rf, k, Numerics.ew, Numerics.eA, sg_eq, Nat.mul_add_div]; rcases neg_one_pow_eq_or ℝ t with h | h <;> rw [h] <;> ring
    exact KW_eig F 0 (z t) (z u) (by omega)
  obtain ⟨X, e, x0, -⟩ := prod_part F ht; obtain ⟨Y, e', y0, -⟩ := prod_part F hu
  --> X : CV
  --> e : X = l2 Numerics.MX (fun p q => if Numerics.lab p q = 12 + t then Numerics.XR t (Numerics.ra p) (Numerics.ra q) else 0) BB
  --> x0 : X 0 = TT Numerics.MX (mrad t (Numerics.XR t)) orb;  Y : CV
  --> e' : Y = l2 Numerics.MX (fun p q => if Numerics.lab p q = 12 + u then Numerics.XR u (Numerics.ra p) (Numerics.ra q) else 0) BB
  --> y0 : Y 0 = TT Numerics.MX (mrad u (Numerics.XR u)) orb
  rw [show KW 0 (tailF t) (tailF u) = KW 0 (fS 0 t) (fS 0 u) + (KW 0 (fS 0 u) (X 0) + KW 0 (tailF t) (Y 0)) by
    rw [x0, y0, show KW 0 (fS 0 u) _ = KW 0 _ (fS 0 u) from wf_comm ..]; simp only [tailF, map_add, LinearMap.add_apply]; ring, a, Numerics.KTT, ite_add_zero, e, e']; congr 1
  simp only [l2, Finset.sum_apply, Pi.smul_apply, map_sum, map_smul, ← sum_add_distrib]
  refine site fun p hp => site fun q hq => ?_
  --> p : ℕ;  hp : p < Numerics.MX;  q : ℕ;  hq : q < Numerics.MX  ⊢ (long)
  rw [(KW_parts F four_pos hu hp hq).1, (KW_parts F four_pos ht hp hq).2]
  by_cases h : t = u
  --> h : t = u  ⊢ (long)
  · subst h; simp only [if_true]; split_ifs <;> simp; ring
  --> h : ¬t = u  ⊢ (long)
  · rw [if_neg h]; /-> ⊢ (((if Numerics.lab p q = 12 + t then Numerics.XR t (Numerics.ra p) (Numerics.ra q) else 0) • if Numerics.lab p q = 12 + u then Numerics.KE 0 u (Numerics.ra p) (Numerics.ra q) else 0) + (if Numerics.lab p q = 12 + u then Numerics.XR u (Numerics.ra p) (Numerics.ra q) else 0) • if Numerics.lab p q = 12 + t then Numerics.KE 0 t (Numerics.ra p) (Numerics.ra q) + Numerics.KX 0 t p q else 0) = 0 -/ split_ifs <;> first | omega | simp
end
def Pv : Submodule ℝ CV := (Eig (T12 1) 0).comap (LinearMap.proj 0) ⊓ (Eig (T12 1) 1).comap (LinearMap.proj 1)
lemma BB_Pv (F : Facts) {p q} (hp : p < Numerics.MX) (hq : q < Numerics.MX) : BB p q ∈ Pv := by
  have k : ∀ p < Numerics.MX, ∀ a < 2, ∀ x, (ecp a p).1 (rf 1 x) = (-1) ^ a * (ecp a p).1 x := fun p hp a ha => by
    --> hp✝ : p✝ < Numerics.MX;  a : ℕ;  ha : a < 2
    --> ⊢ ∀ (x : Space), ↑(ecp a p) (rf 1 x) = (-1) ^ a * ↑(ecp a p) x
    by_cases z : a = 1 ∧ Numerics.ty p = 0; /-> z : a = 1 ∧ Numerics.ty p = 0 -/ simp [ecp, z.1, z.2, Numerics.sn]
    --> z : ¬(a = 1 ∧ Numerics.ty p = 0)
    obtain ⟨l, t, -⟩ := oc_ok F hp ha
    --> l : Numerics.oc a p < Numerics.MX;  t : Numerics.ty (Numerics.oc a p) = Numerics.tp a (Numerics.ty p)
    have o := orb_ok F l
    --> o : Ok (Numerics.ty (Numerics.oc a p)) (Numerics.rg (Numerics.ra (Numerics.oc a p)))
    refine (Eig (rf 1) a).smul_mem _ (sum_mem fun x hx => Submodule.smul_mem _ _ (Eig_mod (Tm_eig (prim_ok F o (mem_range.1 hx)).1 o.1 _ _ _ 1) ?_))
    --> x : ℕ;  hx : x ∈ range (Numerics.cnt (Numerics.rg (Numerics.ra (Numerics.oc a p)) / 2))
    --> ⊢ ![(Numerics.ty (Numerics.oc a p) + 1) / 2 + cY (Numerics.ty (Numerics.oc a p)), cY (Numerics.ty (Numerics.oc a p)), Numerics.rg (Numerics.ra (Numerics.oc a p))] 1 % 2 = a % 2
    change cY _ % 2 = _; unfold Numerics.tp at t; unfold cY; /-> t : Numerics.ty (Numerics.oc a p) = if Numerics.ty p = 0 then 0 else 2 * ((Numerics.ty p + 1) / 2) - 1 + a  ⊢ (if Numerics.ty (Numerics.oc a p) = 0 then 0 else (Numerics.ty (Numerics.oc a p) + 1) % 2) % 2 = a % 2 -/ split_ifs at t ⊢ <;> omega
  constructor <;> intro x <;> simp [BB0, BB1, T12, k p hp, k q hq]; /-> x : Space × Space  ⊢ -(↑(ecp 0 p) x.1 * ↑(ecp 1 q) x.2) + -(↑(ecp 1 p) x.1 * ↑(ecp 0 q) x.2) = -(↑(ecp 1 p) x.1 * ↑(ecp 0 q) x.2) + -(↑(ecp 0 p) x.1 * ↑(ecp 1 q) x.2) -/ ring
end Be
end
noncomputable section
namespace Be
open Finset MeasureTheory
/-! ## The two-electron inequality, block by block -/
section
variable {V : Type} [AddCommGroup V] [Module ℝ V]
def SB (β : ℕ → ℕ → V) (b i : ℕ) : V := β (Numerics.bp b i) (Numerics.bq b i) + Numerics.sg (Numerics.sb b) • β (Numerics.bq b i) (Numerics.bp b i)
def bs (ζ : T2) (S : ℕ → ℕ → V) : V := ∑ b ∈ range Numerics.NBL, lc (Numerics.nb b) (ζ b) (S b)
def zeta (z : T2) : T2 := fun b i => (if Numerics.bp b i = Numerics.bq b i then 1/4 else 1/2) * (z (Numerics.bp b i) (Numerics.bq b i) + Numerics.sg (Numerics.sb b) * z (Numerics.bq b i) (Numerics.bp b i))
lemma bil_bs (B : LinearMap.BilinForm ℝ V) {S S' : ℕ → ℕ → V} {K : ℕ → T2} (h : ∀ b < Numerics.NBL, ∀ i < Numerics.nb b, ∀ c < Numerics.NBL, ∀ j < Numerics.nb c, B (S b i) (S' c j) = if b = c then K b i j else 0) (ζ) :
    B (bs ζ S) (bs ζ S') = ∑ b ∈ range Numerics.NBL, q1 (Numerics.nb b) (K b) (ζ b) (ζ b) := by
  rw [bs, LinearMap.BilinForm.sum_left]; refine srange fun b hb => ?_
  --> b : ℕ;  hb : b < Numerics.NBL
  --> ⊢ (B (lc (Numerics.nb b) (ζ b) (S b))) (bs ζ S') = q1 (Numerics.nb b) (K b) (ζ b) (ζ b)
  rw [bs, map_sum, sum_eq_single_of_mem b (mem_range.2 hb), bil_lc]
  --> ⊢ q1 (Numerics.nb b) (fun p q => (B (S b p)) (S' b q)) (ζ b) (ζ b) = q1 (Numerics.nb b) (K b) (ζ b) (ζ b)
  · exact srange fun i hi => srange fun j hj => by simp only [h b hb i hi b hb j hj, if_true]
  --> ⊢ ∀ b_1 ∈ range Numerics.NBL, b_1 ≠ b → … (lc (Numerics.nb b_1) (ζ b_1) (S' b_1)) = 0
  · intro c hc ne; rw [lc, LinearMap.BilinForm.sum_left]; refine szero fun i hi => ?_
    --> c : ℕ;  hc : c ∈ range Numerics.NBL;  ne : c ≠ b;  i : ℕ;  hi : i < Numerics.nb b
    --> ⊢ (B (ζ b i • S b i)) (lc (Numerics.nb c) (ζ c) (S' c)) = 0
    rw [lc, map_sum]; /-> ⊢ ∑ x ∈ range (Numerics.nb c), (B (ζ b i • S b i)) (ζ c x • S' c x) = 0 -/ exact szero fun j hj => by simp [h b hb i hi c (mem_range.1 hc) j hj, ne.symm]
def Lin (f : T2 → V) : Prop := ∃ L, ∀ χ, f χ = l2 Numerics.M χ L
lemma Lin.add {f g : T2 → V} (a : Lin f) (b : Lin g) : Lin fun χ => f χ + g χ := by
  obtain ⟨L, a⟩ := a; obtain ⟨K, b⟩ := b; /-> L : ℕ → ℕ → V;  a : ∀ (χ : T2), f χ = l2 Numerics.M χ L;  K : ℕ → ℕ → V;  b : ∀ (χ : T2), g χ = l2 Numerics.M χ K -/ exact ⟨fun p q => L p q + K p q, fun χ => by simp only [a, b, l2, smul_add, sum_add_distrib]⟩
lemma Lin.map {U : Type} [AddCommGroup U] [Module ℝ U] {f : T2 → V} (a : Lin f) (l : V →ₗ[ℝ] U) : Lin fun χ => l (f χ) := by
  obtain ⟨L, a⟩ := a; /-> L : ℕ → ℕ → V;  a : ∀ (χ : T2), f χ = l2 Numerics.M χ L -/ exact ⟨fun p q => l (L p q), fun χ => by simp only [a, l2, map_sum, map_smul]⟩
lemma Lin.sub {f g : T2 → V} (a : Lin f) (b : Lin g) : Lin fun χ => f χ - g χ := by simpa [sub_eq_add_neg] using a.add (b.map (-LinearMap.id))
lemma Lin.sum (n) {f : ℕ → T2 → V} (a : ∀ i, Lin (f i)) : Lin fun χ => ∑ i ∈ range n, f i χ := by
  induction n with
  --> ⊢ Lin fun χ => ∑ i ∈ range 0, f i χ
  | zero => exact ⟨0, by simp [l2]⟩
  --> ih : Lin fun χ => ∑ i ∈ range n, f i χ  ⊢ Lin fun χ => ∑ i ∈ range (n + 1), f i χ
  | succ n ih => simpa only [sum_range_succ] using ih.add (a n)
lemma Lin.bs (c) (S : ℕ → ℕ → V) : Lin fun χ => bs (zeta (hz Numerics.M UA UB c χ)) S := by
  have q : ∀ x y, Lin fun χ => q1 Numerics.M χ x y := fun x y => ⟨_, fun _ => rfl⟩
  have h : ∀ p q, Lin fun χ => hz Numerics.M UA UB c χ p q := fun _ _ => by unfold hz; split_ifs; /-> h✝ : c = 0  ⊢ Lin fun χ => q1 Numerics.M χ (UA x✝¹) (UA x✝) - q1 Numerics.M χ (UB x✝¹) (UB x✝) -/ exacts [(q _ _).sub (q _ _), (q _ _).add (q _ _)]
  exact Lin.sum _ fun b => Lin.sum _ fun i => (((h _ _).add ((h _ _).map (LinearMap.mulLeft ℝ _))).map (LinearMap.mulLeft ℝ _)).map (LinearMap.toSpanSingleton ℝ V (S b i))
variable (F : Facts)
include F
lemma blk_ok {b} (hb : b < Numerics.NBL) {i} (hi : i < Numerics.nb b) : Numerics.bp b i < Numerics.M ∧ Numerics.bq b i < Numerics.M ∧ Numerics.lab (Numerics.bp b i) (Numerics.bq b i) = Numerics.lb b ∧ Numerics.lab (Numerics.bq b i) (Numerics.bp b i) = Numerics.lb b := by
  obtain ⟨x, y, z⟩ := ((fact29 F).2.2 b hb).2.2.1 i hi
  --> x : Numerics.bp b i < Numerics.M;  y : Numerics.bq b i < Numerics.M
  --> z : Numerics.lab (Numerics.bp b i) (Numerics.bq b i) = Numerics.lb b
  exact ⟨x, y, z, by unfold Numerics.lab at *; omega⟩
lemma l2_bs (z) (β : ℕ → ℕ → V) : l2 Numerics.M z β = bs (zeta z) (SB β) := by
  let f := fun p q s => ((if p = q then 1/4 else 1/2) * (z p q + Numerics.sg s * z q p)) • (β p q + Numerics.sg s • β q p)
  have : bs (zeta z) (SB β) = ∑ x ∈ range Numerics.M ×ˢ range Numerics.M ×ˢ range 2, (if x.2.1 + x.2.2 ≤ x.1 then 1 else 0) • f x.1 x.2.1 x.2.2 := by
    rw [sum_congr rfl fun x hx => by simp only [mem_product, mem_range] at hx; /-> x : ℕ × ℕ × ℕ;  hx : x.1 < Numerics.M ∧ x.2.1 < Numerics.M ∧ x.2.2 < 2  ⊢ (if x.2.1 + x.2.2 ≤ x.1 then 1 else 0) • f x.1 x.2.1 x.2.2 = ?m.158 x -/ rw [← fact30 F _ hx.1 _ hx.2.1 _ hx.2.2]]
    --> ⊢ bs (zeta z) (SB β) = ∑ x ∈ …, (∑ b ∈ range Numerics.NBL, ∑ i ∈ range (Numerics.nb b), if Numerics.bp b i = x.1 ∧ Numerics.bq b i = x.2.1 ∧ Numerics.sb b = x.2.2 then 1 else 0) • f x.1 x.2.1 x.2.2
    simp only [sum_smul]; rw [sum_comm]; refine srange fun b hb => ?_; rw [sum_comm]; refine srange fun i hi => ?_
    --> b : ℕ;  hb : b < Numerics.NBL;  i : ℕ;  hi : i < Numerics.nb b
    --> ⊢ zeta z b i • SB β b i = ∑ x ∈ …, (if … then 1 else 0) • f x.1 x.2.1 x.2.2
    rw [sum_eq_single_of_mem (Numerics.bp b i, Numerics.bq b i, Numerics.sb b) (by simp only [mem_product, mem_range, blk_ok F hb hi, ((fact29 F).2.2 b hb).1, and_self]), if_pos ⟨rfl, rfl, rfl⟩, one_smul]; /-> ⊢ zeta z b i • SB β b i = f (Numerics.bp b i, Numerics.bq b i, Numerics.sb b).1 (Numerics.bp b i, Numerics.bq b i, Numerics.sb b).2.1 (Numerics.bp b i, Numerics.bq b i, Numerics.sb b).2.2 -/ rfl
    --> ⊢ ∀ b_1 ∈ …, b_1 ≠ (Numerics.bp b i, Numerics.bq b i, Numerics.sb b) → (if Numerics.bp b i = b_1.1 ∧ Numerics.bq b i = b_1.2.1 ∧ Numerics.sb b = b_1.2.2 then 1 else 0) • f b_1.1 b_1.2.1 b_1.2.2 = 0
    intro x _ ne; rw [if_neg, zero_smul]; rintro ⟨a, b, c⟩; /-> hb : b✝ < Numerics.NBL;  hi : i < Numerics.nb b✝;  x : ℕ × ℕ × ℕ;  a✝ : x ∈ range Numerics.M ×ˢ range Numerics.M ×ˢ range 2;  ne : x ≠ (Numerics.bp b✝ i, Numerics.bq b✝ i, Numerics.sb b✝);  a : Numerics.bp b✝ i = x.1;  b : Numerics.bq b✝ i = x.2.1;  c : Numerics.sb b✝ = x.2.2  ⊢ False -/ exact ne (by rw [a, b, c])
  rw [this]; simp only [sum_product, l2]
  --> ⊢ ∑ a ∈ range Numerics.M, ∑ b ∈ range Numerics.M, z a b • β a b = ∑ x ∈ range Numerics.M, ∑ x_1 ∈ range Numerics.M, ∑ x_2 ∈ range 2, (if x_1 + x_2 ≤ x then 1 else 0) • f x x_1 x_2
  apply smul_right_injective V (two_ne_zero' ℝ); simp only [two_smul]
  --> ⊢ … + ∑ a ∈ range Numerics.M, ∑ b ∈ range Numerics.M, z a b • β a b = … + ∑ x ∈ range Numerics.M, ∑ x_1 ∈ range Numerics.M, ∑ x_2 ∈ range 2, (if x_1 + x_2 ≤ x then 1 else 0) • f x x_1 x_2
  have k : ∀ g : ℕ → ℕ → V, ∑ p ∈ range Numerics.M, ∑ q ∈ range Numerics.M, g p q + ∑ p ∈ range Numerics.M, ∑ q ∈ range Numerics.M, g p q = ∑ p ∈ range Numerics.M, ∑ q ∈ range Numerics.M, (g p q + g q p) := fun g => by
    --> g : ℕ → ℕ → V
    --> ⊢ ∑ p ∈ range Numerics.M, ∑ q ∈ range Numerics.M, g p q + ∑ p ∈ range Numerics.M, ∑ q ∈ range Numerics.M, g p q = ∑ p ∈ range Numerics.M, ∑ q ∈ range Numerics.M, (g p q + g q p)
    simp only [sum_add_distrib]; congr 1; /-> ⊢ … = ∑ x ∈ range Numerics.M, ∑ x_1 ∈ range Numerics.M, g x_1 x -/ exact sum_comm
  rw [k, k]; refine srange fun p _ => srange fun q _ => ?_
  --> p : ℕ;  x✝¹ : p < Numerics.M;  q : ℕ;  x✝ : q < Numerics.M
  --> ⊢ z p q • β p q + z q p • β q p = ∑ x ∈ range 2, (if q + x ≤ p then 1 else 0) • f p q x + ∑ x ∈ range 2, (if p + x ≤ q then 1 else 0) • f q p x
  simp only [sum2, f, sg_eq]
  by_cases e : p = q
  --> e : p = q  ⊢ (long)
  · subst e; split_ifs <;> first | omega | module
  --> e : ¬p = q  ⊢ (long)
  · simp only [e, Ne.symm e, if_false]; split_ifs <;> first | omega | module
lemma bil_SB (B : LinearMap.BilinForm ℝ V) {β : ℕ → ℕ → V} {K : T4} (h : ∀ p < Numerics.M, ∀ q < Numerics.M, ∀ r < Numerics.M, ∀ s < Numerics.M, B (β p q) (β r s) = K p q r s ∧ K q p s r = K p q r s ∧ (Numerics.lab p q ≠ Numerics.lab r s → K p q r s = 0)) :
    ∀ b < Numerics.NBL, ∀ i < Numerics.nb b, ∀ c < Numerics.NBL, ∀ j < Numerics.nb c, B (SB β b i) (SB β c j) = if b = c then 2 * (K (Numerics.bp b i) (Numerics.bq b i) (Numerics.bp b j) (Numerics.bq b j) + Numerics.sg (Numerics.sb b) * K (Numerics.bp b i) (Numerics.bq b i) (Numerics.bq b j) (Numerics.bp b j)) else 0 := by
  intro b hb i hi c hc j hj
  --> b : ℕ;  hb : b < Numerics.NBL;  i : ℕ;  hi : i < Numerics.nb b;  c : ℕ;  hc : c < Numerics.NBL;  j : ℕ
  --> hj : j < Numerics.nb c
  obtain ⟨p, q, l1, -⟩ := blk_ok F hb hi; obtain ⟨r, s, l2, l3⟩ := blk_ok F hc hj
  --> p : Numerics.bp b i < Numerics.M;  q : Numerics.bq b i < Numerics.M
  --> l1 : Numerics.lab (Numerics.bp b i) (Numerics.bq b i) = Numerics.lb b
  --> r : Numerics.bp c j < Numerics.M;  s : Numerics.bq c j < Numerics.M
  --> l2 : Numerics.lab (Numerics.bp c j) (Numerics.bq c j) = Numerics.lb c
  --> l3 : Numerics.lab (Numerics.bq c j) (Numerics.bp c j) = Numerics.lb c
  obtain ⟨x1, x2, x3⟩ := h _ p _ q _ r _ s; obtain ⟨y1, y2, y3⟩ := h _ p _ q _ s _ r
  --> x1 : (B (β (Numerics.bp b i) (Numerics.bq b i))) (β (Numerics.bp c j) (Numerics.bq c j)) = K (Numerics.bp b i) (Numerics.bq b i) (Numerics.bp c j) (Numerics.bq c j)
  --> x2 : K (Numerics.bq b i) (Numerics.bp b i) (Numerics.bq c j) (Numerics.bp c j) = K (Numerics.bp b i) (Numerics.bq b i) (Numerics.bp c j) (Numerics.bq c j)
  --> x3 : Numerics.lab (Numerics.bp b i) (Numerics.bq b i) ≠ Numerics.lab (Numerics.bp c j) (Numerics.bq c j) → K (Numerics.bp b i) (Numerics.bq b i) (Numerics.bp c j) (Numerics.bq c j) = 0
  --> y1 : (B (β (Numerics.bp b i) (Numerics.bq b i))) (β (Numerics.bq c j) (Numerics.bp c j)) = K (Numerics.bp b i) (Numerics.bq b i) (Numerics.bq c j) (Numerics.bp c j)
  --> y2 : K (Numerics.bq b i) (Numerics.bp b i) (Numerics.bp c j) (Numerics.bq c j) = K (Numerics.bp b i) (Numerics.bq b i) (Numerics.bq c j) (Numerics.bp c j)
  --> y3 : Numerics.lab (Numerics.bp b i) (Numerics.bq b i) ≠ Numerics.lab (Numerics.bq c j) (Numerics.bp c j) → K (Numerics.bp b i) (Numerics.bq b i) (Numerics.bq c j) (Numerics.bp c j) = 0
  simp only [SB, map_add, map_smul, LinearMap.add_apply, LinearMap.smul_apply, smul_eq_mul, x1, y1, (h _ q _ p _ r _ s).1, (h _ q _ p _ s _ r).1, x2, y2, sg_eq]
  split_ifs with e
  --> e : b = c
  --> ⊢ K (Numerics.bp b i) (Numerics.bq b i) (Numerics.bp c j) (Numerics.bq c j) + (-1) ^ Numerics.sb b * K (Numerics.bp b i) (Numerics.bq b i) (Numerics.bq c j) (Numerics.bp c j) + (-1) ^ Numerics.sb c * (K (Numerics.bp b i) (Numerics.bq b i) (Numerics.bq c j) (Numerics.bp c j) + (-1) ^ Numerics.sb b * K (Numerics.bp b i) (Numerics.bq b i) (Numerics.bp c j) (Numerics.bq c j)) = 2 * (… + (-1) ^ Numerics.sb b * …)
  · subst e; rcases neg_one_pow_eq_or ℝ (Numerics.sb b) with h | h <;> rw [h] <;> ring
  --> e : ¬b = c
  --> ⊢ K (Numerics.bp b i) (Numerics.bq b i) (Numerics.bp c j) (Numerics.bq c j) + (-1) ^ Numerics.sb b * K (Numerics.bp b i) (Numerics.bq b i) (Numerics.bq c j) (Numerics.bp c j) + (-1) ^ Numerics.sb c * (K (Numerics.bp b i) (Numerics.bq b i) (Numerics.bq c j) (Numerics.bp c j) + (-1) ^ Numerics.sb b * K (Numerics.bp b i) (Numerics.bq b i) (Numerics.bp c j) (Numerics.bq c j)) = 0
  obtain ⟨s1, k, -⟩ := (fact29 F).2.2 b hb; have s2 := ((fact29 F).2.2 c hc).1
  --> s1 : Numerics.sb b < 2
  --> k : ∀ c < Numerics.NBL, b = c ∨ Numerics.lb b ≠ Numerics.lb c ∨ Numerics.sb b ≠ Numerics.sb c
  --> s2 : Numerics.sb c < 2
  rcases (k c hc).resolve_left e with k | k
  --> k : Numerics.lb b ≠ Numerics.lb c
  · rw [x3 (by omega), y3 (by omega)]; /-> ⊢ 0 + (-1) ^ Numerics.sb b * 0 + (-1) ^ Numerics.sb c * (0 + (-1) ^ Numerics.sb b * 0) = 0 -/ ring
  --> k : Numerics.sb b ≠ Numerics.sb c
  · generalize Numerics.sb b = u, Numerics.sb c = v at s1 s2 k; /-> u v : ℕ;  s1 : u < 2;  s2 : v < 2;  k : u ≠ v  ⊢ … + (-1) ^ u * … + (-1) ^ v * (… + (-1) ^ u * …) = 0 -/ interval_cases u <;> interval_cases v <;> first | omega | ring
end
lemma rem_eq (p) : (src 1 - shw) p = (0, rsd 1 p) := by
  rw [Pi.sub_apply, shw]; apply Prod.ext
  --> ⊢ (src 1 p - ((src 1 p).1, 0)).1 = (0, rsd 1 p).1
  · exact sub_self (G := QS) (src 1 p).1
  --> ⊢ (src 1 p - ((src 1 p).1, 0)).2 = (0, rsd 1 p).2
  · simp [src]
def PS (b l : ℕ) : CV := if l < Numerics.nb b then SB BB b l else if b < 2 then fun c => if c = 0 then tailF b else 0 else 0
def GB (s b i : ℕ) : CV := lc (Numerics.nb b + 1) (Numerics.Fm s b i) (PS b)
def ut (s t : ℕ) : T2 := mrad t (Numerics.UR s t)
def Y4 (s : ℕ) : T4 := fun a b c d => K4s Numerics.M Numerics.Zg (Numerics.id0 s) (Numerics.id1 s) (Numerics.id2 s) (Numerics.id3 s) a b c d + dl b d * (Numerics.Xh s a c - Numerics.Xa s a c)
lemma KC_comm (c X Y) : KC (KW c) X Y = KC (KW c) Y X := by rw [KC_eq, KC_eq]; /-> ⊢ ((KW c) (X 0)) (Y 0) + ((KW c) (X 1)) (Y 1) = ((KW c) (Y 0)) (X 0) + ((KW c) (Y 1)) (X 1) -/ exact congrArg₂ _ (wf_comm ..) (wf_comm ..)
section
variable (F : Facts)
include F
lemma Zg_nz (i j) (h : Numerics.Zg i j ≠ 0) : i ≠ 0 ∧ j ≠ 0 ∧ Numerics.blk i % 100 = Numerics.blk j % 100 := by
  simp only [Numerics.Zg] at h; split_ifs at h with e; swap; /-> e : ¬(j ≤ i ∧ Numerics.blk i = Numerics.blk j);  h : 0 ≠ 0 -/ simp at h
  --> e : j ≤ i ∧ Numerics.blk i = Numerics.blk j
  --> h : Numerics.tri i j (∑ k ∈ range (Numerics.rank (Numerics.blk i)), Numerics.LV (Numerics.off i + k) * Numerics.LV (Numerics.off j + k)) ≠ 0
  refine ⟨?_, ?_, by rw [e.2]⟩ <;> rintro rfl
  --> e : j ≤ 0 ∧ Numerics.blk 0 = Numerics.blk j
  --> h : Numerics.tri 0 j (∑ k ∈ range (Numerics.rank (Numerics.blk 0)), Numerics.LV (Numerics.off 0 + k) * Numerics.LV (Numerics.off j + k)) ≠ 0
  --> ⊢ False
  · simp [(fact25 F).1, Numerics.tri] at h
  --> e : 0 ≤ i ∧ Numerics.blk i = Numerics.blk 0
  --> h : Numerics.tri i 0 (∑ k ∈ …, Numerics.LV (Numerics.off i + k) * Numerics.LV (Numerics.off 0 + k)) ≠ 0
  --> ⊢ False
  · simp [(fact25 F).1, Numerics.tri, e.2] at h
lemma Y_eq {s} (hs : s < 2) {a b c d} (ha : a < Numerics.M) (hb : b < Numerics.M) (hc : c < Numerics.M) (hd : d < Numerics.M) : Numerics.Y s a b c d = Y4 s a b c d := by
  have : Numerics.Y s a b c d = Numerics.Yraw s a b c d := by unfold Numerics.Y; split_ifs with h; simp only [Numerics.YT, h, if_true]; /-> h : ¬(Numerics.ykey 0 (Numerics.lab a b) (Numerics.ypos c d) = c ∧ Numerics.ykey 1 (Numerics.lab a b) (Numerics.ypos c d) = d ∧ c < Numerics.M)  ⊢ Numerics.Yraw s a b c d = Numerics.Yraw s a b c d -/ rfl
  have z : ∀ k i j a b c d, a < Numerics.M → b < Numerics.M → c < Numerics.M → d < Numerics.M → k < 3 → i < 3 → j < 3 → Numerics.zsum s k i j a b c d = ∑ x ∈ range Numerics.M, Numerics.Zg (Numerics.idp s k i a b x) (Numerics.idp s k j c d x) := fun k i j a b c d ha hb hc hd hk hi hj => by
    --> ha✝ : a✝ < Numerics.M;  hb✝ : b✝ < Numerics.M;  hc✝ : c✝ < Numerics.M;  hd✝ : d✝ < Numerics.M
    --> this : Numerics.Y s a✝ b✝ c✝ d✝ = Numerics.Yraw s a✝ b✝ c✝ d✝;  k i j : ℕ;  hk : k < 3;  hi : i < 3
    --> hj : j < 3
    --> ⊢ Numerics.zsum s k i j a b c d = ∑ x ∈ range Numerics.M, Numerics.Zg (Numerics.idp s k i a b x) (Numerics.idp s k j c d x)
    obtain ⟨u1, u2⟩ := (fact25 F).2 a ha b hb s hs k hk i hi; obtain ⟨v1, v2⟩ := (fact25 F).2 c hc d hd s hs k hk j hj
    --> u1 : Numerics.reach s k i a b ≤ Numerics.M
    --> u2 : ∀ x < Numerics.M, x < Numerics.reach s k i a b ∨ Numerics.idp s k i a b x = 0
    --> v1 : Numerics.reach s k j c d ≤ Numerics.M
    --> v2 : ∀ x < Numerics.M, x < Numerics.reach s k j c d ∨ Numerics.idp s k j c d x = 0
    refine sum_subset (range_mono (by omega)) fun x hx n => ?_
    --> x : ℕ;  hx : x ∈ range Numerics.M
    --> n : x ∉ range (min (Numerics.reach s k i a b) (Numerics.reach s k j c d))
    --> ⊢ Numerics.Zg (Numerics.idp s k i a b x) (Numerics.idp s k j c d x) = 0
    rw [mem_range] at hx n; by_contra h; have := Zg_nz F _ _ h; have := u2 x hx; have := v2 x hx; omega
  simp only [this, Numerics.Yraw, Numerics.sos4, z, ha, hb, hc, hd, Nat.reduceLT, Numerics.idp, Nat.reduceEqDiff, if_true, if_false, Y4, K4s, K4_H, K4_Q, K4_GS, K4_GT, K4_T2d, K4_T2q, K4_T1, sc, dl_eq]; ring
lemma Y_zero {s} (hs : s < 2) {a b c d} (ha : a < Numerics.M) (hb : b < Numerics.M) (hc : c < Numerics.M) (hd : d < Numerics.M) (ne : Numerics.lab a b ≠ Numerics.lab c d) : Y4 s a b c d = 0 := by
  obtain ⟨l1, l2, l3, l4, l5⟩ := fact26 F s hs
  --> l1 : ∀ k < 2, ∀ p < Numerics.M, Numerics.id1 s k p = 0 ∨ Numerics.blk (Numerics.id1 s k p) % 100 = 20 + 2 * Numerics.mo p + Numerics.zo p % 2
  --> l2 : ∀ k < 1, ∀ p < Numerics.M, ∀ q < Numerics.M, Numerics.id2 s k p q = 0 ∨ Numerics.blk (Numerics.id2 s k p q) % 100 = 2 * (Numerics.mo p + Numerics.mo q) + (Numerics.zo p + Numerics.zo q) % 2
  --> l3 : ∀ k < 2, ∀ p < Numerics.M, ∀ q < Numerics.M, Numerics.id2 s (k + 1) p q = 0 ∨ Numerics.blk (Numerics.id2 s (k + 1) p q) % 100 + 2 * Numerics.mo p = 20 + 2 * Numerics.mo q + (Numerics.zo p + Numerics.zo q) % 2
  --> l4 : ∀ k < 2, ∀ p < Numerics.M, ∀ q < Numerics.M, ∀ r < Numerics.M, Numerics.id3 s k p q r = 0 ∨ Numerics.blk (Numerics.id3 s k p q r) % 100 + 2 * Numerics.mo p = 20 + 2 * (Numerics.mo q + Numerics.mo r) + (Numerics.zo p + Numerics.zo q + Numerics.zo r) % 2
  --> l5 : ∀ p < Numerics.M, ∀ q < Numerics.M, ∀ r < Numerics.M, Numerics.id3 s 2 p q r = 0 ∨ Numerics.blk (Numerics.id3 s 2 p q r) % 100 = 2 * (Numerics.mo p + Numerics.mo q + Numerics.mo r) + (Numerics.zo p + Numerics.zo q + Numerics.zo r) % 2
  rw [Y4, K4s_zero (bl := fun i => Numerics.blk i % 100) (m := Numerics.mo) (z := Numerics.zo) ⟨Zg_nz F, l1, l2, fun k hk => by obtain ⟨k, rfl⟩ := Nat.exists_eq_succ_of_ne_zero hk.1.ne'; exact l3 k (by omega), l4, fun k hk => hk ▸ l5⟩ ha hb hc hd ne, dl]
  --> ⊢ 0 + (if b = d then 1 else 0) * (Numerics.Xh s a c - Numerics.Xa s a c) = 0
  split_ifs with e; swap; /-> e : ¬b = d  ⊢ 0 + 0 * (Numerics.Xh s a c - Numerics.Xa s a c) = 0 -/ simp
  --> e : b = d  ⊢ 0 + 1 * (Numerics.Xh s a c - Numerics.Xa s a c) = 0
  subst e; have := (fact34 F s hs a ha c hc).resolve_left (by unfold Numerics.lab at ne; unfold Numerics.mo Numerics.zo; omega); /-> hd : b < Numerics.M;  ne : Numerics.lab a b ≠ Numerics.lab c b;  this : Numerics.Xa s a c = 0 ∧ Numerics.Xh s a c = 0 -/ simp [this]
lemma Y_blocks {s} (hs : s < 2) (z) : q2 Numerics.M (Y4 s) z z + q2 Numerics.M (fun a b c d => Y4 s b a d c) z z = ∑ b ∈ range Numerics.NBL, q1 (Numerics.nb b) (fun i j => 2 * Numerics.YB s b i j) (zeta z b) (zeta z b) := by
  let K : T4 := fun a b c d => Y4 s a b c d + Y4 s b a d c
  let B : LinearMap.BilinForm ℝ (ℕ × ℕ →₀ ℝ) := Finsupp.linearCombination ℝ fun x => Finsupp.linearCombination ℝ fun y => K x.1 x.2 y.1 y.2
  let β := fun p q : ℕ => Finsupp.single (p, q) (1:ℝ)
  have e : ∀ p q r s, B (β p q) (β r s) = K p q r s := by simp [B, β]
  have k := bil_SB F B (β := β) (K := K) fun p hp q hq r hr t ht => ⟨e .., add_comm _ _, fun ne => by simp only [K, Y_zero F hs hp hq hr ht ne, Y_zero F hs hq hp ht hr (by unfold Numerics.lab at *; omega), add_zero]⟩
  --> k : ∀ b < Numerics.NBL, ∀ i < Numerics.nb b, ∀ c < Numerics.NBL, ∀ j < Numerics.nb c, (B (SB β b i)) (SB β c j) = if b = c then 2 * (K (Numerics.bp b i) (Numerics.bq b i) (Numerics.bp b j) (Numerics.bq b j) + Numerics.sg (Numerics.sb b) * K (Numerics.bp b i) (Numerics.bq b i) (Numerics.bq b j) (Numerics.bp b j)) else 0
  rw [← bil_bs B (S := SB β) (S' := SB β), ← l2_bs F, bil2]
  --> ⊢ … = q2 Numerics.M (fun p q r s => (B (β p q)) (β r s)) z z
  · simp only [e]; /-> ⊢ … = q2 Numerics.M (fun p q r s => K p q r s) z z -/ exact (d4_add ..).symm
  --> ⊢ ∀ b < Numerics.NBL, ∀ i < Numerics.nb b, ∀ c < Numerics.NBL, ∀ j < Numerics.nb c, (B (SB β b i)) (SB β c j) = if b = c then 2 * Numerics.YB s b i j else 0
  intro b hb i hi c hc j hj; rw [k b hb i hi c hc j hj]; refine if_ctx_congr .rfl (fun h => ?_) fun _ => rfl
  --> b : ℕ;  hb : b < Numerics.NBL;  i : ℕ;  hi : i < Numerics.nb b;  c : ℕ;  hc : c < Numerics.NBL;  j : ℕ
  --> hj : j < Numerics.nb c;  h : b = c
  --> ⊢ 2 * (K (Numerics.bp b i) (Numerics.bq b i) (Numerics.bp b j) (Numerics.bq b j) + Numerics.sg (Numerics.sb b) * K (Numerics.bp b i) (Numerics.bq b i) (Numerics.bq b j) (Numerics.bp b j)) = 2 * Numerics.YB s b i j
  subst h; /-> hc : b < Numerics.NBL;  hj : j < Numerics.nb b -/ simp only [Numerics.YB, Y_eq F hs, blk_ok F hb hi, blk_ok F hb hj, K]
lemma lin_SB {t} (ht : t < 2) {l : CV →ₗ[ℝ] ℝ} {ρ : T2} (h : ∀ p < Numerics.M, ∀ q < Numerics.M, l (BB p q) = (if Numerics.lab p q = 12 + t then ρ p q else 0) ∧ l (BB q p) = l (BB p q)) {b} (hb : b < Numerics.NBL) {i} (hi : i < Numerics.nb b) :
    l (SB BB b i) = if t = b then 2 * ρ (Numerics.bp b i) (Numerics.bq b i) else 0 := by
  obtain ⟨p, q, l1, -⟩ := blk_ok F hb hi
  --> p : Numerics.bp b i < Numerics.M;  q : Numerics.bq b i < Numerics.M
  --> l1 : Numerics.lab (Numerics.bp b i) (Numerics.bq b i) = Numerics.lb b
  obtain ⟨n2, x, y⟩ := fact29 F; obtain ⟨s1, k, -⟩ := y b hb; have := k t (by omega); obtain ⟨x1, x2⟩ := x t ht
  --> n2 : 2 ≤ Numerics.NBL;  x : ∀ t < 2, Numerics.lb t = 12 + t ∧ Numerics.sb t = 0
  --> y : ∀ b < Numerics.NBL, Numerics.sb b < 2 ∧ (∀ c < Numerics.NBL, b = c ∨ Numerics.lb b ≠ Numerics.lb c ∨ Numerics.sb b ≠ Numerics.sb c) ∧ (∀ i < Numerics.nb b, Numerics.bp b i < Numerics.M ∧ Numerics.bq b i < Numerics.M ∧ Numerics.lab (Numerics.bp b i) (Numerics.bq b i) = Numerics.lb b) ∧ ∀ i < Numerics.nb b + 1, Numerics.rb (Numerics.ro b + i) = b
  --> s1 : Numerics.sb b < 2
  --> k : ∀ c < Numerics.NBL, b = c ∨ Numerics.lb b ≠ Numerics.lb c ∨ Numerics.sb b ≠ Numerics.sb c
  --> this : b = t ∨ Numerics.lb b ≠ Numerics.lb t ∨ Numerics.sb b ≠ Numerics.sb t
  --> x1 : Numerics.lb t = 12 + t;  x2 : Numerics.sb t = 0
  rw [SB, map_add, map_smul, (h _ p _ q).2, (h _ p _ q).1, l1, sg_eq]
  --> ⊢ ((if Numerics.lb b = 12 + t then … else 0) + (-1) ^ Numerics.sb b • if Numerics.lb b = 12 + t then ρ (Numerics.bp b i) (Numerics.bq b i) else 0) = if t = b then 2 * ρ (Numerics.bp b i) (Numerics.bq b i) else 0
  by_cases e : t = b
  --> e : t = b
  · subst e; simp [x1, x2]; try ring
  --> e : ¬t = b
  · rw [if_neg e]; split_ifs; rw [show Numerics.sb b = 1 by omega]; /-> h✝ : Numerics.lb b = 12 + t  ⊢ ρ (Numerics.bp b i) (Numerics.bq b i) + (-1) ^ 1 • ρ (Numerics.bp b i) (Numerics.bq b i) = 0 -/ all_goals simp
lemma KC_PS {k} (hk : k < 4) {b} (hb : b < Numerics.NBL) (l) {c} (hc : c < Numerics.NBL) {j} (hj : j < Numerics.nb c) : KC (KW k) (PS b l) (SB BB c j) = if b = c then Numerics.KC k b l j else 0 := by
  have m := fun {p} (h : p < Numerics.M) => h.trans_le (M_le F)
  --> m : ∀ {p : ℕ}, p < Numerics.M → p < Numerics.MX
  unfold PS Numerics.KC Numerics.KT; by_cases h : l < Numerics.nb b
  --> h : l < Numerics.nb b
  --> ⊢ ((KC (KW k)) (if l < Numerics.nb b then SB BB b l else if b < 2 then fun c => if c = 0 then tailF b else 0 else 0)) (SB BB c j) = if b = c then if l < Numerics.nb b then Numerics.KB k b l j else if b < 2 then 2 * (Numerics.KE k b (Numerics.ra (Numerics.bp b j)) (Numerics.ra (Numerics.bq b j)) + Numerics.KX k b (Numerics.bp b j) (Numerics.bq b j)) else 0 else 0
  · rw [if_pos h, if_pos h]
    --> ⊢ ((KC (KW k)) (SB BB b l)) (SB BB c j) = if b = c then Numerics.KB k b l j else 0
    exact bil_SB F _ (fun p hp q hq r hr s hs => ⟨KC_BB F hk (m hp) (m hq) (m hr) (m hs), Kh_swap F hk (m hp) (m hq) (m hr) (m hs), Kh_zero F k (m hp) (m hq) (m hr) (m hs)⟩) b hb l h c hc j hj
  --> h : ¬l < Numerics.nb b
  --> ⊢ ((KC (KW k)) (if l < Numerics.nb b then SB BB b l else if b < 2 then fun c => if c = 0 then tailF b else 0 else 0)) (SB BB c j) = if b = c then if l < Numerics.nb b then Numerics.KB k b l j else if b < 2 then 2 * (Numerics.KE k b (Numerics.ra (Numerics.bp b j)) (Numerics.ra (Numerics.bq b j)) + Numerics.KX k b (Numerics.bp b j) (Numerics.bq b j)) else 0 else 0
  by_cases t : b < 2; swap; /-> t : ¬b < 2 -/ simp [h, t]
  --> t : b < 2
  simp only [h, t, if_true, if_false]
  --> ⊢ ((KC (KW k)) …) (SB BB c j) = if b = c then … else 0
  rw [lin_SB F t (ρ := fun p q => Numerics.KE k b (Numerics.ra p) (Numerics.ra q) + Numerics.KX k b p q) (fun p hp q hq => ?_) hc hj]
  --> ⊢ (if b = c then 2 * (Numerics.KE k b (Numerics.ra (Numerics.bp c j)) (Numerics.ra (Numerics.bq c j)) + Numerics.KX k b (Numerics.bp c j) (Numerics.bq c j)) else 0) = …
  · exact if_ctx_congr .rfl (fun h => by rw [h]) fun _ => rfl
  --> p : ℕ;  hp : p < Numerics.M;  q : ℕ;  hq : q < Numerics.M
  --> ⊢ (… (BB p q) = if Numerics.lab p q = 12 + b then Numerics.KE k b (Numerics.ra p) (Numerics.ra q) + Numerics.KX k b p q else 0) ∧ ((KC (KW k)) fun c => if c = 0 then tailF b else 0) (BB q p) = ((KC (KW k)) fun c => if c = 0 then tailF b else 0) (BB p q)
  simp only [KC_eq, if_true, one_ne_zero, if_false, map_zero, LinearMap.zero_apply, add_zero]
  --> ⊢ (((KW k) (tailF b)) (BB p q 0) = …) ∧ ((KW k) (tailF b)) (BB q p 0) = ((KW k) (tailF b)) (BB p q 0)
  have s : ∀ x y, KW k (tailF b) (tens x y) = KW k (tailF b) (tens y x) := fun x y => (wf_comm ..).trans ((KW_swap F k x y (tail_swap F b)).trans (wf_comm ..))
  exact ⟨(KW_parts F hk t (m hp) (m hq)).2, by simp only [BB0, map_sub, s (ecp _ q)]⟩
lemma KC_PS2 {b} (hb : b < Numerics.NBL) (l) {c} (hc : c < Numerics.NBL) {j} (hj : j < Numerics.nb c + 1) : KC (KW 0) (PS b l) (PS c j) = if b = c then Numerics.K1 b l j else 0 := by
  by_cases h : j < Numerics.nb c
  --> h : j < Numerics.nb c
  · rw [show PS c j = _ from if_pos h, KC_PS F four_pos hb l hc h]; /-> ⊢ (if b = c then Numerics.KC 0 b l j else 0) = if b = c then Numerics.K1 b l j else 0 -/ exact if_ctx_congr .rfl (fun e => (if_pos (e ▸ h)).symm) fun _ => rfl
  --> h : ¬j < Numerics.nb c
  obtain rfl : j = Numerics.nb c := by omega
  --> ⊢ ((KC (KW 0)) (PS b l)) (PS c (Numerics.nb c)) = if b = c then Numerics.K1 b l (Numerics.nb c) else 0
  by_cases k : l < Numerics.nb b
  --> k : l < Numerics.nb b
  · rw [show PS b l = _ from if_pos k, KC_comm, KC_PS F four_pos hc _ hb k]; /-> ⊢ (if c = b then Numerics.KC 0 c (Numerics.nb c) l else 0) = … -/ exact if_ctx_congr eq_comm (fun e => by subst e; simp [Numerics.KC, Numerics.K1, k]) fun _ => rfl
  --> k : ¬l < Numerics.nb b
  rw [show (if b = c then Numerics.K1 b l (Numerics.nb c) else 0) = if b = c then (if b < 2 then Numerics.KTT b else 0) else 0 from if_ctx_congr .rfl (fun e => by subst e; simp only [Numerics.K1, k, lt_irrefl, if_false]) fun _ => rfl]
  --> ⊢ ((KC (KW 0)) (PS b l)) (PS c (Numerics.nb c)) = if b = c then if b < 2 then Numerics.KTT b else 0 else 0
  simp only [PS, h, k, if_false, KC_eq]
  --> ⊢ ((KW 0) ((if b < 2 then fun c => if c = 0 then tailF b else 0 else 0) 0)) ((if c < 2 then fun c_1 => if c_1 = 0 then tailF c else 0 else 0) 0) + ((KW 0) ((if b < 2 then fun c => if c = 0 then tailF b else 0 else 0) 1)) ((if c < 2 then fun c_1 => if c_1 = 0 then tailF c else 0 else 0) 1) = …
  by_cases t : b < 2 <;> by_cases u : c < 2 <;> simp only [t, u, if_true, if_false] <;> simp [KW_tails F, t, u]; /-> t : b < 2;  u : ¬c < 2  ⊢ b = c → 0 = Numerics.KTT b -/ omega
lemma lin_bs {t} (ht : t < 2) {ρ : T2} (sy : ∀ a b, ρ a b = ρ b a) (χ) :
    ∑ i ∈ range (Numerics.nb t), 2 * ρ (Numerics.ra (Numerics.bp t i)) (Numerics.ra (Numerics.bq t i)) * zeta (hz Numerics.M UA UB 0 χ) t i = d2 Numerics.M (mrad t ρ) χ ∧
    ∑ i ∈ range (Numerics.nb t), 2 * ρ (Numerics.ra (Numerics.bp t i)) (Numerics.ra (Numerics.bq t i)) * zeta (hz Numerics.M UA UB 1 χ) t i = 0 := by
  have m := fun {p} (h : p < Numerics.M) => h.trans_le (M_le F)
  --> m : ∀ {p : ℕ}, p < Numerics.M → p < Numerics.MX
  obtain ⟨l, hl⟩ : ∃ l : F2 →ₗ[ℝ] ℝ, ∀ a < Numerics.M, ∀ b < Numerics.M, l (tens (orb a) (orb b)) = mrad t ρ a b := ⟨dot (TT Numerics.M (mrad t ρ) orb), fun a ha b hb => by
    --> a : ℕ;  ha : a < Numerics.M;  b : ℕ;  hb : b < Numerics.M
    --> ⊢ (dot (TT Numerics.M (mrad t ρ) orb)) ((tens (orb a)) (orb b)) = mrad t ρ a b
    simp only [TT, l2, LinearMap.BilinForm.sum_left, LinearMap.BilinForm.smul_left, dot_tens]
    --> ⊢ ∑ x ∈ range Numerics.M, ∑ x_1 ∈ range Numerics.M, mrad t ρ x x_1 * ((dot (orb x)) (orb a) * (dot (orb x_1)) (orb b)) = mrad t ρ a b
    rw [srange fun p hp => srange fun q hq => by rw [(orb_ON F p (m hp)).2 a (m ha), (orb_ON F q (m hq)).2 b (m hb)]]; /-> ⊢ ∑ k ∈ range Numerics.M, ∑ k_1 ∈ range Numerics.M, mrad t ρ k k_1 * (dl k a * dl k_1 b) = mrad t ρ a b -/ simp [dl, ha, hb]⟩
  have k : ∀ c < 2, ∀ z, l (l2 Numerics.M z BB c) = if c = 0 then ∑ i ∈ range (Numerics.nb t), 2 * ρ (Numerics.ra (Numerics.bp t i)) (Numerics.ra (Numerics.bq t i)) * zeta z t i else 0 := fun c hc z => by
    --> c : ℕ;  hc : c < 2;  z : T2
    --> ⊢ l (l2 Numerics.M z BB c) = if c = 0 then ∑ i ∈ range (Numerics.nb t), … * zeta z t i else 0
    have e := fun p (hp : p < Numerics.M) q (hq : q < Numerics.M) => (lin_hb F two_pos hl c hp hq).trans (hb_mt F hc ht ρ (m hp) (m hq))
    --> e : ∀ p < Numerics.M, ∀ q < Numerics.M, l (BB p q c) = if c = 0 ∧ Numerics.lab p q = 12 + t then ρ (Numerics.ra p) (Numerics.ra q) else 0
    change (l ∘ₗ LinearMap.proj c) (l2 Numerics.M z BB) = _
    --> ⊢ (l ∘ₗ LinearMap.proj c) (l2 Numerics.M z BB) = …
    rw [l2_bs F]; simp only [bs, lc, map_sum, map_smul]
    --> ⊢ ∑ x ∈ range Numerics.NBL, ∑ x_1 ∈ range (Numerics.nb x), zeta z x x_1 • (l ∘ₗ LinearMap.proj c) (SB BB x x_1) = …
    rw [srange fun b hb => srange fun i hi => by
      --> b : ℕ;  hb : b < Numerics.NBL;  i : ℕ;  hi : i < Numerics.nb b
      --> ⊢ zeta z b i • (l ∘ₗ LinearMap.proj c) (SB BB b i) = ?m.282 b i
      rw [lin_SB F ht (ρ := fun p q => if c = 0 then ρ (Numerics.ra p) (Numerics.ra q) else 0) (fun p hp q hq => ⟨(e p hp q hq).trans (by rw [← ite_and]; /-> p : ℕ;  hp : p < Numerics.M;  q : ℕ;  hq : q < Numerics.M  ⊢ (if c = 0 ∧ Numerics.lab p q = 12 + t then ρ (Numerics.ra p) (Numerics.ra q) else 0) = if Numerics.lab p q = 12 + t ∧ c = 0 then ρ (Numerics.ra p) (Numerics.ra q) else 0 -/ exact if_congr and_comm rfl rfl),
        (e q hq p hp).trans ((if_congr (by unfold Numerics.lab; omega) (sy _ _) rfl).trans (e p hp q hq).symm)⟩) hb hi]]
    --> ⊢ (∑ k ∈ range Numerics.NBL, ∑ k_1 ∈ range (Numerics.nb k), zeta z k k_1 • if t = k then 2 * if c = 0 then ρ (Numerics.ra (Numerics.bp k k_1)) (Numerics.ra (Numerics.bq k k_1)) else 0 else 0) = …
    rw [sum_eq_single_of_mem t (mem_range.2 (ht.trans_le (fact29 F).1)) fun b _ n => by simp [n.symm]]
    --> ⊢ (∑ k ∈ range (Numerics.nb t), zeta z t k • if t = t then 2 * if c = 0 then ρ (Numerics.ra (Numerics.bp t k)) (Numerics.ra (Numerics.bq t k)) else 0 else 0) = …
    by_cases h : c = 0 <;> simp [h, mul_comm]
  obtain ⟨a, b⟩ := complete F two_pos χ
  --> a : l2 (Numerics.upto 0) (hz (Numerics.upto 0) UA UB 0 χ) BB 0 - l2 (Numerics.upto 0) (hz (Numerics.upto 0) UA UB 1 χ) BB 1 = TT (Numerics.upto 0) χ orb
  --> b : l2 (Numerics.upto 0) (hz (Numerics.upto 0) UA UB 0 χ) BB 1 + l2 (Numerics.upto 0) (hz (Numerics.upto 0) UA UB 1 χ) BB 0 = 0
  have a := congrArg l a; have b := congrArg l b
  --> a : l (… - …) = l (TT (Numerics.upto 0) χ orb)
  --> b : l (l2 (Numerics.upto 0) (hz (Numerics.upto 0) UA UB 0 χ) BB 1 + l2 (Numerics.upto 0) (hz (Numerics.upto 0) UA UB 1 χ) BB 0) = l 0
  simp only [show Numerics.upto 0 = Numerics.M from rfl, map_add, map_sub, k 0 two_pos, k 1 one_lt_two, if_true, one_ne_zero, if_false, sub_zero, zero_add, map_zero] at a b
  --> a : ∑ i ∈ range (Numerics.nb t), 2 * ρ (Numerics.ra (Numerics.bp t i)) (Numerics.ra (Numerics.bq t i)) * zeta (hz Numerics.M UA UB 0 χ) t i = l (TT Numerics.M χ orb)
  --> b : ∑ i ∈ range (Numerics.nb t), 2 * ρ (Numerics.ra (Numerics.bp t i)) (Numerics.ra (Numerics.bq t i)) * zeta (hz Numerics.M UA UB 1 χ) t i = 0
  refine ⟨a.trans ?_, b⟩; simp only [TT, l2, map_sum, map_smul]; /-> ⊢ ∑ x ∈ range Numerics.M, ∑ x_1 ∈ range Numerics.M, χ x x_1 • l ((tens (orb x)) (orb x_1)) = d2 Numerics.M (mrad t ρ) χ -/ exact srange fun p hp => srange fun q hq => by rw [hl p hp q hq]; /-> p : ℕ;  hp : p < Numerics.M;  q : ℕ;  hq : q < Numerics.M  ⊢ χ p q • mrad t ρ p q = mrad t ρ p q * χ p q -/ apply mul_comm
lemma pair_ineq (P X f : F2) : 0 ≤ wf (fun x : Space × Space => soft Numerics.e0 x.1 x.2 + Numerics.c0) P P - wf (fun x : Space × Space => gs Numerics.NV Numerics.wc Numerics.ug (ds x.1 x.2)) (P - X) (P - X) - 2 * dot f P + KW 0 f f - 2 * KW 1 f X + KW 2 X X :=
  (((((((soft_bd (fact1 F).2.2.2.2.1).add (.const _)).hi P P).sub ((bd_gs fun k hk => (wg_pos F k hk).le).hi _ _)).sub ((dot_hi f P).mul 2)).add ((bd_gs (kg_nn F)).hi f f)).sub (((bd_gs (kg_nn F)).hi f X).mul 2)).add
    ((bd_gs (kg_nn F)).hi X X) |>.nonneg fun x => kernel_ineq F (ds_nonneg x.1 x.2) (P.1 x) (X.1 x) (f.1 x)
def srcP (s : ℕ) : ℕ → WS := if s = 0 then src 0 else src 1 + (Numerics.cp - 1) • (src 1 - shw)
def Ysym (s : ℕ) (χ : T2) : ℝ := 1 / 2 * (Yf Numerics.M UA UB (Y4 s) χ + Yf Numerics.M UA UB (fun a b c d => Y4 s b a d c) χ)
set_option maxHeartbeats 1000000 in
theorem blocks_thm {s} (hs : s < 2) (e) : ∃ L : T2 → F2, Lin L ∧ ∀ χ,
    (∀ g, (∀ a < Numerics.M, ∀ b < Numerics.M, dot g (tens (orb a) (orb b)) = 0) → dot g (L χ) = ∑ t ∈ range 2, d2 Numerics.M (ut s t) χ * dot g (tailF t)) ∧
    2 * Ysym s χ + pen RW Numerics.M (srcP s) (gsrc e) 1 (Numerics.tau s) (ut s) χ ≤ 2 * dot (L χ) (TT Numerics.M χ orb) - KW 0 (L χ) (L χ) + (1 - s) * (2 * KW 1 (L χ) (TT Numerics.M χ orb) - KW 2 (TT Numerics.M χ orb) (TT Numerics.M χ orb)) := by
  have m := fun {p} (h : p < Numerics.M) => h.trans_le (M_le F)
  --> m : ∀ {p : ℕ}, p < Numerics.M → p < Numerics.MX
  refine ⟨fun χ => bs (zeta (hz Numerics.M UA UB 0 χ)) (GB s) 0 - bs (zeta (hz Numerics.M UA UB 1 χ)) (GB s) 1, ((Lin.bs 0 (GB s)).map (LinearMap.proj 0)).sub ((Lin.bs 1 (GB s)).map (LinearMap.proj 1)), fun χ => ?_⟩
  --> χ : T2  ⊢ (long)
  have two : ∀ f : ℕ → ℝ, (∀ b, ¬ b < 2 → f b = 0) → ∑ b ∈ range Numerics.NBL, f b = ∑ b ∈ range 2, f b := fun f h => (sum_subset (range_mono (fact29 F).1) fun b _ n => h b (by simpa using n)).symm
  have amp : ∀ t < 2, ∑ i ∈ range (Numerics.nb t), Numerics.amp s t i * zeta (hz Numerics.M UA UB 0 χ) t i = d2 Numerics.M (ut s t) χ ∧ ∑ i ∈ range (Numerics.nb t), Numerics.amp s t i * zeta (hz Numerics.M UA UB 1 χ) t i = 0 := fun t ht => by
    --> t : ℕ;  ht : t < 2
    --> ⊢ ∑ i ∈ range (Numerics.nb t), Numerics.amp s t i * zeta (hz Numerics.M UA UB 0 χ) t i = d2 Numerics.M (ut s t) χ ∧ ∑ i ∈ range (Numerics.nb t), Numerics.amp s t i * zeta (hz Numerics.M UA UB 1 χ) t i = 0
    simp only [Numerics.amp, if_pos ht]; /-> ⊢ ∑ x ∈ range (Numerics.nb t), 2 * Numerics.UR s t (Numerics.ra (Numerics.bp t x)) (Numerics.ra (Numerics.bq t x)) * zeta (hz Numerics.M UA UB 0 χ) t x = d2 Numerics.M (ut s t) χ ∧ ∑ x ∈ range (Numerics.nb t), 2 * Numerics.UR s t (Numerics.ra (Numerics.bp t x)) (Numerics.ra (Numerics.bq t x)) * zeta (hz Numerics.M UA UB 1 χ) t x = 0 -/ exact lin_bs F ht (ρ := Numerics.UR s t) (fun _ _ => add_comm _ _) χ
  constructor
  --> ⊢ ∀ (g : ↥(NC (Space × Space))), … → (dot g) ((fun χ => bs (zeta (hz Numerics.M UA UB 0 χ)) (GB s) 0 - bs (zeta (hz Numerics.M UA UB 1 χ)) (GB s) 1) χ) = …
  · intro g hg
    --> g : ↥(NC (Space × Space))
    --> hg : ∀ a < Numerics.M, ∀ b < Numerics.M, (dot g) ((tens (orb a)) (orb b)) = 0
    have k : ∀ c ζ, dot g (bs ζ (GB s) c) = ∑ t ∈ range 2, (∑ i ∈ range (Numerics.nb t), Numerics.amp s t i * ζ t i) * if c = 0 then dot g (tailF t) else 0 := fun c ζ => by
      --> c : ℕ;  ζ : T2
      --> ⊢ (dot g) (bs ζ (GB s) c) = ∑ t ∈ range 2, (∑ i ∈ range (Numerics.nb t), Numerics.amp s t i * ζ t i) * if c = 0 then (dot g) (tailF t) else 0
      rw [← two _ fun b h => by simp [Numerics.amp, h]]; simp only [bs, GB, lc, Finset.sum_apply, Pi.smul_apply, map_sum, map_smul, sum_mul]
      --> ⊢ ∑ x ∈ range Numerics.NBL, ∑ x_1 ∈ range (Numerics.nb x), ζ x x_1 • ∑ x_2 ∈ range (Numerics.nb x + 1), Numerics.Fm s x x_1 x_2 • (dot g) (PS x x_2 c) = ∑ x ∈ range Numerics.NBL, ∑ i ∈ range (Numerics.nb x), Numerics.amp s x i * ζ x i * if c = 0 then (dot g) (tailF x) else 0
      refine srange fun b hb => srange fun i hi => ?_
      --> b : ℕ;  hb : b < Numerics.NBL;  i : ℕ;  hi : i < Numerics.nb b
      --> ⊢ ζ b i • ∑ x ∈ range (Numerics.nb b + 1), Numerics.Fm s b i x • (dot g) (PS b x c) = Numerics.amp s b i * ζ b i * if c = 0 then (dot g) (tailF b) else 0
      have z := fun {p q} (hp : p < Numerics.M) (hq : q < Numerics.M) => lin_hb F two_pos (χ := fun _ _ => 0) hg c hp hq
      --> z : ∀ {p q : ℕ}, p < Numerics.M → q < Numerics.M → (dot g) (BB p q c) = Be.hb c (fun x x_1 => 0) p q
      rw [sum_range_succ, szero fun l hl => by simp [PS, hl, SB, z, blk_ok F hb hl, Be.hb]]
      --> ⊢ ζ b i • (0 + Numerics.Fm s b i (Numerics.nb b) • (dot g) (PS b (Numerics.nb b) c)) = …
      by_cases t : b < 2 <;> by_cases u : c = 0 <;> simp only [Numerics.Fm, PS, lt_irrefl, Numerics.amp, t, u, if_true, if_false] <;> simp; /-> t : b < 2;  u : c = 0  ⊢ ζ b i * (2 * Numerics.UR s b (Numerics.ra (Numerics.bp b i)) (Numerics.ra (Numerics.bq b i)) * (dot g) (tailF b)) = 2 * Numerics.UR s b (Numerics.ra (Numerics.bp b i)) (Numerics.ra (Numerics.bq b i)) * ζ b i * (dot g) (tailF b) -/ ring
    rw [map_sub, k, k]; /-> ⊢ ((∑ t ∈ range 2, (∑ i ∈ range (Numerics.nb t), Numerics.amp s t i * zeta (hz Numerics.M UA UB 0 χ) t i) * if 0 = 0 then (dot g) (tailF t) else 0) - ∑ t ∈ range 2, (∑ i ∈ range (Numerics.nb t), Numerics.amp s t i * zeta (hz Numerics.M UA UB 1 χ) t i) * if 1 = 0 then (dot g) (tailF t) else 0) = … -/ simp [sum2, amp]
  obtain ⟨c1, c2⟩ := complete F two_pos χ
  --> c1 : l2 (Numerics.upto 0) (hz (Numerics.upto 0) UA UB 0 χ) BB 0 - l2 (Numerics.upto 0) (hz (Numerics.upto 0) UA UB 1 χ) BB 1 = TT (Numerics.upto 0) χ orb
  --> c2 : l2 (Numerics.upto 0) (hz (Numerics.upto 0) UA UB 0 χ) BB 1 + l2 (Numerics.upto 0) (hz (Numerics.upto 0) UA UB 1 χ) BB 0 = 0
  --> ⊢ (long)
  simp only [show Numerics.upto 0 = Numerics.M from rfl, l2_bs F _ BB] at c1 c2
  --> c1 : bs (zeta (hz Numerics.M UA UB 0 χ)) (SB BB) 0 - bs (zeta (hz Numerics.M UA UB 1 χ)) (SB BB) 1 = TT Numerics.M χ orb
  --> c2 : bs (zeta (hz Numerics.M UA UB 0 χ)) (SB BB) 1 + bs (zeta (hz Numerics.M UA UB 1 χ)) (SB BB) 0 = 0
  --> ⊢ (long)
  have pS : ∀ b < Numerics.NBL, ∀ i < Numerics.nb b, SB BB b i ∈ Pv := fun b hb i hi => by
    --> b : ℕ;  hb : b < Numerics.NBL;  i : ℕ;  hi : i < Numerics.nb b  ⊢ SB BB b i ∈ Pv
    obtain ⟨p, q, -⟩ := blk_ok F hb hi; /-> p : Numerics.bp b i < Numerics.M;  q : Numerics.bq b i < Numerics.M -/ exact add_mem (BB_Pv F (m p) (m q)) (Pv.smul_mem _ (BB_Pv F (m q) (m p)))
  have pX : ∀ ζ, bs ζ (SB BB) ∈ Pv := fun ζ => sum_mem fun b hb => sum_mem fun i hi => Pv.smul_mem _ (pS b (mem_range.1 hb) i (mem_range.1 hi))
  have pG : ∀ ζ, bs ζ (GB s) ∈ Pv := fun ζ => sum_mem fun b hb => sum_mem fun i _ => Pv.smul_mem _ (sum_mem fun l _ => Pv.smul_mem _ (by
    --> ζ : T2;  b : ℕ;  hb : b ∈ range Numerics.NBL;  i : ℕ;  x✝¹ : i ∈ range (Numerics.nb b);  l : ℕ
    --> x✝ : l ∈ range (Numerics.nb b + 1)  ⊢ PS b l ∈ Pv
    unfold PS; split_ifs with h t; exact pS b (mem_range.1 hb) l h; swap; /-> h : ¬l < Numerics.nb b;  t : ¬b < 2  ⊢ 0 ∈ Pv -/ exact zero_mem _
    --> h : ¬l < Numerics.nb b;  t : b < 2  ⊢ (fun c => if c = 0 then tailF b else 0) ∈ Pv
    obtain ⟨X, e, x0, -⟩ := prod_part F t
    --> X : CV
    --> e : X = l2 Numerics.MX (fun p q => if Numerics.lab p q = 12 + b then Numerics.XR b (Numerics.ra p) (Numerics.ra q) else 0) BB
    --> x0 : X 0 = TT Numerics.MX (mrad b (Numerics.XR b)) orb
    have : X ∈ Pv := e ▸ sum_mem fun p hp => sum_mem fun q hq => Pv.smul_mem _ (BB_Pv F (mem_range.1 hp) (mem_range.1 hq))
    refine ⟨(Eig (T12 1) 0).add_mem (x := fS 0 b) (fun x => ?_) (x0 ▸ this.1), (Eig (T12 1) 1).zero_mem⟩
    --> x : Space × Space  ⊢ ↑(fS 0 b) (T12 1 x) = (-1) ^ 0 * ↑(fS 0 b) x
    have k : ∀ x A, ds (rf 1 x) (nuc A) = ds x (nuc A) := fun x A => by simp [ds, nuc, Fin.sum_univ_three]
    simp [fS_val F (Nat.succ_pos _), ecg, T12, ds_rf, k]))
  have re : ∀ c {G H X Y}, G ∈ Pv → H ∈ Pv → X ∈ Pv → Y ∈ Pv → KW c (G 0 - H 1) (X 0 - Y 1) = KC (KW c) G X + KC (KW c) H Y - KW c (G 1 + H 0) (X 1 + Y 0) := fun c G H X Y g h x y => by
    --> c : ℕ;  G H X Y : CV;  g : G ∈ Pv;  h : H ∈ Pv;  x : X ∈ Pv;  y : Y ∈ Pv
    --> ⊢ ((KW c) (G 0 - H 1)) (X 0 - Y 1) = ((KC (KW c)) G) X + ((KC (KW c)) H) Y - ((KW c) (G 1 + H 0)) (X 1 + Y 0)
    simp only [KC_eq, map_add, map_sub, LinearMap.add_apply, LinearMap.sub_apply]
    --> ⊢ ((KW c) (G 0)) (X 0) - ((KW c) (H 1)) (X 0) - (((KW c) (G 0)) (Y 1) - ((KW c) (H 1)) (Y 1)) = ((KW c) (G 0)) (X 0) + ((KW c) (G 1)) (X 1) + (((KW c) (H 0)) (Y 0) + ((KW c) (H 1)) (Y 1)) - (((KW c) (G 1)) (X 1) + ((KW c) (H 0)) (X 1) + (((KW c) (G 1)) (Y 0) + ((KW c) (H 0)) (Y 0)))
    rw [KW_eig F c (f := G 0) (g := Y 1) g.1 y.2 (by simp), KW_eig F c (f := G 1) (g := Y 0) g.2 y.1 (by simp), KW_eig F c (f := H 0) (g := X 1) h.1 x.2 (by simp), KW_eig F c (f := H 1) (g := X 0) h.2 x.1 (by simp)]; /-> ⊢ ((KW c) (G 0)) (X 0) - 0 - (0 - ((KW c) (H 1)) (Y 1)) = … - (((KW c) (G 1)) (X 1) + 0 + (0 + ((KW c) (H 0)) (Y 0))) -/ ring
  have gx := fun k (hk : k < 4) => bil_bs (KC (KW k)) (S := GB s) (S' := SB BB) (K := fun b i j => ∑ l ∈ range (Numerics.nb b + 1), Numerics.Fm s b i l * Numerics.KC k b l j) fun b hb i _ c hc j hj => by
    --> k : ℕ;  hk : k < 4;  b : ℕ;  hb : b < Numerics.NBL;  i : ℕ;  x✝ : i < Numerics.nb b;  c : ℕ
    --> hc : c < Numerics.NBL;  j : ℕ;  hj : j < Numerics.nb c
    --> ⊢ ((KC (KW k)) (GB s b i)) (SB BB c j) = if b = c then ∑ l ∈ range (Numerics.nb b + 1), Numerics.Fm s b i l * Numerics.KC k b l j else 0
    rw [GB, lc, LinearMap.BilinForm.sum_left]; /-> ⊢ ∑ i_1 ∈ range (Numerics.nb b + 1), ((KC (KW k)) (Numerics.Fm s b i i_1 • PS b i_1)) (SB BB c j) = … -/ exact site fun l _ => by rw [LinearMap.BilinForm.smul_left, KC_PS F hk hb l hc hj, mul_ite_zero]
  --> gx : ∀ k < 4, ∀ (ζ : T2), ((KC (KW k)) (bs ζ (GB s))) (bs ζ (SB BB)) = ∑ b ∈ range Numerics.NBL, q1 (Numerics.nb b) (fun i j => ∑ l ∈ range (Numerics.nb b + 1), Numerics.Fm s b i l * Numerics.KC k b l j) (ζ b) (ζ b)
  --> ⊢ (long)
  have xx := bil_bs (KC (KW 2)) (S := SB BB) (S' := SB BB) (K := Numerics.KB 2) fun b hb i hi c hc j hj => by simpa only [PS, Numerics.KC, if_pos hi] using KC_PS F (k := 2) (by simp) hb i hc hj
  --> xx : ∀ (ζ : T2), ((KC (KW 2)) (bs ζ (SB BB))) (bs ζ (SB BB)) = ∑ b ∈ range Numerics.NBL, q1 (Numerics.nb b) (Numerics.KB 2 b) (ζ b) (ζ b)
  --> ⊢ (long)
  have gg := bil_bs (KC (KW 0)) (S := GB s) (S' := GB s) (K := fun b i j => ∑ l ∈ range (Numerics.nb b + 1), Numerics.Fm s b i l * ∑ k ∈ range (Numerics.nb b + 1), Numerics.K1 b l k * Numerics.Fm s b j k) fun b hb i _ c hc j hj => by
    --> b : ℕ;  hb : b < Numerics.NBL;  i : ℕ;  x✝ : i < Numerics.nb b;  c : ℕ;  hc : c < Numerics.NBL;  j : ℕ
    --> hj : j < Numerics.nb c
    --> ⊢ ((KC (KW 0)) (GB s b i)) (GB s c j) = if b = c then ∑ l ∈ range (Numerics.nb b + 1), Numerics.Fm s b i l * ∑ k ∈ range (Numerics.nb b + 1), Numerics.K1 b l k * Numerics.Fm s b j k else 0
    rw [GB, lc, LinearMap.BilinForm.sum_left]; refine site fun l _ => ?_
    --> l : ℕ;  x✝ : l < Numerics.nb b + 1
    --> ⊢ ((KC (KW 0)) (Numerics.Fm s b i l • PS b l)) (GB s c j) = if b = c then … else 0
    rw [LinearMap.BilinForm.smul_left, GB, lc, map_sum, srange fun k hk => by rw [map_smul, KC_PS2 F hb l hc hk]]
    --> ⊢ (Numerics.Fm s b i l * ∑ k ∈ range (Numerics.nb c + 1), Numerics.Fm s c j k • if b = c then Numerics.K1 b l k else 0) = …
    split_ifs with h; subst h; simp only [smul_eq_mul, mul_comm]; /-> h : ¬b = c  ⊢ Numerics.Fm s b i l * ∑ x ∈ range (Numerics.nb c + 1), Numerics.Fm s c j x • 0 = 0 -/ simp
  --> gg : ∀ (ζ : T2), ((KC (KW 0)) (bs ζ (GB s))) (bs ζ (GB s)) = ∑ b ∈ range Numerics.NBL, q1 (Numerics.nb b) (fun i j => ∑ l ∈ range (Numerics.nb b + 1), Numerics.Fm s b i l * ∑ k ∈ range (Numerics.nb b + 1), Numerics.K1 b l k * Numerics.Fm s b j k) (ζ b) (ζ b)
  --> ⊢ (long)
  have P : ∀ z, q2 Numerics.M (Y4 s) z z + q2 Numerics.M (fun a b c d => Y4 s b a d c) z z + ∑ t ∈ range 2, (∑ i ∈ range (Numerics.nb t), Numerics.amp s t i * zeta z t i) * (2 * ∑ i ∈ range (Numerics.nb t), Numerics.coupling s t i * zeta z t i + Numerics.tau s * ∑ i ∈ range (Numerics.nb t), Numerics.amp s t i * zeta z t i) ≤
      2 * KC (KW 3) (bs (zeta z) (GB s)) (bs (zeta z) (SB BB)) - KC (KW 0) (bs (zeta z) (GB s)) (bs (zeta z) (GB s)) + (1 - s) * (2 * KC (KW 1) (bs (zeta z) (GB s)) (bs (zeta z) (SB BB)) - KC (KW 2) (bs (zeta z) (SB BB)) (bs (zeta z) (SB BB))) := fun z => by
    --> z : T2  ⊢ (long)
    rw [Y_blocks F hs, gx 3 (by simp), gx 1 (by simp), xx, gg, ← two _ fun b h => by simp [Numerics.amp, h], ← sub_nonneg]
    simp only [mul_sum (range Numerics.NBL), ← sum_add_distrib (s := range Numerics.NBL), ← sum_sub_distrib (s := range Numerics.NBL)]
    refine sum_nonneg fun b hb => (fact31 F b (mem_range.1 hb) s hs (zeta z b)).trans_eq ?_
    --> b : ℕ;  hb : b ∈ range Numerics.NBL  ⊢ (long)
    rw [sum_mul]; simp only [q1, d2, mul_sum (range (Numerics.nb b)), ← sum_add_distrib (s := range (Numerics.nb b)), ← sum_sub_distrib (s := range (Numerics.nb b))]
    refine srange fun i hi => srange fun j hj => ?_
    --> i : ℕ;  hi : i < Numerics.nb b;  j : ℕ;  hj : j < Numerics.nb b  ⊢ (long)
    have rb := ((fact29 F).2.2 b (mem_range.1 hb)).2.2.2
    --> rb : ∀ i < Numerics.nb b + 1, Numerics.rb (Numerics.ro b + i) = b  ⊢ (long)
    have : ∀ l < Numerics.nb b + 1, Numerics.FT s (Numerics.ro b + i) l * Numerics.GT s (Numerics.ro b + j) l = 2 * (Numerics.Fm s b i l * Numerics.KC 3 b l j) + 2 * (1 - s) * (Numerics.Fm s b i l * Numerics.KC 1 b l j) - Numerics.Fm s b i l * ∑ k ∈ range (Numerics.nb b + 1), Numerics.K1 b l k * Numerics.Fm s b j k := fun l hl => by
      --> l : ℕ;  hl : l < Numerics.nb b + 1
      --> ⊢ Numerics.FT s (Numerics.ro b + i) l * Numerics.GT s (Numerics.ro b + j) l = 2 * (Numerics.Fm s b i l * Numerics.KC 3 b l j) + 2 * (1 - ↑s) * (Numerics.Fm s b i l * Numerics.KC 1 b l j) - Numerics.Fm s b i l * ∑ k ∈ range (Numerics.nb b + 1), Numerics.K1 b l k * Numerics.Fm s b j k
      simp only [Numerics.GT, Numerics.Gm, Numerics.FT, Numerics.K1T, rb i (by omega), rb j (by omega), rb l hl, Nat.add_sub_cancel_left, hj, Nat.le_of_lt_succ hl, and_self, if_true]
      --> ⊢ Numerics.Fm s b i l * (2 * (Numerics.KC 3 b l j + if s = 0 then Numerics.KC 1 b l j else 0) - ∑ x ∈ range (Numerics.nb b + 1), Numerics.K1 b l x * Numerics.Fm s b j x) = … - Numerics.Fm s b i l * ∑ x ∈ range (Numerics.nb b + 1), Numerics.K1 b l x * Numerics.Fm s b j x
      interval_cases s <;> simp <;> ring
    simp only [Numerics.left]; rw [srange this, sum_sub_distrib, sum_add_distrib, ← mul_sum, ← mul_sum]
    interval_cases s <;> simp only [if_true, one_ne_zero, if_false] <;> push_cast <;> ring
  have cp : ∀ t < 2, ∑ i ∈ range (Numerics.nb t), Numerics.coupling s t i * zeta (hz Numerics.M UA UB 0 χ) t i = d2 Numerics.M (fun p q => RW (srcP s p) (gsrc e t q) + RW (srcP s q) (gsrc e t p)) χ := fun t ht => by
    --> t : ℕ;  ht : t < 2
    --> ⊢ ∑ i ∈ range (Numerics.nb t), Numerics.coupling s t i * zeta (hz Numerics.M UA UB 0 χ) t i = d2 Numerics.M (fun p q => (RW (srcP s p)) (gsrc e t q) + (RW (srcP s q)) (gsrc e t p)) χ
    simp only [Numerics.coupling, if_pos ht]
    --> ⊢ ∑ x ∈ range (Numerics.nb t), 2 * (Numerics.costP s (2 + t) (Numerics.ra (Numerics.bp t x)) (Numerics.ra (Numerics.bq t x)) + Numerics.costP s (2 + t) (Numerics.ra (Numerics.bq t x)) (Numerics.ra (Numerics.bp t x))) * zeta (hz Numerics.M UA UB 0 χ) t x = …
    refine (lin_bs F ht (ρ := fun a b => Numerics.costP s (2 + t) a b + Numerics.costP s (2 + t) b a) (fun _ _ => add_comm _ _) χ).1.trans (srange fun p hp => srange fun q hq => ?_)
    --> p : ℕ;  hp : p < Numerics.M;  q : ℕ;  hq : q < Numerics.M
    --> ⊢ mrad t (fun a b => Numerics.costP s (2 + t) a b + Numerics.costP s (2 + t) b a) p q * χ p q = … p q * χ p q
    have k : ∀ p < Numerics.M, ∀ q < Numerics.M, RW (srcP s p) (gsrc e t q) = mrad t (Numerics.costP s (2 + t)) p q := fun p hp q hq => by
      --> hp✝ : p✝ < Numerics.M;  hq✝ : q✝ < Numerics.M
      --> ⊢ (RW (srcP s p)) (gsrc e t q) = mrad t (Numerics.costP s (2 + t)) p q
      have : RW (srcP s p) (src (2 + t) q) = if Numerics.ty p = Numerics.ty q then Numerics.costP s (2 + t) (Numerics.ra p) (Numerics.ra q) else 0 := by
        have r : RW ((src 1 - shw) p) (src (2 + t) q) = if Numerics.ty p = Numerics.ty q ∧ Numerics.sgrp 1 (Numerics.ra p) = Numerics.sgrp (2 + t) (Numerics.ra q) then Numerics.RS 0 1 (Numerics.ra p) (2 + t) (Numerics.ra q) + Numerics.RR 1 (Numerics.ra p) (2 + t) (Numerics.ra q) else 0 := by
          rw [rem_eq, RW_eq, src_fst F _ (m hq), ite_add_zero, ← RR_rsd F _ _ (m hp) (m hq)]; congr 1
          --> ⊢ (KF ↑(0, rsd 1 p).1) (sft (2 + t) q) + (dot (0, rsd 1 p).2) (sft (2 + t) q) + (dot (src (2 + t) q).2) ↑(0, rsd 1 p).1 = if … then … else 0
          simp only [ZeroMemClass.coe_zero, map_zero, LinearMap.zero_apply, zero_add, add_zero]
          --> ⊢ (dot (rsd 1 p)) (sft (2 + t) q) = …
          exact dot_FN F (g := Numerics.sgrp 1 (Numerics.ra p)) (g' := Numerics.sgrp (2 + t) (Numerics.ra q)) ((orb_ok F (m hp)).flip _) ((orb_ok F (m hq)).flip _) _ _
        obtain rfl | rfl : s = 0 ∨ s = 1 := by omega
        --> ⊢ (RW (srcP 0 p)) (src (2 + t) q) = if Numerics.ty p = Numerics.ty q then Numerics.costP 0 (2 + t) (Numerics.ra p) (Numerics.ra q) else 0
        all_goals
          simp only [srcP, if_true, one_ne_zero, if_false, Pi.add_apply, Pi.smul_apply, LinearMap.BilinForm.add_left, LinearMap.BilinForm.smul_left, r, RW_src F _ _ (m hp) (m hq), Numerics.cost, Numerics.costP, Numerics.costR, ite_and]
          split_ifs <;> simp
      rw [gsrc, if_pos (m hq), this, mrad, ite_and]; congr 1; split_ifs with h; /-> h : (Numerics.rg (Numerics.ra p) + Numerics.rg (Numerics.ra q)) % 2 = t  ⊢ Numerics.costP s (2 + t) (Numerics.ra p) (Numerics.ra q) = Numerics.costP s (2 + t) (Numerics.ra p) (Numerics.ra q) -/ rfl
      --> h : ¬(Numerics.rg (Numerics.ra p) + Numerics.rg (Numerics.ra q)) % 2 = t
      --> ⊢ Numerics.costP s (2 + t) (Numerics.ra p) (Numerics.ra q) = 0
      exact if_neg (by unfold Numerics.sgrp Numerics.flip; /-> ⊢ ¬2 * (Numerics.rg (Numerics.ra p) / 2) + (Numerics.rg (Numerics.ra p) + (s - 2)) % 2 = 2 * (Numerics.rg (Numerics.ra q) / 2) + (Numerics.rg (Numerics.ra q) + (2 + t - 2)) % 2 -/ omega)
    simp only [k p hp q hq, k q hq p hp, mrad]; split_ifs <;> first | omega | simp
  have pos := pair_ineq F 0 0 (bs (zeta (hz Numerics.M UA UB 0 χ)) (GB s) 1 + bs (zeta (hz Numerics.M UA UB 1 χ)) (GB s) 0)
  have p0 := P (hz Numerics.M UA UB 0 χ); have p1 := P (hz Numerics.M UA UB 1 χ)
  simp only [sum2, amp 0 two_pos, amp 1 one_lt_two, cp 0 two_pos, cp 1 one_lt_two] at p0 p1
  rw [← c1, ← KW3 F]; dsimp only
  rw [re 3 (pG _) (pG _) (pX _) (pX _), re 1 (pG _) (pG _) (pX _) (pX _), re 2 (pX _) (pX _) (pX _) (pX _), re 0 (pG _) (pG _) (pG _) (pG _), c2]
  simp only [sub_zero, map_zero, Ysym, Yf, pen, sum2] at pos ⊢
  --> pos : 0 ≤ 0 - 2 * 0 + ((KW 0) (bs (zeta (hz Numerics.M UA UB 0 χ)) (GB s) 1 + bs (zeta (hz Numerics.M UA UB 1 χ)) (GB s) 0)) (bs (zeta (hz Numerics.M UA UB 0 χ)) (GB s) 1 + bs (zeta (hz Numerics.M UA UB 1 χ)) (GB s) 0) - 2 * 0 + 0
  --> ⊢ (long)
  linear_combination p0 + p1 + pos
end
end Be
end
noncomputable section
namespace Be
open Finset MeasureTheory
/-! ## Putting everything together -/
lemma hartree1 {γ : ℝ} (g : 0 < γ) (q A : ℝ) (x : Cf) : q * ∑ i, (Real.exp (-γ * ds (x i) (nuc (-A))) + Real.exp (-γ * ds (x i) (nuc A))) ≤
    (∑ j, ∑ i ∈ univ.erase j, Real.exp (-γ * ds (x i) (x j))) / 2 + (q ^ 2 * (1 + Real.exp (-γ * (2 * A) ^ 2)) + 4) := by
  have k1 : ∀ x y : ℝ, HI (fun z => Real.exp (-(2 * γ) * (z - x) ^ 2) * Real.exp (-(2 * γ) * (z - y) ^ 2)) (√(Real.pi / (4 * γ)) * Real.exp (-γ * (x - y) ^ 2)) := fun x y =>
    ((G1_hi (a := 4 * γ) (by positivity) 0 (4 * γ * (x + y))).mul (Real.exp (-2 * γ * (x ^ 2 + y ^ 2)))).congr (fun z => by simp [G1, ← Real.exp_add]; /-> x y z : ℝ  ⊢ -(2 * γ * (x ^ 2 + y ^ 2)) + (-(4 * γ * z ^ 2) + 4 * γ * (x + y) * z) = -(2 * γ * (z - x) ^ 2) + -(2 * γ * (z - y) ^ 2) -/ ring)
      (by rw [I1, mom, pref, mul_one, mul_left_comm, ← Real.exp_add]; congr 2; field_simp; /-> x y : ℝ  ⊢ -(2 * (x ^ 2 + y ^ 2)) + (x + y) ^ 2 = -(x - y) ^ 2 -/ ring)
  have k : ∀ x y : Space, HI (fun z => Real.exp (-(2 * γ) * ds z x) * Real.exp (-(2 * γ) * ds z y)) (√(Real.pi / (4 * γ)) ^ 3 * Real.exp (-γ * ds x y)) := fun x y =>
    (HI.p3 (k1 (x 0) (y 0)) (k1 (x 1) (y 1)) (k1 (x 2) (y 2))).congr (fun z => by simp only [ds, Fin.sum_univ_three, mul_add, Real.exp_add]; ring) (by simp only [ds, Fin.sum_univ_three, mul_add, Real.exp_add]; /-> x y : Space  ⊢ √(Real.pi / (4 * γ)) * Real.exp (-γ * (x.ofLp 0 - y.ofLp 0) ^ 2) * (√(Real.pi / (4 * γ)) * Real.exp (-γ * (x.ofLp 1 - y.ofLp 1) ^ 2)) * (√(Real.pi / (4 * γ)) * Real.exp (-γ * (x.ofLp 2 - y.ofLp 2) ^ 2)) = √(Real.pi / (4 * γ)) ^ 3 * (Real.exp (-γ * (x.ofLp 0 - y.ofLp 0) ^ 2) * Real.exp (-γ * (x.ofLp 1 - y.ofLp 1) ^ 2) * Real.exp (-γ * (x.ofLp 2 - y.ofLp 2) ^ 2)) -/ ring)
  have p : ∀ (c : Fin 8 ⊕ Fin 2 → ℝ) (y : _ → Space), 0 ≤ ∑ j, ∑ i, c i * c j * Real.exp (-γ * ds (y i) (y j)) := fun c y => by
    --> c : Fin 8 ⊕ Fin 2 → ℝ;  y : Fin 8 ⊕ Fin 2 → Space
    --> ⊢ 0 ≤ ∑ j, ∑ i, c i * c j * Real.exp (-γ * ds (y i) (y j))
    refine nonneg_of_mul_nonneg_right (a := √(Real.pi / (4 * γ)) ^ 3) (((HI.sum univ fun j _ => HI.sum univ fun i _ => (k (y i) (y j)).mul (c i * c j)).nonneg fun z => ?_).trans_eq ?_) (by positivity)
    --> z : Space
    --> ⊢ 0 ≤ ∑ i, ∑ i_1, c i_1 * c i * (Real.exp (-(2 * γ) * ds z (y i_1)) * Real.exp (-(2 * γ) * ds z (y i)))
    · refine (mul_self_nonneg (∑ i, c i * Real.exp (-(2 * γ) * ds z (y i)))).trans_eq ?_; rw [sum_mul_sum]; congr! 2; /-> x✝¹ : Fin 8 ⊕ Fin 2;  a✝¹ : x✝¹ ∈ univ;  x✝ : Fin 8 ⊕ Fin 2;  a✝ : x✝ ∈ univ  ⊢ c x✝¹ * Real.exp (-(2 * γ) * ds z (y x✝¹)) * (c x✝ * Real.exp (-(2 * γ) * ds z (y x✝))) = c x✝ * c x✝¹ * (Real.exp (-(2 * γ) * ds z (y x✝)) * Real.exp (-(2 * γ) * ds z (y x✝¹))) -/ ring
    --> ⊢ ∑ i, ∑ i_1, c i_1 * c i * (√(Real.pi / (4 * γ)) ^ 3 * Real.exp (-γ * ds (y i_1) (y i))) = √(Real.pi / (4 * γ)) ^ 3 * …
    · simp only [mul_sum]; congr! 2; /-> x✝¹ : Fin 8 ⊕ Fin 2;  a✝¹ : x✝¹ ∈ univ;  x✝ : Fin 8 ⊕ Fin 2;  a✝ : x✝ ∈ univ  ⊢ c x✝ * c x✝¹ * (√(Real.pi / (4 * γ)) ^ 3 * Real.exp (-γ * ds (y x✝) (y x✝¹))) = √(Real.pi / (4 * γ)) ^ 3 * (c x✝ * c x✝¹ * Real.exp (-γ * ds (y x✝) (y x✝¹))) -/ ring
  --> p : ∀ (c : Fin 8 ⊕ Fin 2 → ℝ) (y : Fin 8 ⊕ Fin 2 → Space), 0 ≤ ∑ j, ∑ i, c i * c j * Real.exp (-γ * ds (y i) (y j))
  have := p (Sum.elim (fun _ => 1) fun _ => -q) (Sum.elim x ![nuc (-A), nuc A])
  --> this : 0 ≤ ∑ j, ∑ i, Sum.elim (fun x => 1) (fun x => -q) i * Sum.elim (fun x => 1) (fun x => -q) j * Real.exp (-γ * ds (Sum.elim x ![nuc (-A), nuc A] i) (Sum.elim x ![nuc (-A), nuc A] j))
  have z : ∀ x, ds x x = 0 := by simp [ds]
  have n : ds (nuc (-A)) (nuc A) = (2 * A) ^ 2 := by simp [ds, nuc, Fin.sum_univ_three]; /-> ⊢ (-A - A) ^ 2 = (2 * A) ^ 2 -/ ring
  simp [Fintype.sum_sum_type, sum_add_distrib, ← mul_sum, z, ds_comm (nuc _) (x _), ds_comm (nuc A) (nuc (-A)), n] at this ⊢; linarith
lemma hartree (F : Facts) (x : Cf) : ∑ i, U2 Numerics.NV (fun k => Numerics.wq k * Numerics.wc k) Numerics.ug Numerics.A (x i) ≤ (∑ j, ∑ i ∈ univ.erase j, gs Numerics.NV Numerics.wc Numerics.ug (ds (x i) (x j))) / 2 + Numerics.hartree := by
  simp only [U2, gs, Numerics.hartree, ← sum_add_distrib]
  rw [sum_comm, sum_congr (s₁ := univ) rfl fun _ _ => sum_comm, sum_comm (s := univ), sum_div, ← sum_add_distrib]
  refine sum_le_sum fun k hk => ?_
  --> k : ℕ;  hk : k ∈ range Numerics.NV
  --> ⊢ ∑ x_1, (Numerics.wq k * Numerics.wc k * Real.exp (-Numerics.ug k * ds (x x_1) (nuc (-Numerics.A))) + Numerics.wq k * Numerics.wc k * Real.exp (-Numerics.ug k * ds (x x_1) (nuc Numerics.A))) ≤ (∑ x_1, ∑ x_2 ∈ univ.erase x_1, Numerics.wc k * Real.exp (-Numerics.ug k * ds (x x_2) (x x_1))) / 2 + Numerics.wc k * (Numerics.wq k ^ 2 * (1 + Real.exp (-Numerics.ug k * (2 * Numerics.A) ^ 2)) + 4)
  simp only [← mul_add, ← mul_sum]; /-> ⊢ Numerics.wq k * Numerics.wc k * ∑ i, (Real.exp (-Numerics.ug k * ds (x i) (nuc (-Numerics.A))) + Real.exp (-Numerics.ug k * ds (x i) (nuc Numerics.A))) ≤ (Numerics.wc k * ∑ i, ∑ i_1 ∈ univ.erase i, Real.exp (-Numerics.ug k * ds (x i_1) (x i))) / 2 + … -/ linarith [mul_le_mul_of_nonneg_left (hartree1 (wg_pos F k (mem_range.1 hk)) (Numerics.wq k) Numerics.A x) ((fact2 F).2.1 k (mem_range.1 hk))]
def Hs (s : ℕ) : T2 := fun x y => if s = 0 then Numerics.onebody 1 x y - Numerics.cost 0 0 x y else Numerics.onebody 1 x y + Numerics.onebody 2 x y - Numerics.cost 1 1 x y - (Numerics.cp - 1) * Numerics.beyond x y + Numerics.mu * Numerics.dl x y
section
variable (F : Facts)
include F
lemma onebody_eq {p q} (hp : p < Numerics.MX) (hq : q < Numerics.MX) : Numerics.onebody 1 p q = hF (orb p) (orb q) ∧ Numerics.onebody 2 p q = vF (orb p) (orb q) := by
  have k : ∀ v < 3, Numerics.onebody v p q = dot (FN (Numerics.ty p) (Numerics.rg (Numerics.ra p)) fun x w => if w = v then Numerics.C (Numerics.ra p) x else 0) (orb q) := fun v hv => by
    --> v : ℕ;  hv : v < 3
    --> ⊢ Numerics.onebody v p q = (dot (FN (Numerics.ty p) (Numerics.rg (Numerics.ra p)) fun x w => if w = v then Numerics.C (Numerics.ra p) x else 0)) (orb q)
    rw [orb, EO, dot_FN F (orb_ok F hp) (orb_ok F hq)]; refine if_congr .rfl ?_ rfl
    rw [sum_comm]; refine srange fun y _ => ?_; rw [mul_sum]; refine srange fun x _ => ?_
    --> y : ℕ;  x✝¹ : y < Numerics.cnt (Numerics.rg (Numerics.ra p) / 2);  x : ℕ
    --> x✝ : x < Numerics.cnt (Numerics.rg (Numerics.ra p) / 2)
    --> ⊢ Numerics.LS (Numerics.rg (Numerics.ra p)) y x v * (Numerics.C (Numerics.ra p) x * Numerics.C (Numerics.ra q) y) = Numerics.C (Numerics.ra q) y * ∑ w ∈ range Numerics.NW, (if w = v then Numerics.C (Numerics.ra p) x else 0) * Numerics.LS (Numerics.rg (Numerics.ra p)) y x w
    simp [show v < Numerics.NW by unfold Numerics.NW; omega]; /-> ⊢ … = Numerics.C (Numerics.ra q) y * (Numerics.C (Numerics.ra p) x * Numerics.LS (Numerics.rg (Numerics.ra p)) y x v) -/ ring
  simp only [k 1 (by simp), k 2 (by simp), FN_dot F (orb_ok F hp) _ (orb_ON F q hq).1, show ∀ v, 3 + v ≠ 1 by omega, show ∀ v, 3 + v ≠ 2 by omega]
  simp [orb, EO, PL, lc]
theorem sos_thm {s : ℕ} (hs : s < 2) {n u} (hn : Numerics.M ≤ n) (h : Nop Numerics.M u = (8 - s : ℝ) • u ∨ AtMost n Numerics.M (8 - s) u ∧ Psd Numerics.M (Numerics.Xa s) ∧ Psd Numerics.M (Numerics.Xh s)) :
    0 ≤ d2 Numerics.M (Hs s) (g1 n u) + (∑ σ, ∑ τ, Ex n fun S => Ysym s fun p q => an τ q (an σ p u) S) + (Numerics.sos0 s + 2 * (8 - s) * ∑ x ∈ range Numerics.M, Numerics.Xh s x x) * ip n u u := by
  have U : Unit2 Numerics.M UA UB := unit2 F two_pos
  have Z : PsdZ Numerics.Zg := by
    convert psdZ_gram Numerics.blk Numerics.rank fun i k => Numerics.LV (Numerics.off i + k) using 1; ext i j
    --> i j : ℕ
    --> ⊢ Numerics.Zg i j = tri i j (if Numerics.blk i = Numerics.blk j then ∑ k ∈ range (Numerics.rank (Numerics.blk i)), Numerics.LV (Numerics.off i + k) * Numerics.LV (Numerics.off j + k) else 0)
    simp only [Numerics.Zg, Numerics.tri, tri]; split_ifs <;> first | rfl | omega | simp
  have a := conds (hat hn U) (u, 0) Z (Numerics.id0 s) (Numerics.id1 s) (Numerics.id2 s) (Numerics.id3 s)
  --> a : 0 ≤ d4 Numerics.M (K4s Numerics.M Numerics.Zg (Numerics.id0 s) (Numerics.id1 s) (Numerics.id2 s) (Numerics.id3 s)) ((hat hn U).g2 (u, 0)) + d2 Numerics.M (K2s Numerics.M Numerics.Zg (Numerics.id0 s) (Numerics.id1 s) (Numerics.id2 s) (Numerics.id3 s)) ((hat hn U).g1 (u, 0)) + K0s Numerics.M Numerics.Zg (Numerics.id0 s) (Numerics.id1 s) (Numerics.id2 s) (Numerics.id3 s) * ((hat hn U).B (u, 0)) (u, 0)
  have b := hat_number hn U h; rw [Car.number] at b
  --> b : 0 ≤ d4 Numerics.M (fun a b c d => dl b d * (Numerics.Xh s a c - Numerics.Xa s a c)) ((hat hn U).g2 (u, 0)) + d2 Numerics.M (fun a b => (8 - ↑s - 1) * (Numerics.Xa s a b - Numerics.Xh s a b) - dl a b * (2 * ∑ x ∈ range Numerics.M, Numerics.Xh s x x)) ((hat hn U).g1 (u, 0)) + (2 * (8 - ↑s) * ∑ x ∈ range Numerics.M, Numerics.Xh s x x) * ((hat hn U).B (u, 0)) (u, 0)
  have e0 : Numerics.sos0 s = K0s Numerics.M Numerics.Zg (Numerics.id0 s) (Numerics.id1 s) (Numerics.id2 s) (Numerics.id3 s) := by simp only [Numerics.sos0, K0s, K0_H, K0_Q, K0_GS, K0_GT, K0_T2d, K0_T2q, K0_T1, sc]; ring
  have e2 : Numerics.sos2 s = K2s Numerics.M Numerics.Zg (Numerics.id0 s) (Numerics.id1 s) (Numerics.id2 s) (Numerics.id3 s) := by ext; simp only [Numerics.sos2, K2s, K2_H, K2_Q, K2_GS, K2_GT, K2_T2d, K2_T2q, K2_T1, sc]; ring
  have c : d2 Numerics.M (Numerics.Y1 s) ((hat hn U).g1 (u, 0)) ≤ d2 Numerics.M (Hs s) (g1 n u) := by
    have := sum_nonneg fun σ (_ : σ ∈ univ) => (psd_eq (fact27 F s hs)).gram n fun p => an σ p u
    --> this : 0 ≤ ∑ i, d2 Numerics.M (fun x y => (if s = 0 then Numerics.onebody 1 x y - Numerics.cost 0 0 x y else Numerics.onebody 1 x y + Numerics.onebody 2 x y - Numerics.cost 1 1 x y - (Numerics.cp - 1) * Numerics.beyond x y + Numerics.mu * Numerics.dl x y) - ∑ a ∈ range 2, ∑ p ∈ range Numerics.M, Numerics.w1 (Numerics.ty p) * Numerics.U a p x * Numerics.Y1half s a p y) fun p q => ((ip n) ((an i p) u)) ((an i q) u)
    rw [← d2_g1] at this; rw [hat_g1, ← sub_nonneg]; refine this.trans_eq ?_
    --> this : 0 ≤ d2 Numerics.M … (g1 n u)  ⊢ (long)
    rw [d2, d2, d2, ← sum_sub_distrib]; refine srange fun x _ => ?_; rw [← sum_sub_distrib]; refine srange fun y _ => ?_
    --> x : ℕ;  x✝¹ : x < Numerics.M;  y : ℕ;  x✝ : y < Numerics.M  ⊢ (long)
    rw [← sub_mul]; congr 2; simp only [sum2, Numerics.Y1half, q1, d2, mul_sum, UA, UB]; congr! 3 <;> ring
  have d : d4 Numerics.M (fun a b c d => Y4 s b a d c) ((hat hn U).g2 (u, 0)) = d4 Numerics.M (Y4 s) ((hat hn U).g2 (u, 0)) := by
    rw [d4, sum_comm]; refine srange fun p _ => srange fun q _ => ?_; rw [sum_comm]; refine srange fun r _ => srange fun t _ => congrArg _ ?_
    --> p : ℕ;  x✝³ : p < Numerics.M;  q : ℕ;  x✝² : q < Numerics.M;  r : ℕ;  x✝¹ : r < Numerics.M;  t : ℕ
    --> x✝ : t < Numerics.M  ⊢ (hat hn U).g2 (u, 0) q p t r = (hat hn U).g2 (u, 0) p q r t
    rw [Car.g2, Car.g2, sum_comm]; /-> ⊢ ∑ y, ∑ x, ((hat hn U).B (u, 0)) (((hat hn U).c x q) (((hat hn U).c y p) (((hat hn U).a y r) (((hat hn U).a x t) (u, 0))))) = ∑ σ, ∑ τ, ((hat hn U).B (u, 0)) (((hat hn U).c σ p) (((hat hn U).c τ q) (((hat hn U).a τ t) (((hat hn U).a σ r) (u, 0))))) -/ simp only [Car.cc _ _ q _ p, Car.aa _ _ r _ t, map_neg, neg_neg]
  simp only [Ysym, Ex_mul, Ex_add, ← mul_sum, sum_add_distrib, ← hat_g2 hn U, d]
  --> ⊢ 0 ≤ d2 Numerics.M (Hs s) (g1 n u) + 1 / 2 * (d4 Numerics.M (Y4 s) ((hat hn U).g2 (u, 0)) + d4 Numerics.M (Y4 s) ((hat hn U).g2 (u, 0))) + …
  unfold Y4; unfold Numerics.Y1 at c; rw [d2_add, e2, dl_eq] at c; rw [d4_add, e0]
  --> c : d2 Numerics.M (K2s Numerics.M Numerics.Zg (Numerics.id0 s) (Numerics.id1 s) (Numerics.id2 s) (Numerics.id3 s)) ((hat hn U).g1 (u, 0)) + d2 Numerics.M (fun a b => (8 - ↑s - 1) * (Numerics.Xa s a b - Numerics.Xh s a b) - dl a b * (2 * ∑ x ∈ range Numerics.M, Numerics.Xh s x x)) ((hat hn U).g1 (u, 0)) ≤ d2 Numerics.M (Hs s) (g1 n u)
  --> ⊢ (long)
  simp only [hat_B, map_zero, add_zero] at a b; /-> a : 0 ≤ … + … * ((ip n) u) u;  b : 0 ≤ … + … * ((ip n) u) u  ⊢ (long) -/ linarith
theorem two_thm {n e} (hn : Numerics.MX ≤ n) (o : ON n e) (ag : ∀ p < Numerics.MX, e p = orb p) : ∃ X2, ∀ x y : T2, (∀ p q, Numerics.M ≤ p ∨ Numerics.M ≤ q → x p q = 0) →
    2 * Ysym 0 x + pen RW Numerics.M (srcP 0) (gsrc e) 1 (Numerics.tau 0) (ut 0) x + (2 * Ysym 1 y + pen RW Numerics.M (srcP 1) (gsrc e) 1 (Numerics.tau 1) (ut 1) y) + q2 Numerics.M X2 x y +
      2 * ∑ t ∈ range 2, outer n Numerics.M (fun m k => dot (tens (e m) (e k)) (tailF t)) (fun m k => (y m k + y k m) * (d2 Numerics.M (ut 0 t) x + d2 Numerics.M (ut 1 t) y)) ≤
    q2 n (m2 (wf fun x => soft Numerics.e0 x.1 x.2 + Numerics.c0) e) (fun p q => x p q + y p q) (fun p q => x p q + y p q) - q2 n (m2 (wf fun x => gs Numerics.NV Numerics.wc Numerics.ug (ds x.1 x.2)) e) y y := by
  have mx := M_le F; have mn := mx.trans hn
  --> mx : Numerics.M ≤ Numerics.MX;  mn : Numerics.M ≤ n
  obtain ⟨L, ⟨l, hl⟩, A⟩ := blocks_thm F two_pos e; obtain ⟨K, ⟨k, hk⟩, B⟩ := blocks_thm F one_lt_two e
  --> L : T2 → ↥F2;  l : ℕ → ℕ → ↥F2;  hl : ∀ (χ : T2), L χ = l2 Numerics.M χ l;  K : T2 → ↥F2
  --> k : ℕ → ℕ → ↥F2;  hk : ∀ (χ : T2), K χ = l2 Numerics.M χ k
  obtain ⟨X2, hX⟩ : ∃ X2, ∀ x y, q2 Numerics.M X2 x y = 2 * dot (L x) (TT Numerics.M y orb) + 2 * dot (TT Numerics.M x orb) (K y) + -2 * KW 0 (L x) (K y) + 2 * KW 1 (TT Numerics.M x orb) (K y) := by
    simp only [hl, hk, TT, bil2, q2, ← d4_sc, ← d4_add]; /-> ⊢ ∃ X2, ∀ (x y : T2), (d4 Numerics.M X2 fun p q r s => x p q * y r s) = d4 Numerics.M (fun a b c d => sc 2 ((dot (l a b)) ((tens (orb c)) (orb d))) + sc 2 ((dot ((tens (orb a)) (orb b))) (k c d)) + sc (-2) (((KW 0) (l a b)) (k c d)) + sc 2 (((KW 1) ((tens (orb a)) (orb b))) (k c d))) fun p q r s => x p q * y r s -/ exact ⟨_, fun _ _ => rfl⟩
  refine ⟨X2, fun x y hx => ?_⟩
  --> x y : T2;  hx : ∀ (p q : ℕ), Numerics.M ≤ p ∨ Numerics.M ≤ q → x p q = 0
  have sp : ∀ {V : Type} [AddCommGroup V] (f : ℕ → ℕ → V), ∑ a ∈ range n, ∑ b ∈ range n, f a b = ∑ a ∈ range Numerics.M, ∑ b ∈ range Numerics.M, f a b + (∑ k ∈ range Numerics.M, ∑ m ∈ Ico Numerics.M n, (f m k + f k m) + ∑ k ∈ Ico Numerics.M n, ∑ m ∈ Ico Numerics.M n, f k m) := fun f => by
    --> V✝ : Type;  f : ℕ → ℕ → V✝
    --> ⊢ ∑ a ∈ range n, ∑ b ∈ range n, f a b = ∑ a ∈ range Numerics.M, ∑ b ∈ range Numerics.M, f a b + (∑ k ∈ range Numerics.M, ∑ m ∈ Ico Numerics.M n, (f m k + f k m) + ∑ k ∈ Ico Numerics.M n, ∑ m ∈ Ico Numerics.M n, f k m)
    simp only [← sum_range_add_sum_Ico _ mn, sum_add_distrib]; rw [sum_comm (s := Ico Numerics.M n) (t := range Numerics.M)]; abel
  have eo : ∀ x, TT Numerics.M x e = TT Numerics.M x orb := fun x => srange fun p hp => srange fun q hq => by simp only [ag p (by omega), ag q (by omega)]
  obtain ⟨g, hg⟩ : ∃ g, g = ∑ k ∈ range Numerics.M, ∑ m ∈ Ico Numerics.M n, (y m k • tens (e m) (e k) + y k m • tens (e k) (e m)) + ∑ k ∈ Ico Numerics.M n, ∑ m ∈ Ico Numerics.M n, y k m • tens (e k) (e m) := ⟨_, rfl⟩
  have e1 : TT n y e = TT Numerics.M y orb + g := by rw [← eo, hg]; /-> ⊢ TT n y e = TT Numerics.M y e + (∑ k ∈ range Numerics.M, ∑ m ∈ Ico Numerics.M n, (y m k • (tens (e m)) (e k) + y k m • (tens (e k)) (e m)) + ∑ k ∈ Ico Numerics.M n, ∑ m ∈ Ico Numerics.M n, y k m • (tens (e k)) (e m)) -/ exact sp _
  have e2 : TT n (fun p q => x p q + y p q) e = TT Numerics.M x orb + TT n y e := by
    rw [← eo]; simp only [TT, l2, add_smul, sum_add_distrib, ← sum_product']; congr 1
    --> ⊢ ∑ x_1 ∈ range n ×ˢ range n, x x_1.1 x_1.2 • (tens (e x_1.1)) (e x_1.2) = ∑ x_1 ∈ range Numerics.M ×ˢ range Numerics.M, x x_1.1 x_1.2 • (tens (e x_1.1)) (e x_1.2)
    exact (sum_subset (product_subset_product (range_mono mn) (range_mono mn)) fun p _ h => by rw [hx _ _ (by simp at h; omega), zero_smul]).symm
  have g0 : ∀ a < Numerics.M, ∀ b < Numerics.M, dot g (tens (orb a) (orb b)) = 0 := fun a ha b hb => by
    --> a : ℕ;  ha : a < Numerics.M;  b : ℕ;  hb : b < Numerics.M  ⊢ (dot g) ((tens (orb a)) (orb b)) = 0
    have z : ∀ m ∈ Ico Numerics.M n, ∀ a < Numerics.M, dot (e m) (orb a) = 0 := fun m hm a ha => by rw [mem_Ico] at hm; /-> ha✝ : a✝ < Numerics.M;  m : ℕ;  hm : Numerics.M ≤ m ∧ m < n  ⊢ (dot (e m)) (orb a) = 0 -/ rw [← ag a (by omega), (o m hm.2).2 a (by omega), dl, if_neg (by omega)]
    simp only [hg, LinearMap.BilinForm.add_left, LinearMap.BilinForm.sum_left, LinearMap.BilinForm.smul_left, dot_tens]
    --> ⊢ ∑ x ∈ range Numerics.M, ∑ x_1 ∈ Ico Numerics.M n, (y x_1 x * ((dot (e x_1)) (orb a) * (dot (e x)) (orb b)) + y x x_1 * ((dot (e x)) (orb a) * (dot (e x_1)) (orb b))) + ∑ x ∈ Ico Numerics.M n, ∑ x_1 ∈ Ico Numerics.M n, y x x_1 * ((dot (e x)) (orb a) * (dot (e x_1)) (orb b)) = 0
    rw [sum_eq_zero fun k _ => sum_eq_zero fun m hm => by simp [z m hm, ha, hb], sum_eq_zero fun k _ => sum_eq_zero fun m hm => by simp [z m hm, ha, hb], add_zero]
  have gt : ∀ t c, outer n Numerics.M (fun m k => dot (tens (e m) (e k)) (tailF t)) (fun m k => (y m k + y k m) * c) = c * dot g (tailF t) := fun t c => by
    --> t : ℕ;  c : ℝ  ⊢ (outer n Numerics.M … fun m k => (y m k + y k m) * c) = c * (dot g) (tailF t)
    have s : ∀ m k, dot (tens (e m) (e k)) (tailF t) = dot (tens (e k) (e m)) (tailF t) := fun m k => by simpa only [KW3 F] using KW_swap F 3 (e m) (e k) (tail_swap F t)
    simp only [hg, LinearMap.BilinForm.add_left, LinearMap.BilinForm.sum_left, LinearMap.BilinForm.smul_left]
    --> ⊢ … = c * (∑ x ∈ range Numerics.M, ∑ x_1 ∈ Ico Numerics.M n, (y x_1 x * (dot ((tens (e x_1)) (e x))) (tailF t) + y x x_1 * (dot ((tens (e x)) (e x_1))) (tailF t)) + ∑ x ∈ Ico Numerics.M n, ∑ x_1 ∈ Ico Numerics.M n, y x x_1 * (dot ((tens (e x)) (e x_1))) (tailF t))
    rw [outer, ← sum_range_add_sum_Ico _ mn, mul_add]; congr 1
    --> ⊢ ∑ k ∈ range Numerics.M, ∑ m ∈ Ico Numerics.M n, (if k < Numerics.M then 1 else 1 / 2) * … * ((y m k + y k m) * c) = c * …
    · simp only [mul_sum]; /-> ⊢ … = ∑ x ∈ range Numerics.M, ∑ i ∈ Ico Numerics.M n, c * (y i x * (dot ((tens (e i)) (e x))) (tailF t) + y x i * (dot ((tens (e x)) (e i))) (tailF t)) -/ exact srange fun k hk => sum_congr rfl fun m _ => by rw [if_pos hk, s m k]; /-> hk✝ : ∀ (χ : T2), K χ = l2 Numerics.M χ k✝;  k : ℕ;  hk : k < Numerics.M;  m : ℕ;  x✝ : m ∈ Ico Numerics.M n  ⊢ 1 * (dot ((tens (e k)) (e m))) (tailF t) * ((y m k + y k m) * c) = c * (y m k * (dot ((tens (e k)) (e m))) (tailF t) + y k m * (dot ((tens (e k)) (e m))) (tailF t)) -/ ring
    --> ⊢ ∑ k ∈ Ico Numerics.M n, ∑ m ∈ Ico Numerics.M n, (if k < Numerics.M then 1 else 1 / 2) * … * ((y m k + y k m) * c) = c * …
    · rw [← add_halves (c * _)]; nth_rw 3 [sum_comm]; simp only [mul_sum, sum_div, ← sum_add_distrib]
      --> ⊢ … = ∑ x ∈ Ico Numerics.M n, ∑ x_1 ∈ Ico Numerics.M n, (c * (y x x_1 * …) / 2 + c * (y x_1 x * (dot ((tens (e x_1)) (e x))) (tailF t)) / 2)
      exact sum_congr rfl fun k hk => sum_congr rfl fun m _ => by rw [if_neg (not_lt.2 (mem_Ico.1 hk).1), s m k]; /-> hk✝ : ∀ (χ : T2), K χ = l2 Numerics.M χ k✝;  k : ℕ;  hk : k ∈ Ico Numerics.M n;  m : ℕ;  x✝ : m ∈ Ico Numerics.M n  ⊢ 1 / 2 * (dot ((tens (e k)) (e m))) (tailF t) * ((y m k + y k m) * c) = c * (y k m * (dot ((tens (e k)) (e m))) (tailF t)) / 2 + c * (y m k * (dot ((tens (e k)) (e m))) (tailF t)) / 2 -/ ring
  have P := pair_ineq F (TT Numerics.M x orb + TT n y e) (TT Numerics.M x orb) (L x + K y)
  have q : ∀ B x, q2 n (m2 B e) x x = B (TT n x e) (TT n x e) := fun B x => (bil2 ..).symm
  have d : dot (L x + K y) (TT Numerics.M x orb + TT n y e) = dot (L x) (TT Numerics.M x orb) + dot (K y) (TT Numerics.M y orb) + dot (L x) (TT Numerics.M y orb) + dot (TT Numerics.M x orb) (K y) + dot g (L x) + dot g (K y) := by
    simp only [e1, map_add, LinearMap.add_apply, dot_comm g, dot_comm (TT ..) (K y)]; /-> ⊢ (dot (L x)) (TT Numerics.M x orb) + (dot (K y)) (TT Numerics.M x orb) + ((dot (L x)) (TT Numerics.M y orb) + (dot (K y)) (TT Numerics.M y orb) + ((dot (L x)) g + (dot (K y)) g)) = … + (dot (K y)) (TT Numerics.M x orb) + (dot (L x)) g + (dot (K y)) g -/ ring
  rw [add_sub_cancel_left, d, (A x).1 g g0, (B y).1 g g0] at P
  have a := (A x).2; have b := (B y).2
  --> a : 2 * Ysym 0 x + pen RW Numerics.M (srcP 0) (gsrc e) 1 (Numerics.tau 0) (ut 0) x ≤ 2 * (dot (L x)) (TT Numerics.M x orb) - ((KW 0) (L x)) (L x) + (1 - ↑0) * (2 * ((KW 1) (L x)) (TT Numerics.M x orb) - ((KW 2) (TT Numerics.M x orb)) (TT Numerics.M x orb))
  --> b : 2 * Ysym 1 y + pen RW Numerics.M (srcP 1) (gsrc e) 1 (Numerics.tau 1) (ut 1) y ≤ 2 * (dot (K y)) (TT Numerics.M y orb) - ((KW 0) (K y)) (K y) + (1 - ↑1) * (2 * ((KW 1) (K y)) (TT Numerics.M y orb) - ((KW 2) (TT Numerics.M y orb)) (TT Numerics.M y orb))
  simp only [q, e2, gt, hX, sum2, LinearMap.BilinForm.add_left (B := KW _), LinearMap.BilinForm.add_right (B := KW _)] at P ⊢
  --> ⊢ … + (2 * (dot (L x)) (TT Numerics.M y orb) + 2 * (dot (TT Numerics.M x orb)) (K y) + -2 * ((KW 0) (L x)) (K y) + 2 * ((KW 1) (TT Numerics.M x orb)) (K y)) + 2 * ((d2 Numerics.M (ut 0 0) x + d2 Numerics.M (ut 1 0) y) * (dot g) (tailF 0) + (d2 Numerics.M (ut 0 1) x + d2 Numerics.M (ut 1 1) y) * (dot g) (tailF 1)) ≤ (… (TT Numerics.M x orb + TT n y e)) (TT Numerics.M x orb + TT n y e) - (… (TT n y e)) (TT n y e)
  push_cast at a b
  --> a : … ≤ … + (1 - 0) * …;  b : … ≤ … + (1 - 1) * …
  have w : ∀ c f g, KW c f g = KW c g f := fun _ _ _ => wf_comm ..
  linear_combination P + a + b + w 0 (K y) (L x) - 2 * w 1 (K y) (TT Numerics.M x orb)
theorem energy_thm : EnergyAtLeast 8 4 [(Numerics.Z, nuc (-Numerics.A)), (Numerics.Z, nuc Numerics.A)] (Numerics.bound - Numerics.Z * Numerics.Z / (2 * Numerics.A)) := by
  obtain ⟨z, hd, -, -, e0, c1, c2, -⟩ := fact1 F
  --> z : 0 < Numerics.Z;  hd : 0 ≤ Numerics.hardy;  e0 : 0 < Numerics.e0;  c1 : 1 < Numerics.cq
  --> c2 : 1 ≤ (Numerics.cq - 1) * (Numerics.cp - 1)
  obtain ⟨-, neg, lev⟩ := fact28 F
  --> neg : Numerics.bound ≤ Numerics.Z * Numerics.Z / (2 * Numerics.A)
  --> lev : ∀ s < 2, Numerics.bound ≤ Numerics.level s
  refine reduce (by linarith) e0 z.le fun ε hε φ fr an => ?_
  --> ε : ℝ;  hε : ε > 0;  φ : Cf → ℝ;  fr : φ ∈ FR;  an : Anti φ
  --> ⊢ 0 ≤ ∫ (x : Fin 8 → Space), kinetic φ x + (softPot Numerics.Z (nuc (-Numerics.A)) (nuc Numerics.A) Numerics.e0 ε x - …) * φ x ^ 2
  obtain ⟨n, e, t, hn, o, ag, ht, rfl⟩ := FR_wave (orb_ON F) fr an
  --> n : ℕ;  e : ℕ → ↥F1;  t : (Fin 8 → Fin n) → ℝ;  hn : Numerics.MX ≤ n;  o : ON n e
  --> ag : ∀ p < Numerics.MX, e p = orb p;  ht : Anti t;  fr : wave e t ∈ FR;  an : Anti (wave e t)
  --> ⊢ 0 ≤ ∫ (x : Fin 8 → Space), kinetic (wave e t) x + … * wave e t x ^ 2
  have mx := M_le F; have mn := mx.trans hn
  --> mx : Numerics.M ≤ Numerics.MX;  mn : Numerics.M ≤ n
  obtain ⟨u, t', ht', dec, u0, u8, v1, v7, v8⟩ := sectors Numerics.M ht
  --> u : Fo;  t' : (Fin 8 → Fin n) → ℝ;  ht' : Anti t';  dec : St t = u + St t';  u0 : H0 Numerics.M u
  --> u8 : (Nop Numerics.M) u = 8 • u;  v1 : H1 n Numerics.M (St t');  v7 : AtMost n Numerics.M 7 (St t')
  --> v8 : (Nop n) (St t') = 8 • St t'
  obtain ⟨X2, two⟩ := two_thm F hn o ag
  --> X2 : T4
  have S := sector_bound (tails F hn o ag) mn c1 c2 (ut := ut 0) (ut' := ut 1) (dress F hn o ag) (fun t => mt_symm t fun _ _ => add_comm _ _) (fun t => mt_symm t fun _ _ => add_comm _ _) (one_thm F hn o ag) two u0 v1
  have s0 := sos_thm F two_pos mn (u := u) (.inl (by simpa using u8))
  --> s0 : 0 ≤ (d2 Numerics.M (Hs 0) (g1 n u) + ∑ σ, ∑ τ, Ex n fun S => Ysym 0 fun p q => (Be.an τ q) ((Be.an σ p) u) S) + (Numerics.sos0 0 + 2 * (8 - ↑0) * ∑ x ∈ range Numerics.M, Numerics.Xh 0 x x) * ((ip n) u) u
  have s1 := sos_thm F one_lt_two mn (u := St t') (.inr ⟨by convert v7; norm_num, psd_eq (fact32 F).1, psd_eq (fact32 F).2⟩)
  --> s1 : 0 ≤ (d2 Numerics.M (Hs 1) (g1 n (St t')) + ∑ σ, ∑ τ, Ex n fun S => Ysym 1 fun p q => (Be.an τ q) ((Be.an σ p) (St t')) S) + (Numerics.sos0 1 + 2 * (8 - ↑1) * ∑ x ∈ range Numerics.M, Numerics.Xh 1 x x) * ((ip n) (St t')) (St t')
  have h0 : d2 Numerics.M (Hs 0) (g1 n u) = d2 Numerics.M (m1 hF e) (g1 n u) - d2 Numerics.M (fun p q => RW (src 0 p) (src 0 q)) (g1 n u) := by
    simp only [d2, ← sum_sub_distrib]; refine srange fun p hp => srange fun q hq => ?_
    --> p : ℕ;  hp : p < Numerics.M;  q : ℕ;  hq : q < Numerics.M
    --> ⊢ Hs 0 p q * g1 n u p q = m1 hF e p q * g1 n u p q - (RW (src 0 p)) (src 0 q) * g1 n u p q
    have hp := hp.trans_le mx; have hq := hq.trans_le mx
    --> hp : p < Numerics.MX;  hq : q < Numerics.MX
    simp only [Hs, if_true, m1, ag p hp, ag q hq, onebody_eq F hp hq, RW_src F _ _ hp hq]; /-> ⊢ ((hF (orb p)) (orb q) - Numerics.cost 0 0 p q) * g1 n u p q = (hF (orb p)) (orb q) * g1 n u p q - Numerics.cost 0 0 p q * g1 n u p q -/ ring
  have h1 : d2 Numerics.M (Hs 1) (g1 n (St t')) = d2 Numerics.M (m1 (hF + vF) e) (g1 n (St t')) - d2 Numerics.M (fun p q => RW (src 1 p) (src 1 q)) (g1 n (St t')) - (Numerics.cp - 1) * d2 Numerics.M (fun p q => RW ((src 1 - shw) p) ((src 1 - shw) q)) (g1 n (St t')) + Numerics.mu * d2 Numerics.M dl (g1 n (St t')) := by
    simp only [d2, mul_sum, ← sum_sub_distrib, ← sum_add_distrib]; refine srange fun p hp => srange fun q hq => ?_
    --> p : ℕ;  hp : p < Numerics.M;  q : ℕ;  hq : q < Numerics.M
    --> ⊢ Hs 1 p q * g1 n (St t') p q = m1 (hF + vF) e p q * g1 n (St t') p q - (RW (src 1 p)) (src 1 q) * g1 n (St t') p q - (Numerics.cp - 1) * (… * g1 n (St t') p q) + Numerics.mu * (dl p q * g1 n (St t') p q)
    have hp := hp.trans_le mx; have hq := hq.trans_le mx
    --> hp : p < Numerics.MX;  hq : q < Numerics.MX
    have r : RW ((src 1 - shw) p) ((src 1 - shw) q) = Numerics.beyond p q := by rw [rem_eq, rem_eq, RW_eq, Numerics.beyond, ← RR_rsd F _ _ hp hq]; /-> ⊢ (KF ↑(0, rsd 1 p).1) ↑(0, rsd 1 q).1 + (dot (0, rsd 1 p).2) ↑(0, rsd 1 q).1 + (dot (0, rsd 1 q).2) ↑(0, rsd 1 p).1 + (RR (0, rsd 1 p).2) (0, rsd 1 q).2 = (RR (rsd 1 p)) (rsd 1 q) -/ simp
    simp only [r, Hs, one_ne_zero, if_false, m1, ag p hp, ag q hq, onebody_eq F hp hq, RW_src F _ _ hp hq, LinearMap.add_apply, dl_eq]; /-> ⊢ ((hF (orb p)) (orb q) + (vF (orb p)) (orb q) - Numerics.cost 1 1 p q - (Numerics.cp - 1) * Numerics.beyond p q + Numerics.mu * dl p q) * g1 n (St t') p q = ((hF (orb p)) (orb q) + (vF (orb p)) (orb q)) * g1 n (St t') p q - Numerics.cost 1 1 p q * g1 n (St t') p q - (Numerics.cp - 1) * (Numerics.beyond p q * g1 n (St t') p q) + … -/ ring
  have n8 : d2 Numerics.M dl (g1 n (St t')) + ∑ m ∈ Ico Numerics.M n, g1 n (St t') m m = 8 * ip n (St t') (St t') := by
    rw [d2, sum_congr rfl fun p hp => sum_dl hp _, sum_range_add_sum_Ico (fun m => g1 n (St t') m m) mn, ← smul_eq_mul, ← map_smul, ← v8, Nop, LinearMap.sum_apply, map_sum]
    --> ⊢ ∑ k ∈ range n, g1 n (St t') k k = ∑ x ∈ range n, ((ip n) (St t')) ((Eo x x) (St t'))
    exact srange fun p hp => by simp [g1, Eo, adj hp]
  have nn : ip n (St t) (St t) = ip n u u + ip n (St t') (St t') := by simp [dec, v1 u u0, ip_comm n (St t') u]
  have H := (wave_one o ht' (U2_bd (wg_pos F) (fun k => Numerics.wq k * Numerics.wc k) Numerics.A)).le (((wave_two o ht' (bd_gs (c := Numerics.wc) fun k hk => (wg_pos F k hk).le)).mul (1/2)).add ((wave_norm o ht').mul Numerics.hartree)) fun x => by
    --> x : Cf
    --> ⊢ (∑ i, U2 Numerics.NV (fun k => Numerics.wq k * Numerics.wc k) Numerics.ug Numerics.A (x i)) * wave e t' x ^ 2 ≤ 1 / 2 * ((∑ j, ∑ i ∈ univ.erase j, gs Numerics.NV Numerics.wc Numerics.ug (ds (x i, x j).1 (x i, x j).2)) * wave e t' x ^ 2) + Numerics.hartree * wave e t' x ^ 2
    linear_combination wave e t' x ^ 2 * hartree F x
  --> H : d2 n (m1 (wf (U2 Numerics.NV (fun k => Numerics.wq k * Numerics.wc k) Numerics.ug Numerics.A)) e) (g1 n (St t')) / ↑(#Gp) ≤ 1 / 2 * (d4 n (m2 (wf fun x => gs Numerics.NV Numerics.wc Numerics.ug (ds x.1 x.2)) e) (g2 n (St t')) / ↑(#Gp)) + Numerics.hartree * (((ip n) (St t')) (St t') / ↑(#Gp))
  have Hy : ∀ A, d2 n (m1 (wf fun x => (ds x A + ε)⁻¹) e) (g1 n (St t)) ≤ 4 * d2 n (m1 kin e) (g1 n (St t)) := fun A => by
    --> A : Space
    --> ⊢ d2 n (m1 (wf fun x => (ds x A + ε)⁻¹) e) (g1 n (St t)) ≤ 4 * d2 n (m1 kin e) (g1 n (St t))
    have p : Psd n fun p q => sc 4 (m1 kin e p q) + sc (-1) (m1 (wf fun x => (ds x A + ε)⁻¹) e p q) := fun x => by
      --> x : ℕ → ℝ
      --> ⊢ 0 ≤ q1 n (fun p q => sc 4 (m1 kin e p q) + sc (-1) (m1 (wf fun x => (ds x A + ε)⁻¹) e p q)) x x
      have := hardy (o.sm x) hε A; rw [bil_lc, bil_lc] at this; rw [q1, d2_add, d2_sc, d2_sc]; unfold m1; unfold q1 at this; /-> this : (d2 n (fun p q => ((wf fun x => (ds x A + ε)⁻¹) (e p)) (e q)) fun p q => x p * x q) ≤ 4 * d2 n (fun p q => (kin (e p)) (e q)) fun p q => x p * x q  ⊢ 0 ≤ (4 * d2 n (fun p q => (kin (e p)) (e q)) fun p q => x p * x q) + -1 * d2 n (fun p q => ((wf fun x => (ds x A + ε)⁻¹) (e p)) (e q)) fun p q => x p * x q -/ linarith
    have := sum_nonneg fun σ (_ : σ ∈ univ) => p.gram n fun p => Be.an σ p (St t)
    --> this : 0 ≤ ∑ i, d2 n (fun p q => sc 4 (m1 kin e p q) + sc (-1) (m1 (wf fun x => (ds x A + ε)⁻¹) e p q)) fun p q => ((ip n) ((Be.an i p) (St t))) ((Be.an i q) (St t))
    rw [← d2_g1, d2_add, d2_sc, d2_sc] at this; /-> this : 0 ≤ 4 * d2 n (m1 kin e) (g1 n (St t)) + -1 * d2 n (m1 (wf fun x => (ds x A + ε)⁻¹) e) (g1 n (St t)) -/ linarith
  have sb := fun A => (soft_bd hε).comp (g := fun x : Space => (x, A)) (by fun_prop)
  --> sb : ∀ (A : Space), Bd fun x => soft ε (x, A).1 (x, A).2
  have I := ((wave_kin o ht).add ((wave_two o ht (soft_bd e0)).mul (1/2))).sub ((wave_one o ht ((Bd.const Numerics.Z).mul ((sb (nuc (-Numerics.A))).add (sb (nuc Numerics.A))))).add ((wave_norm o ht).mul (Numerics.bound - Numerics.Z * Numerics.Z / (2 * Numerics.A))))
  refine le_trans ?_ (((((wave_kin o ht).add ((wave_two o ht ((soft_bd e0).add (.const Numerics.c0))).mul (1/2))).sub (wave_one o ht (U2_bd (ug_pos F) Numerics.uc Numerics.A))).sub
    ((((wave_one o ht (bd_inv hε (nuc (-Numerics.A)))).add (wave_one o ht (bd_inv hε (nuc Numerics.A)))).mul Numerics.hardy).add ((wave_norm o ht).mul (Numerics.bound - Numerics.Z * Numerics.Z / (2 * Numerics.A) + 28 * Numerics.c0 + 16 * Numerics.u0)))).le
    ⟨(I.congr (fun x => by simp only [softPot]; ring) rfl).1, rfl⟩ fun x => ?_)
  · have hh : d2 n (m1 hF e) (g1 n (St t)) = Numerics.theta * d2 n (m1 kin e) (g1 n (St t)) - d2 n (m1 (wf (U2 Numerics.NU Numerics.uc Numerics.ug Numerics.A)) e) (g1 n (St t)) := by
      simp only [d2, m1, hF_eq, sub_mul, sum_sub_distrib, mul_sum, mul_assoc]
    have l0 := mul_le_mul_of_nonneg_right (lev 0 two_pos) (ip_nonneg n u); have l1 := mul_le_mul_of_nonneg_right (lev 1 one_lt_two) (ip_nonneg n (St t'))
    --> l0 : Numerics.bound * ((ip n) u) u ≤ Numerics.level 0 * ((ip n) u) u
    --> l1 : Numerics.bound * ((ip n) (St t')) (St t') ≤ Numerics.level 1 * ((ip n) (St t')) (St t')
    --> ⊢ (long)
    have G := Gp_pos
    --> G : 0 < ↑(#Gp)  ⊢ (long)
    rw [← mul_div_assoc, ← mul_div_assoc, ← add_div, div_le_div_iff_of_pos_right G] at H
    --> H : … ≤ 1 / 2 * … + Numerics.hartree * ((ip n) (St t')) (St t')  ⊢ (long)
    rw [← dec, hh, Numerics.theta] at S; rw [h0] at s0; rw [h1] at s1; simp only [Numerics.level] at l0 l1; push_cast at l0 l1 s0 s1
    --> l0 : Numerics.bound * ((ip n) u) u ≤ (Numerics.Z * Numerics.Z / (2 * Numerics.A) - 28 * Numerics.c0 - 16 * Numerics.u0 - (Numerics.sos0 0 + 2 * (8 - 0) * ∑ x ∈ range Numerics.M, Numerics.Xh 0 x x) - 0 * (8 * Numerics.mu + Numerics.hartree)) * ((ip n) u) u
    --> l1 : … ≤ (Numerics.Z * Numerics.Z / (2 * Numerics.A) - 28 * Numerics.c0 - 16 * Numerics.u0 - (Numerics.sos0 1 + 2 * (8 - 1) * ∑ x ∈ range Numerics.M, Numerics.Xh 1 x x) - 1 * (8 * Numerics.mu + Numerics.hartree)) * ((ip n) (St t')) (St t')
    --> s0 : 0 ≤ (d2 Numerics.M (m1 hF e) (g1 n u) - d2 Numerics.M (fun p q => (RW (src 0 p)) (src 0 q)) (g1 n u) + …) + (Numerics.sos0 0 + 2 * (8 - 0) * …) * ((ip n) u) u
    --> s1 : 0 ≤ (d2 Numerics.M (m1 (hF + vF) e) (g1 n (St t')) - d2 Numerics.M (fun p q => (RW (src 1 p)) (src 1 q)) (g1 n (St t')) - (Numerics.cp - 1) * d2 Numerics.M (fun p q => (RW ((src 1 - shw) p)) ((src 1 - shw) q)) (g1 n (St t')) + Numerics.mu * d2 Numerics.M dl (g1 n (St t')) + …) + (Numerics.sos0 1 + 2 * (8 - 1) * …) * ((ip n) (St t')) (St t')
    --> ⊢ (long)
    rw [div_right_comm]; simp only [← mul_div_assoc _ _ (Gp.card : ℝ), ← add_div, ← sub_div]; refine div_nonneg ?_ G.le
    rw [nn]; change d2 n (m1 vF e) _ ≤ _ at H
    --> H : d2 n (m1 vF e) (g1 n (St t')) ≤ …  ⊢ (long)
    linear_combination S + s0 + s1 + H + l0 + l1 + Numerics.hardy * Hy (nuc (-Numerics.A)) + Numerics.hardy * Hy (nuc Numerics.A) + Numerics.mu * n8
  --> x : Fin 8 → Space  ⊢ (long)
  · have k : ∀ x A, Numerics.Z * soft ε x A ≤ Numerics.u0 + gs Numerics.NU Numerics.uc Numerics.ug (ds x A) + Numerics.hardy * (ds x A + ε)⁻¹ := fun x A =>
      (nuclear_ineq F (add_pos_of_nonneg_of_pos (ds_nonneg x A) hε)).trans (by grw [gs_anti (fun k hk => ((fact2 F).1 k hk).imp_right le_of_lt) (le_add_of_nonneg_right hε.le)])
    have a := sum_le_sum fun i (_ : i ∈ univ) => add_le_add (k (x i) (nuc (-Numerics.A))) (k (x i) (nuc Numerics.A))
    --> a : ∑ i, (Numerics.Z * soft ε (x i) (nuc (-Numerics.A)) + Numerics.Z * soft ε (x i) (nuc Numerics.A)) ≤ ∑ i, (Numerics.u0 + gs Numerics.NU Numerics.uc Numerics.ug (ds (x i) (nuc (-Numerics.A))) + Numerics.hardy * (ds (x i) (nuc (-Numerics.A)) + ε)⁻¹ + (Numerics.u0 + gs Numerics.NU Numerics.uc Numerics.ug (ds (x i) (nuc Numerics.A)) + Numerics.hardy * (ds (x i) (nuc Numerics.A) + ε)⁻¹))
    --> ⊢ (long)
    simp only [softPot, U2, sum_add_distrib, ← mul_sum, sum_const, card_erase_of_mem (mem_univ _), card_univ, Fintype.card_fin, nsmul_eq_mul] at a ⊢; push_cast at a ⊢
    --> a : Numerics.Z * ∑ i, soft ε (x i) (nuc (-Numerics.A)) + Numerics.Z * ∑ i, soft ε (x i) (nuc Numerics.A) ≤ 8 * Numerics.u0 + ∑ x_1, gs Numerics.NU Numerics.uc Numerics.ug (ds (x x_1) (nuc (-Numerics.A))) + Numerics.hardy * ∑ i, … + (8 * Numerics.u0 + ∑ x_1, gs Numerics.NU Numerics.uc Numerics.ug (ds (x x_1) (nuc Numerics.A)) + Numerics.hardy * ∑ i, (ds (x i) (nuc Numerics.A) + ε)⁻¹)
    --> ⊢ (long)
    linear_combination wave e t x ^ 2 * a
theorem claim_thm {E : ℝ} (z : Numerics.Z = charge) (a : Numerics.A = bond / 2) (b : Numerics.bound = E) : Claim E := by
  have := energy_thm F
  --> this : EnergyAtLeast 8 4 [(Numerics.Z, nuc (-Numerics.A)), (Numerics.Z, nuc Numerics.A)] (Numerics.bound - Numerics.Z * Numerics.Z / (2 * Numerics.A))
  have p := (fact28 F).1
  --> p : 0 < Numerics.A
  have n : nuclei = [(Numerics.Z, nuc (-Numerics.A)), (Numerics.Z, nuc Numerics.A)] := by rw [z, a, nuclei, neg_div]; /-> ⊢ [(charge, !₂[0, 0, -(bond / 2)]), (charge, !₂[0, 0, bond / 2])] = [(charge, nuc (-(bond / 2))), (charge, nuc (bond / 2))] -/ rfl
  have d : ds (nuc (-Numerics.A)) (nuc Numerics.A) = (2 * Numerics.A) ^ 2 := by simp [ds, nuc, Fin.sum_univ_three]; /-> ⊢ (-Numerics.A - Numerics.A) ^ 2 = (2 * Numerics.A) ^ 2 -/ ring
  rw [Claim, TotalEnergyAtLeast, n, ← b]; convert this using 2
  --> ⊢ nuclearRepulsion [(Numerics.Z, nuc (-Numerics.A)), (Numerics.Z, nuc Numerics.A)] = Numerics.Z * Numerics.Z / (2 * Numerics.A)
  simp [nuclearRepulsion, ds_norm, d, Real.sqrt_sq (show 0 ≤ 2 * Numerics.A by positivity)]
end
end Be
end

theorem main : Facts → Claim (-29.36273) :=
  fun F => Be.claim_thm F (by norm_num [Numerics.Z, charge]) (by norm_num [Numerics.A, bond]) (by norm_num [Numerics.bound])
```
